# Be₁₀ in a neutron star's magnetic field: bounds proved in Lean

## Problem

I want rigorous lower and upper bounds on the lowest energy of Be₁₀ in a neutron star's magnetic field, in hartree. The field is uniform, along z, and of strength 1500 in atomic units (one unit is 235,052 tesla). All 40 electrons have spin against it, and the energy includes that of their spins, with g = 2, so a free electron's lowest energy is 0. The nuclei lie along the field, 0.28 bohr apart. Otherwise the Hamiltonian is the nonrelativistic Coulomb one, with fixed point nuclei, and the energy includes their repulsion. The Lean file below gives their positions in bohr.

## Result

The exact value is between -1240.5303 and -1178.7076. The bounds differ by 5% of the size of the lower one.

## The claim in Lean 4

```lean
import Mathlib

open MeasureTheory

abbrev Space := EuclideanSpace ℝ (Fin 3)

/-- `N` quantum particles: their masses, their potential energy, and a condition on their wave function. -/
structure Particles (N : ℕ) where
  mass : Fin N → ℝ
  potential : (Fin N → Space) → ℝ
  Allowed : ((Fin N → Space) → ℝ) → Prop

def Particles.IsState {N : ℕ} (S : Particles N) (ψ : (Fin N → Space) → ℝ) : Prop :=
  ContDiff ℝ (⊤ : ℕ∞) ψ ∧ HasCompactSupport ψ ∧ S.Allowed ψ ∧ ∫ x, ψ x ^ 2 = 1

noncomputable def kinetic {N : ℕ} (mass : Fin N → ℝ) (ψ : (Fin N → Space) → ℝ)
    (x : Fin N → Space) : ℝ :=
  ∑ i, ∑ k, fderiv ℝ ψ x (Pi.single i (EuclideanSpace.single k 1)) ^ 2 / (2 * mass i)

noncomputable def Particles.energy {N : ℕ} (S : Particles N) (ψ : (Fin N → Space) → ℝ) : ℝ :=
  ∫ x, (kinetic S.mass ψ x + S.potential x * ψ x ^ 2)

noncomputable def Particles.groundEnergy {N : ℕ} (S : Particles N) : ℝ :=
  sInf (S.energy '' {ψ | S.IsState ψ})

/-- The Pauli principle for electrons, of which the first `up` have spin up and the rest spin down. -/
def Pauli {N : ℕ} (up : ℕ) (ψ : (Fin N → Space) → ℝ) : Prop :=
  ∀ i j : Fin N, i ≠ j → (i.val < up ↔ j.val < up) → ∀ x, ψ (x ∘ Equiv.swap i j) = -ψ x

/-- The Coulomb energy of electrons at `x`, among nuclei given as (charge, position). -/
noncomputable def coulomb {N : ℕ} (nuclei : List (ℝ × Space)) (x : Fin N → Space) : ℝ :=
  ∑ i, ((∑ j ∈ Finset.Iio i, 1 / ‖x i - x j‖) - (nuclei.map fun n => n.1 / ‖x i - n.2‖).sum)

/-- The Coulomb repulsion of the nuclei, with each pair counted once. -/
noncomputable def nuclearRepulsion : List (ℝ × Space) → ℝ
  | [] => 0
  | n :: rest => (rest.map fun m => n.1 * m.1 / ‖n.2 - m.2‖).sum + nuclearRepulsion rest

/-- `N` electrons, `up` of them with spin up, among fixed nuclei. -/
noncomputable def molecule (N up : ℕ) (nuclei : List (ℝ × Space)) : Particles N where
  mass _ := 1
  potential x := coulomb nuclei x + nuclearRepulsion nuclei
  Allowed := Pauli up

/-- The same particles, with a further condition on their wave function. -/
def Particles.restrict {N : ℕ} (S : Particles N) (P : ((Fin N → Space) → ℝ) → Prop) : Particles N :=
  { S with Allowed := fun ψ => S.Allowed ψ ∧ P ψ }

/-- The same particles, with `V` added to their potential energy. -/
def Particles.perturb {N : ℕ} (S : Particles N) (V : (Fin N → Space) → ℝ) : Particles N :=
  { S with potential := fun x => S.potential x + V x }

/-- The energy levels, by the min-max principle. They are counted from 0, with multiplicity. -/
noncomputable def Particles.level {N : ℕ} (S : Particles N) (k : ℕ) : ℝ :=
  sInf {E | ∃ ψ : Fin (k + 1) → (Fin N → Space) → ℝ, ∀ c : Fin (k + 1) → ℝ, ∑ a, c a ^ 2 = 1 →
    S.IsState (∑ a, c a • ψ a) ∧ S.energy (∑ a, c a • ψ a) ≤ E}

noncomputable def mean {N : ℕ} (f ψ : (Fin N → Space) → ℝ) : ℝ :=
  ∫ x, f x * ψ x ^ 2

/-- The value of `A` in the ground state, or its least value if there are several: the lower limit of
`A ψ` as the energy of `ψ` tends to the lowest. -/
noncomputable def Particles.groundValue {N : ℕ} (S : Particles N) (A : ((Fin N → Space) → ℝ) → ℝ) : ℝ :=
  sSup {a | ∃ ε > 0, ∀ ψ, S.IsState ψ → S.energy ψ ≤ S.groundEnergy + ε → a ≤ A ψ}

/-- The lowest energy of particles of charge -1 in a magnetic field with vector potential `A`, without
their spins' energy. The wave function is complex. -/
noncomputable def Particles.magneticEnergy {N : ℕ} (S : Particles N) (A : Space → Space) : ℝ :=
  sInf {E | ∃ ψ : (Fin N → Space) → ℂ, ContDiff ℝ (⊤ : ℕ∞) ψ ∧ HasCompactSupport ψ ∧
    S.Allowed (fun x => (ψ x).re) ∧ S.Allowed (fun x => (ψ x).im) ∧ (∫ x, ‖ψ x‖ ^ 2) = 1 ∧
    E = ∫ x, ((∑ i, ∑ k, ‖fderiv ℝ ψ x (Pi.single i (EuclideanSpace.single k 1)) +
      Complex.I * (A (x i) k : ℝ) * ψ x‖ ^ 2 / (2 * S.mass i)) + S.potential x * ‖ψ x‖ ^ 2)}

/-- The lowest energy in a uniform field `B` along z, if `up` of the `N` electrons have spin along it. -/
noncomputable def energyInField (B : ℝ) (N up : ℕ) (nuclei : List (ℝ × Space)) : ℝ :=
  (molecule N up nuclei).magneticEnergy (fun r => !₂[-B * r 1 / 2, B * r 0 / 2, 0]) +
    B * ((up : ℝ) - (N : ℝ) / 2)

noncomputable def nuclei : List (ℝ × Space) :=
  [(4, !₂[0, 0, -1.26]), (4, !₂[0, 0, -0.98]), (4, !₂[0, 0, -0.7]),
   (4, !₂[0, 0, -0.42]), (4, !₂[0, 0, -0.14]), (4, !₂[0, 0, 0.14]),
   (4, !₂[0, 0, 0.42]), (4, !₂[0, 0, 0.7]), (4, !₂[0, 0, 0.98]),
   (4, !₂[0, 0, 1.26])]

noncomputable def quantity : ℝ :=
  energyInField 1500 40 0 nuclei

def Claim (bound : ℝ) : Prop :=
  bound ≤ quantity
```

## Numerical facts

These assertions were checked in ball arithmetic. The proof assumes them, as the proposition `Facts` about exact real numbers, with their definitions in the namespace `Numerics`. A body of `...` stands for an array in the certificate.

```python
# Coefficient k of a polynomial of degree n that lies below a function on the cell from r to R.
# d is the function's kth derivative in x^2 at x = r, and low bounds that derivative for all x >= r.
def qm_cell(n: Nat, r: Real, R: Real, k: Nat, d: Real, low: Real) -> Real:
    return (d if k < n else low) * (R**2 - r**2)**k / factorial(k) if r < R else (low if k == 0 else 0)

def qm_below_gaussian(c: Real, a: Real, n: Nat, r: Real, R: Real, k: Nat) -> Real:
    d = c * (-a)**k * exp(-a * r**2)
    return qm_cell(n, r, R, k, d, min(0, d))

def qm_below_shell(c: Real, a: Real, n: Nat, r: Real, R: Real, k: Nat) -> Real:
    d = c / a * (-a)**k * exp(-a * r**2)
    return qm_cell(n, r, R, k, d * (a * r**2 - k), -abs(d) * (a * r**2 + k + 1))

def qm_below_soft(c: Real, mu: Real, n: Nat, r: Real, R: Real, k: Nat) -> Real:
    d = c * (2 * mu / sqrt(pi)) * (-mu**2)**k * boys(k, mu**2 * r**2)
    return qm_cell(n, r, R, k, d, min(0, d))

def qm_below_power(c: Real, p: Nat, n: Nat, r: Real, R: Real, k: Nat) -> Real:
    d = c * prod(-(p / 2) - i for i in range(k)) / r**(p + 2 * k)
    return qm_cell(n, r, R, k, d, min(0, d))

def qm_below_poles(y: Real, z: Real, n: Nat, r: Real, R: Real, k: Nat) -> Real:
    return (qm_below_power(y, 2, n, r, R, k) + qm_below_power(z, 1, n, r, R, k) if 0 < r
        else 0 if k != 0 else y / R**2 + z / R if 0 < R and 0 <= 2 * y + z * R else -z**2 / (4 * y))

bits = 128
hZ = 2.1875
LZ = 4.375
def mu0() -> Real: ...
def dlt() -> Real: ...
def eH() -> Real: ...
def eta() -> Real: ...
def nJ() -> Nat: ...
def nA(j: Nat) -> Real: ...
def nC(j: Nat) -> Real: ...
def gJ() -> Nat: ...
def gA(j: Nat) -> Real: ...
def gC(j: Nat) -> Real: ...
def sJ() -> Nat: ...
def sA(j: Nat) -> Real: ...
def sC(j: Nat) -> Real: ...
def rN() -> Nat: ...
def rS() -> Nat: ...
def rG(i: Nat) -> Real: ...
def bgF(c: Real, a: Real, n: Nat, r: Real, R: Real, k: Nat) -> Real:
    return (c if k == 0 else real(0)) if a == 0 else qm_below_gaussian(c, a, n, r, R, k)
def PA(r: Real, R: Real, k: Nat) -> Real:
    return qm_below_poles(eH() / 4, -1, 8, r, R, k) + qm_below_soft(1, mu0(), 8, r, R, k) + sum(bgF(abs(nC(j)), abs(nA(j)), 8, r, R, k) for j in range(nJ()))
def PB(r: Real, R: Real, k: Nat) -> Real:
    return qm_below_poles(0, 1.04, 8, r, R, k) + sum(qm_below_gaussian(-abs(nC(j)), abs(nA(j)), 8, r, R, k) for j in range(nJ()))
def PC(r: Real, R: Real, k: Nat) -> Real:
    return qm_below_poles(0, 1, 8, r, R, k) + qm_below_soft(-1, mu0(), 8, r, R, k) + sum(qm_below_gaussian(-abs(gC(j)), abs(gA(j)), 8, r, R, k) for j in range(gJ()))
def PD(r: Real, R: Real, k: Nat) -> Real:
    return sum(sum(bgF(abs(gC(j)) * sC(l), abs(gA(j)) + abs(sA(l)), 8, r, R, k) for l in range(sJ())) + qm_below_gaussian(-eta() * abs(gC(j)), abs(gA(j)), 8, r, R, k) for j in range(gJ()))
assert 0 < mu0() and 0 < dlt() and 0 < eH() and 0 < eta() and 0 < rN() and 0 < rS() and rG(0) == 0 and rG(rN()) == 0 and 9 <= rG(rS())
assert all(0 <= PA(rG(i), rG(i + 1), 0) + sum(min(0, PA(rG(i), rG(i + 1), k + 1)) for k in range(8)) for i in range(rN()))
assert all(0 <= PB(rG(i), rG(i + 1), 0) + sum(min(0, PB(rG(i), rG(i + 1), k + 1)) for k in range(8)) for i in range(rS()))
assert all(-dlt() <= PC(rG(i), rG(i + 1), 0) + sum(min(0, PC(rG(i), rG(i + 1), k + 1)) for k in range(8)) for i in range(rN()))
assert all(1 <= PD(rG(i), rG(i + 1), 0) + sum(min(0, PD(rG(i), rG(i + 1), k + 1)) for k in range(8)) for i in range(rN()))

def nQ() -> Nat: ...
def tq(k: Nat) -> Real: ...
def nT() -> Nat: ...
@table(2 * nT() + 1)
def qT(i: Nat) -> Real:
    return sum(tq(k) * cos(k * (pi * i / (2 * nT()))) for k in range(nQ()))
qE = sum(abs(tq(k)) * real(k) ** 2 for k in range(nQ())) * (pi / (2 * nT())) ** 2 / 8
assert 0 < nT()
assert all(0 <= min(qT(i), qT(i + 1)) - qE and max(qT(i), qT(i + 1)) + qE <= 9
  and max(sin(pi * i / (2 * nT())), sin(pi * (i + 1) / (2 * nT()))) * (max(qT(i), qT(i + 1)) + qE) <= 1 for i in range(2 * nT()))

def wJ() -> Nat: ...
def nd() -> Nat: ...
def wS(j: Nat) -> Real: ...
def wW(j: Nat, d: Nat) -> Real: ...
def eP() -> Real: ...
def m2() -> Nat: ...
def pN() -> Nat: ...
def pS(m: Nat) -> Nat: ...
def pC(m: Nat) -> Nat: ...
@table(wJ())
def ws(j: Nat) -> Real:
    return max(wS(j), 0.001)
@table(m2() + 1, wJ())
def tau(m: Nat, j: Nat) -> Real:
    return 1 / (1 + 2 * (1 / ws(j))) ** (m + 1) / ws(j) / 2
@table(m2() + 1, nd())
def kc(m: Nat, d: Nat) -> Real:
    return sum(wW(j, d) * tau(m, j) for j in range(wJ()))
@table(m2() + 1)
def kE(m: Nat) -> Real:
    return sum(abs(kc(m, d)) * real(d) ** 2 for d in range(nd()))
@table(m2() + 1, sJ())
def sM(m: Nat, l: Nat) -> Real:
    return sC(l) * (1 / (1 + 2 * (abs(sA(l)) / 750)) ** (m + 1))
@table(pN() + 1)
def pT(i: Nat) -> Real:
    return pi * i / pN()
@table(pN() + 1, nd())
def cosT(i: Nat, d: Nat) -> Real:
    return cos(d * pT(i))
@table(pN() + 1, sJ())
def expT(i: Nat, l: Nat) -> Real:
    return exp(-abs(sA(l)) * (LZ / pi * pT(i)) ** 2)
def slackP(m: Nat, a: Nat, b: Nat) -> Real:
    x = sum(kc(m, d) * cosT(a, d) for d in range(nd()))
    y = sum(kc(m, d) * cosT(b, d) for d in range(nd()))
    e = kE(m) * (pT(b) - pT(a)) ** 2 / 8
    return min(min(x, y) - e + eP(), min(1 - pT(b) * (max(x, y) + e), 1 - (max(x, y) + e - eP() + dlt()) * sum(sM(m, l) * expT(b, l) for l in range(sJ()))))
assert 0 < pN() and 0 <= eP() and 4.5 <= dlt() - 3 * eP()
assert all(pC(m) * pS(m) == pN() for m in range(m2()))
assert all(0 <= slackP(m, i * pS(m), (i + 1) * pS(m)) for m in range(m2()) for i in range(pC(m)))
assert sum(abs(wW(j, d)) * tau(m2(), j) for d in range(nd()) for j in range(wJ())) <= eP() / 2
assert (dlt() - eP() / 2) * sum(max(sC(l), 0) for l in range(sJ())) <= 1

def na() -> Nat: ...
def nB() -> Nat: ...
def nl() -> Nat: ...
def m0() -> Nat: ...
def m1() -> Nat: ...
def nz() -> Nat: ...
def nb() -> Nat: ...
def ng() -> Nat: ...
def nX() -> Nat: ...
def nS() -> Nat: ...
def hD(e: Nat, a: Nat, m: Nat, k: Nat) -> Real: ...
def uD(a: Nat, t: Nat, b: Nat) -> Real: ...
def thD(a: Nat) -> Real: ...
def rlD(l: Nat) -> Real: ...
def vD(b: Nat, d: Nat) -> Real: ...
def sgD(d: Nat, l: Nat) -> Real: ...
def xD(i: Nat) -> Real: ...
def bD(e: Nat) -> Real: ...
@table(2, na(), m1() + 1, nb())
def hF(e: Nat, a: Nat, m: Nat, k: Nat) -> Real:
    return hD(e, a, min(m, m0()), k) if k < nz() else real(0)
def vN(b: Nat, d: Nat) -> Real:
    return abs(vD(b, d)) if b < nB() else real(0)
def lin(i: Nat, d: Nat, x: Real) -> Real:
    return (vN(i, d) * (xD(i + 1) - x) + vN(i + 1, d) * (x - xD(i))) / (xD(i + 1) - xD(i))
def vgap(i: Nat, d: Nat, x: Real) -> Real:
    return sum(wW(j, d) * exp(-ws(j) * x) for j in range(wJ())) - lin(i, d, x)
def xs(i: Nat, t: Nat) -> Real:
    return xD(i) + (xD(i + 1) - xD(i)) * t / nS()
@table(nB(), nd() + na(), na())
def uP(b: Nat, i: Nat, a: Nat) -> Real:
    return uD(a, i, b) - (1 / 2 if i == nd() + a else real(0))
assert nz() + (nQ() + nd()) <= nb() and nb() <= ng() and 2 * (nQ() + nd()) < ng() and m0() <= m1() and 0 < nS() and 0 < wJ() and xD(0) == 0
assert all(xD(i) < xD(i + 1) for i in range(nX()))
assert all(0 <= min(vgap(i, d, xs(i, t)), vgap(i, d, xs(i, t + 1)))
  - max(0, sum(max(wW(j, d) * ws(j) ** 2 * exp(-ws(j) * xs(i, t)), wW(j, d) * ws(j) ** 2 * exp(-ws(j) * xs(i, t + 1))) for j in range(wJ()))) * (xs(i, t + 1) - xs(i, t)) ** 2 / 8
  for i in range(nX()) for d in range(nd()) for t in range(nS()))
assert all(ws(0) <= ws(j + 1) for j in range(wJ() - 1))
assert all(0 <= sum(min(0, wW(j + 1, d) * exp(-(ws(j + 1) - ws(0)) * xD(nX()))) for j in range(wJ() - 1)) + wW(0, d) for d in range(nd()))
assert all(0 <= thD(a) and thD(a) <= 1 for a in range(na()))
assert all(thD(a) == 0 or all(hD(0, a, m0(), k) == 0 and hD(1, a, m0(), k) == 0 for k in range(nz())) for a in range(na()))
assert all(psd(nd() + na(), lambda i, j: ((vN(b, i) / 2 if i < nd() else 1 / 4) if i == j else real(0)) - sum(uP(b, i, a) * uP(b, j, a) for a in range(na()))) for b in range(nB()))
assert 1 <= bD(0) and 1 <= bD(1) and 0 <= bD(2)
assert all(abs(hD(e, a, m, k)) <= bD(e) for e in range(2) for a in range(na()) for m in range(m0() + 1) for k in range(nz()))
assert all(abs(uD(a, t, b)) <= bD(2) for a in range(na()) for t in range(nd() + na()) for b in range(nB()))

def nH() -> Nat: ...
assert na() == nH() + nH() and all(tq(k) == (-1) ** k * tq(k) for k in range(nQ()))
assert all(hD(e, nH() + a, m, k) == (-1) ** k * hD(e, a, m, k) for e in range(2) for a in range(nH()) for m in range(m0() + 1) for k in range(nz()))
assert all(all(uD(nH() + a, d, b) == (-1) ** (d + 1) * uD(a, d, b) for d in range(nd()))
  and all(uD(nH() + a, nd() + (nH() + c), b) == uD(a, nd() + c, b) and uD(nH() + a, nd() + c, b) == uD(a, nd() + (nH() + c), b) for c in range(nH())) for a in range(nH()) for b in range(nB()))
@table(2, nX() + 1, m1() + m0() + 2)
def Gi(c: Nat, i: Nat, p: Nat) -> Real:
    return (xD(i) ** p * exp(-real(c + 1) * xD(i)) + (real(0) if p == 0 else p * Gi(c, i, p - 1))) / real(c + 1)
@table(2, nB(), m1() + m0() + 1)
def hatM(c: Nat, b: Nat, p: Nat) -> Real:
    return sum((((xD(i + 1) if b == i else real(0)) - (xD(i) if b == i + 1 else real(0))) * (Gi(c, i, p) - Gi(c, i + 1, p))
      + ((real(1) if b == i + 1 else real(0)) - (real(1) if b == i else real(0))) * (Gi(c, i, p + 1) - Gi(c, i + 1, p + 1))) / (xD(i + 1) - xD(i)) for i in range(nX()))
@table(m1() + 1, m0() + 1, m0() + 1)
def cfT(a: Nat, c: Nat, i: Nat) -> Real:
    return choose(c, i) * choose(a, i) * factorial(i) * (-1) ** (c - i)
@table(m1() + 1, m0() + 1, nB())
def awT(m: Nat, k: Nat, b: Nat) -> Real:
    return sum(cfT(m, k, i) * cfT(m, k, j) * hatM(1, b, m + k - i - j) for i in range(k + 1) for j in range(k + 1)) / (factorial(m) * factorial(k))
@table(m1() + 1, m0() + 1)
def u2T(m: Nat, k: Nat) -> Real:
    return factorial(m + k) / real(2) ** (m + k + 1) / (factorial(m) * factorial(k))
@table(m1() + 1, m0() + 1, nB())
def abT(m: Nat, k: Nat, b: Nat) -> Real:
    return ((awT(m, k, b) if k < m0() else hatM(0, b, 0) - sum(awT(m, l, b) for l in range(m0()))) if m < m1() else
      (real(0) if k < m0() else hatM(0, b, 0)))
@table(m1() + 1, m0() + 1)
def arT(m: Nat, k: Nat) -> Real:
    return ((u2T(m, k) if k < m0() else 1 - sum(u2T(m, l) for l in range(m0()))) if m < m1() else (real(0) if k < m0() else real(1)))
@table(2000)
def nrT(k: Nat) -> Real:
    return (real(1) if k == 0 else sqrt(2)) / sqrt(LZ)
def thF(z: Real) -> Real:
    return pi / LZ * (z - -hZ)
@table(ng())
def thG(z: Nat) -> Real:
    return thF(-hZ + LZ * (z + 0.5) / ng())
@table(ng(), ng())
def ezG(k: Nat, z: Nat) -> Real:
    return nrT(k) * cos(k * thG(z))
@table(ng(), nd())
def xG(z: Nat, d: Nat) -> Real:
    return sum(tq(k) * cos(k * thG(z)) for k in range(nQ())) * (sin(thG(z)) * sin(d * thG(z)))
@table(2, nH(), ng(), m0() + 1)
def hG(e: Nat, a: Nat, z: Nat, k: Nat) -> Real:
    return sum(hF(e, a, k, l) * ezG(l, z) for l in range(nz()))
@table(2, 2, na(), na(), m0() + 1)
def hH(e: Nat, f: Nat, a: Nat, c: Nat, k: Nat) -> Real:
    return sum(hF(f, c, k, l) * hF(e, a, k, l) for l in range(nz()))
@table(nH(), ng(), nB())
def uG(a: Nat, z: Nat, b: Nat) -> Real:
    return sum(uD(a, d, b) * xG(z, d) for d in range(nd()))
@table(m1() + 1, nH(), ng(), m0() + 1)
def poT(m: Nat, a: Nat, z: Nat, k: Nat) -> Real:
    return sum(abT(m, k, b) * uG(a, z, b) for b in range(nB()))
@table(m1() + 1, nH(), na(), m0() + 1)
def ubT(m: Nat, a: Nat, c: Nat, k: Nat) -> Real:
    return sum(abT(m, k, b) * uD(a, nd() + c, b) for b in range(nB()))
@table(m1() + 1, 2, nH(), ng())
def xzT(m: Nat, e: Nat, a: Nat, z: Nat) -> Real:
    return sum(poT(m, a, z, k) * hG(e, a, z, k) for k in range(m0() + 1))
@table(m1() + 1, 2, nH(), na(), 2)
def ccT(m: Nat, e: Nat, a: Nat, c: Nat, f: Nat) -> Real:
    return sum(ubT(m, a, c, k) * hH(e, f, a, c, k) for k in range(m0() + 1))
@table(m1() + 1, nb(), na(), 2)
def hT(m: Nat, i: Nat, a: Nat, e: Nat) -> Real:
    return hF(e, a, m, i)
@table(m1() + 1, 2, nH(), nb())
def xiH(m: Nat, e: Nat, a: Nat, i: Nat) -> Real:
    return LZ / ng() * sum(ezG(i, z) * xzT(m, e, a, z) for z in range(ng())) + (
      sum(ccT(m, e, a, c, 0) * hT(m, i, c, 1) + ccT(m, e, a, c, 1) * hT(m, i, c, 0) for c in range(na())) if i < nz() else real(0))
def xiT(m: Nat, e: Nat, a: Nat, i: Nat) -> Real:
    return xiH(m, e, a, i) if a < nH() else (-1) ** i * xiH(m, e, a - nH(), i)
@table(m1() + 1, 2, 2, na())
def rsT(m: Nat, e: Nat, f: Nat, a: Nat) -> Real:
    return sum(arT(m, k) * hH(e, f, a, a, k) for k in range(m0() + 1))
@table(m1() + 1, nb(), na())
def yfT(m: Nat, i: Nat, a: Nat) -> Real:
    return xiT(m, 0, a, i) + (thD(a) - 1) * hT(m, i, a, 1) * rsT(m, 0, 0, a)
@table(m1() + 1, nb(), na())
def ygT(m: Nat, i: Nat, a: Nat) -> Real:
    return thD(a) * hT(m, i, a, 0) * rsT(m, 1, 1, a) - 2 * thD(a) * hT(m, i, a, 1) * rsT(m, 0, 1, a) - xiT(m, 1, a, i)
@table(m1() + 1, nb(), nb())
def fmT(m: Nat, i: Nat, j: Nat) -> Real:
    return sum(yfT(m, i, a) * hT(m, j, a, 1) + ygT(m, i, a) * hT(m, j, a, 0) for a in range(na())) if j < nz() else real(0)
zetaF = na() * (real(nd() + na()) * (bD(2) * (nz() * (2 * (bD(0) * bD(1)) * (2 * (bD(0) * bD(1)))))))
zetaR = na() * (nz() * (2 * (bD(0) * bD(1)) * (2 * (bD(0) * bD(1)))))
tailE = real(m0() + 1) * (sum(u2T(m1(), l) for l in range(m0())) * (nB() * zetaF + zetaR))
frC = (sum(u2T(m, k) * sum(thD(a) * (hH(0, 0, a, a, m) * hH(1, 1, a, a, k) - hH(0, 1, a, a, m) * hH(0, 1, a, a, k)) for a in range(na())) for m in range(m0()) for k in range(m0()))
  + sum(sum(wW(j, d) * sgD(d, l) * sgD(d, k) * (1 / (ws(j) + abs(rlD(l)) + abs(rlD(k)))) for j in range(wJ()) for l in range(nl()) for k in range(nl())) * (1 / 2) for d in range(nd())))

def muD() -> Real: ...
def cstD() -> Real: ...
def dID() -> Real: ...
def nK() -> Nat: ...
def rr() -> Nat: ...
def gF(i: Nat) -> Real: ...
def etF() -> Real: ...
def hM() -> Real: ...
def pmx(k: Nat) -> Real: ...
def n2(m: Nat) -> Nat: ...
def k2(m: Nat) -> Nat: ...
def wT(m: Nat) -> Real: ...
def nv() -> Nat: ...
def nM() -> Nat: ...
def nD(m: Nat, l: Nat, i: Nat) -> Real: ...
def ctD() -> Real: ...
def vtD() -> Real: ...
def nU() -> Nat: ...
def znF(l: Nat) -> Real:
    return 0.28 * l - 1.26
def dst(a: Real, b: Real, l: Nat) -> Real:
    return max(0, max(a - znF(l), znF(l) - b))
def gnF(t: Real) -> Real:
    return sum(abs(nC(j)) * exp(-abs(nA(j)) * t) for j in range(nJ()))
def kap(j: Nat, a: Real, b: Real) -> Real:
    return sum(4 * abs(nC(j)) * exp(-abs(nA(j)) * dst(a, b, l) ** 2) for l in range(10))
def knF(k: Nat) -> Real:
    return (k * pi / LZ) ** 2 / 2
def epsF(n: Nat, k: Nat) -> Real:
    return (1 - 80 * eH() - 0.06) * (1500 * real(n) + knF(k)) - 45 - cstD() - muD() - 39 * dlt() - (dID() if n == 0 else real(0))
assert gF(0) == -hZ and gF(nK() * rr()) == hZ and 0.06 <= 1 - 80 * eH() and 0 <= dID() and 0 < epsF(0, nb()) and 0 < epsF(1, 0) and 0 <= etF() and etF() * gnF(0) <= 0.009
assert all(gF(i) <= gF(i + 1) and gF(i + 1) <= gF(i) + hM() for i in range(nK() * rr()))
assert all(max(gF(i + 1) - znF(l), znF(l) - gF(i)) <= 1.02 * dst(gF(i), gF(i + 1), l) + etF() for i in range(nK() * rr()) for l in range(10))
assert all(sum(real(157) if dst(gF(i * rr()), gF((i + 1) * rr()), l) < 0.13 else 4 * gnF(dst(gF(i * rr()), gF((i + 1) * rr()), l) ** 2) for l in range(10)) <= cstD() for i in range(nK()))
assert sum(4 * gnF(max(0, hZ - abs(znF(l))) ** 2) for l in range(10)) <= -muD() and 4 * gnF(81) <= 157
assert all(sC(l) <= 0 or sA(l) == 0 for l in range(sJ())) and eP() <= 1

@table(nJ(), nK() * rr())
def kF(j: Nat, i: Nat) -> Real:
    return kap(j, gF(i), gF(i + 1))
@table(nK(), nJ())
def kC(i: Nat, j: Nat) -> Real:
    return kap(j, gF(i * rr()), gF((i + 1) * rr()))
def primF(k: Nat, z: Real) -> Real:
    return z if k == 0 else sin(k * thF(z)) / (k * pi / LZ)
@table(k2(0) + nb(), nK() * rr() + 1)
def prT(k: Nat, i: Nat) -> Real:
    return primF(k, gF(i))
@table(k2(0) + nb(), nK() * rr())
def dpT(k: Nat, i: Nat) -> Real:
    return prT(k, i + 1) - prT(k, i)
@table(k2(0) + nb(), nJ())
def momT(k: Nat, j: Nat) -> Real:
    return sum(kF(j, i) * dpT(k, i) for i in range(nK() * rr()))
@table(m1(), n2(0), nJ())
def gamT(m: Nat, n: Nat, j: Nat) -> Real:
    return sqrt(choose(m + n, n)) * (-(abs(nA(j)) / 750)) ** n / (1 + abs(nA(j)) / 750) ** (m + n + 1)
@table(m1(), n2(0), k2(0) + nb())
def vmT(m: Nat, n: Nat, k: Nat) -> Real:
    return sum(gamT(m, n, j) * momT(k, j) for j in range(nJ()))
@table(m1() + 1, nJ(), nJ())
def g2T(m: Nat, j: Nat, l: Nat) -> Real:
    return 1 / (1 + abs(nA(j)) / 750 + abs(nA(l)) / 750) ** (m + 1)
@table(m1() + 1, nK())
def v2C(m: Nat, i: Nat) -> Real:
    return sum(kC(i, j) * sum(g2T(m, j, l) * kC(i, l) for l in range(nJ())) for j in range(nJ()))
@table(m1(), 2 * nb())
def v2M(m: Nat, k: Nat) -> Real:
    return sum(v2C(m, i) * (prT(k, (i + 1) * rr()) - prT(k, i * rr())) for i in range(nK()))
@table(m1(), n2(0), k2(0))
def w2T(m: Nat, n: Nat, k: Nat) -> Real:
    return ((real(0) if n == 0 and k < nb() else 1 / epsF(n, k)) - wT(m)) * nrT(k) ** 2 / 4
def rwO(m: Nat) -> Nat: ...
def rwM(r: Nat) -> Nat: ...
def rwN(r: Nat) -> Nat: ...
@table(rwO(m1()), nb(), k2(0))
def y1T(r: Nat, i: Nat, k: Nat) -> Real:
    return vmT(rwM(r), rwN(r), k + i) + vmT(rwM(r), rwN(r), k - i + (i - k))
@table(rwO(m1()), nb(), k2(0))
def y2T(r: Nat, i: Nat, k: Nat) -> Real:
    return w2T(rwM(r), rwN(r), k) * y1T(r, i, k)
def y3F(r: Nat, i: Nat, j: Nat) -> Real:
    return sum(y2T(r, i, k) * y1T(r, j, k) for k in range(k2(rwM(r))))
def sigF(m: Nat, i: Nat, j: Nat) -> Real:
    return nrT(i) * nrT(j) * sum(y3F(rwO(m) + n, i, j) for n in range(n2(m)))

@table(nd())
def svT(d: Nat) -> Real:
    return sum(wW(j, d) * (1 / (ws(j) + 1)) for j in range(wJ()))
@table(ng(), nd())
def xcT(k: Nat, d: Nat) -> Real:
    return nrT(k) * (LZ / ng() * sum(ezG(k, z) * xG(z, d) for z in range(ng())))
@table(ng())
def scT(k: Nat) -> Real:
    return sum(svT(d) / 2 * (nrT(k) * (LZ / ng() * sum(ezG(k, z) * (xG(z, d) * xG(z, d)) for z in range(ng())))) for d in range(nd()))
@table(m2() + 1, wJ(), nl())
def geT(m: Nat, j: Nat, l: Nat) -> Real:
    return ((ws(j) + abs(rlD(l))) / (ws(j) + abs(rlD(l)) + 1)) ** m / (ws(j) + abs(rlD(l)) + 1)
@table(m2(), nd())
def hmT(m: Nat, d: Nat) -> Real:
    return sum(wW(j, d) * sgD(d, l) * geT(m, j, l) for j in range(wJ()) for l in range(nl()))
@table(m2(), ng())
def hpT(m: Nat, k: Nat) -> Real:
    return sum(hmT(m, d) * xcT(k, d) for d in range(nd()))
@table(ng())
def hpA(k: Nat) -> Real:
    return sum(sum(abs(wW(j, d) * sgD(d, l)) * geT(m2(), j, l) for j in range(wJ()) for l in range(nl())) * abs(xcT(k, d)) for d in range(nd()))
@table(nb())
def penT(i: Nat) -> Real:
    return sum(pmx(k) if nb() <= i + k else real(0) for k in range(ng()))
assert all(0 <= svT(d) for d in range(nd())) and 2 * sum(pmx(k) for k in range(ng())) <= dID()
assert all(abs(hpT(m, k)) + abs(scT(k)) <= pmx(k) for m in range(m2()) for k in range(ng()))
assert all(hpA(k) + abs(scT(k)) <= pmx(k) for k in range(ng()))

@table(nU() + 1, ng())
def cuT(u: Nat, k: Nat) -> Real:
    return cos(k * (pi * u / nU()))
@table(m2(), nU() + 1)
def huT(m: Nat, u: Nat) -> Real:
    return sum(hpT(m, k) * cuT(u, k) for k in range(ng()))
@table(m2())
def heT(m: Nat) -> Real:
    return sum(abs(hpT(m, k)) * real(k) ** 2 for k in range(ng())) * (pi / nU()) ** 2 / 8
@table(nU(), nJ())
def kU(u: Nat, j: Nat) -> Real:
    return kap(j, LZ / pi * (pi * u / nU()) - hZ - hM(), LZ / pi * (pi * (u + 1) / nU()) - hZ + hM())
@table(m2() + 1, nJ())
def g0T(m: Nat, j: Nat) -> Real:
    return 1 / (1 + abs(nA(j)) / 750) ** (m + 1)
assert all(m < m1() or sum(g0T(m, j) * kU(u, j) for j in range(nJ())) <= min(huT(m, u), huT(m, u + 1)) - heT(m) + ctD() for m in range(m2()) for u in range(nU()))
assert all(sum(g0T(m2(), j) * kU(u, j) for j in range(nJ())) + sum(hpA(k) for k in range(ng())) <= ctD() for u in range(nU()))
assert all(v2C(m1(), i) <= vtD() for i in range(nK())) and 1 / epsF(0, nb()) <= wT(m1()) and 1 / epsF(1, 0) <= wT(m1()) and 0 < nU()
def diaF(i: Nat) -> Real:
    return (1 - 80 * eH()) * knF(i) - muD() - penT(i)
def smF(k: Nat) -> Real:
    return scT(k) / nrT(k) ** 2 if k < ng() else real(0)
def hmF(m: Nat, k: Nat) -> Real:
    return hpT(m, k) / nrT(k) ** 2 if k < ng() else real(0)
def baseF(m: Nat, i: Nat, j: Nat) -> Real:
    return (diaF(i) if i == j else real(0)) - nrT(i) * nrT(j) * (smF(i + j) + smF(i - j + (j - i))) / 2 + fmT(m, i, j)
def chanF(m: Nat, i: Nat, j: Nat) -> Real:
    return (baseF(m, i, j) + nrT(i) * nrT(j) * (hmF(m, i + j) + hmF(m, i - j + (j - i))) / 2 - nrT(i) * nrT(j) * (vmT(m, 0, i + j) + vmT(m, 0, i - j + (j - i))) / 2
      - wT(m) * (nrT(i) * nrT(j) * (v2M(m, i + j) + v2M(m, i - j + (j - i))) / 2) - (2 * sigF(m, i, j) if j < i else sigF(m, i, j) if j == i else real(0)))
def nN(m: Nat, l: Nat, i: Nat) -> Real:
    return nD(m, l, i) if m < nM() and i < nb() else real(0)
#DUMP
assert psd(nb(), lambda i, j: baseF(m1(), i, j) - (ctD() + wT(m1()) * vtD() + nb() * tailE if i == j else real(0)))
assert nM() <= m1() and all(nb() <= k2(m) and 0 < n2(m) and 1 / epsF(0, k2(m)) <= wT(m) and 1 / epsF(n2(m), 0) <= wT(m) and all(rwM(rwO(m) + n) == m and rwN(rwO(m) + n) == n for n in range(n2(m))) for m in range(m1()))
assert all(psd(nb(), lambda i, j: chanF(m, i, j) + sum(nN(m, l, i) * nN(m, l, j) for l in range(nv()))) for m in range(m1()))
def softF(r: Real) -> Real:
    return 2 * mu0() / sqrt(pi) * boys(0, mu0() ** 2 * r ** 2)
repF = sum(16 / abs(znF(a) - znF(b)) for a in range(10) for b in range(a))
lowE = (40 * (muD() - 60000 * eH()) - 780 * (dlt() - (dlt() - 2 * eP())) - frC - sum(nN(m, l, i) * nN(m, l, i) for m in range(nM()) for l in range(nv()) for i in range(nb()))
  + (repF - 20 * softF(0) - sum(4 * softF(abs(znF(a) - znF(b))) * 4 for a in range(10) for b in range(10)) / 2))

def nO() -> Nat: ...
def nV() -> Nat: ...
def nL() -> Nat: ...
def nZ() -> Nat: ...
def nY() -> Nat: ...
def uM() -> Nat: ...
def om(p: Nat) -> Nat: ...
def ol(p: Nat) -> Nat: ...
def od(p: Nat) -> Nat: ...
def oc(p: Nat, l: Nat, n: Nat) -> Real: ...
def alD(m: Nat, l: Nat) -> Real: ...
def nCo() -> Nat: ...
def cof(p: Nat) -> Nat: ...
def cop(u: Nat) -> Nat: ...
def col(u: Nat) -> Nat: ...
def nTa() -> Nat: ...
def taf(m: Nat) -> Nat: ...
def tam(u: Nat) -> Nat: ...
def tal(u: Nat) -> Nat: ...
def tac(m: Nat) -> Nat: ...
def eJ() -> Nat: ...
def eA(j: Nat) -> Real: ...
def eC(j: Nat) -> Real: ...
def eK() -> Real: ...
def eU() -> Real: ...
def eB(j: Nat) -> Real: ...
def eD() -> Nat: ...
def eN() -> Nat: ...
def wn(j: Nat, d: Nat) -> Real: ...
def ww(j: Nat, d: Nat) -> Real: ...
def fJ() -> Nat: ...
def fA(j: Nat) -> Real: ...
def fC(j: Nat) -> Real: ...
def fK() -> Real: ...
def loO(m: Nat) -> Nat: ...
def cnO(m: Nat) -> Nat: ...
def loV(m: Nat) -> Nat: ...
def cnV(m: Nat) -> Nat: ...
def amp(i: Nat, j: Nat, a: Nat, b: Nat) -> Real: ...
@table(eJ())
def ea(j: Nat) -> Real:
    return max(eA(j), 0.0001)
def PE(r: Real, R: Real, k: Nat) -> Real:
    return qm_below_poles(eU(), -1, 8, r, R, k) + sum(qm_below_gaussian(abs(eC(j)), ea(j), 8, r, R, k) for j in range(eJ()))
def PF(r: Real, R: Real, k: Nat) -> Real:
    return qm_below_poles(0, 1, 8, r, R, k) + sum(qm_below_gaussian(-abs(fC(j)), abs(fA(j)), 8, r, R, k) for j in range(fJ()))
assert nO() == 40 and 0 < eU() and 0 < eN() and 2 * nZ() <= eD() and nY() <= eD()
assert all(-eK() <= PE(rG(i), rG(i + 1), 0) + sum(min(0, PE(rG(i), rG(i + 1), k + 1)) for k in range(8)) for i in range(rN()))
assert all(-fK() <= PF(rG(i), rG(i + 1), 0) + sum(min(0, PF(rG(i), rG(i + 1), k + 1)) for k in range(8)) for i in range(rN()))
@table(eN() + 1, eD())
def ceT(i: Nat, d: Nat) -> Real:
    return cos(d * (pi * i / eN()))
@table(eN() + 1, eJ())
def tnT(i: Nat, j: Nat) -> Real:
    return sum(wn(j, d) * ceT(i, d) for d in range(eD()))
@table(eN() + 1, eJ())
def tgT(i: Nat, j: Nat) -> Real:
    return tnT(i, j) + sum(ww(j, d) * ceT(i, d) for d in range(nY())) - exp(-eB(j) * (pi * i / eN()) ** 2)
@table(eJ())
def c2n(j: Nat) -> Real:
    return sum(abs(wn(j, d)) * real(d) ** 2 for d in range(eD()))
@table(eJ())
def c2w(j: Nat) -> Real:
    return sum(abs(ww(j, d)) * real(d) ** 2 for d in range(nY()))
assert all(0 <= eB(j) and eB(j) * (pi / LZ) ** 2 <= ea(j) for j in range(eJ()))
assert all(0 <= min(tnT(i, j), tnT(i + 1, j)) - c2n(j) * (pi / eN()) ** 2 / 8 and 0 <= min(tgT(i, j), tgT(i + 1, j)) - (c2n(j) + c2w(j) + 2 * eB(j)) * (pi / eN()) ** 2 / 8 for i in range(eN()) for j in range(eJ()))

@table(uM(), nL())
def al(m: Nat, l: Nat) -> Real:
    return max(alD(m, l), 0.1)
def tmF(m: Nat, b: Real) -> Real:
    return pi / 750 * factorial(m) / b ** (m + 1)
nP = nV() + nO()
@table(nP, nP)
def sR(p: Nat, q: Nat) -> Real:
    return sum(tmF(om(p), al(om(p), l) + al(om(p), k)) * sum((real(0) if n == 0 else LZ / 2) * (oc(p, l, n) * oc(q, k, n)) for n in range(nZ())) for l in range(nL()) for k in range(nL())) if om(p) == om(q) else real(0)
@table(nP, nP)
def gW(i: Nat, j: Nat) -> Real:
    return sR(j, i) - sum(gW(k, j) * gW(k, i) / gW(k, k) for k in range(i))
@table(nP, nP)
def gU(i: Nat, p: Nat) -> Real:
    return ((real(1) if i == p else real(0)) - sum(gW(k, i) / sqrt(gW(k, k)) * gU(k, p) for k in range(i))) / sqrt(gW(i, i))
@table(nP, nL(), nZ())
def cU(i: Nat, l: Nat, n: Nat) -> Real:
    return sum(gU(i, p) * oc(p, l, n) for p in range(nP))
assert all(0 < gW(i, i) and ol(i) <= nL() and od(i) <= nZ() and all(om(p) == om(i) or gU(i, p) == 0 for p in range(nP))
  and all((l < ol(i) and n < od(i)) or cU(i, l, n) == 0 for l in range(nL()) for n in range(nZ())) for i in range(nP))
assert all(cop(cof(p) + l) == p and col(cof(p) + l) == l and tam(taf(om(p)) + l) == om(p) and tal(taf(om(p)) + l) == l and l < tac(om(p)) for p in range(nP) for l in range(ol(p)))

@table(fJ(), nK() * rr())
def kL(j: Nat, i: Nat) -> Real:
    return sum(4 * abs(fC(j)) * exp(-abs(fA(j)) * max(gF(i + 1) - znF(l), znF(l) - gF(i)) ** 2) for l in range(10))
@table(2 * nZ(), fJ())
def momU(k: Nat, j: Nat) -> Real:
    return sum(kL(j, i) * dpT(k, i) for i in range(nK() * rr()))
@table(uM(), nL(), nL(), fJ())
def tmU(m: Nat, l: Nat, k: Nat, j: Nat) -> Real:
    return tmF(m, al(m, l) + al(m, k) + abs(fA(j)) / 750)
@table(uM(), nL(), nL(), 2 * nZ())
def vmU(m: Nat, l: Nat, k: Nat, d: Nat) -> Real:
    return sum(tmU(m, l, k, j) * momU(d, j) for j in range(fJ()))
def h1F(p: Nat, q: Nat) -> Real:
    return sum(750 * (1 - 2 * al(om(p), l)) * (1 - 2 * al(om(p), k)) * tmF(om(p) + 1, al(om(p), l) + al(om(p), k))
      * sum((real(0) if n == 0 else LZ / 2) * (cU(p, l, n) * cU(q, k, n)) for n in range(min(od(p), od(q)))) for l in range(ol(p)) for k in range(ol(q))) if om(p) == om(q) else real(0)
def h2F(p: Nat, q: Nat) -> Real:
    return sum(tmF(om(p), al(om(p), l) + al(om(p), k))
      * sum(1 / nrT(n) ** 2 * (cU(p, l, n) * (n * pi / LZ) * (cU(q, k, n) * (n * pi / LZ))) for n in range(min(od(p), od(q)))) for l in range(ol(p)) for k in range(ol(q))) if om(p) == om(q) else real(0)
def h3F(p: Nat, q: Nat) -> Real:
    return sum(cU(p, l, n) * sum(cU(q, k, r) * (vmU(om(p), l, k, n - r + (r - n)) - vmU(om(p), l, k, n + r)) for r in range(od(q))) / 2 for l in range(ol(p)) for k in range(ol(q)) for n in range(od(p))) if om(p) == om(q) else real(0)
@table(nP, nP)
def hU(p: Nat, q: Nat) -> Real:
    return (1 + 156 * eU()) * ((h1F(p, q) + h2F(p, q)) / 2) - h3F(p, q)

def siF(x: Real) -> Real:
    return real(0) if x == 0 else (1 - cos(x * pi)) / (x * pi / LZ)
@table(nY(), 2 * nZ())
def ymT(t: Nat, k: Nat) -> Real:
    return (siF(real(t) + k) + siF(real(t) - k)) / 2
@table(nP, nL(), nY(), nZ())
def ysT(q: Nat, k: Nat, t: Nat, n: Nat) -> Real:
    return sum(cU(q, k, r) * (ymT(t, n - r + (r - n)) - ymT(t, n + r)) for r in range(od(q)))
@table(nP, nL(), 3 * nZ())
def cX(q: Nat, k: Nat, r: Nat) -> Real:
    return cU(q, k, r) if r < od(q) else real(0)
def roF(p: Nat, l: Nat, q: Nat, k: Nat, t: Nat) -> Real:
    return (sum(cU(p, l, n) * ysT(q, k, t, n) for n in range(od(p))) / 2 if t < nY() else
      sum(cU(p, l, n) * (cX(q, k, n + (t - nY())) + (cX(q, k, n - (t - nY())) if 0 < t - nY() and t - nY() <= n else real(0)) - (cX(q, k, t - nY() - n) if n <= t - nY() else real(0))) for n in range(od(p))) / nrT(t - nY()) ** 2 / 2
      if t < nY() + (od(p) + od(q)) else real(0))
@table(nCo(), nCo(), nY() + 2 * nZ())
def roT(u: Nat, v: Nat, t: Nat) -> Real:
    return roF(cop(u), col(u), cop(v), col(v), t)
@table(nY() + 2 * nZ(), eJ())
def wU(t: Nat, j: Nat) -> Real:
    return abs(eC(j)) * (ww(j, t) if t < nY() else 2 * wn(j, t - nY()) + (ww(j, t - nY()) if t - nY() < nY() else real(0)))
@table(nTa(), uM(), nL(), uM())
def cpT(u: Nat, c: Nat, l: Nat, i: Nat) -> Real:
    return choose(c, i) * choose(tam(u), i) * factorial(i) * (-1) ** (c - i) / (al(tam(u), tal(u)) + al(c, l)) ** (tam(u) + c - i + 1)
@table(nTa(), uM(), nL(), uM())
def cqT(u: Nat, d: Nat, l: Nat, i: Nat) -> Real:
    return choose(tam(u), i) * choose(d, i) * factorial(i) * (-1) ** (tam(u) - i) / (al(tam(u), tal(u)) + al(d, l)) ** (d + tam(u) - i + 1)
def pgF(j: Nat, u: Nat, v: Nat, c: Nat, k: Nat, d: Nat, l: Nat) -> Real:
    x = 750 / ea(j) + (1 / (al(tam(u), tal(u)) + al(c, k)) + 1 / (al(tam(v), tal(v)) + al(d, l)))
    @table(tam(u) + tam(v) + 1)
    def pw(n: Nat) -> Real:
        return factorial(n) / x ** (n + 1)
    return 750 / ea(j) * (pi / 750) ** 2 * sum(cpT(u, c, k, a) * cqT(v, d, l, b) * pw(tam(u) + tam(v) - a - b) for a in range(c + 1) for b in range(tam(v) + 1))
@table(nTa(), nTa(), nTa(), nL(), eJ())
def pgT(u: Nat, v: Nat, w: Nat, l: Nat, j: Nat) -> Real:
    return pgF(j, u, v, tam(w), tal(w), tam(u) + tam(v) - tam(w), l) if tam(w) <= tam(u) + tam(v) and l < tac(tam(u) + tam(v) - tam(w)) else real(0)
@table(nTa(), nTa(), nTa(), nL(), nY() + 2 * nZ())
def krT(u: Nat, v: Nat, w: Nat, l: Nat, t: Nat) -> Real:
    return sum(wU(t, j) * pgT(u, v, w, l, j) for j in range(eJ())) if tam(w) <= tam(u) + tam(v) and l < tac(tam(u) + tam(v) - tam(w)) else real(0)
def erC(n: Nat, a: Nat, b: Nat, c: Nat, d: Nat, u: Nat, v: Nat, w: Nat, l: Nat) -> Real:
    return sum(roT(a, c, t) * roT(b, d, t) * krT(u, v, w, l, t) for t in range(n))
def eri(p: Nat, q: Nat, r: Nat, s: Nat) -> Real:
    return sum(erC(nY() + min(od(p) + od(r), od(q) + od(s)), cof(p) + a, cof(q) + b, cof(r) + c, cof(s) + d, taf(om(p)) + a, taf(om(q)) + b, taf(om(r)) + c, d)
      for a in range(ol(p)) for b in range(ol(q)) for c in range(ol(r)) for d in range(ol(s)))
def opar(p: Nat) -> Nat: ...
def erX(p: Nat, q: Nat, r: Nat, s: Nat, x: Real) -> Real:
    return real(0) if (opar(p) + opar(q) + opar(r) + opar(s)) % 2 == 1 and x == 0 else eri(p, q, r, s) * x

def raw(i: Nat, j: Nat, a: Nat, b: Nat) -> Real:
    return amp(i, j, a, b - loV(om(b))) - amp(j, i, a, b - loV(om(b)))
@table(nV(), nV(), nO(), nO())
def tT(a: Nat, b: Nat, i: Nat, j: Nat) -> Real:
    return raw(i, j, a, b) - raw(i, j, b, a) if om(nV() + i) + om(nV() + j) == om(a) + om(b) else real(0)
assert all(loO(om(nV() + i)) <= i and i < loO(om(nV() + i)) + cnO(om(nV() + i)) for i in range(nO())) and all(loV(om(a)) <= a and a < loV(om(a)) + cnV(om(a)) for a in range(nV()))
nrm = 1 + 4 * sum(tT(a, b, i, j) * tT(a, b, i, j) for i in range(nO()) for j in range(nO()) for a in range(nV()) for b in range(nV()))
@table(nV(), nV())
def dV(a: Nat, b: Nat) -> Real:
    return 8 * sum(tT(a, c, i, j) * tT(b, c, i, j) for c in range(nV()) for i in range(nO()) for j in range(nO())) if om(a) == om(b) else real(0)
@table(nO(), nO())
def dO(i: Nat, j: Nat) -> Real:
    return 8 * sum(tT(a, b, i, k) * tT(a, b, j, k) for a in range(nV()) for b in range(nV()) for k in range(nO())) if om(nV() + i) == om(nV() + j) else real(0)
def sumV(m: Nat, i: Nat, j: Nat, a: Nat, k: Nat, l: Nat, c: Nat) -> Real:
    return sum(tT(a, loV(m) + b, i, j) * tT(c, loV(m) + b, k, l) for b in range(min(cnV(m), nV() - loV(m))))
def sumO(m: Nat, i: Nat, a: Nat, b: Nat, c: Nat, d: Nat) -> Real:
    return sum(tT(a, b, i, loO(m) + j) * tT(c, d, i, loO(m) + j) for j in range(min(cnO(m), nO() - loO(m))))
def dQ(i: Nat, j: Nat, k: Nat, l: Nat) -> Real:
    return (8 * sum(sumV(om(nV() + k) + om(nV() + l) - om(a), k, l, a, i, j, a) for a in range(nV()))
      + ((nrm if l == j else real(0)) - dO(l, j) if k == i else real(0)) - ((nrm if k == j else real(0)) - dO(k, j) if l == i else real(0))
      - (dO(k, i) if l == j else real(0)) + (dO(l, i) if k == j else real(0)))
def eG(a: Nat, i: Nat, c: Nat, k: Nat) -> Real:
    x = (dV(a, c) if k == i else real(0)) - 16 * sum(sumV(om(nV() + k) + om(nV() + j) - om(a), k, j, a, i, j, c) for j in range(nO()))
    return erX(a, nV() + i, c, nV() + k, x) - erX(a, nV() + i, nV() + k, c, x)
e1U = (sum(hU(nV() + i, nV() + j) * ((nrm if j == i else real(0)) - dO(j, i)) for i in range(nO()) for j in range(nO()))
  + sum(hU(a, b) * dV(a, b) for a in range(nV()) for b in range(nV())))
e2U = sum(erX(nV() + i, nV() + j, nV() + k, nV() + l, dQ(i, j, k, l)) if om(nV() + i) + om(nV() + j) == om(nV() + k) + om(nV() + l) else real(0)
  for i in range(nO()) for j in range(i) for k in range(nO()) for l in range(nO()))
e3U = sum(erX(a, b, c, d, sum(sumO(om(a) + om(b) - om(nV() + i), i, a, b, c, d) for i in range(nO()))) if om(a) + om(b) == om(c) + om(d) else real(0)
  for a in range(nV()) for b in range(a) for c in range(nV()) for d in range(nV()))
e4U = sum(erX(nV() + i, nV() + j, a, b, tT(a, b, i, j)) if om(nV() + i) + om(nV() + j) == om(a) + om(b) else real(0)
  for i in range(nO()) for j in range(i) for a in range(nV()) for b in range(nV()))
e5U = sum(eG(a, i, c, k) if om(a) + om(nV() + i) == om(c) + om(nV() + k) else real(0) for a in range(nV()) for i in range(nO()) for c in range(nV()) for k in range(nO()))
upE = (e1U + 2 * e2U / 2 + 4 * (2 * e3U) - 4 * (2 * e4U) + e5U) / nrm + (repF + 40 * (40 * fK()) + 780 * (eK() + 6000 * eU()))

assert -1240.5303 <= show(lowE)
assert show(upE) < -1178.7076
```

The certificate's arrays, by value or by size: mu0 = 1.2; dlt = 13.0; eH = 2.42e-08; eta = 1e-12; nJ = 32; nA: 32; nC: 32; gJ = 20; gA: 20; gC: 20; sJ = 27; sA: 27; sC: 27; rN = 4401; rS = 3951; rG: 4402; nQ = 21; tq: 21; nT = 200000; wJ = 14; nd = 104; wS: 14; wW: 14 × 104; eP = 0.0001201; m2 = 5500; pN = 43750; pS: 5500; pC: 5500; na = 196; nB = 43; nl = 6; m0 = 17; m1 = 105; nz = 116; nb = 241; ng = 251; nX = 68; nS = 80; hD: 2 × 196 × 18 × 116; uD: 196 × 300 × 43; thD: 196; rlD = [1.0, 1.5, 2.3, 3.5, 5.5, 9.0]; vD: 43 × 104; sgD: 104 × 6; xD: 69; bD = [2.817181943321228, 4.206004130744934, 2.805102688717842]; muD = -4.714525773572088; cstD = 191.2146282514567; dID = 229.19727066925134; nK = 2944; rr = 20; gF: 58881; etF = 6e-12; hM = 0.00301; pmx: 251; nU = 400; ctD = 1.0255202000795771; vtD = 301.6306559101374; nv = 14; nM = 11; nD: 11 × 14 × 241; n2: 106; k2: 106; wT: 106; nH = 98; rwO: 107; rwM: 182; rwN: 182; eJ = 29; eA: 29; eC: 29; eK = 0.12778548377534216; eU = 5.02e-09; fJ = 25; fA: 25; fC: 25; fK = 0.020360259302486153; nY = 26; eD = 720; eN = 16000; ….

The calls to `show` printed:

```text
[-1240.417923575467090555902 +/- 2.57e-22]
[-1178.707653302236347157052 +/- 7.11e-23]
```

## Proof

Comments that start with `-->` or `/->` are Lean's own output: what is new in the first goal and its hypotheses before the next tactic, apart from very long entries. In them, … is a subterm that hasn't changed since that goal or hypothesis was last shown.

```lean
-- Left out here: 924 repetitive declarations (Config, unit, unitOf, …, orbitals_of_gramSchmidt).
section
noncomputable section
namespace Be
open ComplexConjugate Finset
open scoped Nat

def ν : Measure ℂ := ENNReal.ofReal (1 / 750) • volume
instance : ν.IsAddHaarMeasure := Measure.IsAddHaarMeasure.smul _ (by simp) (by simp)
def Z0 : ℝ := Real.pi / 750
theorem Z0_pos : 0 < Z0 := by unfold Z0; /-> ⊢ 0 < Real.pi / 750 -/ positivity
theorem int_ν (f : ℂ → ℂ) : ∫ w, f w ∂ν = (∫ w, f w) / 750 := by
  rw [ν, integral_smul_measure, ENNReal.toReal_ofReal (by norm_num)]; /-> ⊢ (1 / 750) • ∫ (x : ℂ), f x ∂volume = (∫ (w : ℂ), f w) / 750 -/ simp [div_eq_inv_mul]

def G (α : ℝ) (w : ℂ) : ℂ := Complex.exp (-α * (w * conj w))
theorem G_eq (α w) : G α w = (Real.exp (-α * ‖w‖ ^ 2) : ℝ) := by simp [G, Complex.mul_conj']
theorem G_mul (α β w) : G α w * G β w = G (α + β) w := by
  simp only [G, ← Complex.exp_add]; push_cast; /-> ⊢ Complex.exp (-↑α * (w * (starRingEnd ℂ) w) + -↑β * (w * (starRingEnd ℂ) w)) = Complex.exp (-(↑α + ↑β) * (w * (starRingEnd ℂ) w)) -/ ring_nf
@[simp] theorem G_conj (α w) : conj (G α w) = G α w := by rw [G_eq, Complex.conj_ofReal]
@[simp] theorem G_zero (w) : G 0 w = 1 := by simp [G]
theorem G_norm (α w) : ‖G α w‖ = Real.exp (-α * ‖w‖ ^ 2) := by
  rw [G_eq, Complex.norm_real, Real.norm_eq_abs, Real.abs_exp]
theorem G_le {α : ℝ} (h : 0 ≤ α) (w) : ‖G α w‖ ≤ 1 := by
  rw [G_norm, Real.exp_le_one_iff]; /-> ⊢ -α * ‖w‖ ^ 2 ≤ 0 -/ nlinarith [sq_nonneg ‖w‖]
@[fun_prop] theorem G_cont (α) : Continuous (G α) := by unfold G; /-> ⊢ Continuous fun w => Complex.exp (-↑α * (w * (starRingEnd ℂ) w)) -/ fun_prop

@[fun_prop] structure PG (f : ℂ → ℂ) : Prop where
  cont : Continuous f
  bd : ∃ k : ℝ, 0 ≤ k ∧ ∀ w, ‖f w‖ ≤ Real.exp (k * (1 + ‖w‖))

variable {f g f1 f2 g1 g2 : ℂ → ℂ} {α β : ℝ}
theorem PG.of_le (h : Continuous f) (C : ℝ) (hC : ∀ w, ‖f w‖ ≤ C + ‖w‖) : PG f :=
  ⟨h, |C| + 1, by positivity, fun w => by
    --> ⊢ ‖f w‖ ≤ Real.exp ((|C| + 1) * (1 + ‖w‖))
    nlinarith [Real.add_one_le_exp ((|C| + 1) * (1 + ‖w‖)), hC w, le_abs_self C, abs_nonneg C, norm_nonneg w]⟩
@[fun_prop] theorem PG.const (c : ℂ) : PG fun _ => c := .of_le continuous_const ‖c‖ (by simp)
@[fun_prop] theorem PG.id : PG fun w => w := .of_le continuous_id 0 (by simp)
theorem PG.cj : PG fun w => conj w := .of_le (by fun_prop) 0 (by simp)
theorem PG.G (h : 0 ≤ α) : PG (G α) := .of_le (by fun_prop) 1 fun w => (G_le h w).trans (by simp)
@[fun_prop] theorem PG.mul : PG f → PG g → PG fun w => f w * g w
  | ⟨a, k, k0, hk⟩, ⟨b, l, l0, hl⟩ => ⟨a.mul b, k + l, by positivity, fun w => by
    --> ⊢ ‖f w * g w‖ ≤ Real.exp ((k + l) * (1 + ‖w‖))
    rw [add_mul, Real.exp_add]; /-> ⊢ ‖f w * g w‖ ≤ Real.exp (k * (1 + ‖w‖)) * Real.exp (l * (1 + ‖w‖)) -/ exact norm_mul_le_of_le (hk w) (hl w)⟩
@[fun_prop] theorem PG.add : PG f → PG g → PG fun w => f w + g w
  | ⟨a, k, k0, hk⟩, ⟨b, l, l0, hl⟩ => ⟨a.add b, k + l + 1, by positivity, fun w => by
    --> ⊢ ‖f w + g w‖ ≤ Real.exp ((k + l + 1) * (1 + ‖w‖))
    have h1 : ‖f w‖ ≤ Real.exp ((k + l) * (1 + ‖w‖)) := (hk w).trans (by gcongr; /-> ⊢ k ≤ k + l -/ linarith)
    have h2 : ‖g w‖ ≤ Real.exp ((k + l) * (1 + ‖w‖)) := (hl w).trans (by gcongr; /-> ⊢ l ≤ k + l -/ linarith)
    have h3 : 2 ≤ Real.exp (1 * (1 + ‖w‖)) := by linarith [Real.add_one_le_exp (1 * (1 + ‖w‖)), norm_nonneg w]
    rw [add_mul, Real.exp_add]
    --> ⊢ ‖f w + g w‖ ≤ Real.exp ((k + l) * (1 + ‖w‖)) * Real.exp (1 * (1 + ‖w‖))
    nlinarith [norm_add_le (f w) (g w), Real.exp_pos ((k + l) * (1 + ‖w‖))]⟩
theorem PG.pow (h : PG f) (n : ℕ) : PG fun w => f w ^ n := by
  induction n with
  --> ⊢ PG fun w => f w ^ 0
  | zero => simpa using PG.const 1
  --> ih : PG fun w => f w ^ n  ⊢ PG fun w => f w ^ (n + 1)
  | succ n ih => simpa only [pow_succ] using ih.mul h
theorem PG.exp (l m : ℂ) : PG fun w => Complex.exp (l * conj w + m * w) :=
  ⟨by fun_prop, ‖l‖ + ‖m‖, by positivity, fun w => (Complex.norm_exp_le_exp_norm _).trans (by
    --> ⊢ Real.exp ‖l * (starRingEnd ℂ) w + m * w‖ ≤ Real.exp ((‖l‖ + ‖m‖) * (1 + ‖w‖))
    gcongr
    --> ⊢ ‖l * (starRingEnd ℂ) w + m * w‖ ≤ (‖l‖ + ‖m‖) * (1 + ‖w‖)
    refine (norm_add_le _ _).trans ?_
    --> ⊢ ‖l * (starRingEnd ℂ) w‖ + ‖m * w‖ ≤ (‖l‖ + ‖m‖) * (1 + ‖w‖)
    simp only [norm_mul, Complex.norm_conj]; /-> ⊢ ‖l‖ * ‖w‖ + ‖m‖ * ‖w‖ ≤ (‖l‖ + ‖m‖) * (1 + ‖w‖) -/ nlinarith [norm_nonneg l, norm_nonneg m])⟩

theorem int_gauss (hα : 0 < α) (l m : ℂ) :
    ∫ w, Complex.exp (l * conj w + m * w) * G α w ∂ν = Z0 / α * Complex.exp (l * m / α) := by
  have h0 : (α : ℂ) ≠ 0 := by exact_mod_cast hα.ne'
  have e (p : ℝ × ℝ) : Complex.exp (l * conj (⟨p.1, p.2⟩ : ℂ) + m * ⟨p.1, p.2⟩) * G α ⟨p.1, p.2⟩ =
      Complex.exp (-α * p.1 ^ 2 + (l + m) * p.1 + 0) * Complex.exp (-α * p.2 ^ 2 + ((m - l) * Complex.I) * p.2 + 0) := by
    simp only [G, ← Complex.exp_add, Complex.mk_eq_add_mul_I, map_add, map_mul, Complex.conj_ofReal, Complex.conj_I]
    --> ⊢ Complex.exp (l * (↑p.1 + ↑p.2 * -Complex.I) + m * (↑p.1 + ↑p.2 * Complex.I) + -↑α * ((↑p.1 + ↑p.2 * Complex.I) * (↑p.1 + ↑p.2 * -Complex.I))) = Complex.exp (-↑α * ↑p.1 ^ 2 + (l + m) * ↑p.1 + 0 + …)
    congr 1; /-> ⊢ … + … = -↑α * ↑p.1 ^ 2 + (l + m) * ↑p.1 + 0 + … -/ linear_combination (α * (p.2 : ℂ) ^ 2) * Complex.I_sq
  rw [int_ν, ← Complex.volume_preserving_equiv_real_prod.symm.integral_comp']
  --> ⊢ (∫ (x : ℝ × ℝ), Complex.exp (l * (starRingEnd ℂ) (Complex.measurableEquivRealProd.symm x) + m * Complex.measurableEquivRealProd.symm x) * G α (Complex.measurableEquivRealProd.symm x) ∂volume) / 750 = ↑Z0 / ↑α * Complex.exp (l * m / ↑α)
  simp only [Complex.measurableEquivRealProd_symm_apply, e]
  --> ⊢ (∫ (x : ℝ × ℝ), Complex.exp (-↑α * ↑x.1 ^ 2 + (l + m) * ↑x.1 + 0) * Complex.exp (-↑α * ↑x.2 ^ 2 + (m - l) * Complex.I * ↑x.2 + 0) ∂volume) / 750 = ↑Z0 / ↑α * Complex.exp (l * m / ↑α)
  rw [Measure.volume_eq_prod, integral_prod_mul (fun x : ℝ => Complex.exp (-α * x ^ 2 + (l + m) * x + 0))
    (fun x : ℝ => Complex.exp (-α * x ^ 2 + ((m - l) * Complex.I) * x + 0)),
    integral_cexp_quadratic (by simpa), integral_cexp_quadratic (by simpa), mul_mul_mul_comm,
    ← Complex.cpow_add _ _ (by simp [hα.ne']), ← Complex.exp_add, add_halves, Complex.cpow_one, mul_div_right_comm]
  --> ⊢ ↑Real.pi / - -↑α / 750 * Complex.exp (0 - (l + m) ^ 2 / (4 * -↑α) + (0 - ((m - l) * Complex.I) ^ 2 / (4 * -↑α))) = ↑Z0 / ↑α * Complex.exp (l * m / ↑α)
  congr 1
  --> ⊢ ↑Real.pi / - -↑α / 750 = ↑Z0 / ↑α
  · simp [Z0]; /-> ⊢ ↑Real.pi / ↑α / 750 = ↑Real.pi / 750 / ↑α -/ ring
  --> ⊢ … = Complex.exp (l * m / ↑α)
  · congr 1; rw [mul_pow, Complex.I_sq]; field_simp; /-> ⊢ 0 * 4 * ↑α - -(l + m) ^ 2 + (0 * 4 * ↑α - (m - l) ^ 2) = l * m * 4 -/ ring

theorem int_G (hα : 0 < α) : ∫ w, G α w ∂ν = Z0 / α := by simpa using int_gauss hα 0 0

theorem PG.int (h : PG f) (hα : 0 < α) : Integrable (fun w => f w * Be.G α w) ν := by
  obtain ⟨hc, k, -, hk⟩ := h
  --> hc : Continuous f;  k : ℝ;  hk : ∀ (w : ℂ), ‖f w‖ ≤ Real.exp (k * (1 + ‖w‖))
  have : Integrable (Be.G (α / 2)) ν := .of_integral_ne_zero (by
    --> ⊢ ∫ (a : ℂ), Be.G (α / 2) a ∂ν ≠ 0
    rw [int_G (half_pos hα)]; /-> ⊢ ↑Z0 / ↑(α / 2) ≠ 0 -/ simp [Z0_pos.ne', hα.ne'])
  refine (this.norm.const_mul (Real.exp (k + k ^ 2 / (2 * α)))).mono' (by fun_prop) (.of_forall fun w => ?_)
  --> w : ℂ  ⊢ ‖f w * Be.G α w‖ ≤ Real.exp (k + k ^ 2 / (2 * α)) * ‖Be.G (α / 2) w‖
  grw [norm_mul, hk w, G_norm, G_norm, ← Real.exp_add, ← Real.exp_add]
  --> ⊢ Real.exp (k * (1 + ‖w‖) + -α * ‖w‖ ^ 2) ≤ Real.exp (k + k ^ 2 / (2 * α) + -(α / 2) * ‖w‖ ^ 2)
  gcongr 1
  --> ⊢ k * (1 + ‖w‖) + -α * ‖w‖ ^ 2 ≤ k + k ^ 2 / (2 * α) + -(α / 2) * ‖w‖ ^ 2
  have : (k - α * ‖w‖) ^ 2 / (2 * α) = k ^ 2 / (2 * α) - k * ‖w‖ + α / 2 * ‖w‖ ^ 2 := by field
  have : 0 ≤ (k - α * ‖w‖) ^ 2 / (2 * α) := by positivity
  linarith

structure Wd (f f1 f2 : ℂ → ℂ) : Prop where
  p0 : PG f
  p1 : PG f1
  p2 : PG f2
  d : ∀ w v : ℂ, HasDerivAt (fun t : ℝ => f (w + t • v)) (f1 w * v + f2 w * conj v) 0

theorem Wd.congr (h : Wd f f1 f2) (e : ∀ w, g w = f w) (e1 : ∀ w, g1 w = f1 w) (e2 : ∀ w, g2 w = f2 w) :
    Wd g g1 g2 := by rwa [funext e, funext e1, funext e2]
theorem Wd.const (c : ℂ) : Wd (fun _ => c) (fun _ => 0) (fun _ => 0) :=
  ⟨.const _, .const _, .const _, fun w v => by simpa using hasDerivAt_const _ _⟩
theorem Wd.id : Wd (fun w => w) (fun _ => 1) (fun _ => 0) :=
  ⟨.id, .const _, .const _, fun w v => by simpa using ((hasDerivAt_id (0:ℝ)).smul_const v).const_add w⟩
theorem Wd.cj : Wd (fun w => conj w) (fun _ => 0) (fun _ => 1) :=
  ⟨.cj, .const _, .const _, fun w v => by simpa using Wd.id.d (conj w) (conj v)⟩
theorem Wd.add (h : Wd f f1 f2) (k : Wd g g1 g2) :
    Wd (fun w => f w + g w) (fun w => f1 w + g1 w) (fun w => f2 w + g2 w) :=
  ⟨h.1.add k.1, h.2.add k.2, h.3.add k.3, fun w v => ((h.d w v).fun_add (k.d w v)).congr_deriv (by ring)⟩
theorem Wd.mul (h : Wd f f1 f2) (k : Wd g g1 g2) :
    Wd (fun w => f w * g w) (fun w => f1 w * g w + f w * g1 w) (fun w => f2 w * g w + f w * g2 w) :=
  ⟨h.1.mul k.1, (h.2.mul k.1).add (h.1.mul k.2), (h.3.mul k.1).add (h.1.mul k.3),
    fun w v => ((h.d w v).fun_mul (k.d w v)).congr_deriv (by simp; /-> ⊢ (f1 w * v + f2 w * (starRingEnd ℂ) v) * g w + f w * (g1 w * v + g2 w * (starRingEnd ℂ) v) = (f1 w * g w + f w * g1 w) * v + (f2 w * g w + f w * g2 w) * (starRingEnd ℂ) v -/ ring)⟩
theorem Wd.exp (h : Wd f f1 f2) (k : PG fun w => Complex.exp (f w)) :
    Wd (fun w => Complex.exp (f w)) (fun w => f1 w * Complex.exp (f w)) (fun w => f2 w * Complex.exp (f w)) :=
  ⟨k, h.2.mul k, h.3.mul k, fun w v => (h.d w v).cexp.congr_deriv (by simp; /-> ⊢ Complex.exp (f w) * (f1 w * v + f2 w * (starRingEnd ℂ) v) = f1 w * Complex.exp (f w) * v + f2 w * Complex.exp (f w) * (starRingEnd ℂ) v -/ ring)⟩
theorem Wd.pow (h : Wd f f1 f2) (n : ℕ) :
    Wd (fun w => f w ^ n) (fun w => n * f w ^ (n - 1) * f1 w) (fun w => n * f w ^ (n - 1) * f2 w) :=
  ⟨h.1.pow n, ((PG.const _).mul (h.1.pow _)).mul h.2, ((PG.const _).mul (h.1.pow _)).mul h.3,
    fun w v => ((h.d w v).fun_pow n).congr_deriv (by simp; /-> ⊢ ↑n * f w ^ (n - 1) * (f1 w * v + f2 w * (starRingEnd ℂ) v) = ↑n * f w ^ (n - 1) * f1 w * v + ↑n * f w ^ (n - 1) * f2 w * (starRingEnd ℂ) v -/ ring)⟩
theorem Wd.G (h : 0 ≤ α) : Wd (G α) (fun w => -α * conj w * G α w) (fun w => -α * w * G α w) :=
  (((Wd.const (-α)).mul (Wd.id.mul .cj)).exp (PG.G h)).congr (fun _ => rfl) (by simp [Be.G]) (by simp [Be.G])

theorem Wd.parts (h : Wd f f1 f2) (hα : 0 < α) :
    ∫ w, (f1 w + -α * conj w * f w) * Be.G α w ∂ν = 0 ∧ ∫ w, (f2 w + -α * w * f w) * Be.G α w ∂ν = 0 := by
  have i1 := (h.2.add (((PG.const (-α)).mul .cj).mul h.1)).int hα
  --> i1 : Integrable (fun w => (f1 w + -↑α * (starRingEnd ℂ) w * f w) * Be.G α w) ν
  have i2 := (h.3.add (((PG.const (-α)).mul .id).mul h.1)).int hα
  --> i2 : Integrable (fun w => (f2 w + -↑α * w * f w) * Be.G α w) ν
  have key (v : ℂ) : (∫ w, (f1 w + -α * conj w * f w) * Be.G α w ∂ν) * v +
      (∫ w, (f2 w + -α * w * f w) * Be.G α w ∂ν) * conj v = 0 := by
    rw [← integral_mul_const, ← integral_mul_const, ← integral_add (i1.mul_const _) (i2.mul_const _)]
    --> ⊢ ∫ (a : ℂ), (f1 a + -↑α * (starRingEnd ℂ) a * f a) * Be.G α a * v + (f2 a + -↑α * a * f a) * Be.G α a * (starRingEnd ℂ) v ∂ν = 0
    have := integral_bilinear_hasLineDerivAt_right_eq_neg_left_of_integrable (μ := ν) (v := v)
      (f := fun _ => (1 : ℂ)) (f' := fun _ => 0) (g := fun w => f w * Be.G α w)
      (g' := fun w => (f1 w + -α * conj w * f w) * Be.G α w * v + (f2 w + -α * w * f w) * Be.G α w * conj v)
      (B := ContinuousLinearMap.mul ℝ ℂ) (by simp)
      (by simp only [ContinuousLinearMap.mul_apply', one_mul]; /-> ⊢ Integrable (fun x => (f1 x + -↑α * (starRingEnd ℂ) x * f x) * Be.G α x * v + (f2 x + -↑α * x * f x) * Be.G α x * (starRingEnd ℂ) v) ν -/ exact (i1.mul_const _).add (i2.mul_const _))
      (by simpa using h.1.int hα) (fun x _ => hasDerivAt_const _ _)
      (fun w _ => ((h.mul (Wd.G hα.le)).d w v).congr_deriv (by ring))
    --> this : ∫ (x : ℂ), ((ContinuousLinearMap.mul ℝ ℂ) 1) ((f1 x + -↑α * (starRingEnd ℂ) x * f x) * Be.G α x * v + (f2 x + -↑α * x * f x) * Be.G α x * (starRingEnd ℂ) v) ∂ν = -∫ (x : ℂ), ((ContinuousLinearMap.mul ℝ ℂ) 0) (f x * Be.G α x) ∂ν
    simpa using this
  have a := key 1
  --> a : (∫ (w : ℂ), (f1 w + -↑α * (starRingEnd ℂ) w * f w) * Be.G α w ∂ν) * 1 + (∫ (w : ℂ), (f2 w + -↑α * w * f w) * Be.G α w ∂ν) * (starRingEnd ℂ) 1 = 0
  have b := key Complex.I
  --> b : (∫ (w : ℂ), (f1 w + -↑α * (starRingEnd ℂ) w * f w) * Be.G α w ∂ν) * Complex.I + (∫ (w : ℂ), (f2 w + -↑α * w * f w) * Be.G α w ∂ν) * (starRingEnd ℂ) Complex.I = 0
  rw [map_one] at a; rw [Complex.conj_I] at b
  --> a : (∫ (w : ℂ), (f1 w + -↑α * (starRingEnd ℂ) w * f w) * Be.G α w ∂ν) * 1 + (∫ (w : ℂ), (f2 w + -↑α * w * f w) * Be.G α w ∂ν) * 1 = 0
  --> b : … + … * -Complex.I = 0
  have := Complex.I_sq
  --> this : Complex.I ^ 2 = -1
  constructor <;> grind

theorem PG.int_eq (hf : PG f) (hg : PG g) (hα : 0 < α) (h : ∫ w, f1 w * Be.G α w ∂ν = 0) (e : ∀ w, g w - f w = f1 w) :
    ∫ w, f w * Be.G α w ∂ν = ∫ w, g w * Be.G α w ∂ν := by
  simp only [← e, sub_mul] at h
  --> h : ∫ (w : ℂ), g w * Be.G α w - f w * Be.G α w ∂ν = 0
  rw [integral_sub (hg.int hα) (hf.int hα)] at h
  --> h : ∫ (a : ℂ), g a * Be.G α a ∂ν - ∫ (a : ℂ), f a * Be.G α a ∂ν = 0
  exact (sub_eq_zero.1 h).symm

section
variable {R : Type*} [CommRing R] (t u v : R)
def Hp : ℕ → ℕ → R
  | a, 0 => u ^ a
  | a, c + 1 => v * Hp a c + t * a * Hp (a - 1) c

theorem Hp_zero (c) : Hp t u v 0 c = v ^ c := by induction c <;> simp [Hp, *, pow_succ, mul_comm]
theorem Hp_succ (a c : ℕ) : Hp t u v (a + 1) c = u * Hp t u v a c + t * c * Hp t u v a (c - 1) := by
  induction c generalizing a with
  --> ⊢ Hp t u v (a + 1) 0 = u * Hp t u v a 0 + t * ↑0 * Hp t u v a (0 - 1)
  | zero => simp [Hp, pow_succ, mul_comm]
  | succ c ih =>
    --> ih : ∀ (a : ℕ), Hp t u v (a + 1) c = u * Hp t u v a c + t * ↑c * Hp t u v a (c - 1)
    --> ⊢ Hp t u v (a + 1) (c + 1) = u * Hp t u v a (c + 1) + t * ↑(c + 1) * Hp t u v a (c + 1 - 1)
    have h1 : (a : R) * Hp t u v a c = a * (u * Hp t u v (a - 1) c + t * c * Hp t u v (a - 1) (c - 1)) := by
      cases a <;> simp [ih]
    have h2 : (c : R) * Hp t u v a c = c * (v * Hp t u v a (c - 1) + t * a * Hp t u v (a - 1) (c - 1)) := by
      cases c <;> simp [Hp]
    simp only [Hp, ih, Nat.add_sub_cancel]; push_cast
    --> ⊢ v * (u * Hp t u v a c + t * ↑c * Hp t u v a (c - 1)) + t * (↑a + 1) * Hp t u v a c = u * (v * Hp t u v a c + t * ↑a * Hp t u v (a - 1) c) + t * (↑c + 1) * Hp t u v a c
    linear_combination t * h1 - t * h2
theorem Hp_symm (a c : ℕ) : Hp t u v a c = Hp t v u c a := by
  induction c generalizing a <;> simp [Hp, Hp_zero, Hp_succ, *]
theorem Hp_map {S : Type*} [CommRing S] (ρ : R →+* S) (a c : ℕ) : ρ (Hp t u v a c) = Hp (ρ t) (ρ u) (ρ v) a c := by
  induction c generalizing a <;> simp [Hp, *]
theorem Hp_hom (p q : R) (h : p * q = 1) (a c : ℕ) : Hp t (p * u) (q * v) a c = p ^ a * q ^ c * Hp t u v a c := by
  induction c generalizing a with
  --> ⊢ Hp t (p * u) (q * v) a 0 = p ^ a * q ^ 0 * Hp t u v a 0
  | zero => simp [Hp, mul_pow]
  | succ c ih =>
    --> ih : ∀ (a : ℕ), Hp t (p * u) (q * v) a c = p ^ a * q ^ c * Hp t u v a c
    --> ⊢ Hp t (p * u) (q * v) a (c + 1) = p ^ a * q ^ (c + 1) * Hp t u v a (c + 1)
    simp only [Hp, ih]
    --> ⊢ q * v * (p ^ a * q ^ c * Hp t u v a c) + t * ↑a * (p ^ (a - 1) * q ^ c * Hp t u v (a - 1) c) = p ^ a * q ^ (c + 1) * (v * Hp t u v a c + t * ↑a * Hp t u v (a - 1) c)
    cases a with
    --> ⊢ q * v * (p ^ 0 * q ^ c * Hp t u v 0 c) + t * ↑0 * (p ^ (0 - 1) * q ^ c * Hp t u v (0 - 1) c) = p ^ 0 * q ^ (c + 1) * (v * Hp t u v 0 c + t * ↑0 * Hp t u v (0 - 1) c)
    | zero => simp; /-> ⊢ q * v * (q ^ c * Hp t u v 0 c) = q ^ (c + 1) * (v * Hp t u v 0 c) -/ ring
    --> ⊢ q * v * (p ^ (a + 1) * q ^ c * Hp t u v (a + 1) c) + t * ↑(a + 1) * (p ^ (a + 1 - 1) * q ^ c * Hp t u v (a + 1 - 1) c) = p ^ (a + 1) * q ^ (c + 1) * (v * Hp t u v (a + 1) c + t * ↑(a + 1) * Hp t u v (a + 1 - 1) c)
    | succ a => simp only [Nat.add_sub_cancel]; push_cast; /-> ⊢ … + t * (↑a + 1) * (p ^ a * q ^ c * Hp t u v a c) = p ^ (a + 1) * q ^ (c + 1) * (v * Hp t u v (a + 1) c + t * (↑a + 1) * Hp t u v a c) -/ linear_combination (-(t * (a + 1) * p ^ a * q ^ c * Hp t u v a c)) * h
theorem Hp_sum (a c : ℕ) : Hp t u v a c = ∑ i ∈ range (c + 1), c.choose i * (a.descFactorial i * t ^ i * u ^ (a - i) * v ^ (c - i)) := by
  induction c generalizing a with
  --> ⊢ Hp t u v a 0 = ∑ i ∈ range (0 + 1), ↑(Nat.choose 0 i) * (… * v ^ (0 - i))
  | zero => simp [Hp]
  | succ c ih =>
    --> ih : ∀ (a : ℕ), Hp t u v a c = ∑ i ∈ range (c + 1), ↑(c.choose i) * (↑(a.descFactorial i) * t ^ i * u ^ (a - i) * v ^ (c - i))
    --> ⊢ Hp t u v a (c + 1) = ∑ i ∈ range (c + 1 + 1), ↑((c + 1).choose i) * (… * v ^ (c + 1 - i))
    rw [Finset.sum_choose_succ_mul (fun i j => (a.descFactorial i : R) * t ^ i * u ^ (a - i) * v ^ j), Hp, ih, ih, mul_sum, mul_sum]
    --> ⊢ ∑ i ∈ range (c + 1), v * (↑(c.choose i) * (… * v ^ (c - i))) + ∑ i ∈ range (c + 1), t * ↑a * (↑(c.choose i) * (↑((a - 1).descFactorial i) * t ^ i * u ^ (a - 1 - i) * v ^ (c - i))) = ∑ i ∈ range (c + 1), ↑(c.choose i) * (↑(a.descFactorial i) * t ^ i * u ^ (a - i) * v ^ (c + 1 - i)) + ∑ i ∈ range (c + 1), ↑(c.choose i) * (↑(a.descFactorial (i + 1)) * t ^ (i + 1) * u ^ (a - (i + 1)) * v ^ (c - i))
    congr 1 <;> refine sum_congr rfl fun i hi => ?_
    --> i : ℕ;  hi : i ∈ range (c + 1)
    --> ⊢ v * (↑(c.choose i) * (↑(a.descFactorial i) * t ^ i * u ^ (a - i) * v ^ (c - i))) = ↑(c.choose i) * (↑(a.descFactorial i) * t ^ i * u ^ (a - i) * v ^ (c + 1 - i))
    · rw [Nat.sub_add_comm (by grind)]; /-> ⊢ … = ↑(c.choose i) * (… * v ^ (c - i + 1)) -/ ring
    --> i : ℕ;  hi : i ∈ range (c + 1)
    --> ⊢ t * ↑a * (↑(c.choose i) * (↑((a - 1).descFactorial i) * t ^ i * u ^ (a - 1 - i) * v ^ (c - i))) = ↑(c.choose i) * (↑(a.descFactorial (i + 1)) * t ^ (i + 1) * u ^ (a - (i + 1)) * v ^ (c - i))
    · cases a with
      --> ⊢ t * ↑0 * (↑(c.choose i) * (↑((0 - 1).descFactorial i) * t ^ i * u ^ (0 - 1 - i) * v ^ (c - i))) = ↑(c.choose i) * (↑(Nat.descFactorial 0 (i + 1)) * t ^ (i + 1) * u ^ (0 - (i + 1)) * v ^ (c - i))
      | zero => simp
      --> ⊢ t * ↑(a + 1) * (↑(c.choose i) * (↑((a + 1 - 1).descFactorial i) * t ^ i * u ^ (a + 1 - 1 - i) * v ^ (c - i))) = ↑(c.choose i) * (↑((a + 1).descFactorial (i + 1)) * t ^ (i + 1) * u ^ (a + 1 - (i + 1)) * v ^ (c - i))
      | succ a => simp only [Nat.succ_descFactorial_succ, Nat.add_sub_cancel, Nat.add_sub_add_right]; push_cast; /-> ⊢ t * (↑a + 1) * (↑(c.choose i) * (↑(a.descFactorial i) * t ^ i * u ^ (a - i) * v ^ (c - i))) = ↑(c.choose i) * ((↑a + 1) * ↑(a.descFactorial i) * t ^ (i + 1) * u ^ (a - i) * v ^ (c - i)) -/ ring
end

theorem int_mono (hα : 0 < α) (l m : ℂ) (a c : ℕ) :
    ∫ w, conj w ^ a * w ^ c * Complex.exp (l * conj w + m * w) * G α w ∂ν =
      Z0 / α * Complex.exp (l * m / α) * Hp (1 / α : ℂ) (m / α) (l / α) a c := by
  have h0 : (α : ℂ) ≠ 0 := by exact_mod_cast hα.ne'
  have W (a c : ℕ) := ((Wd.cj.pow a).mul (Wd.id.pow c)).mul ((((Wd.const l).mul .cj).add ((Wd.const m).mul .id)).exp (PG.exp l m))
  have I (a c : ℕ) (k : ℂ) := ((W a c).1.int hα).const_mul k
  --> I : ∀ (a c : ℕ) (k : ℂ), Integrable (fun x => k * ((starRingEnd ℂ) x ^ a * x ^ c * Complex.exp (l * (starRingEnd ℂ) x + m * x) * G α x)) ν
  induction c generalizing a with
  | zero =>
    --> ⊢ ∫ (w : ℂ), (starRingEnd ℂ) w ^ a * w ^ 0 * … * G α w ∂ν = ↑Z0 / ↑α * Complex.exp (l * m / ↑α) * Hp (1 / ↑α) (m / ↑α) (l / ↑α) a 0
    induction a with
    --> ⊢ ∫ (w : ℂ), (starRingEnd ℂ) w ^ 0 * w ^ 0 * … * G α w ∂ν = ↑Z0 / ↑α * Complex.exp (l * m / ↑α) * Hp (1 / ↑α) (m / ↑α) (l / ↑α) 0 0
    | zero => simp [Hp, int_gauss hα]
    | succ a ih =>
      --> ih : ∫ (w : ℂ), (starRingEnd ℂ) w ^ a * w ^ 0 * Complex.exp (l * (starRingEnd ℂ) w + m * w) * G α w ∂ν = ↑Z0 / ↑α * Complex.exp (l * m / ↑α) * Hp (1 / ↑α) (m / ↑α) (l / ↑α) a 0
      --> ⊢ ∫ (w : ℂ), (starRingEnd ℂ) w ^ (a + 1) * w ^ 0 * … * G α w ∂ν = ↑Z0 / ↑α * Complex.exp (l * m / ↑α) * Hp (1 / ↑α) (m / ↑α) (l / ↑α) (a + 1) 0
      have := ((PG.const α).mul (W (a + 1) 0).1).int_eq ((PG.const m).mul (W a 0).1) hα ((W a 0).parts hα).1 (fun w => by simp; /-> w : ℂ  ⊢ m * ((starRingEnd ℂ) w ^ a * …) - ↑α * ((starRingEnd ℂ) w ^ (a + 1) * Complex.exp (l * (starRingEnd ℂ) w + m * w)) = (starRingEnd ℂ) w ^ a * (m * Complex.exp (l * (starRingEnd ℂ) w + m * w)) + -(↑α * (starRingEnd ℂ) w * ((starRingEnd ℂ) w ^ a * Complex.exp (l * (starRingEnd ℂ) w + m * w))) -/ ring)
      --> this : ∫ (w : ℂ), ↑α * ((starRingEnd ℂ) w ^ (a + 1) * w ^ 0 * Complex.exp (l * (starRingEnd ℂ) w + m * w)) * G α w ∂ν = ∫ (w : ℂ), m * ((starRingEnd ℂ) w ^ a * w ^ 0 * Complex.exp (l * (starRingEnd ℂ) w + m * w)) * G α w ∂ν
      simp only [mul_assoc (α : ℂ), mul_assoc m, integral_const_mul, ih] at this
      --> this : ↑α * ∫ (a_1 : ℂ), (starRingEnd ℂ) a_1 ^ (a + 1) * a_1 ^ 0 * Complex.exp (l * (starRingEnd ℂ) a_1 + m * a_1) * G α a_1 ∂ν = m * (↑Z0 / ↑α * Complex.exp (l * m / ↑α) * Hp (1 / ↑α) (m / ↑α) (l / ↑α) a 0)
      apply mul_left_cancel₀ h0
      --> ⊢ ↑α * … = ↑α * (↑Z0 / ↑α * Complex.exp (l * m / ↑α) * …)
      rw [this]; simp only [Hp, pow_succ]; /-> ⊢ m * (↑Z0 / ↑α * Complex.exp (l * m / ↑α) * (m / ↑α) ^ a) = ↑α * (↑Z0 / ↑α * Complex.exp (l * m / ↑α) * ((m / ↑α) ^ a * (m / ↑α))) -/ field_simp
  | succ c ih =>
    --> ih : ∀ (a : ℕ), ∫ (w : ℂ), (starRingEnd ℂ) w ^ a * w ^ c * Complex.exp (l * (starRingEnd ℂ) w + m * w) * G α w ∂ν = ↑Z0 / ↑α * Complex.exp (l * m / ↑α) * Hp (1 / ↑α) (m / ↑α) (l / ↑α) a c
    --> ⊢ ∫ (w : ℂ), (starRingEnd ℂ) w ^ a * w ^ (c + 1) * … * G α w ∂ν = ↑Z0 / ↑α * Complex.exp (l * m / ↑α) * Hp (1 / ↑α) (m / ↑α) (l / ↑α) a (c + 1)
    have := ((PG.const α).mul (W a (c + 1)).1).int_eq (((PG.const l).mul (W a c).1).add ((PG.const a).mul (W (a - 1) c).1)) hα ((W a c).parts hα).2 (fun w => by simp; /-> w : ℂ  ⊢ (long) -/ ring)
    --> this : ∫ (w : ℂ), ↑α * ((starRingEnd ℂ) w ^ a * w ^ (c + 1) * Complex.exp (l * (starRingEnd ℂ) w + m * w)) * G α w ∂ν = ∫ (w : ℂ), (l * ((starRingEnd ℂ) w ^ a * w ^ c * Complex.exp (l * (starRingEnd ℂ) w + m * w)) + ↑a * ((starRingEnd ℂ) w ^ (a - 1) * w ^ c * Complex.exp (l * (starRingEnd ℂ) w + m * w))) * G α w ∂ν
    simp only [add_mul, mul_assoc (α : ℂ), mul_assoc l, mul_assoc (a : ℂ), integral_add (I _ _ _) (I _ _ _), integral_const_mul, ih] at this
    --> this : ↑α * ∫ (a_1 : ℂ), (starRingEnd ℂ) a_1 ^ a * a_1 ^ (c + 1) * Complex.exp (l * (starRingEnd ℂ) a_1 + m * a_1) * G α a_1 ∂ν = l * (↑Z0 / ↑α * Complex.exp (l * m / ↑α) * Hp (1 / ↑α) (m / ↑α) (l / ↑α) a c) + ↑a * (↑Z0 / ↑α * Complex.exp (l * m / ↑α) * Hp (1 / ↑α) (m / ↑α) (l / ↑α) (a - 1) c)
    apply mul_left_cancel₀ h0
    --> ⊢ ↑α * … = ↑α * (↑Z0 / ↑α * Complex.exp (l * m / ↑α) * …)
    rw [this]; simp only [Hp]; /-> ⊢ l * (↑Z0 / ↑α * Complex.exp (l * m / ↑α) * Hp (1 / ↑α) (m / ↑α) (l / ↑α) a c) + ↑a * (↑Z0 / ↑α * Complex.exp (l * m / ↑α) * Hp (1 / ↑α) (m / ↑α) (l / ↑α) (a - 1) c) = ↑α * (↑Z0 / ↑α * Complex.exp (l * m / ↑α) * (l / ↑α * Hp (1 / ↑α) (m / ↑α) (l / ↑α) a c + 1 / ↑α * ↑a * Hp (1 / ↑α) (m / ↑α) (l / ↑α) (a - 1) c)) -/ field_simp

theorem int_mom (hα : 0 < α) (a c : ℕ) :
    ∫ w, conj w ^ a * w ^ c * G α w ∂ν = if a = c then (Z0 * a ! / α ^ (a + 1) : ℂ) else 0 := by
  have h := int_mono hα 0 0 a c
  --> h : ∫ (w : ℂ), (starRingEnd ℂ) w ^ a * w ^ c * Complex.exp (0 * (starRingEnd ℂ) w + 0 * w) * G α w ∂ν = ↑Z0 / ↑α * Complex.exp (0 * 0 / ↑α) * Hp (1 / ↑α) (0 / ↑α) (0 / ↑α) a c
  have e (t : ℂ) : Hp t 0 0 a c = if a = c then a ! * t ^ a else 0 := by
    clear h
    induction c generalizing a with
    --> ⊢ Hp t 0 0 a 0 = if a = 0 then ↑a ! * t ^ a else 0
    | zero => cases a <;> simp [Hp]
    --> ih : ∀ (a : ℕ), Hp t 0 0 a c = if a = c then ↑a ! * t ^ a else 0
    --> ⊢ Hp t 0 0 a (c + 1) = if a = c + 1 then ↑a ! * t ^ a else 0
    | succ c ih => cases a <;> simp [Hp, ih, Nat.factorial_succ]; /-> ⊢ (if n✝ = c then t * (↑n✝ + 1) * (↑n✝! * t ^ n✝) else 0) = if n✝ = c then (↑n✝ + 1) * ↑n✝! * t ^ (n✝ + 1) else 0 -/ split_ifs <;> ring
  simp [e] at h
  --> h : ∫ (w : ℂ), (starRingEnd ℂ) w ^ a * w ^ c * G α w ∂ν = if a = c then ↑Z0 / ↑α * (↑a ! * (↑α ^ a)⁻¹) else 0
  rw [h]; /-> ⊢ (if a = c then ↑Z0 / ↑α * (↑a ! * (↑α ^ a)⁻¹) else 0) = if a = c then ↑Z0 * ↑a ! / ↑α ^ (a + 1) else 0 -/ split_ifs <;> ring

def hh (n m : ℕ) (w : ℂ) : ℂ := Hp (-1) (conj w) w n m
theorem hh_conj (n m w) : conj (hh n m w) = hh m n w := by simp [hh, Hp_map, Hp_symm _ w]
theorem hh_r (n m w) : hh n (m + 1) w = w * hh n m w + -n * hh (n - 1) m w := by simp [hh, Hp]
theorem hh_l (n m w) : hh (n + 1) m w = conj w * hh n m w + -m * hh n (m - 1) w := by simp [hh, Hp_succ]
theorem hh_0l (m w) : hh 0 m w = w ^ m := Hp_zero ..
theorem hh_0r (m w) : hh m 0 w = conj w ^ m := rfl
theorem Wd.hh (n m : ℕ) : Wd (hh n m) (fun w => m * hh n (m - 1) w) (fun w => n * hh (n - 1) m w) := by
  induction m generalizing n with
  --> ⊢ Wd (Be.hh n 0) (fun w => ↑0 * Be.hh n (0 - 1) w) fun w => ↑n * Be.hh (n - 1) 0 w
  | zero => exact (Wd.cj.pow n).congr (hh_0r n) (by simp) (by simp [hh_0r])
  | succ m ih =>
    --> ih : ∀ (n : ℕ), Wd (Be.hh n m) (fun w => ↑m * Be.hh n (m - 1) w) fun w => ↑n * Be.hh (n - 1) m w
    --> ⊢ Wd (Be.hh n (m + 1)) (fun w => ↑(m + 1) * Be.hh n (m + 1 - 1) w) fun w => ↑n * Be.hh (n - 1) (m + 1) w
    refine ((Wd.id.mul (ih n)).add ((Wd.const (-n)).mul (ih (n - 1)))).congr (hh_r n m) (fun w => ?_) fun w => ?_
    --> w : ℂ
    --> ⊢ ↑(m + 1) * Be.hh n (m + 1 - 1) w = 1 * Be.hh n m w + w * (↑m * Be.hh n (m - 1) w) + (0 * Be.hh (n - 1) m w + -↑n * (↑m * Be.hh (n - 1) (m - 1) w))
    · cases m <;> simp [hh_r]; /-> ih : ∀ (n : ℕ), Wd (Be.hh n (n✝ + 1)) (fun w => ↑(n✝ + 1) * Be.hh n (n✝ + 1 - 1) w) fun w => ↑n * Be.hh (n - 1) (n✝ + 1) w  ⊢ (↑n✝ + 1 + 1) * (w * Be.hh n n✝ w + -(↑n * Be.hh (n - 1) n✝ w)) = w * Be.hh n n✝ w + -(↑n * Be.hh (n - 1) n✝ w) + w * ((↑n✝ + 1) * Be.hh n n✝ w) + -(↑n * ((↑n✝ + 1) * Be.hh (n - 1) n✝ w)) -/ ring
    --> w : ℂ
    --> ⊢ ↑n * Be.hh (n - 1) (m + 1) w = 0 * Be.hh n m w + w * (↑n * Be.hh (n - 1) m w) + (0 * Be.hh (n - 1) m w + -↑n * (↑(n - 1) * Be.hh (n - 1 - 1) m w))
    · simp [hh_r]; /-> ⊢ ↑n * (w * Be.hh (n - 1) m w + -(↑(n - 1) * Be.hh (n - 1 - 1) m w)) = w * (↑n * Be.hh (n - 1) m w) + -(↑n * (↑(n - 1) * Be.hh (n - 1 - 1) m w)) -/ ring

theorem Wd.adj1 (h : Wd f f1 f2) (hα : 0 < α) (m n : ℕ) :
    ∫ w, Be.hh (m + 1) n w * f w * Be.G α w ∂ν = ∫ w, Be.hh m n w * (f1 w + (1 - α) * conj w * f w) * Be.G α w ∂ν :=
  ((Wd.hh _ _).1.mul h.1).int_eq ((Wd.hh _ _).1.mul (h.2.add (((PG.const _).mul .cj).mul h.1))) hα
    (((Wd.hh m n).mul h).parts hα).1 fun w => by rw [hh_l]; /-> ⊢ Be.hh m n w * (f1 w + (1 - ↑α) * (starRingEnd ℂ) w * f w) - ((starRingEnd ℂ) w * Be.hh m n w + -↑n * Be.hh m (n - 1) w) * f w = ↑n * Be.hh m (n - 1) w * f w + Be.hh m n w * f1 w + -↑α * (starRingEnd ℂ) w * (Be.hh m n w * f w) -/ ring
theorem Wd.adj2 (h : Wd f f1 f2) (hα : 0 < α) (m n : ℕ) :
    ∫ w, Be.hh m (n + 1) w * f w * Be.G α w ∂ν = ∫ w, Be.hh m n w * (f2 w + (1 - α) * w * f w) * Be.G α w ∂ν :=
  ((Wd.hh _ _).1.mul h.1).int_eq ((Wd.hh _ _).1.mul (h.3.add (((PG.const _).mul .id).mul h.1))) hα
    (((Wd.hh m n).mul h).parts hα).2 fun w => by rw [hh_r]; /-> ⊢ Be.hh m n w * (f2 w + (1 - ↑α) * w * f w) - (w * Be.hh m n w + -↑m * Be.hh (m - 1) n w) * f w = ↑m * Be.hh (m - 1) n w * f w + Be.hh m n w * f2 w + -↑α * w * (Be.hh m n w * f w) -/ ring

theorem hh_pot (hα : 0 < α) (m' n m : ℕ) : ∫ w, hh m' n w * w ^ m * G α w ∂ν =
    if m' = m + n then ((1 - α) ^ n * (Z0 * m' ! / α ^ (m' + 1)) : ℂ) else 0 := by
  induction n generalizing m with
  --> ⊢ ∫ (w : ℂ), hh m' 0 w * w ^ m * G α w ∂ν = if m' = m + 0 then (1 - ↑α) ^ 0 * (↑Z0 * ↑m' ! / ↑α ^ (m' + 1)) else 0
  | zero => simp [hh_0r, int_mom hα]
  | succ n ih =>
    --> ih : ∀ (m : ℕ), ∫ (w : ℂ), hh m' n w * w ^ m * G α w ∂ν = if m' = m + n then (1 - ↑α) ^ n * (↑Z0 * ↑m' ! / ↑α ^ (m' + 1)) else 0
    --> ⊢ ∫ (w : ℂ), hh m' (n + 1) w * w ^ m * G α w ∂ν = if m' = m + (n + 1) then (1 - ↑α) ^ (n + 1) * (↑Z0 * ↑m' ! / ↑α ^ (m' + 1)) else 0
    rw [(Wd.id.pow m).adj2 hα]
    --> ⊢ ∫ (w : ℂ), hh m' n w * (↑m * w ^ (m - 1) * 0 + (1 - ↑α) * w * w ^ m) * G α w ∂ν = …
    trans (1 - α) * ∫ w, hh m' n w * w ^ (m + 1) * G α w ∂ν
    --> ⊢ … = (1 - ↑α) * ∫ (w : ℂ), hh m' n w * w ^ (m + 1) * G α w ∂ν
    · rw [← integral_const_mul]; congr 1; ext w; /-> w : ℂ  ⊢ … = (1 - ↑α) * (hh m' n w * w ^ (m + 1) * G α w) -/ ring
    --> ⊢ (1 - ↑α) * ∫ (w : ℂ), hh m' n w * w ^ (m + 1) * G α w ∂ν = …
    · rw [ih, show m + 1 + n = m + (n + 1) by ring]; /-> ⊢ ((1 - ↑α) * if m' = m + (n + 1) then (1 - ↑α) ^ n * (↑Z0 * ↑m' ! / ↑α ^ (m' + 1)) else 0) = … -/ split_ifs <;> ring

theorem hh_orth (m n n' m' : ℕ) : ∫ w, hh m n w * hh n' m' w * G 1 w ∂ν =
    if n = n' ∧ m = m' then (Z0 * n ! * m ! : ℂ) else 0 := by
  induction n generalizing n' with
  | zero =>
    --> ⊢ ∫ (w : ℂ), hh m 0 w * hh n' m' w * G 1 w ∂ν = if 0 = n' ∧ m = m' then ↑Z0 * ↑0! * ↑m ! else 0
    have := congrArg conj (hh_pot one_pos m' n' m)
    --> this : (starRingEnd ℂ) (∫ (w : ℂ), hh m' n' w * w ^ m * G 1 w ∂ν) = (starRingEnd ℂ) (if m' = m + n' then (1 - ↑1) ^ n' * (↑Z0 * ↑m' ! / ↑1 ^ (m' + 1)) else 0)
    simp only [← integral_conj, map_mul, hh_conj, G_conj, map_pow] at this
    --> this : ∫ (x : ℂ), hh n' m' x * (starRingEnd ℂ) x ^ m * G 1 x ∂ν = …
    simp only [hh_0r, mul_comm (_ ^ m), this]
    --> ⊢ (starRingEnd ℂ) (if m' = m + n' then (1 - ↑1) ^ n' * (↑Z0 * ↑m' ! / ↑1 ^ (m' + 1)) else 0) = …
    cases n' <;> by_cases h : m = m' <;> simp [h, eq_comm]
  | succ n ih =>
    --> ih : ∀ (n' : ℕ), ∫ (w : ℂ), hh m n w * hh n' m' w * G 1 w ∂ν = if n = n' ∧ m = m' then ↑Z0 * ↑n ! * ↑m ! else 0
    --> ⊢ ∫ (w : ℂ), hh m (n + 1) w * hh n' m' w * G 1 w ∂ν = if n + 1 = n' ∧ m = m' then ↑Z0 * ↑(n + 1)! * ↑m ! else 0
    rw [(Wd.hh n' m').adj2 one_pos]
    --> ⊢ ∫ (w : ℂ), hh m n w * (↑n' * hh (n' - 1) m' w + (1 - ↑1) * w * hh n' m' w) * G 1 w ∂ν = …
    trans n' * ∫ w, hh m n w * hh (n' - 1) m' w * G 1 w ∂ν
    --> ⊢ … = ↑n' * ∫ (w : ℂ), hh m n w * hh (n' - 1) m' w * G 1 w ∂ν
    · rw [← integral_const_mul]; congr 1; ext w; push_cast; /-> w : ℂ  ⊢ hh m n w * (↑n' * hh (n' - 1) m' w + (1 - 1) * w * hh n' m' w) * G 1 w = ↑n' * (hh m n w * hh (n' - 1) m' w * G 1 w) -/ ring
    --> ⊢ ↑n' * ∫ (w : ℂ), hh m n w * hh (n' - 1) m' w * G 1 w ∂ν = …
    · rw [ih]; cases n' <;> simp [Nat.factorial_succ]
      --> ⊢ (if n = n✝ ∧ m = m' then (↑n✝ + 1) * (↑Z0 * ↑n ! * ↑m !) else 0) = if n = n✝ ∧ m = m' then ↑Z0 * ((↑n + 1) * ↑n !) * ↑m ! else 0
      split_ifs with h <;> [(rw [h.1]; ring); rfl]

def nc (n m : ℕ) : ℝ := (√Z0 * √(n ! : ℝ) * √(m ! : ℝ))⁻¹
def ee (n m : ℕ) (w : ℂ) : ℂ := nc n m * hh n m w * G (1 / 2) w
theorem nc_pos (n m) : 0 < nc n m := by have := Z0_pos; unfold nc; /-> this : 0 < Z0  ⊢ 0 < (√Z0 * √↑n ! * √↑m !)⁻¹ -/ positivity
theorem nc_sq (n m) : nc n m * nc n m * (Z0 * n ! * m !) = 1 := by
  have := Z0_pos
  --> this : 0 < Z0
  rw [← sq, nc, inv_pow, mul_pow, mul_pow, Real.sq_sqrt this.le, Real.sq_sqrt (by positivity), Real.sq_sqrt (by positivity)]
  --> ⊢ (Z0 * ↑n ! * ↑m !)⁻¹ * (Z0 * ↑n ! * ↑m !) = 1
  field_simp
theorem ee_conj (n m w) : conj (ee n m w) = nc n m * hh m n w * G (1 / 2) w := by simp [ee, hh_conj]
@[fun_prop] theorem ee_cont (n m) : Continuous (ee n m) := ((PG.const _).mul (Wd.hh n m).1).1.mul (G_cont _)
theorem ee_int (n m) : Integrable (ee n m) ν := ((PG.const _).mul (Wd.hh n m).1).int (by norm_num)
theorem PG.bound (h : PG f) (hα : 0 < α) : ∃ C, ∀ w, ‖f w * Be.G α w‖ ≤ C := by
  obtain ⟨hc, k, -, hk⟩ := h
  --> hc : Continuous f;  k : ℝ;  hk : ∀ (w : ℂ), ‖f w‖ ≤ Real.exp (k * (1 + ‖w‖))
  refine ⟨Real.exp (k + k ^ 2 / (4 * α)), fun w => ?_⟩
  --> w : ℂ  ⊢ ‖f w * Be.G α w‖ ≤ Real.exp (k + k ^ 2 / (4 * α))
  grw [norm_mul, hk w, G_norm, ← Real.exp_add]
  --> ⊢ Real.exp (k * (1 + ‖w‖) + -α * ‖w‖ ^ 2) ≤ Real.exp (k + k ^ 2 / (4 * α))
  gcongr 1
  --> ⊢ k * (1 + ‖w‖) + -α * ‖w‖ ^ 2 ≤ k + k ^ 2 / (4 * α)
  have : (k - 2 * α * ‖w‖) ^ 2 / (4 * α) = k ^ 2 / (4 * α) - k * ‖w‖ + α * ‖w‖ ^ 2 := by field
  have : 0 ≤ (k - 2 * α * ‖w‖) ^ 2 / (4 * α) := by positivity
  linarith
theorem ee_bd (n m) : ∃ C, ∀ w, ‖ee n m w‖ ≤ C := ((PG.const _).mul (Wd.hh n m).1).bound (by norm_num)
theorem G_half (w) : G 1 w = G (1 / 2) w * G (1 / 2) w := by rw [G_mul]; /-> ⊢ G 1 w = G (1 / 2 + 1 / 2) w -/ norm_num

theorem ee_orth (n m n' m' : ℕ) : ∫ w, conj (ee n m w) * ee n' m' w ∂ν = if n = n' ∧ m = m' then 1 else 0 := by
  trans nc n m * nc n' m' * ∫ w, hh m n w * hh n' m' w * G 1 w ∂ν
  --> ⊢ … = ↑(nc n m) * ↑(nc n' m') * ∫ (w : ℂ), hh m n w * hh n' m' w * G 1 w ∂ν
  · rw [← integral_const_mul]; congr 1; ext w; rw [ee_conj, ee, G_half]; /-> w : ℂ  ⊢ ↑(nc n m) * hh m n w * G (1 / 2) w * (↑(nc n' m') * hh n' m' w * G (1 / 2) w) = ↑(nc n m) * ↑(nc n' m') * (hh m n w * hh n' m' w * (G (1 / 2) w * G (1 / 2) w)) -/ ring
  --> ⊢ ↑(nc n m) * ↑(nc n' m') * ∫ (w : ℂ), hh m n w * hh n' m' w * G 1 w ∂ν = if n = n' ∧ m = m' then 1 else 0
  rw [hh_orth]; split_ifs with h
  --> h : n = n' ∧ m = m'  ⊢ ↑(nc n m) * ↑(nc n' m') * (↑Z0 * ↑n ! * ↑m !) = 1
  · rw [h.1, h.2]; /-> ⊢ ↑(nc n' m') * ↑(nc n' m') * (↑Z0 * ↑n' ! * ↑m' !) = 1 -/ exact_mod_cast nc_sq n' m'
  --> h : ¬(n = n' ∧ m = m')  ⊢ ↑(nc n m) * ↑(nc n' m') * 0 = 0
  · simp

def gam (a : ℝ) (m n : ℕ) : ℝ := √((m + n).choose n : ℝ) * (-a) ^ n / (1 + a) ^ (m + n + 1)
theorem gam_zero (a m) : gam a m 0 = 1 / (1 + a) ^ (m + 1) := by simp [gam]
theorem ee_pot (hα : 0 ≤ α) (n m' m : ℕ) :
    ∫ w, conj (ee n m' w) * (G α w * ee 0 m w) ∂ν = if m' = m + n then (gam α m n : ℂ) else 0 := by
  trans nc n m' * nc 0 m * ∫ w, hh m' n w * w ^ m * G (1 + α) w ∂ν
  --> ⊢ … = ↑(nc n m') * ↑(nc 0 m) * ∫ (w : ℂ), hh m' n w * w ^ m * G (1 + α) w ∂ν
  · rw [← integral_const_mul]; congr 1; ext w; rw [ee_conj, ee, ← G_mul, G_half, hh_0l]; /-> w : ℂ  ⊢ ↑(nc n m') * hh m' n w * G (1 / 2) w * (G α w * (↑(nc 0 m) * w ^ m * G (1 / 2) w)) = ↑(nc n m') * ↑(nc 0 m) * (hh m' n w * w ^ m * (G (1 / 2) w * G (1 / 2) w * G α w)) -/ ring
  --> ⊢ ↑(nc n m') * ↑(nc 0 m) * ∫ (w : ℂ), hh m' n w * w ^ m * G (1 + α) w ∂ν = …
  rw [hh_pot (by positivity)]; split_ifs with h
  --> h : m' = m + n
  --> ⊢ ↑(nc n m') * ↑(nc 0 m) * ((1 - ↑(1 + α)) ^ n * (↑Z0 * ↑m' ! / ↑(1 + α) ^ (m' + 1))) = ↑(gam α m n)
  · subst h
    --> ⊢ ↑(nc n (m + n)) * ↑(nc 0 m) * ((1 - ↑(1 + α)) ^ n * (↑Z0 * ↑(m + n)! / ↑(1 + α) ^ (m + n + 1))) = ↑(gam α m n)
    have : √((m + n).choose n : ℝ) = nc n (m + n) * nc 0 m * (Z0 * (m + n)!) := by
      have := Z0_pos
      --> this : 0 < Z0
      rw [Nat.cast_choose ℝ (by omega), Nat.add_sub_cancel, Real.sqrt_div (by positivity), Real.sqrt_mul (by positivity)]
      --> ⊢ √↑(m + n)! / (√↑n ! * √↑m !) = nc n (m + n) * nc 0 m * (Z0 * ↑(m + n)!)
      simp only [nc, Nat.factorial_zero, Nat.cast_one, Real.sqrt_one]
      --> ⊢ √↑(m + n)! / (√↑n ! * √↑m !) = (√Z0 * √↑n ! * √↑(m + n)!)⁻¹ * (√Z0 * 1 * √↑m !)⁻¹ * (Z0 * ↑(m + n)!)
      field_simp
      --> ⊢ √↑(m + n)! ^ 2 * √Z0 ^ 2 = Z0 * ↑(m + n)!
      rw [Real.sq_sqrt (by positivity), Real.sq_sqrt this.le]; /-> ⊢ ↑(m + n)! * Z0 = Z0 * ↑(m + n)! -/ try ring
    rw [gam, this]; push_cast; /-> ⊢ ↑(nc n (m + n)) * ↑(nc 0 m) * ((1 - (1 + ↑α)) ^ n * (↑Z0 * ↑(m + n)! / (1 + ↑α) ^ (m + n + 1))) = ↑(nc n (m + n)) * ↑(nc 0 m) * (↑Z0 * ↑(m + n)!) * (-↑α) ^ n / (1 + ↑α) ^ (m + n + 1) -/ ring
  --> h : ¬m' = m + n  ⊢ ↑(nc n m') * ↑(nc 0 m) * 0 = 0
  · simp

theorem Wd.lower (h : Wd f f1 f2) (n m : ℕ) :
    ∫ w, conj (ee n m w) * (f2 w + w / 2 * f w) ∂ν = (√(n + 1) : ℝ) * ∫ w, conj (ee (n + 1) m w) * f w ∂ν := by
  have e : nc n m = √(n + 1) * nc (n + 1) m := by
    simp only [nc, Nat.factorial_succ]; push_cast; rw [Real.sqrt_mul (by positivity)]; /-> ⊢ (√Z0 * √↑n ! * √↑m !)⁻¹ = √(↑n + 1) * (√Z0 * (√(↑n + 1) * √↑n !) * √↑m !)⁻¹ -/ field_simp
  have := congrArg ((nc n m : ℂ) * ·) (h.adj2 (α := 1 / 2) (by norm_num) m n)
  --> this : ↑(nc n m) * ∫ (w : ℂ), Be.hh m (n + 1) w * f w * Be.G (1 / 2) w ∂ν = ↑(nc n m) * ∫ (w : ℂ), Be.hh m n w * (f2 w + (1 - ↑(1 / 2)) * w * f w) * Be.G (1 / 2) w ∂ν
  simp only [← integral_const_mul, ee_conj] at this ⊢
  --> this : ∫ (a : ℂ), ↑(nc n m) * (Be.hh m (n + 1) a * f a * Be.G (1 / 2) a) ∂ν = ∫ (a : ℂ), ↑(nc n m) * (Be.hh m n a * (f2 a + (1 - ↑(1 / 2)) * a * f a) * Be.G (1 / 2) a) ∂ν
  --> ⊢ ∫ (w : ℂ), ↑(nc n m) * Be.hh m n w * Be.G (1 / 2) w * (f2 w + w / 2 * f w) ∂ν = ∫ (a : ℂ), ↑√(↑n + 1) * (↑(nc (n + 1) m) * Be.hh m (n + 1) a * Be.G (1 / 2) a * f a) ∂ν
  refine Eq.trans ?_ (this.symm.trans ?_) <;> refine congrArg _ (funext fun w => ?_)
  --> w : ℂ  ⊢ … = ↑(nc n m) * (Be.hh m n w * (f2 w + (1 - ↑(1 / 2)) * w * f w) * Be.G (1 / 2) w)
  · push_cast; /-> ⊢ … = ↑(nc n m) * (Be.hh m n w * (f2 w + (1 - 1 / 2) * w * f w) * Be.G (1 / 2) w) -/ ring
  --> w : ℂ
  --> ⊢ ↑(nc n m) * (Be.hh m (n + 1) w * f w * Be.G (1 / 2) w) = ↑√(↑n + 1) * (↑(nc (n + 1) m) * Be.hh m (n + 1) w * Be.G (1 / 2) w * f w)
  · rw [e]; push_cast; /-> ⊢ ↑√(↑n + 1) * ↑(nc (n + 1) m) * … = … -/ ring

theorem gam_sum {a b : ℝ} (ha : 0 ≤ a) (hb : 0 ≤ b) (m : ℕ) :
    HasSum (fun n => gam a m n * gam b m n) (1 / (1 + a + b) ^ (m + 1)) := by
  have h := (hasSum_choose_mul_geometric_of_norm_lt_one m (r := a * b / ((1 + a) * (1 + b))) (by
    --> ⊢ ‖a * b / ((1 + a) * (1 + b))‖ < 1
    rw [Real.norm_of_nonneg (by positivity), div_lt_one (by positivity)]; linarith)).div_const (((1 + a) * (1 + b)) ^ (m + 1))
  --> h : HasSum (fun i => ↑((i + m).choose m) * (a * b / ((1 + a) * (1 + b))) ^ i / ((1 + a) * (1 + b)) ^ (m + 1)) (1 / (1 - a * b / ((1 + a) * (1 + b))) ^ (m + 1) / ((1 + a) * (1 + b)) ^ (m + 1))
  rw [div_div, ← mul_pow, show (1 - a * b / ((1 + a) * (1 + b))) * ((1 + a) * (1 + b)) = 1 + a + b by field] at h
  --> h : HasSum … (1 / (1 + a + b) ^ (m + 1))
  refine h.congr_fun fun n => ?_
  --> n : ℕ
  --> ⊢ gam a m n * gam b m n = ↑((n + m).choose m) * (a * b / ((1 + a) * (1 + b))) ^ n / ((1 + a) * (1 + b)) ^ (m + 1)
  rw [gam, gam, div_mul_div_comm, mul_mul_mul_comm, Real.mul_self_sqrt (by positivity), ← mul_pow, ← mul_pow, neg_mul_neg,
    div_pow, add_comm n m, Nat.choose_symm_add, ← mul_div_assoc, div_div, ← pow_add]
  --> ⊢ ↑((m + n).choose n) * (a * b) ^ n / ((1 + a) * (1 + b)) ^ (m + n + 1) = ↑((m + n).choose n) * (a * b) ^ n / ((1 + a) * (1 + b)) ^ (n + (m + 1))
  congr 2; /-> ⊢ m + n + 1 = n + (m + 1) -/ ring

theorem ee_total (hf : AEStronglyMeasurable f ν) (hi : ∀ p, PG p → Integrable (fun w => p w * G (1 / 2) w * f w) ν)
    (h : ∀ n m, ∫ w, conj (ee n m w) * f w ∂ν = 0) : f =ᵐ[ν] 0 := by
  have key (v : ℂ) (k n m : ℕ) : ∫ w, (conj v / 2 * w + v / 2 * conj w) ^ k * hh m n w * G (1 / 2) w * f w ∂ν = 0 := by
    induction k generalizing n m with
    | zero =>
      --> ⊢ ∫ (w : ℂ), ((starRingEnd ℂ) v / 2 * w + v / 2 * (starRingEnd ℂ) w) ^ 0 * hh m n w * G (1 / 2) w * f w ∂ν = 0
      have := h n m
      --> this : ∫ (w : ℂ), (starRingEnd ℂ) (ee n m w) * f w ∂ν = 0
      simpa [ee_conj, mul_assoc, integral_const_mul, (nc_pos n m).ne'] using this
    | succ k ih =>
      --> ih : ∀ (n m : ℕ), ∫ (w : ℂ), ((starRingEnd ℂ) v / 2 * w + v / 2 * (starRingEnd ℂ) w) ^ k * hh m n w * G (1 / 2) w * f w ∂ν = 0
      --> ⊢ ∫ (w : ℂ), … ^ (k + 1) * hh m n w * G (1 / 2) w * f w ∂ν = 0
      set F := fun n m w => (conj v / 2 * w + v / 2 * conj w) ^ k * hh m n w * G (1 / 2) w * f w
      have I (n m) : Integrable (fun w => F n m w) ν := hi _ (((((PG.const _).mul .id).add ((PG.const _).mul .cj)).pow k).mul (Wd.hh m n).1)
      have ih' (n m) : ∫ w, F n m w ∂ν = 0 := ih n m
      trans ∫ w, conj v / 2 * (F (n + 1) m w + m * F n (m - 1) w) + v / 2 * (F n (m + 1) w + n * F (n - 1) m w) ∂ν
      --> ⊢ … = ∫ (w : ℂ), (starRingEnd ℂ) v / 2 * (F (n + 1) m w + ↑m * F n (m - 1) w) + v / 2 * (F n (m + 1) w + ↑n * F (n - 1) m w) ∂ν
      · congr 1; ext w; simp only [F, hh_r, hh_l]; ring
      --> ⊢ ∫ (w : ℂ), (starRingEnd ℂ) v / 2 * (F (n + 1) m w + ↑m * F n (m - 1) w) + v / 2 * (F n (m + 1) w + ↑n * F (n - 1) m w) ∂ν = 0
      · clear_value F
        simp (disch := fun_prop) only [integral_add, integral_const_mul, ih']; /-> ⊢ (starRingEnd ℂ) v / 2 * (0 + ↑m * 0) + v / 2 * (0 + ↑n * 0) = 0 -/ simp
  have I0 : Integrable (fun w => (Real.exp (1 * ‖w‖) : ℝ) * G (1 / 2) w * f w) ν :=
    hi _ ⟨by fun_prop, 1, zero_le_one, fun w => by simp⟩
  have z (L : ℂ →L[ℝ] ℝ) : (fun w => L (G (1 / 2) w * f w)) =ᵐ[ν] 0 := by
    have e (r : ℝ) (x : ℂ) : r * L x = L (r * x) := (L.map_smul r x).symm
    refine QM.ae_eq_zero_of_moments one_pos ?_ fun v k => ?_
    --> ⊢ Integrable (fun x => Real.exp (1 * ‖x‖) * L (G (1 / 2) x * f x)) ν
    · simpa only [e, mul_assoc] using L.integrable_comp I0
    --> v : ℂ;  k : ℕ  ⊢ ∫ (x : ℂ), inner ℝ x v ^ k * L (G (1 / 2) x * f x) ∂ν = 0
    · have := congrArg L (key v k 0 0)
      --> this : L (∫ (w : ℂ), ((starRingEnd ℂ) v / 2 * w + v / 2 * (starRingEnd ℂ) w) ^ k * hh 0 0 w * G (1 / 2) w * f w ∂ν) = L 0
      rw [← L.integral_comp_comm (hi _ (((((PG.const _).mul .id).add ((PG.const _).mul .cj)).pow k).mul (Wd.hh 0 0).1)), map_zero] at this
      --> this : ∫ (x : ℂ), L (((starRingEnd ℂ) v / 2 * x + v / 2 * (starRingEnd ℂ) x) ^ k * hh 0 0 x * G (1 / 2) x * f x) ∂ν = 0
      rw [← this]; congr 1; ext w; rw [e]; congr 1
      --> w : ℂ
      --> ⊢ ↑(inner ℝ w v ^ k) * (G (1 / 2) w * f w) = ((starRingEnd ℂ) v / 2 * w + v / 2 * (starRingEnd ℂ) w) ^ k * hh 0 0 w * G (1 / 2) w * f w
      rw [Complex.ofReal_pow, Complex.inner, Complex.re_eq_add_conj]; simp [hh_0l]; /-> ⊢ ((v * (starRingEnd ℂ) w + (starRingEnd ℂ) v * w) / 2) ^ k * (G 2⁻¹ w * f w) = … * G 2⁻¹ w * f w -/ ring
  filter_upwards [z Complex.reCLM, z Complex.imCLM] with w h1 h2
  --> w : ℂ;  h1 : Complex.reCLM (G (1 / 2) w * f w) = 0 w;  h2 : Complex.imCLM (G (1 / 2) w * f w) = 0 w
  --> ⊢ f w = 0 w
  exact (mul_eq_zero.1 (Complex.ext h1 h2 : G (1 / 2) w * f w = 0)).resolve_left (Complex.exp_ne_zero _)

end Be
end
end

-- Module Cos
section
noncomputable section
namespace Be
open Finset QM Real ComplexConjugate
set_option maxHeartbeats 400000

section
variable {X Y K ι : Type*} [MeasurableSpace X] [MeasurableSpace Y] [RCLike K] {f g : X → K}
@[fun_prop] structure Bd (f : X → K) : Prop where
  meas : Measurable f
  bd : ∃ C, ∀ x, ‖f x‖ ≤ C
@[fun_prop] theorem Bd.const (c : K) : Bd fun _ : X => c := ⟨measurable_const, ‖c‖, fun _ => le_rfl⟩
theorem Bd.comp (hf : Bd f) {e : Y → X} (he : Measurable e) : Bd fun y => f (e y) := ⟨hf.1.comp he, hf.2.imp fun _ h _ => h _⟩
@[fun_prop] theorem Bd.add : Bd f → Bd g → Bd fun x => f x + g x
  | ⟨hf, C, hC⟩, ⟨hg, D, hD⟩ => ⟨hf.add hg, C + D, fun x => norm_add_le_of_le (hC x) (hD x)⟩
@[fun_prop] theorem Bd.sub : Bd f → Bd g → Bd fun x => f x - g x
  | ⟨hf, C, hC⟩, ⟨hg, D, hD⟩ => ⟨hf.sub hg, C + D, fun x => norm_sub_le_of_le (hC x) (hD x)⟩
@[fun_prop] theorem Bd.mul : Bd f → Bd g → Bd fun x => f x * g x
  | ⟨hf, C, hC⟩, ⟨hg, D, hD⟩ => ⟨hf.mul hg, C * D, fun x => norm_mul_le_of_le (hC x) (hD x)⟩
@[fun_prop] theorem Bd.pow (h : Bd f) (n : ℕ) : Bd fun x => f x ^ n := by
  induction n with
  | zero => simpa using Bd.const (1 : K)
  | succ n ih => simpa only [pow_succ] using ih.mul h
theorem Bd.sum' {s : Finset ι} {f : ι → X → K} (h : ∀ i ∈ s, Bd (f i)) : Bd fun x => ∑ i ∈ s, f i x := by
  rw [← Finset.sum_fn]
  --> ⊢ Bd (∑ c ∈ s, f c)
  exact Finset.sum_induction _ Bd (fun _ _ => Bd.add) (Bd.const 0) h
@[fun_prop] theorem Bd.sum {s : Finset ι} {f : ι → X → K} (h : ∀ i, Bd (f i)) : Bd fun x => ∑ i ∈ s, f i x := .sum' fun i _ => h i
theorem Bd.ofReal {f : X → ℝ} (h : Bd f) : Bd fun x => (f x : ℂ) := ⟨Complex.measurable_ofReal.comp h.1, by simpa using h.2⟩
theorem Bd.memLp {μ : Measure X} [IsFiniteMeasure μ] (h : Bd f) {p} : MemLp f p μ :=
  .of_bound h.1.aestronglyMeasurable _ (.of_forall h.2.choose_spec)
theorem Bd.mul_int {μ : Measure X} (h : Bd f) (hg : Integrable g μ) : Integrable (fun x => f x * g x) μ :=
  hg.bdd_mul h.1.aestronglyMeasurable (.of_forall h.2.choose_spec)
theorem Bd.mul_memLp {μ : Measure X} (h : Bd f) (hg : MemLp g 2 μ) : MemLp (fun x => f x * g x) 2 μ :=
  hg.of_le_mul (c := h.2.choose) (h.1.aestronglyMeasurable.mul hg.1) (.of_forall fun x => norm_mul_le_of_le (h.2.choose_spec x) le_rfl)
theorem Bd.memLp_of_int {μ : Measure X} (h : Bd f) (hg : Integrable f μ) : MemLp f 2 μ :=
  (memLp_two_iff_integrable_sq_norm hg.1).2 (by simpa [sq] using (h.mul_int hg).norm)
end

section
variable {X ι : Type*} [MeasurableSpace X] {μ : Measure X} {f g : X → ℂ} {e : ι → X → ℂ}
theorem ip_int (hf : MemLp f 2 μ) (hg : MemLp g 2 μ) : Integrable (fun x => conj (f x) * g x) μ := hf.star.integrable_mul hg
theorem sq_int (hf : MemLp f 2 μ) : Integrable (fun x => ‖f x‖ ^ 2) μ := (memLp_two_iff_integrable_sq_norm hf.1).1 hf
theorem ip_self : ∫ x, conj (f x) * f x ∂μ = (∫ x, ‖f x‖ ^ 2 ∂μ : ℝ) := by
  rw [← integral_complex_ofReal]; /-> ⊢ ∫ (x : X), (starRingEnd ℂ) (f x) * f x ∂μ = ∫ (x : X), ↑(‖f x‖ ^ 2) ∂μ -/ simp [Complex.conj_mul']
theorem ip_conj : conj (∫ x, conj (f x) * g x ∂μ) = ∫ x, conj (g x) * f x ∂μ := by simp [← integral_conj, mul_comm]
theorem ip_toLp (hf : MemLp f 2 μ) (hg : MemLp g 2 μ) : inner ℂ (hf.toLp f) (hg.toLp g) = ∫ x, conj (f x) * g x ∂μ := …  -- left out, as it's much like another proof
theorem memLp_comb (he : ∀ i, MemLp (e i) 2 μ) (s : Finset ι) (c : ι → ℂ) : MemLp (fun x => ∑ i ∈ s, c i * e i x) 2 μ :=
  memLp_finsetSum _ fun i _ => (he i).const_mul _
theorem ip_suml (he : ∀ i, MemLp (e i) 2 μ) (hf : MemLp f 2 μ) (s : Finset ι) (c : ι → ℂ) :
    ∫ x, conj (∑ i ∈ s, c i * e i x) * f x ∂μ = ∑ i ∈ s, conj (c i) * ∫ x, conj (e i x) * f x ∂μ := by
  simp only [map_sum, map_mul, sum_mul, mul_assoc, ← integral_const_mul]
  --> ⊢ ∫ (x : X), ∑ x_1 ∈ s, (starRingEnd ℂ) (c x_1) * ((starRingEnd ℂ) (e x_1 x) * f x) ∂μ = ∑ x ∈ s, ∫ (a : X), (starRingEnd ℂ) (c x) * ((starRingEnd ℂ) (e x a) * f a) ∂μ
  exact integral_finsetSum _ fun i _ => (ip_int (he i) hf).const_mul _
theorem ip_sumr (he : ∀ i, MemLp (e i) 2 μ) (hf : MemLp f 2 μ) (s : Finset ι) (c : ι → ℂ) :
    ∫ x, conj (f x) * ∑ i ∈ s, c i * e i x ∂μ = ∑ i ∈ s, c i * ∫ x, conj (f x) * e i x ∂μ := by
  simp only [mul_sum, mul_left_comm (conj _), ← integral_const_mul]
  --> ⊢ ∫ (x : X), ∑ x_1 ∈ s, c x_1 * ((starRingEnd ℂ) (f x) * e x_1 x) ∂μ = ∑ x ∈ s, ∫ (a : X), c x * ((starRingEnd ℂ) (f a) * e x a) ∂μ
  exact integral_finsetSum _ fun i _ => (ip_int hf (he i)).const_mul _
theorem ip_sumw (he : ∀ i, MemLp (e i) 2 μ) (hg : Bd g) (hf : MemLp f 2 μ) (s : Finset ι) (c : ι → ℂ) :
    ∫ x, conj (f x) * (g x * ∑ i ∈ s, c i * e i x) ∂μ = ∑ i ∈ s, c i * ∫ x, conj (f x) * (g x * e i x) ∂μ := by
  rw [← ip_sumr (fun i => hg.mul_memLp (he i)) hf]; /-> ⊢ … = ∫ (x : X), (starRingEnd ℂ) (f x) * ∑ i ∈ s, c i * (g x * e i x) ∂μ -/ simp only [mul_sum _ _ (g _), mul_left_comm (g _)]
theorem ip_re (hf : MemLp f 2 μ) (hg : MemLp g 2 μ) : ∫ x, (conj (f x) * g x).re ∂μ = (∫ x, conj (f x) * g x ∂μ).re :=
  integral_re (ip_int hf hg)
theorem re_int (hf : MemLp f 2 μ) (hg : MemLp g 2 μ) : Integrable (fun x => (conj (f x) * g x).re) μ := (ip_int hf hg).re
theorem nsq (z : ℂ) : ‖z‖ ^ 2 = z.re ^ 2 + z.im ^ 2 := by rw [Complex.sq_norm, Complex.normSq_apply]; ring
theorem sq_sub (hf : MemLp f 2 μ) (hg : MemLp g 2 μ) :
    ∫ x, ‖f x - g x‖ ^ 2 ∂μ = (∫ x, ‖f x‖ ^ 2 ∂μ) - 2 * (∫ x, conj (g x) * f x ∂μ).re + ∫ x, ‖g x‖ ^ 2 ∂μ := by
  have i := (re_int hg hf).const_mul 2
  --> i : Integrable (fun x => 2 * ((starRingEnd ℂ) (g x) * f x).re) μ
  rw [← ip_re hg hf, ← integral_const_mul, ← integral_sub (sq_int hf) i, ← integral_add (by exact (sq_int hf).sub i) (sq_int hg)]
  --> ⊢ ∫ (x : X), ‖f x - g x‖ ^ 2 ∂μ = ∫ (a : X), ‖f a‖ ^ 2 - 2 * ((starRingEnd ℂ) (g a) * f a).re + ‖g a‖ ^ 2 ∂μ
  congr 1; ext x; simp [nsq]; /-> x : X  ⊢ ((f x).re - (g x).re) ^ 2 + ((f x).im - (g x).im) ^ 2 = (f x).re ^ 2 + (f x).im ^ 2 - 2 * ((g x).re * (f x).re + (g x).im * (f x).im) + ((g x).re ^ 2 + (g x).im ^ 2) -/ ring
theorem remainder [DecidableEq ι] (he : ∀ i, MemLp (e i) 2 μ) (hf : MemLp f 2 μ) (s : Finset ι) {d : ι → ℂ}
    (h1 : ∀ i, ∫ x, conj (e i x) * f x ∂μ = d i) (h2 : ∀ i j, d j * ∫ x, conj (e i x) * e j x ∂μ = if i = j then d j else 0) :
    ∫ x, ‖f x - ∑ i ∈ s, d i * e i x‖ ^ 2 ∂μ = (∫ x, ‖f x‖ ^ 2 ∂μ) - ∑ i ∈ s, ‖d i‖ ^ 2 := by
  have m := memLp_comb he s d
  --> m : MemLp (fun x => ∑ i ∈ s, d i * e i x) 2 μ
  have := congrArg Complex.re (ip_self (μ := μ) (f := fun x => ∑ i ∈ s, d i * e i x))
  --> this : (∫ (x : X), (starRingEnd ℂ) (∑ i ∈ s, d i * e i x) * ∑ i ∈ s, d i * e i x ∂μ).re = (↑(∫ (x : X), ‖∑ i ∈ s, d i * e i x‖ ^ 2 ∂μ)).re
  rw [ip_suml he m, Complex.ofReal_re] at this
  --> this : (∑ i ∈ s, (starRingEnd ℂ) (d i) * ∫ (x : X), (starRingEnd ℂ) (e i x) * ∑ i ∈ s, d i * e i x ∂μ).re = ∫ (x : X), ‖∑ i ∈ s, d i * e i x‖ ^ 2 ∂μ
  rw [sq_sub hf m, ← this, ip_suml he hf]
  --> ⊢ ∫ (x : X), ‖f x‖ ^ 2 ∂μ - 2 * (∑ i ∈ s, (starRingEnd ℂ) (d i) * ∫ (x : X), (starRingEnd ℂ) (e i x) * f x ∂μ).re + (∑ i ∈ s, (starRingEnd ℂ) (d i) * ∫ (x : X), (starRingEnd ℂ) (e i x) * ∑ i ∈ s, d i * e i x ∂μ).re = …
  simp +contextual only [ip_sumr he (he _), h1, h2, sum_ite_eq, if_true, Complex.conj_mul', ← Complex.ofReal_pow, ← Complex.ofReal_sum, Complex.ofReal_re]
  --> ⊢ ∫ (x : X), ‖f x‖ ^ 2 ∂μ - 2 * ∑ i ∈ s, ‖d i‖ ^ 2 + ∑ i ∈ s, ‖d i‖ ^ 2 = …
  ring
theorem cbessel [DecidableEq ι] (he : ∀ i, MemLp (e i) 2 μ) (hf : MemLp f 2 μ) (s : Finset ι) {d : ι → ℂ}
    (h1 : ∀ i, ∫ x, conj (e i x) * f x ∂μ = d i) (h2 : ∀ i j, d j * ∫ x, conj (e i x) * e j x ∂μ = if i = j then d j else 0) :
    ∑ i ∈ s, ‖d i‖ ^ 2 ≤ ∫ x, ‖f x‖ ^ 2 ∂μ := by
  rw [← sub_nonneg, ← remainder he hf s h1 h2]; positivity
end

def hz : ℝ := 2.1875
def Lz : ℝ := 4.375
theorem Lz_pos : 0 < Lz := by norm_num [Lz]
theorem hz_lt : -hz < hz := by norm_num [hz]
theorem hz_L : hz - -hz = Lz := by norm_num [hz, Lz]
def Iz : Set ℝ := Set.Ico (-hz) hz
def μz : Measure ℝ := volume.restrict Iz
instance : IsFiniteMeasure μz := by unfold μz Iz; /-> ⊢ IsFiniteMeasure (volume.restrict (Set.Ico (-hz) hz)) -/ infer_instance
theorem Bd.int {K : Type*} [RCLike K] {f : ℝ → K} (h : Bd f) : Integrable f μz := memLp_one_iff_integrable.1 h.memLp
def th (z : ℝ) : ℝ := π / Lz * (z - -hz)
def cs (k : ℕ) (z : ℝ) : ℝ := cos (k * th z)
def sn (k : ℕ) (z : ℝ) : ℝ := sin (k * th z)
def nr (k : ℕ) : ℝ := (if k = 0 then 1 else √2) / √Lz
def ez (k : ℕ) (z : ℝ) : ℝ := nr k * cs k z
theorem ez_eq (k) : cosineMode (-hz) hz k = ez k := by ext z; simp only [cosineMode, hz_L]; /-> z : ℝ  ⊢ (if k = 0 then 1 else √2) / √Lz * cos (↑k * (π / Lz * (z - -hz))) = ez k z -/ rfl
theorem th_mem {z : ℝ} (h : z ∈ Iz) : th z ∈ Set.Icc 0 π := by
  obtain ⟨a, b⟩ := h
  --> a : -hz ≤ z;  b : z < hz
  have := Lz_pos; have := hz_L
  --> this✝ : 0 < Lz;  this : hz - -hz = Lz
  refine ⟨mul_nonneg (by positivity) (by linarith), ?_⟩
  --> ⊢ th z ≤ π
  rw [th, div_mul_eq_mul_div, div_le_iff₀ Lz_pos]; gcongr; /-> ⊢ z - -hz ≤ Lz -/ linarith
@[fun_prop] theorem cs_bd (k) : Bd (cs k) := ⟨by unfold cs th; fun_prop, 1, fun _ => abs_cos_le_one _⟩
@[fun_prop] theorem sn_bd (k) : Bd (sn k) := ⟨by unfold sn th; fun_prop, 1, fun _ => abs_sin_le_one _⟩
@[fun_prop] theorem ez_bd (k) : Bd (ez k) := (Bd.const _).mul (cs_bd k)
theorem ez_orth (i j) : ∫ z, ez i z * ez j z ∂μz = if i = j then 1 else 0 := by
  rw [← ez_eq, ← ez_eq]; /-> ⊢ ∫ (z : ℝ), cosineMode (-hz) hz i z * cosineMode (-hz) hz j z ∂μz = if i = j then 1 else 0 -/ exact integral_cosineMode_mul hz_lt i j
theorem nr_pos (k) : 0 < nr k := by have := Lz_pos; unfold nr; /-> this : 0 < Lz  ⊢ 0 < (if k = 0 then 1 else √2) / √Lz -/ positivity

inductive CP (n : ℕ) : (ℝ → ℝ) → Prop
  | base {k} : k ≤ n → CP n (cs k)
  | add {f g} : CP n f → CP n g → CP n fun z => f z + g z
  | smul {f} (c : ℝ) : CP n f → CP n fun z => c * f z

variable {f g : ℝ → ℝ} {n m M : ℕ}
theorem CP.congr (h : CP n f) (e : ∀ z, g z = f z) : CP n g := by rwa [funext e]
theorem CP.const (c : ℝ) : CP n fun _ => c := ((CP.base (Nat.zero_le n)).smul c).congr (by simp [cs])
theorem CP.mono (h : CP n f) (e : n ≤ m) : CP m f := by
  induction h with
  --> h : k✝ ≤ n  ⊢ CP m (cs k✝)
  | base h => exact .base (h.trans e)
  --> a✝¹ : CP n f✝;  a✝ : CP n g✝;  a : CP m f✝;  b : CP m g✝  ⊢ CP m fun z => f✝ z + g✝ z
  | add _ _ a b => exact a.add b
  --> c : ℝ;  a✝ : CP n f✝;  a : CP m f✝  ⊢ CP m fun z => c * f✝ z
  | smul c _ a => exact a.smul c
theorem CP.bd (h : CP n f) : Bd f := by induction h <;> fun_prop
theorem CP.sum {ι : Type*} {s : Finset ι} {f : ι → ℝ → ℝ} (h : ∀ i ∈ s, CP n (f i)) : CP n fun x => ∑ i ∈ s, f i x := by
  rw [← Finset.sum_fn]
  --> ⊢ CP n (∑ c ∈ s, f c)
  exact Finset.sum_induction _ (CP n) (fun _ _ => CP.add) (CP.const 0) h
theorem CP.ez (k) : CP k (ez k) := (CP.base le_rfl).smul _
theorem CP.trig (i j : ℕ) : (CP (i + j) fun z => cs i z * cs j z) ∧ CP (i + j) fun z => sn i z * sn j z := by
  wlog h : j ≤ i
  --> this : ∀ (i j : ℕ), j ≤ i → (CP (i + j) fun z => cs i z * cs j z) ∧ CP (i + j) fun z => sn i z * sn j z
  --> h : ¬j ≤ i
  · simpa only [add_comm, mul_comm] using this j i (by omega)
  --> h : j ≤ i
  have (c : ℝ) := ((CP.base (n := i + j) (k := i - j) (by omega)).smul (1 / 2)).add ((CP.base le_rfl).smul c)
  --> this : ∀ (c : ℝ), CP (i + j) fun z => 1 / 2 * cs (i - j) z + c * cs (i + j) z
  refine ⟨(this (1 / 2)).congr fun z => ?_, (this (-1 / 2)).congr fun z => ?_⟩ <;>
    simp only [cs, sn, Nat.cast_sub h, Nat.cast_add, add_mul, sub_mul, cos_add, cos_sub] <;> ring
theorem CP.mul (h : CP n f) (k : CP m g) : CP (n + m) fun z => f z * g z := by
  induction h with
  | base h =>
    --> h : k✝ ≤ n  ⊢ CP (n + m) fun z => cs k✝ z * g z
    induction k with
    --> h : k✝¹ ≤ n;  k : k✝ ≤ m  ⊢ CP (n + m) fun z => cs k✝¹ z * cs k✝ z
    | base k => exact (CP.trig _ _).1.mono (by omega)
    --> a✝¹ : CP m f✝;  a✝ : CP m g✝;  a : CP (n + m) fun z => cs k✝ z * f✝ z
    --> b : CP (n + m) fun z => cs k✝ z * g✝ z  ⊢ CP (n + m) fun z => cs k✝ z * (fun z => f✝ z + g✝ z) z
    | add _ _ a b => exact (a.add b).congr fun z => by ring
    --> c : ℝ;  a✝ : CP m f✝;  a : CP (n + m) fun z => cs k✝ z * f✝ z
    --> ⊢ CP (n + m) fun z => cs k✝ z * (fun z => c * f✝ z) z
    | smul c _ a => exact (a.smul c).congr fun z => by ring
  --> a✝¹ : CP n f✝;  a✝ : CP n g✝;  a : CP (n + m) fun z => f✝ z * g z;  b : CP (n + m) fun z => g✝ z * g z
  --> ⊢ CP (n + m) fun z => (fun z => f✝ z + g✝ z) z * g z
  | add _ _ a b => exact (a.add b).congr fun z => by ring
  --> c : ℝ;  a✝ : CP n f✝;  a : CP (n + m) fun z => f✝ z * g z
  --> ⊢ CP (n + m) fun z => (fun z => c * f✝ z) z * g z
  | smul c _ a => exact (a.smul c).congr fun z => by ring
theorem ez_cs (i j) : ∫ z, ez i z * cs j z ∂μz = if i = j then (nr j)⁻¹ else 0 := by
  have := ez_orth i j
  --> this : ∫ (z : ℝ), ez i z * ez j z ∂μz = if i = j then 1 else 0
  simp only [show ∀ z, ez j z = nr j * cs j z from fun _ => rfl, mul_left_comm (ez i _), integral_const_mul] at this
  --> this : nr j * ∫ (a : ℝ), ez i a * cs j a ∂μz = if i = j then 1 else 0
  have := (nr_pos j).ne'
  --> this : nr j ≠ 0
  grind
theorem CP.vanish (h : CP n f) (k : n < m) : ∫ z, Be.ez m z * f z ∂μz = 0 := by
  induction h with
  --> h : k✝ ≤ n  ⊢ ∫ (z : ℝ), Be.ez m z * cs k✝ z ∂μz = 0
  | base h => rw [ez_cs, if_neg (by omega)]
  --> p : CP n f✝;  q : CP n g✝;  a : ∫ (z : ℝ), Be.ez m z * f✝ z ∂μz = 0
  --> b : ∫ (z : ℝ), Be.ez m z * g✝ z ∂μz = 0  ⊢ ∫ (z : ℝ), Be.ez m z * (fun z => f✝ z + g✝ z) z ∂μz = 0
  | add p q a b => simp only [mul_add, integral_add ((ez_bd m).mul p.bd).int ((ez_bd m).mul q.bd).int, a, b, add_zero]
  --> c : ℝ;  a✝ : CP n f✝;  a : ∫ (z : ℝ), Be.ez m z * f✝ z ∂μz = 0
  --> ⊢ ∫ (z : ℝ), Be.ez m z * (fun z => c * f✝ z) z ∂μz = 0
  | smul c _ a => simp only [mul_left_comm _ c, integral_const_mul, a, mul_zero]
theorem CP.expand (h : CP n f) (k : n < M) (x : ℝ) : f x = ∑ i ∈ range M, (∫ z, Be.ez i z * f z ∂μz) * Be.ez i x := by
  induction h with
  --> j : ℕ;  h : j ≤ n  ⊢ cs j x = ∑ i ∈ range M, (∫ (z : ℝ), Be.ez i z * cs j z ∂μz) * Be.ez i x
  | @base j h => simp only [ez_cs]; /-> ⊢ cs j x = ∑ x_1 ∈ range M, (if x_1 = j then (nr j)⁻¹ else 0) * Be.ez x_1 x -/ simp [show j < M by omega, Be.ez, (nr_pos j).ne']
  --> p : CP n f✝;  q : CP n g✝;  a : f✝ x = ∑ i ∈ range M, (∫ (z : ℝ), Be.ez i z * f✝ z ∂μz) * Be.ez i x
  --> b : g✝ x = ∑ i ∈ range M, (∫ (z : ℝ), Be.ez i z * g✝ z ∂μz) * Be.ez i x
  --> ⊢ (fun z => f✝ z + g✝ z) x = ∑ i ∈ range M, (∫ (z : ℝ), Be.ez i z * (fun z => f✝ z + g✝ z) z ∂μz) * Be.ez i x
  | add p q a b => simp only [mul_add, integral_add ((ez_bd _).mul p.bd).int ((ez_bd _).mul q.bd).int, add_mul, sum_add_distrib, ← a, ← b]
  --> c : ℝ;  a✝ : CP n f✝;  a : f✝ x = ∑ i ∈ range M, (∫ (z : ℝ), Be.ez i z * f✝ z ∂μz) * Be.ez i x
  --> ⊢ (fun z => c * f✝ z) x = ∑ i ∈ range M, (∫ (z : ℝ), Be.ez i z * (fun z => c * f✝ z) z ∂μz) * Be.ez i x
  | smul c _ a => simp only [mul_left_comm _ c, integral_const_mul, mul_assoc, ← mul_sum, ← a]
theorem int_cs (k) : ∫ z, cs k z ∂μz = if k = 0 then Lz else 0 := by
  split_ifs with h
  --> h : k = 0  ⊢ ∫ (z : ℝ), cs k z ∂μz = Lz
  · simp [h, cs, μz, Iz]; /-> ⊢ max (hz + hz) 0 = Lz -/ norm_num [hz, Lz]
  --> h : ¬k = 0  ⊢ ∫ (z : ℝ), cs k z ∂μz = 0
  · have := ez_cs 0 k
    --> this : ∫ (z : ℝ), ez 0 z * cs k z ∂μz = if 0 = k then (nr k)⁻¹ else 0
    simpa [ez, show ∀ z, cs 0 z = 1 by simp [cs], integral_const_mul, Ne.symm h, (nr_pos 0).ne'] using this
theorem sn_orth (i j : ℕ) : ∫ z, sn i z * sn j z ∂μz = if i = j ∧ j ≠ 0 then Lz / 2 else 0 := by
  wlog h : j ≤ i
  --> this : ∀ (i j : ℕ), j ≤ i → ∫ (z : ℝ), sn i z * sn j z ∂μz = if i = j ∧ j ≠ 0 then Lz / 2 else 0
  --> h : ¬j ≤ i
  · simp only [mul_comm (sn i _), this j i (by omega)]; /-> ⊢ (if j = i ∧ i ≠ 0 then Lz / 2 else 0) = if i = j ∧ j ≠ 0 then Lz / 2 else 0 -/ (grind)
  --> h : j ≤ i
  have (z : ℝ) : sn i z * sn j z = (cs (i - j) z - cs (i + j) z) / 2 := by
    simp only [cs, sn, Nat.cast_sub h, Nat.cast_add, add_mul, sub_mul, cos_add, cos_sub]; /-> ⊢ sin (↑i * th z) * sin (↑j * th z) = (cos (↑i * th z) * cos (↑j * th z) + sin (↑i * th z) * sin (↑j * th z) - (cos (↑i * th z) * cos (↑j * th z) - sin (↑i * th z) * sin (↑j * th z))) / 2 -/ ring
  simp only [this, integral_div, integral_sub (cs_bd _).int (cs_bd _).int, int_cs]
  --> ⊢ ((if i - j = 0 then Lz else 0) - if i + j = 0 then Lz else 0) / 2 = if i = j ∧ j ≠ 0 then Lz / 2 else 0
  split_ifs <;> first | omega | simp

def gz (n j : ℕ) : ℝ := -hz + Lz * (j + 0.5) / n
theorem CP.quad (h : CP n f) (k : n < 2 * m) : ∫ z, f z ∂μz = Lz / m * ∑ j ∈ range m, f (gz m j) := by
  have m0 : (0 : ℝ) < m := by norm_cast; /-> ⊢ 0 < m -/ omega
  have L0 := Lz_pos
  --> L0 : 0 < Lz
  induction h with
  | @base i h =>
    --> i : ℕ;  h : i ≤ n  ⊢ ∫ (z : ℝ), cs i z ∂μz = Lz / ↑m * ∑ j ∈ range m, cs i (gz m j)
    rw [int_cs]; split_ifs with e
    --> e : i = 0  ⊢ Lz = Lz / ↑m * ∑ j ∈ range m, cs i (gz m j)
    · simp [e, cs, m0.ne']
    --> e : ¬i = 0  ⊢ 0 = Lz / ↑m * ∑ j ∈ range m, cs i (gz m j)
    have i0 : (0 : ℝ) < i := by positivity
    have i1 : (i : ℝ) < 2 * m := by norm_cast; /-> ⊢ i < 2 * m -/ omega
    have s := sin_pos_of_pos_of_lt_pi (x := i * π / (2 * m)) (by positivity) (by rw [div_lt_iff₀ (by positivity)]; /-> ⊢ ↑i * π < π * (2 * ↑m) -/ nlinarith [pi_pos])
    --> s : 0 < sin (↑i * π / (2 * ↑m))
    have t (j : ℕ) : cs i (gz m j) = (sin (i * π * (j + 1 : ℕ) / m) - sin (i * π * j / m)) / (2 * sin (i * π / (2 * m))) := by
      rw [sin_sub_sin, eq_div_iff (by positivity), mul_comm, cs, th, gz]
      --> ⊢ 2 * sin (↑i * π / (2 * ↑m)) * cos (↑i * (π / Lz * (-hz + Lz * (↑j + 0.5) / ↑m - -hz))) = 2 * sin ((↑i * π * ↑(j + 1) / ↑m - ↑i * π * ↑j / ↑m) / 2) * cos ((↑i * π * ↑(j + 1) / ↑m + ↑i * π * ↑j / ↑m) / 2)
      congr 2 <;> [congr 1; skip] <;> push_cast <;> field
    simp only [t, ← sum_div, sum_range_sub fun j : ℕ => sin (i * π * j / m)]
    --> ⊢ 0 = Lz / ↑m * ((sin (↑i * π * ↑m / ↑m) - sin (↑i * π * ↑0 / ↑m)) / (2 * sin (↑i * π / (2 * ↑m))))
    simp [m0.ne']
  --> p : CP n f✝;  q : CP n g✝;  a : ∫ (z : ℝ), f✝ z ∂μz = Lz / ↑m * ∑ j ∈ range m, f✝ (gz m j)
  --> b : ∫ (z : ℝ), g✝ z ∂μz = Lz / ↑m * ∑ j ∈ range m, g✝ (gz m j)
  --> ⊢ ∫ (z : ℝ), (fun z => f✝ z + g✝ z) z ∂μz = Lz / ↑m * ∑ j ∈ range m, (fun z => f✝ z + g✝ z) (gz m j)
  | add p q a b => rw [integral_add p.bd.int q.bd.int, a, b, sum_add_distrib]; /-> ⊢ Lz / ↑m * ∑ j ∈ range m, f✝ (gz m j) + Lz / ↑m * ∑ j ∈ range m, g✝ (gz m j) = Lz / ↑m * (∑ x ∈ range m, f✝ (gz m x) + ∑ x ∈ range m, g✝ (gz m x)) -/ ring
  --> c : ℝ;  a✝ : CP n f✝;  a : ∫ (z : ℝ), f✝ z ∂μz = Lz / ↑m * ∑ j ∈ range m, f✝ (gz m j)
  --> ⊢ ∫ (z : ℝ), (fun z => c * f✝ z) z ∂μz = Lz / ↑m * ∑ j ∈ range m, (fun z => c * f✝ z) (gz m j)
  | smul c _ a => rw [integral_const_mul, a, ← mul_sum]; /-> ⊢ c * (Lz / ↑m * ∑ j ∈ range m, f✝ (gz m j)) = Lz / ↑m * (c * ∑ i ∈ range m, f✝ (gz m i)) -/ ring

def fn (M : ℕ) (v : ℕ → ℝ) (z : ℝ) : ℝ := ∑ k ∈ range M, v k * ez k z
def mat (f : ℝ → ℝ) (i j : ℕ) : ℝ := ∫ z, ez i z * (f z * ez j z) ∂μz
theorem mat_symm (f i j) : mat f i j = mat f j i := by unfold mat; congr 1; ext; /-> x✝ : ℝ  ⊢ ez i x✝ * (f x✝ * ez j x✝) = ez j x✝ * (f x✝ * ez i x✝) -/ ring
theorem CP.fn (M v) : CP M (fn M v) := .sum fun k hk => ((CP.ez k).mono (mem_range.1 hk).le).smul _
@[fun_prop] theorem fn_bd (M v) : Bd (fn M v) := (CP.fn M v).bd
theorem int_fn (hf : Bd f) (M v) : ∫ z, fn M v z * f z ∂μz = ∑ k ∈ range M, v k * ∫ z, ez k z * f z ∂μz :=
  Calculus.integral_sum_mul _ _ fun k _ => ((ez_bd k).mul hf).int
theorem mat_vec (hf : Bd f) (M i) (v : ℕ → ℝ) : ∑ j ∈ range M, mat f i j * v j = ∫ z, ez i z * (f z * fn M v z) ∂μz := by
  simp only [← mul_assoc, mul_comm _ (fn M v _), mat]
  --> ⊢ ∑ x ∈ range M, (∫ (z : ℝ), ez i z * f z * ez x z ∂μz) * v x = ∫ (z : ℝ), fn M v z * ez i z * f z ∂μz
  simp only [mul_assoc, int_fn ((ez_bd i).mul hf)]
  --> ⊢ ∑ x ∈ range M, (∫ (z : ℝ), ez i z * (f z * ez x z) ∂μz) * v x = ∑ k ∈ range M, v k * ∫ (z : ℝ), ez k z * (ez i z * f z) ∂μz
  refine sum_congr rfl fun j _ => ?_
  --> j : ℕ;  x✝ : j ∈ range M
  --> ⊢ (∫ (z : ℝ), ez i z * (f z * ez j z) ∂μz) * v j = v j * ∫ (z : ℝ), ez j z * (ez i z * f z) ∂μz
  rw [mul_comm]; congr 2; ext; /-> x✝ : ℝ  ⊢ ez i x✝ * (f x✝ * ez j x✝) = ez j x✝ * (ez i x✝ * f x✝) -/ ring
theorem quad_mat (hf : Bd f) (M v) : quad M (mat f) v = ∫ z, f z * fn M v z ^ 2 ∂μz := by
  simp only [quad, mul_assoc, ← mul_sum, mat_vec hf, ← int_fn (hf.mul (fn_bd M v))]; congr 1; ext; /-> x✝ : ℝ  ⊢ fn M v x✝ * (f x✝ * fn M v x✝) = f x✝ * fn M v x✝ ^ 2 -/ ring
theorem fn_sq (M v) : ∫ z, fn M v z ^ 2 ∂μz = ∑ k ∈ range M, v k ^ 2 := by
  have := quad_mat (Bd.const 1) M v
  --> this : quad M (mat fun x => 1) v = ∫ (z : ℝ), 1 * fn M v z ^ 2 ∂μz
  simp +contextual only [quad, mat, one_mul, ez_orth, mul_ite, ite_mul, mul_zero, zero_mul, sum_ite_eq, if_true] at this
  --> this : ∑ x ∈ range M, v x * 1 * v x = ∫ (z : ℝ), fn M v z ^ 2 ∂μz
  rw [← this]; /-> ⊢ ∑ x ∈ range M, v x * 1 * v x = ∑ k ∈ range M, v k ^ 2 -/ simp [sq]
theorem zbessel (hf : Bd f) (s : Finset ℕ) : ∑ k ∈ s, (∫ z, ez k z * f z ∂μz) ^ 2 ≤ ∫ z, f z ^ 2 ∂μz :=
  bessel s (fun k _ => (ez_bd k).memLp) (fun i _ j _ => ez_orth i j) hf.memLp
theorem mat_sum {ι : Type*} {s : Finset ι} {f : ι → ℝ → ℝ} (h : ∀ a, Bd (f a)) (c : ι → ℝ) (i j) :
    mat (fun z => ∑ a ∈ s, c a * f a z) i j = ∑ a ∈ s, c a * mat (f a) i j := by
  simp only [mat, sum_mul, mul_sum, mul_assoc, mul_left_comm (ez i _) (c _), ← integral_const_mul]
  --> ⊢ ∫ (z : ℝ), ∑ x ∈ s, c x * (ez i z * (f x z * ez j z)) ∂μz = ∑ a ∈ s, ∫ (a_1 : ℝ), c a * (ez i a_1 * (f a a_1 * ez j a_1)) ∂μz
  exact integral_finsetSum _ fun a _ => Bd.int (by fun_prop)
theorem zmono (hf : Bd f) (hg : Bd g) (h : ∀ z ∈ Iz, f z ≤ g z) : ∫ z, f z ∂μz ≤ ∫ z, g z ∂μz :=
  setIntegral_mono_on hf.int hg.int measurableSet_Ico h
def tpl (p : ℕ → ℝ) (i j : ℕ) : ℝ := nr i * nr j * (p (i + j) + p (i - j + (j - i))) / 2
theorem mat_tpl (hf : Bd f) (i j) : mat f i j = tpl (fun k => ∫ z, f z * cs k z ∂μz) i j := by
  wlog h : j ≤ i
  --> this : ∀ {f : ℝ → ℝ}, Bd f → ∀ (i j : ℕ), j ≤ i → mat f i j = tpl (fun k => ∫ (z : ℝ), f z * cs k z ∂μz) i j
  --> h : ¬j ≤ i
  · rw [mat_symm, this hf j i (by omega), tpl, tpl, add_comm j, add_comm (j - i), mul_comm (nr j)]
  --> h : j ≤ i
  rw [tpl, ← integral_add (hf.mul (cs_bd _)).int (hf.mul (cs_bd _)).int, ← integral_const_mul, ← integral_div, mat]
  --> ⊢ ∫ (z : ℝ), ez i z * (f z * ez j z) ∂μz = ∫ (a : ℝ), nr i * nr j * (f a * cs (i + j) a + f a * cs (i - j + (j - i)) a) / 2 ∂μz
  congr 1; ext z
  --> z : ℝ
  --> ⊢ ez i z * (f z * ez j z) = nr i * nr j * (f z * cs (i + j) z + f z * cs (i - j + (j - i)) z) / 2
  simp only [Nat.sub_eq_zero_of_le h, add_zero, ez, cs, Nat.cast_sub h, Nat.cast_add, add_mul, sub_mul, cos_add, cos_sub]; /-> ⊢ nr i * cos (↑i * th z) * (f z * (nr j * cos (↑j * th z))) = nr i * nr j * (f z * (cos (↑i * th z) * cos (↑j * th z) - sin (↑i * th z) * sin (↑j * th z)) + f z * (cos (↑i * th z) * cos (↑j * th z) + sin (↑i * th z) * sin (↑j * th z))) / 2 -/ ring

def tp (n : ℕ) (p : ℕ → ℝ) (t : ℝ) : ℝ := ∑ k ∈ range n, p k * cos (k * t)
def c2 (n : ℕ) (p : ℕ → ℝ) : ℝ := ∑ k ∈ range n, |p k| * (k : ℝ) ^ 2
theorem tp_lo (n p) {a b t : ℝ} (h : t ∈ Set.Icc a b) : min (tp n p a) (tp n p b) - c2 n p * (b - a) ^ 2 / 8 ≤ tp n p t := by
  refine min_ends_sub_le (f' := fun t => ∑ k ∈ range n, p k * (-sin (k * t) * (k * 1)))
    (f'' := fun t => ∑ k ∈ range n, p k * (-(cos (k * t) * (k * 1)) * (k * 1))) (fun x _ => ⟨?_, ?_, ?_⟩) (by unfold c2; positivity) h
  --> x : ℝ;  x✝ : x ∈ Set.Icc a b
  --> ⊢ HasDerivAt (tp n p) (∑ k ∈ range n, p k * (-sin (↑k * x) * (↑k * 1))) x
  · exact HasDerivAt.fun_sum fun k _ => ((hasDerivAt_id' x).const_mul (k : ℝ)).cos.const_mul _
  --> x : ℝ;  x✝ : x ∈ Set.Icc a b
  --> ⊢ HasDerivAt (fun t => ∑ k ∈ range n, p k * (-sin (↑k * t) * (↑k * 1))) (∑ k ∈ range n, p k * (-(cos (↑k * x) * (↑k * 1)) * (↑k * 1))) x
  · exact HasDerivAt.fun_sum fun k _ => (((hasDerivAt_id' x).const_mul (k : ℝ)).sin.fun_neg.mul_const _).const_mul _
  --> x : ℝ;  x✝ : x ∈ Set.Icc a b  ⊢ ∑ k ∈ range n, p k * (-(cos (↑k * x) * (↑k * 1)) * (↑k * 1)) ≤ c2 n p
  · refine sum_le_sum fun k _ => (le_abs_self _).trans ?_
    --> k : ℕ;  x✝ : k ∈ range n  ⊢ |p k * (-(cos (↑k * x) * (↑k * 1)) * (↑k * 1))| ≤ |p k| * ↑k ^ 2
    simp only [abs_mul, abs_neg, mul_one, Nat.abs_cast]
    --> ⊢ |p k| * (|cos (↑k * x)| * ↑k * ↑k) ≤ |p k| * ↑k ^ 2
    grw [abs_cos_le_one]; /-> ⊢ |p k| * (1 * ↑k * ↑k) ≤ |p k| * ↑k ^ 2 -/ simp [sq]
theorem tp_hi (n p) {a b t : ℝ} (h : t ∈ Set.Icc a b) : tp n p t ≤ max (tp n p a) (tp n p b) + c2 n p * (b - a) ^ 2 / 8 := by
  have := tp_lo n (fun k => -p k) h
  --> this : min (tp n (fun k => -p k) a) (tp n (fun k => -p k) b) - (c2 n fun k => -p k) * (b - a) ^ 2 / 8 ≤ tp n (fun k => -p k) t
  simp only [tp, c2, neg_mul, sum_neg_distrib, abs_neg, min_neg_neg] at this ⊢
  --> this : -max (∑ x ∈ range n, p x * cos (↑x * a)) (∑ x ∈ range n, p x * cos (↑x * b)) - (∑ x ∈ range n, |p x| * ↑x ^ 2) * (b - a) ^ 2 / 8 ≤ -∑ x ∈ range n, p x * cos (↑x * t)
  --> ⊢ ∑ k ∈ range n, p k * cos (↑k * t) ≤ max (∑ k ∈ range n, p k * cos (↑k * a)) (∑ k ∈ range n, p k * cos (↑k * b)) + (∑ k ∈ range n, |p k| * ↑k ^ 2) * (b - a) ^ 2 / 8
  linarith
theorem tp_abs (n p t) : |tp n p t| ≤ ∑ k ∈ range n, |p k| :=
  (abs_sum_le_sum_abs _ _).trans (sum_le_sum fun k _ => by grw [abs_mul, abs_cos_le_one, mul_one])
theorem CP.tp (n p) : CP n fun z => tp n p (th z) := .sum fun _ hk => (CP.base (mem_range.1 hk).le).smul _
theorem umesh (hn : 0 < n) {t : ℝ} (h : t ∈ Set.Icc 0 π) : ∃ i < n, t ∈ Set.Icc (π * i / n) (π * (i + 1 : ℕ) / n) :=
  exists_mesh_cell (fun i => π * i / n) hn (by simpa [hn.ne'] using h)

theorem sum_cut {n M : ℕ} (h : n ≤ M) {K : Type*} [AddCommMonoid K] (f : ℕ → K) : ∑ k ∈ range M, (if k < n then f k else 0) = ∑ k ∈ range n, f k := by
  rw [← sum_filter]; congr 1; ext; simp; omega

/-- Truncating the matrix of one cosine. -/
theorem cs_trunc (d : ℕ) (hM : n ≤ M) (v : ℕ → ℝ) : |quad M (mat (cs d)) v - quad n (mat (cs d)) v| ≤
    ∑ k ∈ range M, (if k < n then (if n ≤ k + d then 1 else 0) else 2) * v k ^ 2 := by
  let a (k) := if k < n then 0 else v k
  let b (k) := if k < n ∧ n ≤ k + d then v k else 0
  have z (i j) (h : d + j < i) : mat (cs d) i j = 0 := ((CP.base le_rfl).mul (CP.ez j)).vanish h
  have e : quad M (mat (cs d)) v - quad n (mat (cs d)) v = quad M (mat (cs d)) (fun k => a k + b k) - quad M (mat (cs d)) b := by
    simp only [quad]
    --> ⊢ ∑ i ∈ range M, ∑ j ∈ range M, v i * mat (cs d) i j * v j - ∑ i ∈ range n, ∑ j ∈ range n, v i * mat (cs d) i j * v j = ∑ x ∈ range M, ∑ x_1 ∈ range M, (a x + b x) * mat (cs d) x x_1 * (a x_1 + b x_1) - ∑ i ∈ range M, ∑ j ∈ range M, b i * mat (cs d) i j * b j
    simp only [← sum_cut hM, ite_sum_zero, ← sum_sub_distrib]
    --> ⊢ ∑ x ∈ range M, ∑ x_1 ∈ range M, (v x * mat (cs d) x x_1 * v x_1 - if x < n then if x_1 < n then v x * mat (cs d) x x_1 * v x_1 else 0 else 0) = ∑ x ∈ range M, ∑ x_1 ∈ range M, (… - b x * mat (cs d) x x_1 * b x_1)
    refine sum_congr rfl fun i _ => sum_congr rfl fun j _ => ?_
    --> i : ℕ;  x✝¹ : i ∈ range M;  j : ℕ;  x✝ : j ∈ range M
    --> ⊢ (v i * mat (cs d) i j * v j - if i < n then if j < n then v i * mat (cs d) i j * v j else 0 else 0) = (a i + b i) * mat (cs d) i j * (a j + b j) - b i * mat (cs d) i j * b j
    by_cases h : d + j < i
    --> h : d + j < i
    · simp [z i j h]
    --> h : ¬d + j < i
    by_cases h' : d + i < j
    --> h' : d + i < j
    · simp [mat_symm _ i j, z j i h']
    --> h' : ¬d + i < j
    simp only [a, b]; /-> ⊢ … = ((if i < n then 0 else v i) + if i < n ∧ n ≤ i + d then v i else 0) * mat (cs d) i j * ((if j < n then 0 else v j) + if j < n ∧ n ≤ j + d then v j else 0) - (if i < n ∧ n ≤ i + d then v i else 0) * mat (cs d) i j * if j < n ∧ n ≤ j + d then v j else 0 -/ split_ifs <;> first | omega | ring
  rw [e, quad_mat (cs_bd d), quad_mat (cs_bd d), ← integral_sub (Bd.int (by fun_prop)) (Bd.int (by fun_prop))]
  --> ⊢ |∫ (a_1 : ℝ), cs d a_1 * fn M (fun k => a k + b k) a_1 ^ 2 - cs d a_1 * fn M b a_1 ^ 2 ∂μz| ≤ …
  rw [← Real.norm_eq_abs]
  --> ⊢ ‖∫ (a_1 : ℝ), cs d a_1 * fn M (fun k => a k + b k) a_1 ^ 2 - cs d a_1 * fn M b a_1 ^ 2 ∂μz‖ ≤ ∑ k ∈ range M, (if k < n then if n ≤ k + d then 1 else 0 else 2) * v k ^ 2
  refine (norm_integral_le_of_norm_le (g := fun z => 2 * fn M a z ^ 2 + fn M b z ^ 2) (Bd.int (by fun_prop)) (.of_forall fun z => ?_)).trans_eq ?_
  --> z : ℝ
  --> ⊢ ‖cs d z * fn M (fun k => a k + b k) z ^ 2 - cs d z * fn M b z ^ 2‖ ≤ 2 * fn M a z ^ 2 + fn M b z ^ 2
  · rw [show fn M (fun k => a k + b k) z = fn M a z + fn M b z by simp [fn, add_mul, sum_add_distrib], ← mul_sub, norm_mul]
    --> ⊢ ‖cs d z‖ * ‖(fn M a z + fn M b z) ^ 2 - fn M b z ^ 2‖ ≤ 2 * fn M a z ^ 2 + fn M b z ^ 2
    grw [Real.norm_eq_abs, cs, abs_cos_le_one, one_mul, Real.norm_eq_abs, abs_le]
    --> ⊢ -(2 * fn M a z ^ 2 + fn M b z ^ 2) ≤ … ∧ (fn M a z + fn M b z) ^ 2 - fn M b z ^ 2 ≤ 2 * fn M a z ^ 2 + fn M b z ^ 2
    constructor <;> nlinarith [sq_nonneg (fn M a z - fn M b z), sq_nonneg (fn M a z + fn M b z), sq_nonneg (fn M a z)]
  --> ⊢ ∫ (x : ℝ), 2 * fn M a x ^ 2 + fn M b x ^ 2 ∂μz = …
  · rw [integral_add (Bd.int (by fun_prop)) (Bd.int (by fun_prop)), integral_const_mul, fn_sq, fn_sq, mul_sum, ← sum_add_distrib]
    --> ⊢ ∑ x ∈ range M, (2 * a x ^ 2 + b x ^ 2) = …
    refine sum_congr rfl fun k _ => ?_
    --> k : ℕ;  x✝ : k ∈ range M
    --> ⊢ 2 * a k ^ 2 + b k ^ 2 = (if k < n then if n ≤ k + d then 1 else 0 else 2) * v k ^ 2
    simp only [a, b]; /-> ⊢ 2 * (if k < n then 0 else v k) ^ 2 + (if k < n ∧ n ≤ k + d then v k else 0) ^ 2 = … -/ split_ifs <;> first | omega | ring

/-! Step functions. -/
structure Mesh (n : ℕ) (g : ℕ → ℝ) : Prop where
  lo : g 0 = -hz
  hi : g n = hz
  inc : ∀ i < n, g i ≤ g (i + 1)
def stp (n : ℕ) (g c : ℕ → ℝ) (z : ℝ) : ℝ := ∑ i ∈ range n, c i * (Set.Ico (g i) (g (i + 1))).indicator 1 z
theorem ind_bd (a b : ℝ) : Bd ((Set.Ico a b).indicator (1 : ℝ → ℝ)) :=
  ⟨measurable_one.indicator measurableSet_Ico, 1, fun z => by by_cases h : z ∈ Set.Ico a b <;> simp [h]⟩
@[fun_prop] theorem stp_bd (n g c) : Bd (stp n g c) := .sum fun _ => (Bd.const _).mul (ind_bd _ _)
theorem mono_of {g : ℕ → ℝ} (h : ∀ i < n, g i ≤ g (i + 1)) {i j : ℕ} (a : i ≤ j) (b : j ≤ n) : g i ≤ g j := by
  induction a with
  --> b : i ≤ n  ⊢ g i ≤ g i
  | refl => rfl
  --> a✝ : i.le m✝;  ih : m✝ ≤ n → g i ≤ g m✝;  b : m✝.succ ≤ n  ⊢ g i ≤ g m✝.succ
  | step _ ih => exact (ih (by omega)).trans (h _ b)
theorem cell_unique {g : ℕ → ℝ} (h : ∀ i < n, g i ≤ g (i + 1)) {i j : ℕ} {z : ℝ} (hi : i < n) (hj : j < n)
    (a : z ∈ Set.Ico (g i) (g (i + 1))) (b : z ∈ Set.Ico (g j) (g (j + 1))) : i = j := by
  by_contra e
  --> e : ¬i = j  ⊢ False
  rcases lt_or_gt_of_ne e with e | e
  --> e : i < j
  · linarith [mono_of h (Nat.succ_le_of_lt e) hj.le, a.2, b.1]
  --> e : j < i
  · linarith [mono_of h (Nat.succ_le_of_lt e) hi.le, a.1, b.2]
theorem cell_exists {g : ℕ → ℝ} {z : ℝ} (a : g 0 ≤ z) (b : z < g n) : ∃ i < n, z ∈ Set.Ico (g i) (g (i + 1)) := by
  induction n with
  | zero => linarith
  | succ n ih =>
    rcases lt_or_ge z (g n) with h | h
    · obtain ⟨i, hi, h⟩ := ih h; exact ⟨i, by omega, h⟩
    · exact ⟨n, by omega, h, b⟩
theorem Mesh.cell {g : ℕ → ℝ} (h : Mesh n g) {z : ℝ} (a : z ∈ Iz) : ∃ i < n, z ∈ Set.Ico (g i) (g (i + 1)) :=
  cell_exists (h.lo ▸ a.1) (h.hi ▸ a.2)
theorem Mesh.eval {g : ℕ → ℝ} (h : Mesh n g) {z : ℝ} {i : ℕ} (hi : i < n) (a : z ∈ Set.Ico (g i) (g (i + 1))) (c) : stp n g c z = c i := by
  rw [stp, sum_eq_single_of_mem i (mem_range.2 hi)]
  --> ⊢ c i * (Set.Ico (g i) (g (i + 1))).indicator 1 z = c i
  · simp [a]
  --> ⊢ ∀ b ∈ range n, b ≠ i → c b * (Set.Ico (g b) (g (b + 1))).indicator 1 z = 0
  · intro j hj e
    --> j : ℕ;  hj : j ∈ range n;  e : j ≠ i  ⊢ c j * (Set.Ico (g j) (g (j + 1))).indicator 1 z = 0
    rw [Set.indicator_of_notMem fun b => e (cell_unique h.inc (mem_range.1 hj) hi b a), mul_zero]
def prim (k : ℕ) (z : ℝ) : ℝ := if k = 0 then z else sin (k * th z) / (k * π / Lz)
theorem th_deriv (k : ℕ) (z : ℝ) : HasDerivAt (fun z => k * th z) (k * π / Lz) z :=
  ((((hasDerivAt_id' z).sub_const _).const_mul (π / Lz)).const_mul (k : ℝ)).congr_deriv (by ring)
theorem Mesh.mom {g : ℕ → ℝ} (h : Mesh n g) (c k) :
    ∫ z, stp n g c z * cs k z ∂μz = ∑ i ∈ range n, c i * (prim k (g (i + 1)) - prim k (g i)) := by
  unfold stp
  --> ⊢ ∫ (z : ℝ), (∑ i ∈ range n, c i * (Set.Ico (g i) (g (i + 1))).indicator 1 z) * cs k z ∂μz = …
  rw [Calculus.integral_sum_mul _ _ fun i _ => ((ind_bd _ _).mul (cs_bd k)).int]
  --> ⊢ ∑ i ∈ range n, c i * ∫ (x : ℝ), … 1 x * cs k x ∂μz = …
  refine sum_congr rfl fun i hi => congrArg _ ?_
  --> i : ℕ;  hi : i ∈ range n
  --> ⊢ ∫ (x : ℝ), (Set.Ico (g i) (g (i + 1))).indicator 1 x * cs k x ∂μz = prim k (g (i + 1)) - prim k (g i)
  rw [mem_range] at hi
  --> hi : i < n
  simp only [← Set.indicator_mul_left, Pi.one_apply, one_mul]
  --> ⊢ ∫ (x : ℝ), (Set.Ico (g i) (g (i + 1))).indicator (fun j => cs k j) x ∂μz = prim k (g (i + 1)) - prim k (g i)
  rw [μz, setIntegral_indicator measurableSet_Ico, Iz, Set.inter_eq_right.2 (Set.Ico_subset_Ico (h.lo ▸ mono_of h.inc (Nat.zero_le _) hi.le) (h.hi ▸ mono_of h.inc hi le_rfl)),
    integral_Ico_eq_integral_Ioc, ← intervalIntegral.integral_of_le (h.inc i hi)]
  --> ⊢ ∫ (x : ℝ) in g i..g (i + 1), cs k x = prim k (g (i + 1)) - prim k (g i)
  refine intervalIntegral.integral_eq_sub_of_hasDerivAt (fun z _ => ?_) (Continuous.intervalIntegrable (by unfold cs th; fun_prop) _ _)
  --> z : ℝ;  x✝ : z ∈ Set.uIcc (g i) (g (i + 1))  ⊢ HasDerivAt (prim k) (cs k z) z
  unfold prim; split_ifs with e
  --> e : k = 0  ⊢ HasDerivAt (fun z => z) (cs k z) z
  · simpa [e, cs] using hasDerivAt_id' z
  --> e : ¬k = 0  ⊢ HasDerivAt (fun z => sin (↑k * th z) / (↑k * π / Lz)) (cs k z) z
  · have := Lz_pos
    --> this : 0 < Lz
    exact ((th_deriv k z).sin.div_const _).congr_deriv (by rw [cs]; /-> ⊢ cos (↑k * th z) * (↑k * π / Lz) / (↑k * π / Lz) = cos (↑k * th z) -/ field_simp)

end Be
end
end

-- Module Barta
section
noncomputable section
namespace Be
open Finset QM Filter Topology
set_option maxHeartbeats 400000

section
variable {E : Type*} [NormedAddCommGroup E] [NormedSpace ℝ E] {u v : E → ℂ} {e : Fin 3 → E} {P : E → Space} {x : E} {D Z D' Z' : ℂ}
structure CT (u : E → ℂ) : Prop where
  smooth : ContDiff ℝ (⊤ : ℕ∞) u
  compact : HasCompactSupport u
theorem CT.re (h : CT u) : Test fun x => (u x).re := ⟨Complex.reCLM.contDiff.comp h.1, h.2.comp_left (g := Complex.re) rfl⟩
theorem CT.im (h : CT u) : Test fun x => (u x).im := ⟨Complex.imCLM.contDiff.comp h.1, h.2.comp_left (g := Complex.im) rfl⟩
theorem CT.diff (h : CT u) : Differentiable ℝ u := h.1.differentiable (by simp)
theorem CT.cont (h : CT u) : Continuous u := h.1.continuous
theorem CT.mk' {a b : E → ℝ} (ha : Test a) (hb : Test b) : CT fun x => ⟨a x, b x⟩ := by
  simp only [Complex.mk_eq_add_mul_I]
  --> ⊢ CT fun x => ↑(a x) + ↑(b x) * Complex.I
  exact ⟨(Complex.ofRealCLM.contDiff.comp ha.1).add ((Complex.ofRealCLM.contDiff.comp hb.1).mul contDiff_const),
    (ha.2.comp_left (g := Complex.ofReal) rfl).add (hb.2.comp_left (g := fun r : ℝ => r * Complex.I) (by simp))⟩
theorem CT.der (h : CT u) (v : E) : CT fun x => fderiv ℝ u x v :=
  ⟨(h.1.fderiv_right (by simp)).clm_apply contDiff_const, h.2.fderiv_apply ℝ v⟩
theorem line_pd {d : ℂ} {w : E} (L : ℂ →L[ℝ] ℝ) (h : HasLineDerivAt ℝ u d x w) (k : DifferentiableAt ℝ (fun x => L (u x)) x) :
    pd w (fun x => L (u x)) x = L d := pd_of_line k (L.hasFDerivAt.comp_hasDerivAt 0 h)
theorem CT.der_re (h : CT u) (x v : E) : (fderiv ℝ u x v).re = pd v (fun x => (u x).re) x :=
  (line_pd Complex.reCLM ((h.diff x).hasFDerivAt.hasLineDerivAt v) h.re.differentiableAt).symm
theorem CT.der_im (h : CT u) (x v : E) : (fderiv ℝ u x v).im = pd v (fun x => (u x).im) x :=
  (line_pd Complex.imCLM ((h.diff x).hasFDerivAt.hasLineDerivAt v) h.im.differentiableAt).symm
theorem nsq' (z : ℂ) : ‖z‖ ^ 2 = z.re ^ 2 + z.im ^ 2 := by rw [Complex.sq_norm, Complex.normSq_apply]; ring
theorem CT.sq (h : CT u) : Test fun x => ‖u x‖ ^ 2 := by simpa only [nsq'] using (h.re.pow 2).add (h.im.pow 2)

def XX (y : Space) : ℂ := ⟨750 * y 0, -750 * y 1⟩
def DD (e : Fin 3 → E) (P : E → Space) (u : E → ℂ) (x : E) : ℂ := fderiv ℝ u x (e 0) - Complex.I * fderiv ℝ u x (e 1) + XX (P x) * u x
def kin (e : Fin 3 → E) (P : E → Space) (u : E → ℂ) (x : E) : ℝ := (‖DD e P u x‖ ^ 2 + ‖fderiv ℝ u x (e 2)‖ ^ 2) / 2
theorem kin_nonneg : 0 ≤ kin e P u x := by unfold kin; /-> ⊢ 0 ≤ (‖DD e P u x‖ ^ 2 + ‖(fderiv ℝ u x) (e 2)‖ ^ 2) / 2 -/ positivity
theorem CT.kin_eq (h : CT u) : kin e P u = fun x =>
    ((pd (e 0) (fun x => (u x).re) x + pd (e 1) (fun x => (u x).im) x + 750 * (P x 0 * (u x).re + P x 1 * (u x).im)) ^ 2 +
    (pd (e 0) (fun x => (u x).im) x + -1 * pd (e 1) (fun x => (u x).re) x + 750 * (P x 0 * (u x).im + -1 * (P x 1 * (u x).re))) ^ 2 +
    pd (e 2) (fun x => (u x).re) x ^ 2 + pd (e 2) (fun x => (u x).im) x ^ 2) / 2 := by
  ext x; simp [kin, DD, XX, nsq', h.der_re, h.der_im]; /-> x : E  ⊢ (long) -/ ring
theorem CT.kin_test (h : CT u) (hP : ∀ k, ContDiff ℝ (⊤ : ℕ∞) fun x => P x k) : Test (kin e P u) := by
  rw [h.kin_eq]
  --> ⊢ Test fun x => ((pd (e 0) (fun x => (u x).re) x + pd (e 1) (fun x => (u x).im) x + 750 * ((P x).ofLp 0 * (u x).re + (P x).ofLp 1 * (u x).im)) ^ 2 + (pd (e 0) (fun x => (u x).im) x + -1 * pd (e 1) (fun x => (u x).re) x + 750 * ((P x).ofLp 0 * (u x).im + -1 * ((P x).ofLp 1 * (u x).re))) ^ 2 + pd (e 2) (fun x => (u x).re) x ^ 2 + pd (e 2) (fun x => (u x).im) x ^ 2) / 2
  have a := h.re; have b := h.im
  --> a : Test fun x => (u x).re;  b : Test fun x => (u x).im
  exact ((((((a.pd _).add (b.pd _)).add (((a.smooth_mul (hP _)).add (b.smooth_mul (hP _))).const_mul _)).pow 2).add
    ((((b.pd _).add ((a.pd _).const_mul _)).add (((b.smooth_mul (hP _)).add ((a.smooth_mul (hP _)).const_mul _)).const_mul _)).pow 2)).add
    ((a.pd _).pow 2) |>.add ((b.pd _).pow 2)).div_const _

def HD (e : Fin 3 → E) (P : E → Space) (u : E → ℂ) (x : E) (D Z : ℂ) : Prop :=
  ∃ d : Fin 3 → ℂ, (∀ k, HasDerivAt (fun t : ℝ => u (x + t • e k)) (d k) 0) ∧ D = d 0 - Complex.I * d 1 + XX (P x) * u x ∧ Z = d 2
theorem CT.hd (h : CT u) : HD e P u x (DD e P u x) (fderiv ℝ u x (e 2)) :=
  ⟨fun k => fderiv ℝ u x (e k), fun _ => (h.diff x).hasFDerivAt.hasLineDerivAt _, rfl, rfl⟩
theorem HD.sub : HD e P u x D Z → HD e P v x D' Z' → HD e P (fun x => u x - v x) x (D - D') (Z - Z')
  | ⟨d, h, a, b⟩, ⟨d', h', a', b'⟩ => ⟨fun k => d k - d' k, fun k => (h k).fun_sub (h' k), by rw [a, a']; ring, by rw [b, b']⟩
theorem HD.sum {ι : Type*} (s : Finset ι) (c : ι → ℂ) {u : ι → E → ℂ} {D Z : ι → ℂ} (h : ∀ i, HD e P (u i) x (D i) (Z i)) :
    HD e P (fun x => ∑ i ∈ s, c i * u i x) x (∑ i ∈ s, c i * D i) (∑ i ∈ s, c i * Z i) := by
  choose d h a b using h
  --> d : ι → Fin 3 → ℂ;  h : ∀ (i : ι) (k : Fin 3), HasDerivAt (fun t => u i (x + t • e k)) (d i k) 0
  --> a : ∀ (i : ι), D i = d i 0 - Complex.I * d i 1 + XX (P x) * u i x;  b : ∀ (i : ι), Z i = d i 2
  refine ⟨fun k => ∑ i ∈ s, c i * d i k, fun k => HasDerivAt.fun_sum fun i _ => (h i k).const_mul _, ?_, by simp [b]⟩
  --> ⊢ ∑ i ∈ s, c i * D i = (fun k => ∑ i ∈ s, c i * d i k) 0 - Complex.I * (fun k => ∑ i ∈ s, c i * d i k) 1 + XX (P x) * (fun x => ∑ i ∈ s, c i * u i x) x
  simp only [a, mul_sum, ← sum_sub_distrib, ← sum_add_distrib]; congr 1; ext; /-> x✝ : ι  ⊢ c x✝ * (d x✝ 0 - Complex.I * d x✝ 1 + XX (P x) * u x✝ x) = c x✝ * d x✝ 0 - Complex.I * (c x✝ * d x✝ 1) + XX (P x) * (c x✝ * u x✝ x) -/ ring

variable [FiniteDimensional ℝ E] [MeasureSpace E] [BorelSpace E] [(volume : Measure E).IsAddHaarMeasure]
theorem conv_slow {F : ℕ → E → ℝ} {f g : E → ℝ} (h : Converges F f) (hg : Slow g) : Converges (fun n x => g x * F n x) fun x => g x * f x := by
  refine ⟨fun n => hg.measurable.mul (h.1 n), fun k => ?_, h.3.mono fun x hx => hx.const_mul _⟩
  --> k : ℕ  ⊢ ∃ C, ∀ (n : ℕ) (x : E), (1 + ‖x‖) ^ k * |g x * F n x| ≤ C
  obtain ⟨C, m, hC⟩ := hg.growth
  --> C : ℝ;  m : ℕ;  hC : ∀ (x : E), |g x| ≤ C * (1 + ‖x‖) ^ m
  obtain ⟨D, hD⟩ := h.2 (k + m)
  --> D : ℝ;  hD : ∀ (n : ℕ) (x : E), (1 + ‖x‖) ^ (k + m) * |F n x| ≤ D
  refine ⟨|C| * D, fun n x => ?_⟩
  --> n : ℕ;  x : E  ⊢ (1 + ‖x‖) ^ k * |g x * F n x| ≤ |C| * D
  grw [abs_mul, hC x, ← hD n x, ← le_abs_self C]
  --> ⊢ (1 + ‖x‖) ^ k * (C * (1 + ‖x‖) ^ m * |F n x|) ≤ C * ((1 + ‖x‖) ^ (k + m) * |F n x|)
  exact le_of_eq (by ring)

theorem conv_sq {a b : ℕ → E → ℝ} (ha : Approximates a fun x => (u x).re) (hb : Approximates b fun x => (u x).im) :
    Converges (fun n x => ‖(⟨a n x, b n x⟩ : ℂ)‖ ^ 2) fun x => ‖u x‖ ^ 2 := by
  simpa only [nsq'] using ha.value.sq.add hb.value.sq
theorem conv_kin {a b : ℕ → E → ℝ} (ha : Approximates a fun x => (u x).re) (hb : Approximates b fun x => (u x).im)
    (hP : ∀ k, Slow fun x => P x k) {D Z : E → ℂ} (h : ∀ᵐ x, HD e P u x (D x) (Z x)) :
    Converges (fun n => kin e P fun x => ⟨a n x, b n x⟩) fun x => (‖D x‖ ^ 2 + ‖Z x‖ ^ 2) / 2 := by
  have A (k) := conv_slow ha.value (hP k)
  --> A : ∀ (k : Fin 3), Converges (fun n x => (P x).ofLp k * a n x) fun x => (P x).ofLp k * (u x).re
  have B (k) := conv_slow hb.value (hP k)
  --> B : ∀ (k : Fin 3), Converges (fun n x => (P x).ofLp k * b n x) fun x => (P x).ofLp k * (u x).im
  refine Converges.congr (((((((ha.slope (e 0)).add (hb.slope (e 1))).add (((A 0).add (B 1)).const_mul 750)).sq.add
    (((hb.slope (e 0)).add ((ha.slope (e 1)).const_mul (-1))).add (((B 0).add ((A 1).const_mul (-1))).const_mul 750)).sq).add
    (ha.slope (e 2)).sq).add (hb.slope (e 2)).sq).div_const 2) (fun n x => by rw [(CT.mk' (ha.test n) (hb.test n)).kin_eq]) ?_
  --> ⊢ ∀ᵐ (x : E), (‖D x‖ ^ 2 + ‖Z x‖ ^ 2) / 2 = ((pd (e 0) (fun x => (u x).re) x + pd (e 1) (fun x => (u x).im) x + 750 * ((P x).ofLp 0 * (u x).re + (P x).ofLp 1 * (u x).im)) ^ 2 + (pd (e 0) (fun x => (u x).im) x + -1 * pd (e 1) (fun x => (u x).re) x + 750 * ((P x).ofLp 0 * (u x).im + -1 * ((P x).ofLp 1 * (u x).re))) ^ 2 + pd (e 2) (fun x => (u x).re) x ^ 2 + pd (e 2) (fun x => (u x).im) x ^ 2) / 2
  filter_upwards [h, ha.trial.ae_differentiableAt, hb.trial.ae_differentiableAt] with x ⟨d, hd, h1, h2⟩ p q
  --> x : E;  d : Fin 3 → ℂ;  hd : ∀ (k : Fin 3), HasDerivAt (fun t => u (x + t • e k)) (d k) 0
  --> h1 : D x = d 0 - Complex.I * d 1 + XX (P x) * u x;  h2 : Z x = d 2
  --> p : DifferentiableAt ℝ (fun x => (u x).re) x;  q : DifferentiableAt ℝ (fun x => (u x).im) x
  have p' (k) : pd (e k) (fun x => (u x).re) x = (d k).re := line_pd Complex.reCLM (hd k) p
  have q' (k) : pd (e k) (fun x => (u x).im) x = (d k).im := line_pd Complex.imCLM (hd k) q
  simp [p', q', h1, h2, nsq', XX]; /-> ⊢ ((d 0).re + (d 1).im + (750 * (P x).ofLp 0 * (u x).re + 750 * (P x).ofLp 1 * (u x).im)) ^ 2 + ((d 0).im - (d 1).re + (750 * (P x).ofLp 0 * (u x).im + -(750 * (P x).ofLp 1 * (u x).re))) ^ 2 + ((d 2).re ^ 2 + (d 2).im ^ 2) = ((d 0).re + (d 1).im + …) ^ 2 + ((d 0).im + -(d 1).re + 750 * ((P x).ofLp 0 * (u x).im + -((P x).ofLp 1 * (u x).re))) ^ 2 + (d 2).re ^ 2 + (d 2).im ^ 2 -/ ring
end

def AA (r : Space) : Space := !₂[-1500 * r 1 / 2, 1500 * r 0 / 2, 0]
def mag (u : Space → ℂ) (x : Space) : ℝ := ∑ k, ‖fderiv ℝ u x (unit k) + Complex.I * (AA x k : ℝ) * u x‖ ^ 2
abbrev kin₁ := kin unit (fun x => x)
variable {u : Space → ℂ}
theorem CT.mag_eq (h : CT u) : mag u = fun x => ∑ k, ((pd (unit k) (fun x => (u x).re) x - AA x k * (u x).im) ^ 2 +
    (pd (unit k) (fun x => (u x).im) x + AA x k * (u x).re) ^ 2) := by
  ext x; /-> x : Space  ⊢ mag u x = … -/ simp [mag, nsq', h.der_re, h.der_im, sub_eq_add_neg]
theorem AA_smooth (k) : ContDiff ℝ (⊤ : ℕ∞) fun x => AA x k := by fin_cases k <;> simp [AA] <;> fun_prop
theorem CT.mag_test (h : CT u) : Test (mag u) := by
  rw [h.mag_eq]
  --> ⊢ Test fun x => ∑ k, ((pd (unit k) (fun x => (u x).re) x - (AA x).ofLp k * (u x).im) ^ 2 + (pd (unit k) (fun x => (u x).im) x + (AA x).ofLp k * (u x).re) ^ 2)
  exact .sum _ fun k _ => (((h.re.pd _).sub (h.im.smooth_mul (AA_smooth k))).pow 2).add (((h.im.pd _).add (h.re.smooth_mul (AA_smooth k))).pow 2)
theorem CT.kin₁ (h : CT u) : Test (kin₁ u) := h.kin_test (by fun_prop)
theorem wint {E : Type*} [NormedAddCommGroup E] [NormedSpace ℝ E] [FiniteDimensional ℝ E] [MeasureSpace E] [BorelSpace E] [(volume : Measure E).IsAddHaarMeasure]
    {w f : E → ℝ} (hw : Weight w) (hf : Test f) : Integrable fun x => w x * f x := (hw.mul_rapid hf.rapid).integrable

theorem CT.mag_int (hu : CT u) {h : ℝ → ℝ} (hh : Weight fun x : Space => h (x 2)) :
    ∫ x, h (x 2) * mag u x = 2 * (∫ x, h (x 2) * Be.kin₁ u x) + 1500 * ∫ x, h (x 2) * ‖u x‖ ^ 2 := by
  have z (k : Fin 3) (hk : 2 ≠ k) {F} (hF : Test F) : ∫ x : Space, h (x 2) * pd (unit k) F x = 0 := by
    simpa using integral_bilinear_hasLineDerivAt_right_eq_neg_left_of_integrable (μ := volume) (v := unit k)
      (f := fun x : Space => h (x 2)) (f' := fun _ => 0) (g := F) (g' := pd (unit k) F)
      (B := ContinuousLinearMap.mul ℝ ℝ) (by simp) (wint hh (hF.pd _)) (wint hh hF)
      (fun x _ => by simpa [HasLineDerivAt, unit, hk] using hasDerivAt_const _ _)
      (fun x _ => (hF.differentiable x).hasFDerivAt.hasLineDerivAt _)
  have k1 := hu.kin_eq (e := unit) (P := fun x => x)
  --> k1 : kin unit (fun x => x) u = fun x => ((pd (unit 0) (fun x => (u x).re) x + pd (unit 1) (fun x => (u x).im) x + 750 * (x.ofLp 0 * (u x).re + x.ofLp 1 * (u x).im)) ^ 2 + (pd (unit 0) (fun x => (u x).im) x + -1 * pd (unit 1) (fun x => (u x).re) x + 750 * (x.ofLp 0 * (u x).im + -1 * (x.ofLp 1 * (u x).re))) ^ 2 + pd (unit 2) (fun x => (u x).re) x ^ 2 + pd (unit 2) (fun x => (u x).im) x ^ 2) / 2
  have k2 := hu.mag_eq
  --> k2 : mag u = fun x => ∑ k, ((pd (unit k) (fun x => (u x).re) x - (AA x).ofLp k * (u x).im) ^ 2 + (pd (unit k) (fun x => (u x).im) x + (AA x).ofLp k * (u x).re) ^ 2)
  obtain ⟨a, b, ha, hb, rfl⟩ : ∃ a b, Test a ∧ Test b ∧ u = fun x => ⟨a x, b x⟩ := ⟨_, _, hu.re, hu.im, rfl⟩
  --> ⊢ ∫ (x : Space), h (x.ofLp 2) * mag (fun x => { re := a x, im := b x }) x = (2 * ∫ (x : Space), h (x.ofLp 2) * Be.kin₁ (fun x => { re := a x, im := b x }) x) + 1500 * ∫ (x : Space), h (x.ofLp 2) * ‖(fun x => { re := a x, im := b x }) x‖ ^ 2
  have T (c : ℝ) (j k) : Test fun x : Space => c * (a x * pd (unit j) b x) + 750 * (x k * (a x ^ 2 + b x ^ 2)) :=
    ((ha.mul_smooth (hb.pd _).1).const_mul _).add ((((ha.pow 2).add (hb.pow 2)).smooth_mul (by fun_prop)).const_mul _)
  rw [← add_zero (∫ x, h (x 2) * mag _ x), ← z 0 (by decide) (T 2 1 0), ← integral_add (wint hh hu.mag_test) (wint hh ((T _ _ _).pd _))]
  --> ⊢ ∫ (a_1 : Space), h (a_1.ofLp 2) * mag (fun x => { re := a x, im := b x }) a_1 + h (a_1.ofLp 2) * pd (unit 0) (fun x => 2 * (a x * pd (unit 1) b x) + 750 * (x.ofLp 0 * (a x ^ 2 + b x ^ 2))) a_1 = …
  simp only [← mul_add]
  --> ⊢ ∫ (a_1 : Space), h (a_1.ofLp 2) * (… + …) = … + 1500 * ∫ (x : Space), h (x.ofLp 2) * ‖{ re := a x, im := b x }‖ ^ 2
  rw [← add_zero (∫ x, h (x 2) * (mag _ x + _)), ← z 1 (by decide) (T (-2) 0 1), ← integral_add (wint hh (hu.mag_test.add ((T _ _ _).pd _))) (wint hh ((T _ _ _).pd _)),
    ← integral_const_mul, ← integral_const_mul, ← integral_add ((wint hh hu.kin₁).const_mul _) ((wint hh hu.sq).const_mul _)]
  --> ⊢ ∫ (a_1 : Space), … + h (a_1.ofLp 2) * pd (unit 1) (fun x => -2 * (a x * pd (unit 0) b x) + 750 * (x.ofLp 1 * (a x ^ 2 + b x ^ 2))) a_1 = ∫ (a_1 : Space), 2 * (h (a_1.ofLp 2) * Be.kin₁ (fun x => { re := a x, im := b x }) a_1) + 1500 * (h (a_1.ofLp 2) * ‖{ re := a a_1, im := b a_1 }‖ ^ 2)
  congr 1; ext x
  --> x : Space
  --> ⊢ h (x.ofLp 2) * (mag (fun x => { re := a x, im := b x }) x + pd (unit 0) … x) + h (x.ofLp 2) * pd (unit 1) … x = 2 * (h (x.ofLp 2) * Be.kin₁ (fun x => { re := a x, im := b x }) x) + 1500 * (h (x.ofLp 2) * ‖{ re := a x, im := b x }‖ ^ 2)
  have da := ha.differentiable x; have db := hb.differentiable x
  --> da : DifferentiableAt ℝ a x;  db : DifferentiableAt ℝ b x
  have d0 := (hb.pd (unit 0)).differentiable x; have d1 := (hb.pd (unit 1)).differentiable x
  --> d0 : DifferentiableAt ℝ (pd (unit 0) b) x;  d1 : DifferentiableAt ℝ (pd (unit 1) b) x
  have cm := pd_comm (v := unit 1) (x := x) hb.1 (unit 0)
  --> cm : pd (unit 1) (pd (unit 0) b) x = pd (unit 0) (pd (unit 1) b) x
  rw [Be.kin₁, k1, k2]
  clear * - da db d0 d1 cm
  simp (disch := fun_prop) only [pd_add, pd_const_mul, pd_mul, pd_pow, pd_coord, nsq', cm]
  simp [Fin.sum_univ_three, AA]; ring

theorem CT.barta (hu : CT u) (R : Space) {g g' : ℝ → ℝ} {C : Set ℝ} {w V : Space → ℝ} (hC : C.Countable) (hg : ContinuousOn g (Set.Ioi 0))
    (hd : ∀ r > 0, r ∉ C → HasDerivAt g (g' r) r) (h₁ : Weight fun x => g ‖x - R‖ / ‖x - R‖)
    (h₂ : Weight fun x => g' ‖x - R‖) (hw : Weight w) (hV : Weight V)
    (h : ∀ x, ∀ r > 0, ‖x - R‖ = r → 0 ≤ w x ∧ (w x = 0 → g r = 0) ∧ V x ≤ g' r + 2 * g r / r - g r ^ 2 / w x) :
    ∫ x, V x * ‖u x‖ ^ 2 ≤ ∫ x, w x * mag u x := by
  have W := WeakDeriv.radial R hC hg hd h₁ h₂
  --> W : ∀ (k : Fin 3), WeakDeriv (unit k) (fun x => g ‖x - R‖ / ‖x - R‖ * (x - R).ofLp k) fun x => g ‖x - R‖ / ‖x - R‖ + (g' ‖x - R‖ - g ‖x - R‖ / ‖x - R‖) * ((x - R).ofLp k / ‖x - R‖) ^ 2
  have I (k) := (wint (W k).1 (hu.sq.pd (unit k))).add (wint (W k).2 hu.sq)
  --> I : ∀ (k : Fin 3), Integrable ((fun x => g ‖x - R‖ / ‖x - R‖ * (x - R).ofLp k * pd (unit k) (fun x => ‖u x‖ ^ 2) x) + fun x => (g ‖x - R‖ / ‖x - R‖ + (g' ‖x - R‖ - g ‖x - R‖ / ‖x - R‖) * ((x - R).ofLp k / ‖x - R‖) ^ 2) * ‖u x‖ ^ 2) volume
  have Z := integral_finsetSum univ fun k _ => I k
  simp only [Pi.add_apply, integral_add (wint (W _).1 (hu.sq.pd _)) (wint (W _).2 hu.sq), (W _).3 _ hu.sq, neg_add_cancel, sum_const_zero] at Z
  --> Z : ∫ (a : Space), ∑ x, (g ‖a - R‖ / ‖a - R‖ * (a - R).ofLp x * pd (unit x) (fun x => ‖u x‖ ^ 2) a + (g ‖a - R‖ / ‖a - R‖ + (g' ‖a - R‖ - g ‖a - R‖ / ‖a - R‖) * ((a - R).ofLp x / ‖a - R‖) ^ 2) * ‖u a‖ ^ 2) = 0
  have I' := integrable_finsetSum univ fun k _ => I k
  --> I' : Integrable (fun a => ∑ i, ((fun x => g ‖x - R‖ / ‖x - R‖ * (x - R).ofLp i * pd (unit i) (fun x => ‖u x‖ ^ 2) x) + fun x => (g ‖x - R‖ / ‖x - R‖ + (g' ‖x - R‖ - g ‖x - R‖ / ‖x - R‖) * ((x - R).ofLp i / ‖x - R‖) ^ 2) * ‖u x‖ ^ 2) a) volume
  rw [← add_zero (∫ x, w x * mag u x), ← Z, ← integral_add (wint hw hu.mag_test) (by exact I')]
  --> ⊢ ∫ (x : Space), V x * ‖u x‖ ^ 2 ≤ ∫ (a : Space), w a * mag u a + ∑ x, (g ‖a - R‖ / ‖a - R‖ * (a - R).ofLp x * pd (unit x) (fun x => ‖u x‖ ^ 2) a + (g ‖a - R‖ / ‖a - R‖ + (g' ‖a - R‖ - g ‖a - R‖ / ‖a - R‖) * ((a - R).ofLp x / ‖a - R‖) ^ 2) * ‖u a‖ ^ 2)
  refine integral_mono_ae (wint hV hu.sq) ((wint hw hu.mag_test).add I') ?_
  --> ⊢ (fun x => V x * ‖u x‖ ^ 2) ≤ᵐ[volume] fun a => …
  filter_upwards [volume.ae_ne R] with x hx
  --> x : Space;  hx : x ≠ R
  --> ⊢ V x * ‖u x‖ ^ 2 ≤ w x * mag u x + ∑ x_1, (g ‖x - R‖ / ‖x - R‖ * (x - R).ofLp x_1 * pd (unit x_1) (fun x => ‖u x‖ ^ 2) x + (g ‖x - R‖ / ‖x - R‖ + (g' ‖x - R‖ - g ‖x - R‖ / ‖x - R‖) * ((x - R).ofLp x_1 / ‖x - R‖) ^ 2) * ‖u x‖ ^ 2)
  have hr := norm_sub_pos_iff.2 hx
  --> hr : 0 < ‖x - R‖
  obtain ⟨h0, hz, hle⟩ := h x _ hr rfl
  --> h0 : 0 ≤ w x;  hz : w x = 0 → g ‖x - R‖ = 0
  --> hle : V x ≤ g' ‖x - R‖ + 2 * g ‖x - R‖ / ‖x - R‖ - g ‖x - R‖ ^ 2 / w x
  have hn : ∑ k, ((x - R) k / ‖x - R‖) ^ 2 = 1 := by
    simp only [div_pow, ← Finset.sum_div, ← EuclideanSpace.real_norm_sq_eq]
    --> ⊢ ‖x - R‖ ^ 2 / ‖x - R‖ ^ 2 = 1
    exact div_self (by positivity)
  have da := hu.re.differentiable x; have db := hu.im.differentiable x
  --> da : DifferentiableAt ℝ (fun x => (u x).re) x;  db : DifferentiableAt ℝ (fun x => (u x).im) x
  grw [hle]
  --> ⊢ (g' ‖x - R‖ + 2 * g ‖x - R‖ / ‖x - R‖ - g ‖x - R‖ ^ 2 / w x) * ‖u x‖ ^ 2 ≤ …
  simp only [hu.mag_eq, nsq', pd_add (da.fun_pow 2) (db.fun_pow 2), pd_pow da, pd_pow db]
  --> ⊢ … * ((u x).re ^ 2 + (u x).im ^ 2) ≤ w x * ∑ x_1, ((pd (unit x_1) (fun x => (u x).re) x - (AA x).ofLp x_1 * (u x).im) ^ 2 + (pd (unit x_1) (fun x => (u x).im) x + (AA x).ofLp x_1 * (u x).re) ^ 2) + ∑ x_1, (… * (↑2 * (u x).re ^ (2 - 1) * pd (unit x_1) (fun x => (u x).re) x + ↑2 * (u x).im ^ (2 - 1) * pd (unit x_1) (fun x => (u x).im) x) + … * ((u x).re ^ 2 + (u x).im ^ 2))
  obtain ⟨t, ht⟩ : ∃ t, g ‖x - R‖ = w x * t := ⟨g ‖x - R‖ / w x, by by_cases e : w x = 0 <;> [simp [hz e]; field_simp]⟩
  rw [ht, show (w x * t) ^ 2 / w x = w x * t ^ 2 by by_cases e : w x = 0 <;> [simp [e]; field_simp]]
  --> ⊢ (g' ‖x - R‖ + 2 * (w x * t) / ‖x - R‖ - w x * t ^ 2) * ((u x).re ^ 2 + (u x).im ^ 2) ≤ … + ∑ x_1, (w x * t / ‖x - R‖ * (x - R).ofLp x_1 * … + (w x * t / ‖x - R‖ + (g' ‖x - R‖ - w x * t / ‖x - R‖) * ((x - R).ofLp x_1 / ‖x - R‖) ^ 2) * ((u x).re ^ 2 + (u x).im ^ 2))
  have P : 0 ≤ w x * ∑ k, ((pd (unit k) (fun x => (u x).re) x - AA x k * (u x).im + t * ((x - R) k / ‖x - R‖) * (u x).re) ^ 2 +
    (pd (unit k) (fun x => (u x).im) x + AA x k * (u x).re + t * ((x - R) k / ‖x - R‖) * (u x).im) ^ 2) := by positivity
  simp only [Fin.sum_univ_three] at P hn ⊢
  --> hn : ((x - R).ofLp 0 / ‖x - R‖) ^ 2 + ((x - R).ofLp 1 / ‖x - R‖) ^ 2 + ((x - R).ofLp 2 / ‖x - R‖) ^ 2 = 1
  --> ⊢ (long)
  push_cast
  linear_combination P + ((u x).re ^ 2 + (u x).im ^ 2) * (w x * t ^ 2 - g' ‖x - R‖ + w x * t / ‖x - R‖) * hn

theorem CT.mag_all (hu : CT u) : ∫ x, mag u x = 2 * (∫ x, Be.kin₁ u x) + 1500 * ∫ x, ‖u x‖ ^ 2 := by
  simpa using hu.mag_int (h := fun _ => 1) (.const 1)

theorem CT.hardy (hu : CT u) (R : Space) : ∫ x, 1 / ‖x - R‖ ^ 2 * ‖u x‖ ^ 2 ≤ 8 * (∫ x, Be.kin₁ u x) + 6000 * ∫ x, ‖u x‖ ^ 2 := by
  obtain ⟨w₁, w₂⟩ := Hardy.weight R
  --> w₁ : Weight fun x => 1 / ‖x - R‖;  w₂ : Weight fun x => 1 / ‖x - R‖ ^ 2
  have hd (r : ℝ) (hr : 0 < r) : HasDerivAt (fun r : ℝ => 2 * r⁻¹) (-2 * (1 / r ^ 2)) r :=
    ((hasDerivAt_inv hr.ne').const_mul _).congr_deriv (by ring)
  have h := hu.barta R Set.countable_empty (fun r hr => (hd r hr).continuousAt.continuousWithinAt)
    (fun r hr _ => hd r hr) (by convert w₂.const_mul 2 using 2; ring) (w₂.const_mul _) (.const 4) w₂
    fun x r _ h => ⟨by norm_num, by simp, le_of_eq (by rw [h]; /-> x : Space;  r : ℝ;  x✝ : r > 0;  h : ‖x - R‖ = r  ⊢ 1 / r ^ 2 = -2 * (1 / r ^ 2) + 2 * (2 * r⁻¹) / r - (2 * r⁻¹) ^ 2 / 4 -/ ring)⟩
  --> h : ∫ (x : Space), 1 / ‖x - R‖ ^ 2 * ‖u x‖ ^ 2 ≤ ∫ (x : Space), 4 * mag u x
  rw [integral_const_mul, hu.mag_all] at h; /-> h : … ≤ 4 * ((2 * ∫ (x : Space), Be.kin₁ u x) + 1500 * ∫ (x : Space), ‖u x‖ ^ 2) -/ linarith

def bl (r : ℝ) : ℝ := if r < 0.13 then 1 else 0
def hyd (r : ℝ) : ℝ := (4.28 * (1 / r) - 157) * bl r
theorem bl_slow (R : Space) : Slow fun x => bl ‖x - R‖ :=
  Slow.of_bounded (Measurable.ite (measurableSet_lt (by fun_prop) (by fun_prop)) measurable_const measurable_const) 1 fun x => by unfold bl; /-> ⊢ |if ‖x - R‖ < 0.13 then 1 else 0| ≤ 1 -/ split_ifs <;> simp
theorem hyd_weight (R : Space) : Weight fun x => hyd ‖x - R‖ :=
  (((Hardy.weight R).1.const_mul 4.28).sub (.const _)).mul_slow (bl_slow R)

theorem CT.hydrogen (hu : CT u) (R : Space) : ∫ x, hyd ‖x - R‖ * ‖u x‖ ^ 2 ≤ ∫ x, 0.03 * bl ‖x - R‖ * mag u x := by
  have e (r : ℝ) (h : 0 ≤ r) : max (2.14 - 2.14 / 0.0169 * (r * r)) 0 = (2.14 - 2.14 / 0.0169 * (r * r)) * bl r := by
    unfold bl; split_ifs with k
    --> k : r < 0.13  ⊢ max (2.14 - 2.14 / 169e-4 * (r * r)) 0 = (2.14 - 2.14 / 169e-4 * (r * r)) * 1
    · rw [mul_one, max_eq_left]; /-> ⊢ 0 ≤ 2.14 - 2.14 / 169e-4 * (r * r) -/ nlinarith
    --> k : ¬r < 0.13  ⊢ max (2.14 - 2.14 / 169e-4 * (r * r)) 0 = (2.14 - 2.14 / 169e-4 * (r * r)) * 0
    · rw [mul_zero, max_eq_right]; /-> ⊢ 2.14 - 2.14 / 169e-4 * (r * r) ≤ 0 -/ nlinarith
  refine hu.barta R (g := fun r => max (2.14 - 2.14 / 0.0169 * (r * r)) 0) (g' := fun r => -(2.14 / 0.0169 * (1 * r + r * 1)) * bl r)
    (Set.countable_singleton 0.13) (Continuous.continuousOn (by fun_prop)) (fun r r0 hr => ?_) ?_ ?_
    ((bl_slow R).weight.const_mul _) (hyd_weight R) fun x r r0 h => ?_
  --> r : ℝ;  r0 : r > 0;  hr : r ∉ {0.13}
  --> ⊢ HasDerivAt (fun r => max (2.14 - 2.14 / 169e-4 * (r * r)) 0) (-(2.14 / 169e-4 * (1 * r + r * 1)) * bl r) r
  · refine (((((hasDerivAt_id' r).fun_mul (hasDerivAt_id' r)).const_mul _).const_sub 2.14).mul_const (bl r)).congr_of_eventuallyEq ?_
    --> ⊢ (fun r => max (2.14 - 2.14 / 169e-4 * (r * r)) 0) =ᶠ[𝓝 r] fun y => (2.14 - 2.14 / 169e-4 * (y * y)) * bl r
    rcases lt_or_gt_of_ne hr with h | h
    --> h : r < 0.13
    · filter_upwards [eventually_lt_nhds h, eventually_gt_nhds r0] with t ht t0; rw [e _ t0.le]; /-> t : ℝ;  ht : t < 0.13;  t0 : 0 < t  ⊢ (2.14 - 2.14 / 169e-4 * (t * t)) * bl t = (2.14 - 2.14 / 169e-4 * (t * t)) * bl r -/ simp [bl, h, ht]
    --> h : 0.13 < r
    · filter_upwards [eventually_gt_nhds h, eventually_gt_nhds r0] with t ht t0; rw [e _ t0.le]; /-> t : ℝ;  ht : 0.13 < t;  t0 : 0 < t  ⊢ (2.14 - 2.14 / 169e-4 * (t * t)) * bl t = (2.14 - 2.14 / 169e-4 * (t * t)) * bl r -/ simp [bl, h.not_gt, ht.not_gt]
  --> ⊢ Weight fun x => max (2.14 - 2.14 / 169e-4 * (‖x - R‖ * ‖x - R‖)) 0 / ‖x - R‖
  · have n : Slow fun x : Space => ‖x - R‖ := Slow.norm (by fun_prop)
    simp only [e _ (norm_nonneg _), ← mul_one_div (_ * bl _)]
    --> ⊢ Weight fun x => (2.14 - 2.14 / 169e-4 * (‖x - R‖ * ‖x - R‖)) * bl ‖x - R‖ * (1 / ‖x - R‖)
    exact (Hardy.weight R).1.slow_mul (((Slow.const _).sub ((n.mul n).const_mul _)).mul (bl_slow R))
  --> ⊢ Weight fun x => -(2.14 / 169e-4 * (1 * ‖x - R‖ + ‖x - R‖ * 1)) * bl ‖x - R‖
  · have n : Slow fun x : Space => ‖x - R‖ := Slow.norm (by fun_prop)
    exact ((((n.const_mul 1).add (n.mul (.const 1))).const_mul _).neg.mul (bl_slow R)).weight
  --> x : Space;  r : ℝ;  r0 : r > 0;  h : ‖x - R‖ = r
  --> ⊢ 0 ≤ 3e-2 * bl ‖x - R‖ ∧ (3e-2 * bl ‖x - R‖ = 0 → max (2.14 - 2.14 / 169e-4 * (r * r)) 0 = 0) ∧ hyd ‖x - R‖ ≤ -(2.14 / 169e-4 * (1 * r + r * 1)) * bl r + 2 * max (2.14 - 2.14 / 169e-4 * (r * r)) 0 / r - max (2.14 - 2.14 / 169e-4 * (r * r)) 0 ^ 2 / (3e-2 * bl ‖x - R‖)
  · simp only [e _ r0.le, h, hyd]; unfold bl; split_ifs with k
    --> k : r < 0.13
    --> ⊢ 0 ≤ 3e-2 * 1 ∧ (3e-2 * 1 = 0 → (2.14 - 2.14 / 169e-4 * (r * r)) * 1 = 0) ∧ (4.28 * (1 / r) - 157) * 1 ≤ -(2.14 / 169e-4 * (1 * r + r * 1)) * 1 + 2 * ((2.14 - 2.14 / 169e-4 * (r * r)) * 1) / r - ((2.14 - 2.14 / 169e-4 * (r * r)) * 1) ^ 2 / (3e-2 * 1)
    · refine ⟨by norm_num, by norm_num, ?_⟩
      --> ⊢ (4.28 * (1 / r) - 157) * 1 ≤ -(2.14 / 169e-4 * (1 * r + r * 1)) * 1 + 2 * ((2.14 - 2.14 / 169e-4 * (r * r)) * 1) / r - ((2.14 - 2.14 / 169e-4 * (r * r)) * 1) ^ 2 / (3e-2 * 1)
      rw [show 2 * ((2.14 - 2.14 / 0.0169 * (r * r)) * 1) / r = 4.28 * (1 / r) - 4.28 / 0.0169 * r by field]
      --> ⊢ (4.28 * (1 / r) - 157) * 1 ≤ … + (4.28 * (1 / r) - 4.28 / 169e-4 * r) - …
      clear * - k r0
      have p : 0 ≤ 0.0332 - 0.0284 * r - r ^ 2 := by nlinarith
      have := mul_nonneg (sq_nonneg (r - 0.0142)) p
      --> this : 0 ≤ (r - 142e-4) ^ 2 * (332e-4 - 284e-4 * r - r ^ 2)
      have q := mul_pos r0 (sub_pos.2 k)
      --> q : 0 < r * (0.13 - r)
      ring_nf at this q ⊢; /-> this : 0 ≤ 418403 / 62500000000 + r * (-59287911 / 62500000000) + r ^ 2 * (845123 / 25000000) - r ^ 4;  q : 0 < r * (13 / 100) - r ^ 2  ⊢ -157 + r⁻¹ * (107 / 25) ≤ -11449 / 75 + r * (-85600 / 169) + r ^ 2 * (9159200 / 507) + r ^ 4 * (-45796000000 / 85683) + r⁻¹ * (107 / 25) -/ linarith [sq_nonneg r]
    --> k : ¬r < 0.13
    --> ⊢ 0 ≤ 3e-2 * 0 ∧ (3e-2 * 0 = 0 → (2.14 - 2.14 / 169e-4 * (r * r)) * 0 = 0) ∧ (4.28 * (1 / r) - 157) * 0 ≤ -(2.14 / 169e-4 * (1 * r + r * 1)) * 0 + 2 * ((2.14 - 2.14 / 169e-4 * (r * r)) * 0) / r - ((2.14 - 2.14 / 169e-4 * (r * r)) * 0) ^ 2 / (3e-2 * 0)
    · simp
theorem hyd_all {D Z : Space → ℂ} (ha : Trial fun x => (u x).re) (hb : Trial fun x => (u x).im)
    (hD : ∀ x, HD unit (fun x => x) u x (D x) (Z x)) (R : ℕ → Space) {h : ℝ → ℝ} (hh : Weight fun x : Space => h (x 2))
    (le : ∀ x, ∑ l ∈ range 10, bl ‖x - R l‖ ≤ h (x 2)) :
    ∫ x, (∑ l ∈ range 10, hyd ‖x - R l‖) * ‖u x‖ ^ 2 ≤
      0.06 * (∫ x, h (x 2) * ((‖D x‖ ^ 2 + ‖Z x‖ ^ 2) / 2)) + 45 * ∫ x, h (x 2) * ‖u x‖ ^ 2 := by
  obtain ⟨a, ha⟩ := ha.exists_approximates
  --> a : ℕ → Space → ℝ;  ha : Approximates a fun x => (u x).re
  obtain ⟨b, hb⟩ := hb.exists_approximates
  --> b : ℕ → Space → ℝ;  hb : Approximates b fun x => (u x).im
  refine le_of_tendsto_of_tendsto' ((conv_sq ha hb).integral_mul (.sum _ fun l _ => hyd_weight (R l)))
    ((((conv_kin ha hb (fun k => Slow.coord .id k) (.of_forall hD)).integral_mul hh).const_mul _).add
    (((conv_sq ha hb).integral_mul hh).const_mul _)) fun n => ?_
  --> n : ℕ
  --> ⊢ ∫ (x : Space), (∑ l ∈ range 10, hyd ‖x - R l‖) * ‖{ re := a n x, im := b n x }‖ ^ 2 ≤ (6e-2 * ∫ (x : Space), h (x.ofLp 2) * kin unit (fun x => x) (fun x => { re := a n x, im := b n x }) x) + 45 * ∫ (x : Space), h (x.ofLp 2) * ‖{ re := a n x, im := b n x }‖ ^ 2
  have hu := CT.mk' (ha.test n) (hb.test n)
  --> hu : CT fun x => { re := a n x, im := b n x }
  have I (l) := wint ((bl_slow (R l)).weight.const_mul 0.03) hu.mag_test
  --> I : ∀ (l : ℕ), Integrable (fun x => 3e-2 * bl ‖x - R l‖ * mag (fun x => { re := a n x, im := b n x }) x) volume
  simp only [sum_mul]
  --> ⊢ ∫ (x : Space), ∑ i ∈ range 10, hyd ‖x - R i‖ * ‖{ re := a n x, im := b n x }‖ ^ 2 ≤ …
  rw [integral_finsetSum _ fun l _ => wint (hyd_weight _) hu.sq]
  --> ⊢ ∑ i ∈ range 10, ∫ (a_1 : Space), hyd ‖a_1 - R i‖ * ‖{ re := a n a_1, im := b n a_1 }‖ ^ 2 ≤ …
  refine (sum_le_sum fun l _ => hu.hydrogen (R l)).trans ?_
  --> ⊢ ∑ i ∈ range 10, ∫ (x : Space), 3e-2 * bl ‖x - R i‖ * mag … x ≤ (6e-2 * ∫ (x : Space), h (x.ofLp 2) * kin unit (fun x => x) (fun x => { re := a n x, im := b n x }) x) + …
  rw [← integral_finsetSum _ fun l _ => I l]
  --> ⊢ ∫ (a_1 : Space), ∑ i ∈ range 10, 3e-2 * bl ‖a_1 - R i‖ * mag … a_1 ≤ …
  refine (integral_mono (integrable_finsetSum _ fun l _ => I l) ((wint hh hu.mag_test).const_mul 0.03) fun x => ?_).trans ?_
  --> x : Space  ⊢ ∑ i ∈ range 10, 3e-2 * bl ‖x - R i‖ * mag … x ≤ 3e-2 * (h (x.ofLp 2) * mag … x)
  · simp only [mul_assoc, ← mul_sum, ← sum_mul]; gcongr
    --> ⊢ 0 ≤ mag (fun x => { re := a n x, im := b n x }) x
    · unfold mag; /-> ⊢ 0 ≤ ∑ k, ‖(fderiv ℝ … x) (unit k) + Complex.I * ↑((AA x).ofLp k) * (fun x => { re := a n x, im := b n x }) x‖ ^ 2 -/ positivity
    --> ⊢ ∑ i ∈ range 10, bl ‖x - R i‖ ≤ h (x.ofLp 2)
    · exact le x
  --> ⊢ ∫ (x : Space), 3e-2 * (h (x.ofLp 2) * mag … x) ≤ …
  · rw [integral_const_mul, hu.mag_int hh]; /-> ⊢ 3e-2 * ((2 * ∫ (x : Space), h (x.ofLp 2) * kin₁ … x) + 1500 * …) ≤ (6e-2 * ∫ (x : Space), h (x.ofLp 2) * kin unit (fun x => x) (fun x => { re := a n x, im := b n x }) x) + 45 * ∫ (x : Space), h (x.ofLp 2) * ‖{ re := a n x, im := b n x }‖ ^ 2 -/ linarith

end Be
end
end

-- Module Basis
section
noncomputable section
namespace Be
open Finset QM ComplexConjugate
set_option maxHeartbeats 400000

abbrev Idx := ℕ × ℕ × ℕ
def sB : ℝ := √750
theorem sB_pos : 0 < sB := by unfold sB; /-> ⊢ 0 < √750 -/ positivity
theorem sB_sq : sB ^ 2 = 750 := Real.sq_sqrt (by norm_num)
def tr (x : Space) : ℂ := ⟨sB * x 0, -(sB * x 1)⟩
def ic (y : ℂ × ℝ) : Space := !₂[y.1.re / sB, -y.1.im / sB, y.2]
@[fun_prop] theorem tr_cont : Continuous tr := by unfold tr; simp only [Complex.mk_eq_add_mul_I]; /-> ⊢ Continuous fun x => ↑(sB * x.ofLp 0) + ↑(-(sB * x.ofLp 1)) * Complex.I -/ fun_prop
@[fun_prop] theorem ic_cont : Continuous ic := by unfold ic; /-> ⊢ Continuous fun y => !₂[y.1.re / sB, -y.1.im / sB, y.2] -/ fun_prop
@[simp] theorem tr_ic (y) : tr (ic y) = y.1 := by simp [tr, ic, mul_div_cancel₀ _ sB_pos.ne']
@[simp] theorem ic_two (y) : ic y 2 = y.2 := rfl
@[simp] theorem ic_tr (x) : ic (tr x, x 2) = x := by ext k; /-> k : Fin 3  ⊢ (ic (tr x, x.ofLp 2)).ofLp k = x.ofLp k -/ fin_cases k <;> simp [ic, tr, sB_pos.ne']
def co : Space ≃ₜ ℂ × ℝ := ⟨⟨fun x => (tr x, x 2), ic, ic_tr, fun y => by simp⟩, by fun_prop, ic_cont⟩
theorem tr_norm (x) : ‖tr x‖ ^ 2 = 750 * (x 0 ^ 2 + x 1 ^ 2) := by simp [nsq, tr, mul_pow, sB_sq, mul_add]
theorem co_mp : MeasurePreserving (fun x : Space => (tr x, x 2)) volume (ν.prod volume) := by
  have s : MeasurePreserving (fun w : ℂ => sB • w) volume ν := ⟨by fun_prop, by
    --> ⊢ Measure.map (fun w => sB • w) volume = ν
    rw [Measure.map_addHaar_smul _ sB_pos.ne', Complex.finrank_real_complex, sB_sq, ν]; /-> ⊢ ENNReal.ofReal |750⁻¹| • volume = ENNReal.ofReal (1 / 750) • volume -/ norm_num⟩
  have := (((s.comp (Complex.conjLIE.measurePreserving.comp Complex.volume_preserving_equiv_pi.symm)).prod (.id (volume : Measure ℝ))).comp
    (Measure.measurePreserving_swap.comp (volume_preserving_piFinSuccAbove (fun _ : Fin 3 => ℝ) 2))).comp (PiLp.volume_preserving_ofLp (Fin 3))
  --> this : MeasurePreserving ((Prod.map ((fun w => sB • w) ∘ ⇑Complex.conjLIE ∘ ⇑Complex.measurableEquivPi.symm) id ∘ Prod.swap ∘ ⇑(MeasurableEquiv.piFinSuccAbove (fun x => ℝ) 2)) ∘ WithLp.ofLp) volume (ν.prod volume)
  refine this.congr (by fun_prop) (.of_forall fun x => Prod.ext ?_ ?_)
  --> x : WithLp 2 (Fin 3 → ℝ)
  --> ⊢ (((Prod.map ((fun w => sB • w) ∘ ⇑Complex.conjLIE ∘ ⇑Complex.measurableEquivPi.symm) id ∘ Prod.swap ∘ ⇑(MeasurableEquiv.piFinSuccAbove (fun x => ℝ) 2)) ∘ WithLp.ofLp) x).1 = ((fun x => (tr x, x.ofLp 2)) x).1
  · apply Complex.ext <;> simp [tr, Fin.removeNth, Fin.succAbove]
  --> x : WithLp 2 (Fin 3 → ℝ)
  --> ⊢ (((Prod.map ((fun w => sB • w) ∘ ⇑Complex.conjLIE ∘ ⇑Complex.measurableEquivPi.symm) id ∘ Prod.swap ∘ ⇑(MeasurableEquiv.piFinSuccAbove (fun x => ℝ) 2)) ∘ WithLp.ofLp) x).2 = ((fun x => (tr x, x.ofLp 2)) x).2
  · rfl
theorem int_co {K : Type*} [NormedAddCommGroup K] [NormedSpace ℝ K] (F : ℂ × ℝ → K) : ∫ x : Space, F (tr x, x 2) = ∫ y, F y ∂ν.prod volume :=
  co_mp.integral_comp co.measurableEmbedding F

abbrev μY : Measure (ℂ × ℝ) := ν.prod μz
def bx (z : ℝ) : ℝ := Iz.indicator 1 z
theorem bx_bd : Bd bx := ind_bd _ _
theorem bx_cases (z) : z ∈ Iz ∧ bx z = 1 ∨ z ∉ Iz ∧ bx z = 0 := by by_cases h : z ∈ Iz <;> simp [bx, h]
theorem Bd.weight {f : Space → ℝ} (h : Bd f) : Weight f := (Slow.of_bounded h.1 _ h.2.choose_spec).weight
theorem bx_bd' : Bd fun x : Space => bx (x 2) := bx_bd.comp (by fun_prop)
theorem int_box {K : Type*} [NormedAddCommGroup K] [NormedSpace ℝ K] (F : Space → K) : ∫ x : Space, bx (x 2) • F x = ∫ y, F (ic y) ∂μY := by
  rw [μY, μz, ← Measure.restrict_univ (μ := ν), Measure.prod_restrict, ← integral_indicator (MeasurableSet.univ.prod (t := Iz) measurableSet_Ico), ← int_co]
  --> ⊢ ∫ (x : Space), bx (x.ofLp 2) • F x = ∫ (x : Space), (Set.univ ×ˢ Iz).indicator (fun y => F (ic y)) (tr x, x.ofLp 2)
  congr 1; ext x
  --> x : Space  ⊢ bx (x.ofLp 2) • F x = (Set.univ ×ˢ Iz).indicator (fun y => F (ic y)) (tr x, x.ofLp 2)
  rcases bx_cases (x 2) with ⟨h, e⟩ | ⟨h, e⟩ <;> simp [h, e]
theorem int_boxr (F : Space → ℝ) : ∫ x : Space, bx (x 2) * F x = ∫ y, F (ic y) ∂μY := int_box F

def tn (f : ℂ → ℂ) (h : ℝ → ℝ) (y : ℂ × ℝ) : ℂ := f y.1 * h y.2
def bY (p : Idx) : ℂ × ℝ → ℂ := tn (ee p.1 p.2.1) (ez p.2.2)
def cf (U : ℂ × ℝ → ℂ) (p : Idx) : ℂ := ∫ y, conj (bY p y) * U y ∂μY
theorem ee_Bd (n m) : Bd (ee n m) := ⟨(ee_cont n m).measurable, ee_bd n m⟩
theorem tn_bd {f h} (hf : Bd f) (hh : Bd h) : Bd (tn f h) := (hf.comp measurable_fst).mul (hh.ofReal.comp measurable_snd)
theorem tn_int {h} (n m) (hh : Bd h) : Integrable (tn (ee n m) h) μY := (ee_int n m).mul_prod hh.ofReal.int
theorem tn_mem {h} (n m) (hh : Bd h) : MemLp (tn (ee n m) h) 2 μY := (tn_bd (ee_Bd n m) hh).memLp_of_int (tn_int n m hh)
theorem bY_mem (p) : MemLp (bY p) 2 μY := tn_mem _ _ (ez_bd _)
theorem tn_ip (f g h k) : ∫ y, conj (tn f h y) * tn g k y ∂μY = (∫ w, conj (f w) * g w ∂ν) * (∫ z, h z * k z ∂μz : ℝ) := by
  rw [← integral_complex_ofReal, ← integral_prod_mul]; congr 1; ext y; simp [tn]; /-> y : ℂ × ℝ  ⊢ (starRingEnd ℂ) (f y.1) * ↑(h y.2) * (g y.1 * ↑(k y.2)) = (starRingEnd ℂ) (f y.1) * g y.1 * (↑(h y.2) * ↑(k y.2)) -/ ring
theorem bY_orth (p q) : ∫ y, conj (bY p y) * bY q y ∂μY = if p = q then 1 else 0 := by
  rw [bY, bY, tn_ip, ee_orth, ez_orth]; simp only [Prod.ext_iff]; /-> ⊢ (if p.1 = q.1 ∧ p.2.1 = q.2.1 then 1 else 0) * ↑(if p.2.2 = q.2.2 then 1 else 0) = if p.1 = q.1 ∧ p.2.1 = q.2.1 ∧ p.2.2 = q.2.2 then 1 else 0 -/ split_ifs <;> first | tauto | simp
variable {U V : ℂ × ℝ → ℂ}
theorem cf_rem (hU : MemLp U 2 μY) (s : Finset Idx) :
    ∫ y, ‖U y - ∑ p ∈ s, cf U p * bY p y‖ ^ 2 ∂μY = (∫ y, ‖U y‖ ^ 2 ∂μY) - ∑ p ∈ s, ‖cf U p‖ ^ 2 :=
  remainder bY_mem hU s (fun _ => rfl) (by simp [bY_orth])

theorem bY_total (hm : Measurable U) (hU : MemLp U 2 μY) (h : ∀ p, cf U p = 0) : U =ᵐ[μY] 0 := by
  have z (k) : (fun w => ∫ z, ez k z * U (w, z) ∂μz) =ᵐ[ν] 0 := by
    refine ee_total ((((ez_bd k).ofReal.1.comp measurable_snd).mul hm).aestronglyMeasurable.integral_prod_right' (μ := ν) (ν := μz)) (fun p hp => ?_) fun n m => ?_
    --> p : ℂ → ℂ;  hp : PG p
    --> ⊢ Integrable (fun w => p w * G (1 / 2) w * ∫ (z : ℝ), ↑(ez k z) * U (w, z) ∂μz) ν
    · have := (((tn_bd ⟨(hp.1.mul (G_cont _)).measurable, hp.bound one_half_pos⟩ (ez_bd k)).memLp_of_int
        ((hp.int one_half_pos).mul_prod (ez_bd k).ofReal.int)).integrable_mul hU).integral_prod_left
      --> this : Integrable (fun x => ∫ (y : ℝ), (tn (p * G (1 / 2)) (ez k) * U) (x, y) ∂μz) ν
      simpa only [Pi.mul_apply, tn, mul_assoc, integral_const_mul] using this
    --> n m : ℕ  ⊢ ∫ (w : ℂ), (starRingEnd ℂ) (ee n m w) * ∫ (z : ℝ), ↑(ez k z) * U (w, z) ∂μz ∂ν = 0
    · rw [← h (n, m, k), cf, integral_prod _ (ip_int (bY_mem _) hU)]
      --> ⊢ … = ∫ (x : ℂ), ∫ (y : ℝ), (starRingEnd ℂ) (bY (n, m, k) (x, y)) * U (x, y) ∂μz ∂ν
      simp [bY, tn, mul_assoc, integral_const_mul]
  have : ∫ y, ‖U y‖ ^ 2 ∂μY = 0 := by
    rw [integral_prod _ (sq_int hU)]
    --> ⊢ ∫ (x : ℂ), ∫ (y : ℝ), ‖U (x, y)‖ ^ 2 ∂μz ∂ν = 0
    apply integral_eq_zero_of_ae
    --> ⊢ (fun a => ∫ (y : ℝ), ‖U (a, y)‖ ^ 2 ∂μz) =ᵐ[ν] 0
    filter_upwards [ae_all_iff.2 z, (sq_int hU).prod_right_ae] with w hw hi
    --> w : ℂ;  hw : ∀ (i : ℕ), ∫ (z : ℝ), ↑(ez i z) * U (w, z) ∂μz = 0 w
    --> hi : Integrable (fun y => ‖U (w, y)‖ ^ 2) μz  ⊢ ∫ (y : ℝ), ‖U (w, y)‖ ^ 2 ∂μz = 0 w
    have m : MemLp (fun z => U (w, z)) 2 μz := (memLp_two_iff_integrable_sq_norm (hm.comp measurable_prodMk_left).aestronglyMeasurable).2 hi
    have k (L : ℂ →L[ℝ] ℝ) : ∫ z, L (U (w, z)) ^ 2 ∂μz = 0 := by
      refine ((parseval_cosineMode hz_lt).hasSum _ (L.comp_memLp' m)).unique (hasSum_zero.congr_fun fun k => ?_)
      --> k : ℕ
      --> ⊢ (∫ (x : ℝ) in Set.Ico (-hz) hz, cosineMode (-hz) hz k x * (⇑L ∘ fun z => U (w, z)) x) ^ 2 = 0
      have := L.integral_comp_comm ((ez_bd k).ofReal.mul_int (m.integrable one_le_two))
      --> this : ∫ (x : ℝ), L (↑(ez k x) * U (w, x)) ∂μz = L (∫ (x : ℝ), ↑(ez k x) * U (w, x) ∂μz)
      rw [hw k] at this
      --> this : ∫ (x : ℝ), L (↑(ez k x) * U (w, x)) ∂μz = L (0 w)
      simp only [← Complex.real_smul, map_smul] at this
      --> this : ∫ (x : ℝ), ez k x • L (U (w, x)) ∂μz = L (0 w)
      simpa [ez_eq, μz, Iz] using this
    simp only [nsq]
    --> ⊢ ∫ (y : ℝ), (U (w, y)).re ^ 2 + (U (w, y)).im ^ 2 ∂μz = 0 w
    exact (integral_add m.re.integrable_sq m.im.integrable_sq).trans ((congrArg₂ _ (k Complex.reCLM) (k Complex.imCLM)).trans (add_zero 0))
  filter_upwards [(integral_eq_zero_iff_of_nonneg (fun y => by positivity) (sq_int hU)).1 this] with y hy
  --> y : ℂ × ℝ;  hy : ‖U y‖ ^ 2 = 0 y  ⊢ U y = 0 y
  simpa using hy

theorem parseval_ip (hU : MemLp U 2 μY) (hV : MemLp V 2 μY) : HasSum (fun p => conj (cf U p) * cf V p) (∫ y, conj (U y) * V y ∂μY) := by
  have o : Orthonormal ℂ fun p => (bY_mem p).toLp := orthonormal_iff_ite.2 fun p q => by rw [ip_toLp, bY_orth]
  have t : (Submodule.span ℂ (Set.range fun p => (bY_mem p).toLp))ᗮ = ⊥ := by
    refine (Submodule.eq_bot_iff _).2 fun f hf => Lp.eq_zero_iff_ae_eq_zero.2 (bY_total (Lp.stronglyMeasurable f).measurable (Lp.memLp f) fun p => ?_)
    --> f : ↥(Lp ℂ 2 μY);  hf : f ∈ (Submodule.span ℂ (Set.range fun p => MemLp.toLp (bY p) ⋯))ᗮ;  p : Idx
    --> ⊢ cf (↑↑f) p = 0
    rw [cf, ← ip_toLp (bY_mem p) (Lp.memLp f), Lp.toLp_coeFn]
    --> ⊢ inner ℂ (MemLp.toLp (bY p) ⋯) f = 0
    exact hf _ (Submodule.subset_span ⟨p, rfl⟩)
  have := (HilbertBasis.mkOfOrthogonalEqBot o t).hasSum_inner_mul_inner hU.toLp hV.toLp
  --> this : HasSum (fun i => inner ℂ (MemLp.toLp U hU) ((HilbertBasis.mkOfOrthogonalEqBot o t) i) * inner ℂ ((HilbertBasis.mkOfOrthogonalEqBot o t) i) (MemLp.toLp V hV)) (inner ℂ (MemLp.toLp U hU) (MemLp.toLp V hV))
  simpa only [HilbertBasis.coe_mkOfOrthogonalEqBot, ip_toLp, cf, ip_conj] using this
theorem parseval (hU : MemLp U 2 μY) : HasSum (fun p => ‖cf U p‖ ^ 2) (∫ y, ‖U y‖ ^ 2 ∂μY) := by
  have := parseval_ip hU hU
  --> this : HasSum (fun p => (starRingEnd ℂ) (cf U p) * cf U p) (∫ (y : ℂ × ℝ), (starRingEnd ℂ) (U y) * U y ∂μY)
  rw [ip_self] at this
  --> this : HasSum (fun p => (starRingEnd ℂ) (cf U p) * cf U p) ↑(∫ (x : ℂ × ℝ), ‖U x‖ ^ 2 ∂μY)
  simp only [Complex.conj_mul'] at this
  --> this : HasSum (fun p => ↑‖cf U p‖ ^ 2) ↑(∫ (x : ℂ × ℝ), ‖U x‖ ^ 2 ∂μY)
  exact_mod_cast this

variable {u : Space → ℂ}
theorem CT.bd (h : CT u) : Bd u := ⟨h.cont.measurable, h.2.exists_bound_of_continuous h.cont⟩
theorem mem_of_cs (h : Continuous u) (k : HasCompactSupport u) : MemLp (fun y => u (ic y)) 2 μY :=
  (h.comp ic_cont).memLp_of_hasCompactSupport (k.comp_homeomorph co.symm)
theorem CT.mem (h : CT u) : MemLp (fun y => u (ic y)) 2 μY := mem_of_cs h.cont h.2
theorem XX_eq (x) : XX x = sB * tr x := by apply Complex.ext <;> simp [XX, tr, ← sB_sq] <;> ring
abbrev D₁ := DD unit (fun x => x)
theorem CT.memD (h : CT u) : MemLp (fun y => D₁ u (ic y)) 2 μY := by
  simp only [D₁, DD, XX_eq]
  --> ⊢ MemLp (fun y => (fderiv ℝ u (ic y)) (unit 0) - Complex.I * (fderiv ℝ u (ic y)) (unit 1) + ↑sB * tr (ic y) * u (ic y)) 2 μY
  exact ((h.der _).mem.sub ((h.der _).mem.const_mul _)).add (mem_of_cs (u := fun x => sB * tr x * u x) ((continuous_const.mul tr_cont).mul h.cont) h.2.mul_left)

theorem CT.cfD (h : CT u) (n m k) : cf (fun y => D₁ u (ic y)) (n, m, k) = (2 * sB * √(n + 1) : ℝ) * cf (fun y => u (ic y)) (n + 1, m, k) := by
  have s0 : (sB : ℂ) ≠ 0 := by exact_mod_cast sB_pos.ne'
  rw [cf, cf, integral_prod_symm _ (ip_int (bY_mem _) h.memD), integral_prod_symm _ (ip_int (bY_mem _) h.mem), ← integral_const_mul]
  --> ⊢ ∫ (y : ℝ), ∫ (x : ℂ), (starRingEnd ℂ) (bY (n, m, k) (x, y)) * D₁ u (ic (x, y)) ∂ν ∂μz = ∫ (a : ℝ), ↑(2 * sB * √(↑n + 1)) * ∫ (x : ℂ), (starRingEnd ℂ) (bY (n + 1, m, k) (x, a)) * u (ic (x, a)) ∂ν ∂μz
  congr 1; ext z
  --> z : ℝ
  --> ⊢ ∫ (x : ℂ), (starRingEnd ℂ) (bY (n, m, k) (x, z)) * D₁ u (ic (x, z)) ∂ν = ↑(2 * sB * √(↑n + 1)) * ∫ (x : ℂ), (starRingEnd ℂ) (bY (n + 1, m, k) (x, z)) * u (ic (x, z)) ∂ν
  have P {u} (h : CT u) : PG fun w => u (ic (w, z)) := .of_le (h.cont.comp (by fun_prop)) _ fun w => (h.bd.2.choose_spec _).trans (le_add_of_nonneg_right (norm_nonneg _))
  have Q (c : ℂ) := (PG.const (2 * sB)⁻¹).mul ((P (h.der (unit 0))).add ((PG.const c).mul (P (h.der (unit 1)))))
  --> Q : ∀ (c : ℂ), PG fun w => (2 * ↑sB)⁻¹ * ((fderiv ℝ u (ic (w, z))) (unit 0) + c * (fderiv ℝ u (ic (w, z))) (unit 1))
  have W : Wd _ _ _ := ⟨P h, Q Complex.I, Q (-Complex.I), fun w v => by
    --> w v : ℂ
    --> ⊢ HasDerivAt (fun t => u (ic (w + t • v, z))) ((2 * ↑sB)⁻¹ * ((fderiv ℝ u (ic (w, z))) (unit 0) + Complex.I * (fderiv ℝ u (ic (w, z))) (unit 1)) * v + (2 * ↑sB)⁻¹ * ((fderiv ℝ u (ic (w, z))) (unit 0) + -Complex.I * (fderiv ℝ u (ic (w, z))) (unit 1)) * (starRingEnd ℂ) v) 0
    have e (t : ℝ) : ic (w + t • v, z) = ic (w, z) + t • ((v.re / sB) • unit 0 + (-v.im / sB) • unit 1) := by
      ext k; /-> k : Fin 3  ⊢ (ic (w + t • v, z)).ofLp k = (ic (w, z) + t • ((v.re / sB) • unit 0 + (-v.im / sB) • unit 1)).ofLp k -/ fin_cases k <;> simp [ic, unit] <;> ring
    simp only [e]
    --> ⊢ HasDerivAt (fun t => u (ic (w, z) + t • ((v.re / sB) • unit 0 + (-v.im / sB) • unit 1))) … 0
    refine HasDerivAt.congr_deriv ((h.diff _).hasFDerivAt.hasLineDerivAt _) ?_
    --> ⊢ (fderiv ℝ u (ic (w, z))) … = … + …
    simp only [map_add, map_smul, Complex.real_smul]; push_cast
    --> ⊢ ↑v.re / ↑sB * (fderiv ℝ u (ic (w, z))) (unit 0) + -↑v.im / ↑sB * (fderiv ℝ u (ic (w, z))) (unit 1) = …
    rw [Complex.re_eq_add_conj, Complex.im_eq_sub_conj, div_eq_mul_inv _ (2 * Complex.I), mul_inv 2 Complex.I, Complex.inv_I]; /-> ⊢ (v + (starRingEnd ℂ) v) / 2 / ↑sB * (fderiv ℝ u (ic (w, z))) (unit 0) + -((v - (starRingEnd ℂ) v) * (2⁻¹ * -Complex.I)) / ↑sB * (fderiv ℝ u (ic (w, z))) (unit 1) = … -/ ring⟩
  --> W : Wd (fun w => u (ic (w, z))) (fun w => (2 * ↑sB)⁻¹ * ((fderiv ℝ u (ic (w, z))) (unit 0) + Complex.I * (fderiv ℝ u (ic (w, z))) (unit 1))) fun w => (2 * ↑sB)⁻¹ * ((fderiv ℝ u (ic (w, z))) (unit 0) + -Complex.I * (fderiv ℝ u (ic (w, z))) (unit 1))
  have := congrArg ((2 * sB * ez k z : ℂ) * ·) (W.lower n m)
  --> this : 2 * ↑sB * ↑(ez k z) * ∫ (w : ℂ), (starRingEnd ℂ) (ee n m w) * ((2 * ↑sB)⁻¹ * ((fderiv ℝ u (ic (w, z))) (unit 0) + -Complex.I * (fderiv ℝ u (ic (w, z))) (unit 1)) + w / 2 * u (ic (w, z))) ∂ν = 2 * ↑sB * ↑(ez k z) * (↑√(↑n + 1) * ∫ (w : ℂ), (starRingEnd ℂ) (ee (n + 1) m w) * u (ic (w, z)) ∂ν)
  simp only [← integral_const_mul] at this ⊢
  --> this : ∫ (a : ℂ), 2 * ↑sB * ↑(ez k z) * ((starRingEnd ℂ) (ee n m a) * ((2 * ↑sB)⁻¹ * ((fderiv ℝ u (ic (a, z))) (unit 0) + -Complex.I * (fderiv ℝ u (ic (a, z))) (unit 1)) + a / 2 * u (ic (a, z)))) ∂ν = ∫ (a : ℂ), 2 * ↑sB * ↑(ez k z) * (↑√(↑n + 1) * ((starRingEnd ℂ) (ee (n + 1) m a) * u (ic (a, z)))) ∂ν
  --> ⊢ … = ∫ (a : ℂ), ↑(2 * sB * √(↑n + 1)) * ((starRingEnd ℂ) (bY (n + 1, m, k) (a, z)) * u (ic (a, z))) ∂ν
  refine Eq.trans ?_ (this.trans ?_) <;> refine congrArg _ (funext fun w => ?_) <;> clear this W Q P <;>
    simp only [bY, tn, map_mul, Complex.conj_ofReal, D₁, DD, XX_eq, tr_ic]
  --> w : ℂ
  --> ⊢ (starRingEnd ℂ) (ee n m w) * ↑(ez k z) * ((fderiv ℝ u (ic (w, z))) (unit 0) - Complex.I * (fderiv ℝ u (ic (w, z))) (unit 1) + ↑sB * w * u (ic (w, z))) = 2 * ↑sB * ↑(ez k z) * ((starRingEnd ℂ) (ee n m w) * ((2 * ↑sB)⁻¹ * ((fderiv ℝ u (ic (w, z))) (unit 0) + -Complex.I * (fderiv ℝ u (ic (w, z))) (unit 1)) + w / 2 * u (ic (w, z))))
  · field_simp; /-> ⊢ … = (starRingEnd ℂ) (ee n m w) * ↑(ez k z) * ((fderiv ℝ u (ic (w, z))) (unit 0) + -(Complex.I * (fderiv ℝ u (ic (w, z))) (unit 1)) + ↑sB * w * u (ic (w, z))) -/ ring
  --> w : ℂ
  --> ⊢ 2 * ↑sB * ↑(ez k z) * (↑√(↑n + 1) * ((starRingEnd ℂ) (ee (n + 1) m w) * u (ic (w, z)))) = ↑(2 * sB * √(↑n + 1)) * ((starRingEnd ℂ) (ee (n + 1) m w) * ↑(ez k z) * u (ic (w, z)))
  · push_cast; /-> ⊢ … = 2 * ↑sB * ↑√(↑n + 1) * … -/ ring

def kz (k : ℕ) : ℝ := k * Real.pi / Lz
def sY (p : Idx) : ℂ × ℝ → ℂ := tn (ee p.1 p.2.1) fun z => nr p.2.2 * sn p.2.2 z
theorem sY_mem (p) : MemLp (sY p) 2 μY := tn_mem _ _ ((Bd.const _).mul (sn_bd _))
theorem sY_orth (c : Idx → ℂ) (p q) : -kz q.2.2 * c q * ∫ y, conj (sY p y) * sY q y ∂μY = if p = q then -kz q.2.2 * c q else 0 := by
  by_cases h : q.2.2 = 0
  --> h : q.2.2 = 0
  · simp [h, kz]
  --> h : ¬q.2.2 = 0
  have : ∫ z, nr p.2.2 * sn p.2.2 z * (nr q.2.2 * sn q.2.2 z) ∂μz = if p.2.2 = q.2.2 then 1 else 0 := by
    simp only [mul_mul_mul_comm (nr _) (sn _ _), integral_const_mul, sn_orth]
    --> ⊢ (nr p.2.2 * nr q.2.2 * if p.2.2 = q.2.2 ∧ q.2.2 ≠ 0 then Lz / 2 else 0) = if p.2.2 = q.2.2 then 1 else 0
    by_cases e : p.2.2 = q.2.2 <;> simp [e, h, nr, div_mul_div_comm, Real.mul_self_sqrt Lz_pos.le, Lz_pos.ne']
  rw [sY, sY, tn_ip, ee_orth, this]; simp only [Prod.ext_iff]; /-> ⊢ -↑(kz q.2.2) * c q * ((if p.1 = q.1 ∧ p.2.1 = q.2.1 then 1 else 0) * ↑(if p.2.2 = q.2.2 then 1 else 0)) = if p.1 = q.1 ∧ p.2.1 = q.2.1 ∧ p.2.2 = q.2.2 then -↑(kz q.2.2) * c q else 0 -/ split_ifs <;> first | tauto | simp
theorem CT.cfZ (h : CT u) (p) : ∫ y, conj (sY p y) * fderiv ℝ u (ic y) (unit 2) ∂μY = -kz p.2.2 * cf (fun y => u (ic y)) p := by
  rw [cf, integral_prod _ (ip_int (sY_mem _) (h.der _).mem), integral_prod _ (ip_int (bY_mem _) h.mem), ← integral_const_mul]
  --> ⊢ ∫ (x : ℂ), ∫ (y : ℝ), (starRingEnd ℂ) (sY p (x, y)) * (fderiv ℝ u (ic (x, y))) (unit 2) ∂μz ∂ν = ∫ (a : ℂ), -↑(kz p.2.2) * ∫ (y : ℝ), (starRingEnd ℂ) (bY p (a, y)) * u (ic (a, y)) ∂μz ∂ν
  congr 1; ext w
  --> w : ℂ
  --> ⊢ ∫ (y : ℝ), (starRingEnd ℂ) (sY p (w, y)) * (fderiv ℝ u (ic (w, y))) (unit 2) ∂μz = -↑(kz p.2.2) * ∫ (y : ℝ), (starRingEnd ℂ) (bY p (w, y)) * u (ic (w, y)) ∂μz
  have d (z : ℝ) : HasDerivAt (fun z => u (ic (w, z))) (fderiv ℝ u (ic (w, z)) (unit 2)) z := by
    refine (h.diff _).hasFDerivAt.comp_hasDerivAt (f := fun z => ic (w, z)) z ?_
    --> ⊢ HasDerivAt (fun z => ic (w, z)) (unit 2) z
    rw [show (fun z => ic (w, z)) = fun z : ℝ => ic (w, 0) + z • unit 2 by ext z k; /-> k : Fin 3  ⊢ (ic (w, z)).ofLp k = (ic (w, 0) + z • unit 2).ofLp k -/ fin_cases k <;> simp [ic, unit]]
    --> ⊢ HasDerivAt (fun z => ic (w, 0) + z • unit 2) (unit 2) z
    simpa using ((hasDerivAt_id z).smul_const (unit 2)).const_add (ic (w, 0))
  have := intervalIntegral.integral_mul_deriv_eq_deriv_mul (a := -hz) (b := hz) (fun z _ => (th_deriv p.2.2 z).sin.ofReal_comp) (fun z _ => d z)
    (Continuous.intervalIntegrable (by unfold th; fun_prop) _ _) (((h.der _).cont.comp (by fun_prop)).intervalIntegrable _ _)
  --> this : ∫ (x : ℝ) in -hz..hz, ↑(Real.sin (↑p.2.2 * th x)) * (fderiv ℝ u (ic (w, x))) (unit 2) = ↑(Real.sin (↑p.2.2 * th hz)) * u (ic (w, hz)) - ↑(Real.sin (↑p.2.2 * th (-hz))) * u (ic (w, -hz)) - ∫ (x : ℝ) in -hz..hz, ↑(Real.cos (↑p.2.2 * th x) * (↑p.2.2 * Real.pi / Lz)) * u (ic (w, x))
  rw [show th hz = Real.pi by rw [th, hz_L, div_mul_cancel₀ _ Lz_pos.ne'], show th (-hz) = 0 by simp [th]] at this
  --> this : … = ↑(Real.sin (↑p.2.2 * Real.pi)) * u (ic (w, hz)) - ↑(Real.sin (↑p.2.2 * 0)) * u (ic (w, -hz)) - …
  simp only [Real.sin_nat_mul_pi, mul_zero, Real.sin_zero, Complex.ofReal_zero, zero_mul, sub_self, zero_sub,
    intervalIntegral.integral_of_le hz_lt.le, ← integral_Ico_eq_integral_Ioc, ← integral_neg] at this
  --> this : ∫ (x : ℝ) in Set.Ico (-hz) hz, … ∂volume = ∫ (a : ℝ) in Set.Ico (-hz) hz, -(↑(Real.cos (↑p.2.2 * th a) * (↑p.2.2 * Real.pi / Lz)) * u (ic (w, a))) ∂volume
  have := congrArg ((conj (ee p.1 p.2.1 w) * nr p.2.2) * ·) this
  --> this : (starRingEnd ℂ) (ee p.1 p.2.1 w) * ↑(nr p.2.2) * … = (starRingEnd ℂ) (ee p.1 p.2.1 w) * ↑(nr p.2.2) * …
  simp only [← integral_const_mul] at this ⊢
  --> this : ∫ (a : ℝ) in Set.Ico (-hz) hz, … * (↑(Real.sin (↑p.2.2 * th a)) * (fderiv ℝ u (ic (w, a))) (unit 2)) ∂volume = ∫ (a : ℝ) in Set.Ico (-hz) hz, … * … ∂volume
  --> ⊢ … = ∫ (a : ℝ), -↑(kz p.2.2) * ((starRingEnd ℂ) (bY p (w, a)) * u (ic (w, a))) ∂μz
  refine Eq.trans ?_ (this.trans ?_) <;> refine congrArg _ (funext fun w => ?_) <;>
    simp only [bY, sY, tn, map_mul, Complex.conj_ofReal, ez, sn, cs, kz] <;> push_cast <;> ring

def en (p : Idx) : ℝ := 1500 * p.1 + kz p.2.2 ^ 2 / 2
theorem CT.kin_split (h : CT u) : ∫ x, bx (x 2) * Be.kin₁ u x =
    ((∫ y, ‖D₁ u (ic y)‖ ^ 2 ∂μY) + ∫ y, ‖fderiv ℝ u (ic y) (unit 2)‖ ^ 2 ∂μY) / 2 := by
  rw [int_boxr, ← integral_add (sq_int h.memD) (sq_int (h.der _).mem), ← integral_div]; /-> ⊢ ∫ (y : ℂ × ℝ), Be.kin₁ u (ic y) ∂μY = ∫ (a : ℂ × ℝ), (‖D₁ u (ic a)‖ ^ 2 + ‖(fderiv ℝ u (ic a)) (unit 2)‖ ^ 2) / 2 ∂μY -/ rfl
theorem CT.kin_ge (h : CT u) (s : Finset Idx) : ∑ p ∈ s, en p * ‖cf (fun y => u (ic y)) p‖ ^ 2 ≤ ∫ x, bx (x 2) * Be.kin₁ u x := by
  have a := cbessel sY_mem (h.der (unit 2)).mem s h.cfZ (sY_orth _)
  --> a : ∑ i ∈ s, ‖-↑(kz i.2.2) * cf (fun y => u (ic y)) i‖ ^ 2 ≤ ∫ (x : ℂ × ℝ), ‖(fderiv ℝ u (ic x)) (unit 2)‖ ^ 2 ∂μY
  have b : HasSum (fun p : Idx => 3000 * p.1 * ‖cf (fun y => u (ic y)) p‖ ^ 2) (∫ y, ‖D₁ u (ic y)‖ ^ 2 ∂μY) := by
    refine (Function.Injective.hasSum_iff (g := fun p : Idx => (p.1 + 1, p.2)) (fun p q => by simp [Prod.ext_iff]) ?_).1 ((parseval h.memD).congr_fun fun ⟨n, m, k⟩ => ?_)
    --> ⊢ ∀ x ∉ Set.range fun p => (p.1 + 1, p.2), 3000 * ↑x.1 * ‖cf (fun y => u (ic y)) x‖ ^ 2 = 0
    · rintro ⟨_ | n, q⟩ hp
      --> q : ℕ × ℕ;  hp : (0, q) ∉ Set.range fun p => (p.1 + 1, p.2)
      --> ⊢ 3000 * ↑(0, q).1 * ‖cf (fun y => u (ic y)) (0, q)‖ ^ 2 = 0
      · simp
      --> q : ℕ × ℕ;  n : ℕ;  hp : (n + 1, q) ∉ Set.range fun p => (p.1 + 1, p.2)
      --> ⊢ 3000 * ↑(n + 1, q).1 * ‖cf (fun y => u (ic y)) (n + 1, q)‖ ^ 2 = 0
      · exact (hp ⟨(n, q), rfl⟩).elim
    --> x✝ : Idx;  n m k : ℕ
    --> ⊢ (… ∘ fun p => (p.1 + 1, p.2)) (n, m, k) = ‖cf (fun y => D₁ u (ic y)) (n, m, k)‖ ^ 2
    · rw [h.cfD, norm_mul, mul_pow, Complex.norm_real, Real.norm_eq_abs, sq_abs, mul_pow, mul_pow, sB_sq, Real.sq_sqrt (by positivity)]; /-> ⊢ … = 2 ^ 2 * 750 * (↑n + 1) * ‖cf (fun y => u (ic y)) (n + 1, m, k)‖ ^ 2 -/ norm_num
  grw [h.kin_split, ← a, ← sum_le_hasSum s (fun _ _ => by positivity) b, ← sum_add_distrib, sum_div]
  --> ⊢ … ≤ ∑ i ∈ s, (3000 * ↑i.1 * ‖cf (fun y => u (ic y)) i‖ ^ 2 + ‖-↑(kz i.2.2) * cf (fun y => u (ic y)) i‖ ^ 2) / 2
  refine sum_le_sum fun p _ => le_of_eq ?_
  --> p : Idx;  x✝ : p ∈ s
  --> ⊢ … = (3000 * ↑p.1 * ‖cf (fun y => u (ic y)) p‖ ^ 2 + ‖-↑(kz p.2.2) * cf (fun y => u (ic y)) p‖ ^ 2) / 2
  simp [en, mul_pow]; /-> ⊢ (1500 * ↑p.1 + kz p.2.2 ^ 2 / 2) * ‖cf (fun y => u (ic y)) p‖ ^ 2 = (… + kz p.2.2 ^ 2 * ‖cf (fun y => u (ic y)) p‖ ^ 2) / 2 -/ ring

/-! Complex trial functions. -/
section
variable {E : Type*} [NormedAddCommGroup E] [NormedSpace ℝ E] {f g : E → ℂ}
def CTr (f : E → ℂ) : Prop := Trial (fun x => (f x).re) ∧ Trial fun x => (f x).im
theorem CTr.real {f : E → ℝ} (h : Trial f) : CTr fun x => (f x : ℂ) := ⟨h, .zero⟩
theorem CTr.congr (h : CTr f) (e : ∀ x, g x = f x) : CTr g := by rwa [funext e]
theorem CTr.mul (h : CTr f) (a : Tempered fun x => (g x).re) (b : Tempered fun x => (g x).im) : CTr fun x => g x * f x :=
  ⟨(h.1.tempered_mul a).sub (h.2.tempered_mul b), (h.2.tempered_mul a).add (h.1.tempered_mul b)⟩
theorem CTr.sum {ι : Type*} (s : Finset ι) (c : ι → ℂ) {f : ι → E → ℂ} (h : ∀ i, CTr (f i)) : CTr fun x => ∑ i ∈ s, c i * f i x := by
  simp only [CTr, Complex.re_sum, Complex.im_sum]
  --> ⊢ (Trial fun x => ∑ i ∈ s, (c i * f i x).re) ∧ Trial fun x => ∑ i ∈ s, (c i * f i x).im
  exact ⟨.sum _ fun i _ => ((h i).mul (g := fun _ => c i) (.const _) (.const _)).1, .sum _ fun i _ => ((h i).mul (g := fun _ => c i) (.const _) (.const _)).2⟩
end
theorem orb_trial {α : ℝ} (hα : 0 < α) (m : ℕ) {h : ℝ → ℝ} (hh : Tempered fun z => h z * Real.exp (750 * α * z ^ 2)) :
    CTr fun x : Space => tr x ^ m * G α (tr x) * h (x 2) := by
  induction m with
  | zero =>
    --> ⊢ CTr fun x => tr x ^ 0 * G α (tr x) * ↑(h (x.ofLp 2))
    refine (CTr.real ((Trial.gaussian (Proper.id (E := Space)) (a := 750 * α) (by positivity)).mul_tempered (hh.comp (Tempered.id.coord 2)))).congr fun x => ?_
    --> x : Space
    --> ⊢ … = ↑(Real.exp (-(750 * α) * ‖x‖ ^ 2) * (h (x.ofLp 2) * Real.exp (750 * α * x.ofLp 2 ^ 2)))
    rw [pow_zero, one_mul, G_eq, ← Complex.ofReal_mul, mul_comm (h _), ← mul_assoc, ← Real.exp_add, tr_norm, EuclideanSpace.real_norm_sq_eq, Fin.sum_univ_three]
    --> ⊢ ↑(Real.exp (-α * (750 * (x.ofLp 0 ^ 2 + x.ofLp 1 ^ 2))) * h (x.ofLp 2)) = ↑(Real.exp (-(750 * α) * (x.ofLp 0 ^ 2 + x.ofLp 1 ^ 2 + x.ofLp 2 ^ 2) + 750 * α * x.ofLp 2 ^ 2) * h (x.ofLp 2))
    congr 3; /-> ⊢ -α * … = … + 750 * α * x.ofLp 2 ^ 2 -/ ring
  --> ih : CTr fun x => tr x ^ m * G α (tr x) * ↑(h (x.ofLp 2))
  --> ⊢ CTr fun x => tr x ^ (m + 1) * G α (tr x) * ↑(h (x.ofLp 2))
  | succ m ih => exact (ih.mul (g := tr) ((Tempered.const _).mul (Tempered.id.coord 0)) ((Tempered.const _).mul (Tempered.id.coord 1)).neg).congr fun x => by ring

theorem orb_hd {α : ℝ} (hα : 0 ≤ α) (m : ℕ) {h : ℝ → ℝ} {h' : ℝ} {x : Space} (hh : HasDerivAt h h' (x 2)) :
    HD unit (fun x => x) (fun x : Space => tr x ^ m * G α (tr x) * h (x 2)) x
      (sB * (1 - 2 * α) * (tr x ^ (m + 1) * G α (tr x) * h (x 2))) (tr x ^ m * G α (tr x) * h') := by
  have W := (Wd.id.pow m).mul (Wd.G hα)
  --> W : Wd (fun w => w ^ m * G α w) (fun w => ↑m * w ^ (m - 1) * 1 * G α w + w ^ m * (-↑α * (starRingEnd ℂ) w * G α w)) fun w => ↑m * w ^ (m - 1) * 0 * G α w + w ^ m * (-↑α * w * G α w)
  have e (k) (t : ℝ) : tr (x + t • unit k) = tr x + t • tr (unit k) := by apply Complex.ext <;> simp [tr] <;> ring
  have z (k) : HasDerivAt (fun t : ℝ => h ((x + t • unit k) 2)) (h' * (1 * unit k 2)) 0 :=
    hh.comp_of_eq 0 (((hasDerivAt_id' 0).mul_const (unit k 2)).const_add (x 2)) (by simp)
  have t0 : tr (unit 0) = sB := by apply Complex.ext <;> simp [tr, unit]
  have t1 : tr (unit 1) = -sB * Complex.I := by apply Complex.ext <;> simp [tr, unit]
  have t2 : tr (unit 2) = 0 := by apply Complex.ext <;> simp [tr, unit]
  simp only [HD, e]
  --> ⊢ ∃ d, (∀ (k : Fin 3), HasDerivAt (fun t => (tr x + t • tr (unit k)) ^ m * G α (tr x + t • tr (unit k)) * ↑(h ((x + t • unit k).ofLp 2))) (d k) 0) ∧ ↑sB * (1 - 2 * ↑α) * … = d 0 - Complex.I * d 1 + XX x * (tr x ^ m * G α (tr x) * ↑(h (x.ofLp 2))) ∧ tr x ^ m * G α (tr x) * ↑h' = d 2
  refine ⟨_, fun k => (W.d (tr x) (tr (unit k))).fun_mul (z k).ofReal_comp, ?_, ?_⟩ <;> simp only [t0, t1, t2, XX_eq] <;> simp [unit]
  --> ⊢ … = ((↑m * tr x ^ (m - 1) * G α (tr x) + -(tr x ^ m * (↑α * (starRingEnd ℂ) (tr x) * G α (tr x)))) * ↑sB + -(tr x ^ m * (↑α * tr x * G α (tr x)) * ↑sB)) * ↑(h (x.ofLp 2)) - Complex.I * ((-((↑m * tr x ^ (m - 1) * G α (tr x) + -(tr x ^ m * (↑α * (starRingEnd ℂ) (tr x) * G α (tr x)))) * (↑sB * Complex.I)) + -(tr x ^ m * (↑α * tr x * G α (tr x)) * (↑sB * Complex.I))) * ↑(h (x.ofLp 2))) + ↑sB * tr x * …
  have := Complex.I_sq
  --> this : Complex.I ^ 2 = -1
  grind

theorem low_fun (s : Finset (ℕ × ℕ)) (c : ℕ × ℕ → ℂ) : ∃ v Z : Space → ℂ, CTr v ∧ (∀ x, HD unit (fun x => x) v x 0 (Z x)) ∧
    ∀ y : ℂ × ℝ, y.2 ∈ Iz → v (ic y) = ∑ q ∈ s, c q * bY (0, q) y ∧ Z (ic y) = ∑ q ∈ s, -kz q.2 * c q * sY (0, q) y := by
  let b : ContDiffBump (0 : ℝ) := ⟨3, 4, by norm_num, by norm_num⟩
  have T (k) : Test fun z => b z * ez k z := Test.mul_smooth ⟨b.contDiff, b.hasCompactSupport⟩ (by unfold ez cs th; /-> k : ℕ  ⊢ ContDiff ℝ ↑⊤ fun z => nr k * Real.cos (↑k * (Real.pi / Lz * (z - -hz))) -/ fun_prop)
  have H (x) := HD.sum s (fun q => c q * nc 0 q.1) fun q => orb_hd (x := x) one_half_pos.le q.1 ((T q.2).differentiable _).hasDerivAt
  --> H : ∀ (x : Space), HD unit (fun x => x) (fun x => ∑ i ∈ s, c i * ↑(nc 0 i.1) * (tr x ^ i.1 * G (1 / 2) (tr x) * ↑(↑b (x.ofLp 2) * ez i.2 (x.ofLp 2)))) x (∑ i ∈ s, c i * ↑(nc 0 i.1) * (↑sB * (1 - 2 * ↑(1 / 2)) * (tr x ^ (i.1 + 1) * G (1 / 2) (tr x) * ↑(↑b (x.ofLp 2) * ez i.2 (x.ofLp 2))))) (∑ i ∈ s, c i * ↑(nc 0 i.1) * (tr x ^ i.1 * G (1 / 2) (tr x) * ↑(deriv (fun z => ↑b z * ez i.2 z) (x.ofLp 2))))
  simp only [show (1 - 2 * ((1 / 2 : ℝ) : ℂ)) = 0 by norm_num, mul_zero, zero_mul, sum_const_zero] at H
  --> H : ∀ (x : Space), HD unit (fun x => x) (fun x => ∑ x_1 ∈ s, c x_1 * ↑(nc 0 x_1.1) * (tr x ^ x_1.1 * G (1 / 2) (tr x) * ↑(↑b (x.ofLp 2) * ez x_1.2 (x.ofLp 2)))) x 0 (∑ x_1 ∈ s, c x_1 * ↑(nc 0 x_1.1) * (tr x ^ x_1.1 * G (1 / 2) (tr x) * ↑(deriv (fun z => ↑b z * ez x_1.2 z) (x.ofLp 2))))
  refine ⟨_, _, CTr.sum s (fun q => c q * nc 0 q.1) fun q => orb_trial one_half_pos q.1 ((T q.2).mul_smooth (by fun_prop)).tempered,
    H, fun y hy => ?_⟩
  --> y : ℂ × ℝ;  hy : y.2 ∈ Iz
  --> ⊢ ∑ i ∈ s, c i * ↑(nc 0 i.1) * (tr (ic y) ^ i.1 * G (1 / 2) (tr (ic y)) * ↑(↑b ((ic y).ofLp 2) * ez i.2 ((ic y).ofLp 2))) = ∑ q ∈ s, c q * bY (0, q) y ∧ ∑ x ∈ s, c x * ↑(nc 0 x.1) * (tr (ic y) ^ x.1 * G (1 / 2) (tr (ic y)) * ↑(deriv (fun z => ↑b z * ez x.2 z) ((ic y).ofLp 2))) = …
  have e := b.eventuallyEq_one_of_mem_ball (x := y.2) (by
    --> ⊢ y.2 ∈ Metric.ball 0 b.rIn
    obtain ⟨h1, h2⟩ := hy
    --> h1 : -hz ≤ y.2;  h2 : y.2 < hz
    rw [hz] at h1 h2; rw [mem_ball_zero_iff, Real.norm_eq_abs, abs_lt]; /-> h1 : -2.1875 ≤ y.2;  h2 : y.2 < 2.1875  ⊢ -b.rIn < y.2 ∧ y.2 < b.rIn -/ constructor <;> simp only [b] <;> linarith)
  --> e : ↑b =ᶠ[nhds y.2] 1
  have d (k) : deriv (fun z => b z * ez k z) y.2 = _ :=
    (((th_deriv k y.2).cos.const_mul (nr k)).congr_of_eventuallyEq (e.mono fun z hz => by simp [hz, ez, cs])).deriv
  --> d : ∀ (k : ℕ), deriv (fun z => ↑b z * ez k z) y.2 = nr k * (-Real.sin (↑k * th y.2) * (↑k * Real.pi / Lz))
  constructor <;> refine sum_congr rfl fun q _ => ?_ <;> simp [d, e.eq_of_nhds, bY, sY, tn, ee, hh_0l, sn, kz] <;> ring

end Be
end
end

-- Module One
section
noncomputable section
namespace Be
open Finset QM ComplexConjugate
set_option maxHeartbeats 600000

structure Pot where
  J : ℕ
  a : ℕ → ℝ
  κ : ℕ → ℝ → ℝ
  (cst t μ sh dI : ℝ)
  nb : ℕ
namespace Pot
variable (P : Pot)
def V (y : ℂ × ℝ) : ℝ := ∑ j ∈ range P.J, Real.exp (-P.a j * ‖y.1‖ ^ 2) * P.κ j y.2
def vv (m n k i : ℕ) : ℝ := ∑ j ∈ range P.J, gam (P.a j) m n * mat (P.κ j) k i
def eps (n k : ℕ) : ℝ := (P.t - 0.06) * (1500 * n + kz k ^ 2 / 2) - 45 - P.cst - P.μ - P.sh - if n = 0 then P.dI else 0
def wt (n k : ℕ) : ℝ := if n = 0 ∧ k < P.nb then 0 else 1 / P.eps n k
structure OK (R : ℕ → Space) : Prop where
  a0 : ∀ j, 0 ≤ P.a j
  bd : ∀ j, Bd (P.κ j)
  t0 : 0.06 ≤ P.t
  d0 : 0 ≤ P.dI
  s0 : 0 ≤ P.sh
  pos : ∀ n k, ¬(n = 0 ∧ k < P.nb) → 0 < P.eps n k
  le : ∀ x : Space, (∀ l, x ≠ R l) → x 2 ∈ Iz → P.V (tr x, x 2) ≤ ∑ l ∈ range 10, hyd ‖x - R l‖ + P.cst
  balls : ∀ x, ∑ l ∈ range 10, bl ‖x - R l‖ ≤ bx (x 2)
def Chan (m M : ℕ) (D : ℕ → ℕ → ℝ) : Prop := ∀ (v : ℕ → ℝ) (s : Finset (ℕ × ℕ)),
  ∑ q ∈ s, P.wt q.1 q.2 * (∑ i ∈ range P.nb, P.vv m q.1 q.2 i * v i) ^ 2 ≤
    ∑ k ∈ range P.nb, (P.t * (kz k ^ 2 / 2) - P.μ - P.dI) * v k ^ 2 - quad P.nb (P.vv m 0) v + P.dI * ∑ k ∈ range M, v k ^ 2 + quad M D v

variable {P} {R : ℕ → Space} {u : Space → ℂ}
theorem V_eq (y) : (P.V y : ℂ) = ∑ j ∈ range P.J, tn (G (P.a j)) (P.κ j) y := by
  simp only [V, tn, G_eq]; push_cast; /-> ⊢ ∑ x ∈ range P.J, Complex.exp (-↑(P.a x) * ↑‖y.1‖ ^ 2) * ↑(P.κ x y.2) = ∑ x ∈ range P.J, Complex.exp (-↑(P.a x) * ↑‖y.1‖ ^ 2) * ↑(P.κ x y.2) -/ rfl
theorem OK.Vbd (h : P.OK R) : Bd fun y => (P.V y : ℂ) := by
  simp only [V_eq]; /-> ⊢ Bd fun y => ∑ j ∈ range P.J, tn (G (P.a j)) (P.κ j) y -/ exact .sum fun j => tn_bd ⟨(G_cont _).measurable, 1, G_le (h.a0 j)⟩ (h.bd j)
theorem OK.Vbd' (h : P.OK R) : Bd P.V := ⟨Complex.measurable_re.comp h.Vbd.1, by simpa using h.Vbd.2⟩
theorem OK.elem (h : P.OK R) (p : Idx) (q : ℕ × ℕ) :
    ∫ y, conj (bY p y) * (P.V y * bY (0, q) y) ∂μY = if p.2.1 = q.1 + p.1 then (P.vv q.1 p.1 p.2.2 q.2 : ℂ) else 0 := by
  have e (y) : P.V y * bY (0, q) y = ∑ j ∈ range P.J, 1 * (tn (G (P.a j)) (P.κ j) y * bY (0, q) y) := by simp [V_eq, sum_mul]
  have e' (j y) : tn (G (P.a j)) (P.κ j) y * bY (0, q) y = tn (fun w => G (P.a j) w * ee 0 q.1 w) (fun z => P.κ j z * ez q.2 z) y := by
    simp [tn, bY]; /-> ⊢ G (P.a j) y.1 * ↑(P.κ j y.2) * (ee 0 q.1 y.1 * ↑(ez q.2 y.2)) = G (P.a j) y.1 * ee 0 q.1 y.1 * (↑(P.κ j y.2) * ↑(ez q.2 y.2)) -/ ring
  simp only [e]
  --> ⊢ ∫ (y : ℂ × ℝ), (starRingEnd ℂ) (bY p y) * ∑ j ∈ range P.J, 1 * (tn (G (P.a j)) (P.κ j) y * bY (0, q) y) ∂μY = …
  rw [ip_sumr (fun j => (tn_bd ⟨(G_cont _).measurable, 1, G_le (h.a0 j)⟩ (h.bd j)).mul_memLp (bY_mem _)) (bY_mem _)]
  --> ⊢ ∑ i ∈ range P.J, 1 * ∫ (x : ℂ × ℝ), (starRingEnd ℂ) (bY p x) * (tn (G (P.a i)) (P.κ i) x * bY (0, q) x) ∂μY = …
  simp only [e']; simp only [bY, tn_ip, ee_pot (h.a0 _)]
  --> ⊢ ∑ x ∈ range P.J, 1 * ((if p.2.1 = q.1 + p.1 then ↑(gam (P.a x) q.1 p.1) else 0) * ↑(∫ (z : ℝ), ez p.2.2 z * (P.κ x z * ez q.2 z) ∂μz)) = …
  split_ifs <;> simp [vv, mat]

theorem OK.high (h : P.OK R) (hu : CT u) (s : Finset (ℕ × ℕ)) :
    ∫ y, P.V y * ‖u (ic y) - ∑ q ∈ s, cf (fun y => u (ic y)) (0, q) * bY (0, q) y‖ ^ 2 ∂μY ≤
      0.06 * (∫ x, bx (x 2) * kin₁ u x) + (45 + P.cst) * (∫ y, ‖u (ic y)‖ ^ 2 ∂μY) -
        ∑ q ∈ s, (0.06 * en (0, q) + (45 + P.cst)) * ‖cf (fun y => u (ic y)) (0, q)‖ ^ 2 := by
  obtain ⟨v, Z, hv, hD, he⟩ := low_fun s fun q => cf (fun y => u (ic y)) (0, q)
  --> v Z : Space → ℂ;  hv : CTr v;  hD : ∀ (x : Space), HD unit (fun x => x) v x 0 (Z x)
  --> he : ∀ (y : ℂ × ℝ), y.2 ∈ Iz → v (ic y) = ∑ q ∈ s, cf (fun y => u (ic y)) (0, q) * bY (0, q) y ∧ Z (ic y) = ∑ q ∈ s, -↑(kz q.2) * cf (fun y => u (ic y)) (0, q) * sY (0, q) y
  have ta : Trial fun x => (u x - v x).re := hu.re.trial.sub hv.1
  have tb : Trial fun x => (u x - v x).im := hu.im.trial.sub hv.2
  have H := hyd_all ta tb (fun x => hu.hd.sub (hD x)) R bx_bd'.weight h.balls
  --> H : ∫ (x : Space), (∑ l ∈ range 10, hyd ‖x - R l‖) * ‖u x - v x‖ ^ 2 ≤ (6e-2 * ∫ (x : Space), bx (x.ofLp 2) * ((‖DD unit (fun x => x) u x - 0‖ ^ 2 + ‖(fderiv ℝ u x) (unit 2) - Z x‖ ^ 2) / 2)) + 45 * ∫ (x : Space), bx (x.ofLp 2) * ‖u x - v x‖ ^ 2
  have I {w : Space → ℝ} (hw : Weight w) : Integrable fun x => w x * ‖u x - v x‖ ^ 2 := by
    simp only [nsq]; /-> ⊢ Integrable (fun x => w x * ((u x - v x).re ^ 2 + (u x - v x).im ^ 2)) volume -/ exact (hw.mul_rapid ((ta.pow 2).add (tb.pow 2)).rapid).integrable
  have ae : ∀ᵐ y ∂μY, y.2 ∈ Iz := Measure.quasiMeasurePreserving_snd.ae (ae_restrict_mem measurableSet_Ico)
  have e1 : ∫ x, bx (x 2) * ‖u x - v x‖ ^ 2 = (∫ y, ‖u (ic y)‖ ^ 2 ∂μY) - ∑ q ∈ s, ‖cf (fun y => u (ic y)) (0, q)‖ ^ 2 := by
    rw [int_boxr, ← remainder (fun q => bY_mem (0, q)) hu.mem s (d := fun q => cf _ (0, q)) (fun _ => rfl) (by simp [bY_orth])]
    --> ⊢ ∫ (y : ℂ × ℝ), ‖u (ic y) - v (ic y)‖ ^ 2 ∂μY = ∫ (x : ℂ × ℝ), ‖u (ic x) - ∑ i ∈ s, cf (fun y => u (ic y)) (0, i) * bY (0, i) x‖ ^ 2 ∂μY
    exact integral_congr_ae (ae.mono fun y hy => by simp only [(he y hy).1])
  have e2 : ∫ x, bx (x 2) * ((‖D₁ u x - 0‖ ^ 2 + ‖fderiv ℝ u x (unit 2) - Z x‖ ^ 2) / 2) =
      (∫ x, bx (x 2) * kin₁ u x) - ∑ q ∈ s, en (0, q) * ‖cf (fun y => u (ic y)) (0, q)‖ ^ 2 := by
    rw [int_boxr, integral_congr_ae (g := fun y => (‖D₁ u (ic y)‖ ^ 2 + ‖fderiv ℝ u (ic y) (unit 2) - ∑ q ∈ s, -kz q.2 * cf (fun y => u (ic y)) (0, q) * sY (0, q) y‖ ^ 2) / 2)
      (ae.mono fun y hy => by simp only [(he y hy).2, sub_zero]), integral_div,
      integral_add (sq_int hu.memD) (by exact sq_int ((hu.der _).mem.sub (memLp_comb (fun q => sY_mem (0, q)) _ _))),
      remainder (fun q => sY_mem (0, q)) (hu.der _).mem s (fun _ => hu.cfZ _) (fun p q => (sY_orth _ (0, p) (0, q)).trans (by simp)),
      hu.kin_split, ← add_sub_assoc, sub_div, sum_div]
    --> ⊢ (∫ (a : ℂ × ℝ), ‖D₁ u (ic a)‖ ^ 2 ∂μY + ∫ (x : ℂ × ℝ), ‖(fderiv ℝ u (ic x)) (unit 2)‖ ^ 2 ∂μY) / 2 - ∑ i ∈ s, ‖-↑(kz (0, i).2.2) * cf (fun y => u (ic y)) (0, i)‖ ^ 2 / 2 = (∫ (y : ℂ × ℝ), ‖D₁ u (ic y)‖ ^ 2 ∂μY + ∫ (y : ℂ × ℝ), ‖(fderiv ℝ u (ic y)) (unit 2)‖ ^ 2 ∂μY) / 2 - …
    congr 2; ext q; simp [en, mul_pow]; /-> q : ℕ × ℕ  ⊢ kz q.2 ^ 2 * ‖cf (fun y => u (ic y)) (0, q)‖ ^ 2 / 2 = kz q.2 ^ 2 / 2 * ‖cf (fun y => u (ic y)) (0, q)‖ ^ 2 -/ ring
  have W : Weight fun x : Space => ∑ l ∈ range 10, hyd ‖x - R l‖ := .sum _ fun l _ => hyd_weight _
  have e3 : ∫ y, P.V y * ‖u (ic y) - ∑ q ∈ s, cf (fun y => u (ic y)) (0, q) * bY (0, q) y‖ ^ 2 ∂μY = ∫ x, bx (x 2) * P.V (tr x, x 2) * ‖u x - v x‖ ^ 2 := by
    simp only [mul_assoc, int_boxr]
    --> ⊢ … = ∫ (y : ℂ × ℝ), P.V (tr (ic y), (ic y).ofLp 2) * ‖u (ic y) - v (ic y)‖ ^ 2 ∂μY
    exact integral_congr_ae (ae.mono fun y hy => by simp only [(he y hy).1, tr_ic, ic_two])
  have e4 : ∫ x, bx (x 2) * P.V (tr x, x 2) * ‖u x - v x‖ ^ 2 ≤ (∫ x, (∑ l ∈ range 10, hyd ‖x - R l‖) * ‖u x - v x‖ ^ 2) + P.cst * ∫ x, bx (x 2) * ‖u x - v x‖ ^ 2 := by
    rw [← integral_const_mul, ← integral_add (I W) ((I bx_bd'.weight).const_mul _)]
    --> ⊢ … ≤ ∫ (a : Space), (∑ l ∈ range 10, hyd ‖a - R l‖) * ‖u a - v a‖ ^ 2 + P.cst * (bx (a.ofLp 2) * ‖u a - v a‖ ^ 2)
    refine integral_mono_ae (I (bx_bd'.mul (h.Vbd'.comp co_mp.1)).weight) ((I W).add ((I bx_bd'.weight).const_mul _)) ((ae_all_iff.2 fun l => volume.ae_ne (R l)).mono fun x hx => ?_)
    --> x : Space;  hx : ∀ (i : ℕ), x ≠ R i  ⊢ (fun x => …) x ≤ (fun a => …) x
    simp only [← mul_assoc, ← add_mul]; gcongr
    --> ⊢ bx (x.ofLp 2) * P.V (tr x, x.ofLp 2) ≤ ∑ l ∈ range 10, hyd ‖x - R l‖ + P.cst * bx (x.ofLp 2)
    rcases bx_cases (x 2) with ⟨k, e⟩ | ⟨k, e⟩
    --> k : x.ofLp 2 ∈ Iz;  e : bx (x.ofLp 2) = 1
    · simpa [e] using h.le x hx k
    --> k : x.ofLp 2 ∉ Iz;  e : bx (x.ofLp 2) = 0
    · have b0 (l) (_ : l ∈ range 10) : 0 ≤ bl ‖x - R l‖ := by unfold bl; /-> ⊢ 0 ≤ if ‖x - R l‖ < 0.13 then 1 else 0 -/ positivity
      rw [sum_eq_zero fun l hl => by rw [hyd, le_antisymm ((single_le_sum b0 hl).trans (e ▸ h.balls x)) (b0 l hl), mul_zero]]
      --> ⊢ bx (x.ofLp 2) * P.V (tr x, x.ofLp 2) ≤ 0 + P.cst * bx (x.ofLp 2)
      simp [e]
  rw [e2, e1] at H; rw [e1] at e4
  --> H : … ≤ 6e-2 * ((∫ (x : Space), bx (x.ofLp 2) * kin₁ u x) - ∑ q ∈ s, en (0, q) * ‖cf (fun y => u (ic y)) (0, q)‖ ^ 2) + 45 * (∫ (y : ℂ × ℝ), ‖u (ic y)‖ ^ 2 ∂μY - ∑ q ∈ s, ‖cf (fun y => u (ic y)) (0, q)‖ ^ 2)
  --> e4 : … ≤ … + P.cst * (∫ (y : ℂ × ℝ), ‖u (ic y)‖ ^ 2 ∂μY - ∑ q ∈ s, ‖cf (fun y => u (ic y)) (0, q)‖ ^ 2)
  simp only [add_mul _ (45 + P.cst), sum_add_distrib, mul_assoc (0.06 : ℝ), ← mul_sum]
  --> ⊢ … ≤ … - (6e-2 * ∑ i ∈ s, en (0, i) * ‖cf (fun y => u (ic y)) (0, i)‖ ^ 2 + (45 + P.cst) * ∑ i ∈ s, ‖cf (fun y => u (ic y)) (0, i)‖ ^ 2)
  linarith

theorem hasSum_low (s : Finset (ℕ × ℕ)) (f : Idx → ℝ) : HasSum (fun p : Idx => if p.1 = 0 ∧ p.2 ∈ s then f p else 0) (∑ q ∈ s, f (0, q)) := by
  have := hasSum_sum fun q (_ : q ∈ s) => hasSum_ite_eq ((0, q) : Idx) (f (0, q))
  --> this : HasSum (fun b => ∑ i ∈ s, if b = (0, i) then f (0, i) else 0) (∑ i ∈ s, f (0, i))
  refine this.congr_fun fun ⟨n, q⟩ => ?_
  --> x✝ : ℕ × ℕ × ℕ;  n : ℕ;  q : ℕ × ℕ
  --> ⊢ (if (n, q).1 = 0 ∧ (n, q).2 ∈ s then f (n, q) else 0) = ∑ i ∈ s, if (n, q) = (0, i) then f (0, i) else 0
  by_cases h : n = 0 <;> simp [h]

theorem OK.main (h : P.OK R) (hu : CT u) {M : ℕ} (hM : P.nb ≤ M) {D : ℕ → ℕ → ℕ → ℝ} (hD : ∀ m < M, P.Chan m M (D m))
    {c : Idx → ℂ} (hc : cf (fun y => u (ic y)) = c) {T : ℝ} (hT : HasSum (fun p : Idx => (if M ≤ p.2.1 then 1 else 0) * ‖c p‖ ^ 2) T) :
    (P.μ + P.sh) * (∫ y, ‖u (ic y)‖ ^ 2 ∂μY) - P.sh * ∑ q ∈ range M ×ˢ range M, ‖c (0, q)‖ ^ 2 - |45 + P.cst + P.μ + P.sh| * T ≤
      P.t * (∫ x, bx (x 2) * kin₁ u x) - (∫ y, P.V y * ‖u (ic y)‖ ^ 2 ∂μY) +
        ∑ m ∈ range M, ∑ i ∈ range M, ∑ j ∈ range M, D m i j * (conj (c (0, m, i)) * c (0, m, j)).re := by
  have H := h.high hu (range M ×ˢ range P.nb)
  --> H : ∫ (y : ℂ × ℝ), P.V y * ‖u (ic y) - ∑ q ∈ range M ×ˢ range P.nb, cf (fun y => u (ic y)) (0, q) * bY (0, q) y‖ ^ 2 ∂μY ≤ (6e-2 * ∫ (x : Space), bx (x.ofLp 2) * kin₁ u x) + (45 + P.cst) * ∫ (y : ℂ × ℝ), ‖u (ic y)‖ ^ 2 ∂μY - ∑ q ∈ range M ×ˢ range P.nb, (6e-2 * en (0, q) + (45 + P.cst)) * ‖cf (fun y => u (ic y)) (0, q)‖ ^ 2
  have S0 := parseval hu.mem
  --> S0 : HasSum (fun p => ‖cf (fun y => u (ic y)) p‖ ^ 2) (∫ (y : ℂ × ℝ), ‖u (ic y)‖ ^ 2 ∂μY)
  have K := hu.kin_ge
  --> K : ∀ (s : Finset Idx), ∑ p ∈ s, en p * ‖cf (fun y => u (ic y)) p‖ ^ 2 ≤ ∫ (x : Space), bx (x.ofLp 2) * kin₁ u x
  rw [hc] at H S0 K
  --> H : ∫ (y : ℂ × ℝ), P.V y * ‖u (ic y) - ∑ q ∈ range M ×ˢ range P.nb, c (0, q) * bY (0, q) y‖ ^ 2 ∂μY ≤ … - ∑ q ∈ range M ×ˢ range P.nb, (6e-2 * en (0, q) + (45 + P.cst)) * ‖c (0, q)‖ ^ 2
  --> S0 : HasSum (fun p => ‖c p‖ ^ 2) (∫ (y : ℂ × ℝ), ‖u (ic y)‖ ^ 2 ∂μY)
  --> K : ∀ (s : Finset Idx), ∑ p ∈ s, en p * ‖c p‖ ^ 2 ≤ ∫ (x : Space), bx (x.ofLp 2) * kin₁ u x
  have m0 := memLp_comb (fun q => bY_mem (0, q)) (range M ×ˢ range P.nb) fun q => c (0, q)
  --> m0 : MemLp (fun x => ∑ i ∈ range M ×ˢ range P.nb, c (0, i) * bY (0, i) x) 2 μY
  have m1 := h.Vbd.mul_memLp m0
  --> m1 : MemLp (fun x => ↑(P.V x) * ∑ i ∈ range M ×ˢ range P.nb, c (0, i) * bY (0, i) x) 2 μY
  have S1 := Complex.hasSum_re (parseval_ip m1 hu.mem)
  --> S1 : HasSum (fun x => ((starRingEnd ℂ) (cf (fun x => ↑(P.V x) * ∑ i ∈ range M ×ˢ range P.nb, c (0, i) * bY (0, i) x) x) * cf (fun y => u (ic y)) x).re) (∫ (y : ℂ × ℝ), (starRingEnd ℂ) (↑(P.V y) * ∑ i ∈ range M ×ˢ range P.nb, c (0, i) * bY (0, i) y) * u (ic y) ∂μY).re
  have S2 := congrArg Complex.re (ip_sumr (fun q => bY_mem (0, q)) m1 (range M ×ˢ range P.nb) fun q => c (0, q))
  --> S2 : (∫ (x : ℂ × ℝ), (starRingEnd ℂ) (↑(P.V x) * ∑ i ∈ range M ×ˢ range P.nb, c (0, i) * bY (0, i) x) * ∑ i ∈ range M ×ˢ range P.nb, c (0, i) * bY (0, i) x ∂μY).re = (∑ i ∈ range M ×ˢ range P.nb, c (0, i) * ∫ (x : ℂ × ℝ), (starRingEnd ℂ) (↑(P.V x) * ∑ i ∈ range M ×ˢ range P.nb, c (0, i) * bY (0, i) x) * bY (0, i) x ∂μY).re
  let Y (m : ℕ) (q : ℕ × ℕ) : ℂ := ∑ i ∈ range P.nb, P.vv m q.1 q.2 i * c (0, m, i)
  have hy (p) : cf (fun y => P.V y * ∑ q ∈ range M ×ˢ range P.nb, c (0, q) * bY (0, q) y) p =
      ∑ m ∈ range M, if p.2.1 = m + p.1 then Y m (p.1, p.2.2) else 0 := by
    rw [cf, ip_sumw (fun q => bY_mem (0, q)) h.Vbd (bY_mem _), sum_product]
    --> ⊢ ∑ x ∈ range M, ∑ y ∈ range P.nb, c (0, x, y) * ∫ (x_1 : ℂ × ℝ), (starRingEnd ℂ) (bY p x_1) * (↑(P.V x_1) * bY (0, x, y) x_1) ∂μY = …
    refine sum_congr rfl fun m _ => ?_
    --> m : ℕ;  x✝ : m ∈ range M
    --> ⊢ ∑ y ∈ range P.nb, c (0, m, y) * ∫ (x : ℂ × ℝ), (starRingEnd ℂ) (bY p x) * (↑(P.V x) * bY (0, m, y) x) ∂μY = …
    simp only [h.elem]; /-> ⊢ (∑ x ∈ range P.nb, c (0, m, x) * if p.2.1 = m + p.1 then ↑(P.vv m p.1 p.2.2 x) else 0) = … -/ split_ifs <;> simp [Y, mul_comm]
  obtain ⟨U0, hU⟩ : ∃ U0 : _ → ℂ, ∀ y, ∑ q ∈ range M ×ˢ range P.nb, c (0, q) * bY (0, q) y = U0 y := ⟨_, fun _ => rfl⟩
  --> U0 : ℂ × ℝ → ℂ;  hU : ∀ (y : ℂ × ℝ), ∑ q ∈ range M ×ˢ range P.nb, c (0, q) * bY (0, q) y = U0 y
  simp only [hU] at H m0 m1 S1 S2 hy
  --> H : ∫ (y : ℂ × ℝ), P.V y * ‖u (ic y) - U0 y‖ ^ 2 ∂μY ≤ …;  m0 : MemLp (fun x => U0 x) 2 μY
  --> m1 : MemLp (fun x => ↑(P.V x) * U0 x) 2 μY
  --> S1 : HasSum (fun x => ((starRingEnd ℂ) (cf (fun x => ↑(P.V x) * U0 x) x) * cf (fun y => u (ic y)) x).re) (∫ (y : ℂ × ℝ), (starRingEnd ℂ) (↑(P.V y) * U0 y) * u (ic y) ∂μY).re
  --> S2 : (∫ (x : ℂ × ℝ), (starRingEnd ℂ) (↑(P.V x) * U0 x) * U0 x ∂μY).re = (∑ x ∈ range M ×ˢ range P.nb, c (0, x) * ∫ (x_1 : ℂ × ℝ), (starRingEnd ℂ) (↑(P.V x_1) * U0 x_1) * bY (0, x) x_1 ∂μY).re
  --> hy : ∀ (p : Idx), cf (fun y => ↑(P.V y) * U0 y) p = ∑ m ∈ range M, if p.2.1 = m + p.1 then Y m (p.1, p.2.2) else 0
  have cj (p) : ∫ x, conj (P.V x * U0 x) * bY p x ∂μY = conj (cf (fun y => P.V y * U0 y) p) := ip_conj.symm
  simp only [cj, Complex.re_sum, mul_comm (c _)] at S2
  --> S2 : … = ∑ i ∈ range M ×ˢ range P.nb, ((starRingEnd ℂ) (cf (fun y => ↑(P.V y) * U0 y) (0, i)) * c (0, i)).re
  rw [hc] at S1
  --> S1 : HasSum (fun x => (… * c x).re) …
  generalize cf (fun y => P.V y * U0 y) = y at S1 S2 hy
  --> y : Idx → ℂ;  S1 : HasSum (fun x => ((starRingEnd ℂ) (y x) * c x).re) …
  --> S2 : … = ∑ i ∈ range M ×ˢ range P.nb, ((starRingEnd ℂ) (y (0, i)) * c (0, i)).re
  --> hy : ∀ (p : Idx), y p = ∑ m ∈ range M, if p.2.1 = m + p.1 then Y m (p.1, p.2.2) else 0
  have E : ∫ y, P.V y * ‖u (ic y) - U0 y‖ ^ 2 ∂μY = (∫ y, P.V y * ‖u (ic y)‖ ^ 2 ∂μY) -
      2 * (∫ y, conj (P.V y * U0 y) * u (ic y) ∂μY).re + (∫ y, conj (P.V y * U0 y) * U0 y ∂μY).re := by
    have i := (re_int m1 hu.mem).const_mul 2
    --> i : Integrable (fun x => 2 * ((starRingEnd ℂ) (↑(P.V x) * U0 x) * u (ic x)).re) μY
    have j := h.Vbd'.mul_int (sq_int hu.mem)
    --> j : Integrable (fun x => P.V x * ‖u (ic x)‖ ^ 2) μY
    rw [← ip_re m1 hu.mem, ← ip_re m1 m0, ← integral_const_mul, ← integral_sub j i, ← integral_add (by exact j.sub i) (re_int m1 m0)]
    --> ⊢ … = ∫ (a : ℂ × ℝ), P.V a * ‖u (ic a)‖ ^ 2 - 2 * ((starRingEnd ℂ) (↑(P.V a) * U0 a) * u (ic a)).re + ((starRingEnd ℂ) (↑(P.V a) * U0 a) * U0 a).re ∂μY
    congr 1; ext x; simp [nsq]; /-> x : ℂ × ℝ  ⊢ P.V x * (((u (ic x)).re - (U0 x).re) ^ 2 + ((u (ic x)).im - (U0 x).im) ^ 2) = P.V x * ((u (ic x)).re ^ 2 + (u (ic x)).im ^ 2) - 2 * (P.V x * (U0 x).re * (u (ic x)).re + P.V x * (U0 x).im * (u (ic x)).im) + (P.V x * (U0 x).re * (U0 x).re + P.V x * (U0 x).im * (U0 x).im) -/ ring
  rw [E, S2] at H
  --> H : ∫ (y : ℂ × ℝ), P.V y * ‖u (ic y)‖ ^ 2 ∂μY - 2 * (∫ (y : ℂ × ℝ), (starRingEnd ℂ) (↑(P.V y) * U0 y) * u (ic y) ∂μY).re + ∑ i ∈ range M ×ˢ range P.nb, ((starRingEnd ℂ) (y (0, i)) * c (0, i)).re ≤ …
  have en0 (p : Idx) : 0 ≤ en p * ‖c p‖ ^ 2 := by unfold en; /-> ⊢ 0 ≤ (1500 * ↑p.1 + kz p.2.2 ^ 2 / 2) * ‖c p‖ ^ 2 -/ positivity
  have S3 := (summable_of_sum_le en0 K).hasSum
  --> S3 : HasSum (fun i => en i * ‖c i‖ ^ 2) (∑' (b : Idx), en b * ‖c b‖ ^ 2)
  have K' := mul_le_mul_of_nonneg_left (hasSum_le_of_sum_le S3 K) (sub_nonneg.2 h.t0)
  --> K' : (P.t - 6e-2) * ∑' (b : Idx), en b * ‖c b‖ ^ 2 ≤ (P.t - 6e-2) * ∫ (x : Space), bx (x.ofLp 2) * kin₁ u x
  have w0 (n k) : 0 ≤ P.wt n k := by unfold wt; split_ifs with e; /-> e : n = 0 ∧ k < P.nb  ⊢ 0 ≤ 0 -/ exacts [le_rfl, (one_div_pos.2 (h.pos n k e)).le]
  let lo (p : Idx) := (P.t * en p - P.μ - P.dI) * ‖c p‖ ^ 2 - (conj (y p) * c p).re
  have C (m) (hm : m ∈ range M) : ∃ σ, HasSum (fun p : Idx => if p.2.1 = m + p.1 then P.wt p.1 p.2.2 * ‖Y m (p.1, p.2.2)‖ ^ 2 else 0) σ ∧
      σ ≤ ∑ k ∈ range P.nb, lo (0, m, k) + P.dI * ∑ k ∈ range M, ‖c (0, m, k)‖ ^ 2 + ∑ i ∈ range M, ∑ j ∈ range M, D m i j * (conj (c (0, m, i)) * c (0, m, j)).re := by
    suffices k : ∀ s : Finset (ℕ × ℕ), ∑ q ∈ s, P.wt q.1 q.2 * ‖Y m q‖ ^ 2 ≤ ∑ k ∈ range P.nb, lo (0, m, k) + P.dI * ∑ k ∈ range M, ‖c (0, m, k)‖ ^ 2 + ∑ i ∈ range M, ∑ j ∈ range M, D m i j * (conj (c (0, m, i)) * c (0, m, j)).re by
      --> k : ∀ (s : Finset (ℕ × ℕ)), ∑ q ∈ s, P.wt q.1 q.2 * ‖Y m q‖ ^ 2 ≤ ∑ k ∈ range P.nb, lo (0, m, k) + P.dI * ∑ k ∈ range M, ‖c (0, m, k)‖ ^ 2 + ∑ i ∈ range M, ∑ j ∈ range M, D m i j * ((starRingEnd ℂ) (c (0, m, i)) * c (0, m, j)).re
      have S := (summable_of_sum_le (fun q => mul_nonneg (w0 _ _) (sq_nonneg _)) k).hasSum
      --> S : HasSum (fun q => P.wt q.1 q.2 * ‖Y m q‖ ^ 2) (∑' (b : ℕ × ℕ), P.wt b.1 b.2 * ‖Y m b‖ ^ 2)
      refine ⟨_, (Function.Injective.hasSum_iff (g := fun q : ℕ × ℕ => ((q.1, m + q.1, q.2) : Idx)) (fun p q => by simp [Prod.ext_iff]) ?_).1 (S.congr_fun fun q => by simp), hasSum_le_of_sum_le S k⟩
      --> ⊢ ∀ x ∉ Set.range fun q => (q.1, m + q.1, q.2), (if x.2.1 = m + x.1 then P.wt x.1 x.2.2 * ‖Y m (x.1, x.2.2)‖ ^ 2 else 0) = 0
      exact fun p hp => if_neg fun e => hp ⟨(p.1, p.2.2), by simp [← e]⟩
    intro s
    --> s : Finset (ℕ × ℕ)
    refine (le_of_eq ?_).trans ((add_le_add (hD m (mem_range.1 hm) (fun k => (c (0, m, k)).re) s) (hD m (mem_range.1 hm) (fun k => (c (0, m, k)).im) s)).trans (le_of_eq ?_))
    --> ⊢ ∑ q ∈ s, P.wt q.1 q.2 * ‖Y m q‖ ^ 2 = ∑ q ∈ s, P.wt q.1 q.2 * (∑ i ∈ range P.nb, P.vv m q.1 q.2 i * (c (0, m, i)).re) ^ 2 + ∑ q ∈ s, P.wt q.1 q.2 * (∑ i ∈ range P.nb, P.vv m q.1 q.2 i * (c (0, m, i)).im) ^ 2
    · simp [nsq, Y, mul_add, sum_add_distrib]
    · have k (a b c d a' b' c' d' : ℝ) : a - b + P.dI * c + d + (a' - b' + P.dI * c' + d') = (a + a' - (b + b')) + P.dI * (c + c') + (d + d') := by ring
      rw [k]; simp only [quad, ← sum_add_distrib, ← sum_sub_distrib, nsq]
      congr 1
      · congr 2; ext k
        --> k : ℕ
        --> ⊢ (P.t * (kz k ^ 2 / 2) - P.μ - P.dI) * (c (0, m, k)).re ^ 2 + (P.t * (kz k ^ 2 / 2) - P.μ - P.dI) * (c (0, m, k)).im ^ 2 - ∑ x ∈ range P.nb, ((c (0, m, k)).re * P.vv m 0 k x * (c (0, m, x)).re + (c (0, m, k)).im * P.vv m 0 k x * (c (0, m, x)).im) = lo (0, m, k)
        have : y (0, m, k) = Y m (0, k) := by rw [hy]; /-> ⊢ (∑ m_1 ∈ range M, if (0, m, k).2.1 = m_1 + (0, m, k).1 then Y m_1 ((0, m, k).1, (0, m, k).2.2) else 0) = Y m (0, k) -/ exact (sum_ite_eq _ m _).trans (if_pos hm)
        simp only [lo, this, Y, map_sum, sum_mul, Complex.re_sum, nsq, en]
        --> ⊢ … = (P.t * (1500 * ↑0 + kz k ^ 2 / 2) - P.μ - P.dI) * ((c (0, m, k)).re ^ 2 + (c (0, m, k)).im ^ 2) - ∑ i ∈ range P.nb, ((starRingEnd ℂ) (↑(P.vv m 0 k i) * c (0, m, i)) * c (0, m, k)).re
        refine congrArg₂ _ ?_ ?_
        --> ⊢ (P.t * (kz k ^ 2 / 2) - P.μ - P.dI) * (c (0, m, k)).re ^ 2 + (P.t * (kz k ^ 2 / 2) - P.μ - P.dI) * (c (0, m, k)).im ^ 2 = (P.t * (1500 * ↑0 + kz k ^ 2 / 2) - P.μ - P.dI) * ((c (0, m, k)).re ^ 2 + (c (0, m, k)).im ^ 2)
        · push_cast; /-> ⊢ … = (P.t * (1500 * 0 + kz k ^ 2 / 2) - P.μ - P.dI) * … -/ ring
        --> ⊢ ∑ x ∈ range P.nb, ((c (0, m, k)).re * P.vv m 0 k x * (c (0, m, x)).re + (c (0, m, k)).im * P.vv m 0 k x * (c (0, m, x)).im) = ∑ i ∈ range P.nb, ((starRingEnd ℂ) (↑(P.vv m 0 k i) * c (0, m, i)) * c (0, m, k)).re
        · refine sum_congr rfl fun _ _ => ?_; simp; /-> x✝ : x✝¹ ∈ range P.nb  ⊢ (c (0, m, k)).re * P.vv m 0 k x✝¹ * (c (0, m, x✝¹)).re + (c (0, m, k)).im * P.vv m 0 k x✝¹ * (c (0, m, x✝¹)).im = P.vv m 0 k x✝¹ * (c (0, m, x✝¹)).re * (c (0, m, k)).re + P.vv m 0 k x✝¹ * (c (0, m, x✝¹)).im * (c (0, m, k)).im -/ ring
      --> ⊢ ∑ x ∈ range M, ∑ x_1 ∈ range M, ((c (0, m, x)).re * D m x x_1 * (c (0, m, x_1)).re + (c (0, m, x)).im * D m x x_1 * (c (0, m, x_1)).im) = …
      · refine sum_congr rfl fun _ _ => sum_congr rfl fun _ _ => ?_; simp; /-> x✝² : x✝³ ∈ range M;  x✝ : x✝¹ ∈ range M  ⊢ (c (0, m, x✝³)).re * D m x✝³ x✝¹ * (c (0, m, x✝¹)).re + (c (0, m, x✝³)).im * D m x✝³ x✝¹ * (c (0, m, x✝¹)).im = D m x✝³ x✝¹ * ((c (0, m, x✝³)).re * (c (0, m, x✝¹)).re + (c (0, m, x✝³)).im * (c (0, m, x✝¹)).im) -/ ring
  choose! σ S4 hσ using C
  --> σ : ℕ → ℝ
  --> S4 : ∀ m ∈ range M, HasSum (fun p => if p.2.1 = m + p.1 then P.wt p.1 p.2.2 * ‖Y m (p.1, p.2.2)‖ ^ 2 else 0) (σ m)
  --> hσ : ∀ m ∈ range M, σ m ≤ ∑ k ∈ range P.nb, lo (0, m, k) + P.dI * ∑ k ∈ range M, ‖c (0, m, k)‖ ^ 2 + ∑ i ∈ range M, ∑ j ∈ range M, D m i j * ((starRingEnd ℂ) (c (0, m, i)) * c (0, m, j)).re
  have hσ' := sum_le_sum hσ
  --> hσ' : ∑ i ∈ range M, σ i ≤ ∑ i ∈ range M, (∑ k ∈ range P.nb, lo (0, i, k) + P.dI * ∑ k ∈ range M, ‖c (0, i, k)‖ ^ 2 + ∑ i_1 ∈ range M, ∑ j ∈ range M, D i i_1 j * ((starRingEnd ℂ) (c (0, i, i_1)) * c (0, i, j)).re)
  have L := hasSum_le ?_ (((((S0.mul_left (P.μ + P.sh)).add ((hasSum_low (range M ×ˢ range M) fun p => ‖c p‖ ^ 2).mul_left (P.dI - P.sh))).sub
    (hT.mul_left |45 + P.cst + P.μ + P.sh|)).add (hasSum_low (range M ×ˢ range P.nb) lo)).sub (hasSum_sum S4))
    ((((S3.mul_left (P.t - 0.06)).sub (S0.mul_left (45 + P.cst))).sub (S1.mul_left 2)).add
      (hasSum_low (range M ×ˢ range P.nb) fun p => (conj (y p) * c p).re + (0.06 * en p + (45 + P.cst)) * ‖c p‖ ^ 2))
  · simp only [sum_add_distrib, ← mul_sum, sum_product] at L hσ' H ⊢
    --> hσ' : ∑ i ∈ range M, σ i ≤ ∑ x ∈ range M, ∑ k ∈ range P.nb, lo (0, x, k) + P.dI * ∑ i ∈ range M, ∑ k ∈ range M, ‖c (0, i, k)‖ ^ 2 + ∑ x ∈ range M, ∑ i ∈ range M, ∑ j ∈ range M, D x i j * ((starRingEnd ℂ) (c (0, x, i)) * c (0, x, j)).re
    --> H : … + ∑ x ∈ range M, ∑ y_1 ∈ range P.nb, ((starRingEnd ℂ) (y (0, x, y_1)) * c (0, x, y_1)).re ≤ … - ∑ x ∈ range M, ∑ y ∈ range P.nb, (6e-2 * en (0, x, y) + (45 + P.cst)) * ‖c (0, x, y)‖ ^ 2
    --> ⊢ … - P.sh * ∑ x ∈ range M, ∑ y ∈ range M, ‖c (0, x, y)‖ ^ 2 - |45 + P.cst + P.μ + P.sh| * T ≤ …
    linarith
  rintro ⟨n, m', k⟩
  --> n m' k : ℕ  ⊢ (long)
  have e : (∑ m ∈ range M, if m' = m + n then P.wt n k * ‖Y m (n, k)‖ ^ 2 else 0) = P.wt n k * ‖y (n, m', k)‖ ^ 2 := by
    rw [hy]
    --> ⊢ … = P.wt n k * ‖∑ m ∈ range M, if (n, m', k).2.1 = m + (n, m', k).1 then Y m ((n, m', k).1, (n, m', k).2.2) else 0‖ ^ 2
    by_cases e : n ≤ m'
    --> e : n ≤ m'
    · obtain ⟨m, rfl⟩ := Nat.exists_eq_add_of_le' e
      --> m : ℕ;  e : n ≤ m + n
      --> ⊢ (∑ m_1 ∈ range M, if m + n = m_1 + n then P.wt n k * ‖Y m_1 (n, k)‖ ^ 2 else 0) = P.wt n k * ‖∑ m_1 ∈ range M, if (n, m + n, k).2.1 = m_1 + (n, m + n, k).1 then Y m_1 ((n, m + n, k).1, (n, m + n, k).2.2) else 0‖ ^ 2
      by_cases e : m < M <;> simp [e]
    --> e : ¬n ≤ m'
    · simp [show ∀ m, m' ≠ m + n by omega]
  have y0 : n = 0 → ¬m' < M → y (n, m', k) = 0 := fun a b => by simp [hy, a, b]
  have t1 := mul_nonneg (sub_nonneg.2 h.t0) (en0 (n, m', k))
  --> t1 : 0 ≤ (P.t - 6e-2) * (en (n, m', k) * ‖c (n, m', k)‖ ^ 2)  ⊢ (long)
  have t2 := mul_nonneg (abs_nonneg (45 + P.cst + P.μ + P.sh)) (sq_nonneg ‖c (n, m', k)‖)
  --> t2 : 0 ≤ |45 + P.cst + P.μ + P.sh| * ‖c (n, m', k)‖ ^ 2  ⊢ (long)
  have t3 := mul_le_mul_of_nonneg_right (le_abs_self (45 + P.cst + P.μ + P.sh)) (sq_nonneg ‖c (n, m', k)‖)
  --> t3 : (45 + P.cst + P.μ + P.sh) * ‖c (n, m', k)‖ ^ 2 ≤ |45 + P.cst + P.μ + P.sh| * ‖c (n, m', k)‖ ^ 2
  --> ⊢ (long)
  have am : ¬(n = 0 ∧ k < P.nb) → 2 * (conj (y (n, m', k)) * c (n, m', k)).re ≤ P.eps n k * ‖c (n, m', k)‖ ^ 2 + P.wt n k * ‖y (n, m', k)‖ ^ 2 := fun e => by
    --> e : ¬(n = 0 ∧ k < P.nb)
    --> ⊢ 2 * ((starRingEnd ℂ) (y (n, m', k)) * c (n, m', k)).re ≤ P.eps n k * ‖c (n, m', k)‖ ^ 2 + P.wt n k * ‖y (n, m', k)‖ ^ 2
    have p := h.pos n k e
    --> p : 0 < P.eps n k
    rw [wt, if_neg e, ← sub_nonneg]
    --> ⊢ 0 ≤ P.eps n k * ‖c (n, m', k)‖ ^ 2 + 1 / P.eps n k * ‖y (n, m', k)‖ ^ 2 - …
    refine (div_nonneg (sq_nonneg ‖P.eps n k * c (n, m', k) - y (n, m', k)‖) p.le).trans_eq ?_
    --> ⊢ ‖↑(P.eps n k) * c (n, m', k) - y (n, m', k)‖ ^ 2 / P.eps n k = …
    clear * - p; simp [nsq]; /-> ⊢ ((P.eps n k * (c (n, m', k)).re - (y (n, m', k)).re) ^ 2 + (P.eps n k * (c (n, m', k)).im - (y (n, m', k)).im) ^ 2) / P.eps n k = P.eps n k * ((c (n, m', k)).re ^ 2 + (c (n, m', k)).im ^ 2) + (P.eps n k)⁻¹ * ((y (n, m', k)).re ^ 2 + (y (n, m', k)).im ^ 2) - 2 * ((y (n, m', k)).re * (c (n, m', k)).re + (y (n, m', k)).im * (c (n, m', k)).im) -/ field
  have wz : n = 0 → k < P.nb → P.wt n k = 0 := fun a b => if_pos ⟨a, b⟩
  simp only [e, mem_product, mem_range, lo, ← not_lt (a := m'), ite_not]
  rw [eps] at am; simp only [en] at t1 ⊢
  --> t1 : 0 ≤ (P.t - 6e-2) * ((1500 * ↑n + kz k ^ 2 / 2) * ‖c (n, m', k)‖ ^ 2)
  --> am : ¬(n = 0 ∧ k < P.nb) → … ≤ ((P.t - 6e-2) * (1500 * ↑n + kz k ^ 2 / 2) - 45 - P.cst - P.μ - P.sh - if n = 0 then P.dI else 0) * ‖c (n, m', k)‖ ^ 2 + P.wt n k * ‖y (n, m', k)‖ ^ 2
  --> ⊢ (long)
  generalize y (n, m', k) = yy at *; generalize c (n, m', k) = cc at *; generalize P.wt n k = ww at *
  --> yy : ℂ;  y0 : n = 0 → ¬m' < M → yy = 0;  cc : ℂ
  --> t1 : 0 ≤ (P.t - 6e-2) * ((1500 * ↑n + kz k ^ 2 / 2) * ‖cc‖ ^ 2)
  --> t2 : 0 ≤ |45 + P.cst + P.μ + P.sh| * ‖cc‖ ^ 2
  --> t3 : (45 + P.cst + P.μ + P.sh) * ‖cc‖ ^ 2 ≤ |45 + P.cst + P.μ + P.sh| * ‖cc‖ ^ 2;  ww : ℝ
  --> wz : n = 0 → k < P.nb → ww = 0
  --> e : (∑ m ∈ range M, if m' = m + n then ww * ‖Y m (n, k)‖ ^ 2 else 0) = ww * ‖yy‖ ^ 2
  --> am : ¬(n = 0 ∧ k < P.nb) → 2 * ((starRingEnd ℂ) yy * cc).re ≤ … * ‖cc‖ ^ 2 + ww * ‖yy‖ ^ 2  ⊢ (long)
  have t4 := mul_nonneg h.d0 (sq_nonneg ‖cc‖)
  --> t4 : 0 ≤ P.dI * ‖cc‖ ^ 2  ⊢ (long)
  have t5 := mul_nonneg h.s0 (sq_nonneg ‖cc‖)
  --> t5 : 0 ≤ P.sh * ‖cc‖ ^ 2  ⊢ (long)
  clear * - y0 t1 t2 t3 t4 t5 am wz hM
  by_cases a : n = 0; swap
  --> a : ¬n = 0  ⊢ (long)
  · have := am (by tauto); simp only [a, false_and, if_false] at this ⊢; /-> this : 2 * ((starRingEnd ℂ) yy * cc).re ≤ ((P.t - 6e-2) * (1500 * ↑n + kz k ^ 2 / 2) - 45 - P.cst - P.μ - P.sh - 0) * ‖cc‖ ^ 2 + ww * ‖yy‖ ^ 2  ⊢ (P.μ + P.sh) * ‖cc‖ ^ 2 + (P.dI - P.sh) * 0 - |45 + P.cst + P.μ + P.sh| * ((if m' < M then 0 else 1) * ‖cc‖ ^ 2) + 0 - ww * ‖yy‖ ^ 2 ≤ (P.t - 6e-2) * ((1500 * ↑n + kz k ^ 2 / 2) * ‖cc‖ ^ 2) - (45 + P.cst) * ‖cc‖ ^ 2 - 2 * ((starRingEnd ℂ) yy * cc).re + 0 -/ split_ifs <;> linarith
  --> a : n = 0  ⊢ (long)
  by_cases b : m' < M; swap
  --> b : ¬m' < M  ⊢ (long)
  · simp only [b, y0 a b, false_and, and_false, if_false, map_zero, zero_mul, Complex.zero_re, norm_zero]; /-> ⊢ (P.μ + P.sh) * ‖cc‖ ^ 2 + (P.dI - P.sh) * 0 - |45 + P.cst + P.μ + P.sh| * (1 * ‖cc‖ ^ 2) + 0 - ww * 0 ^ 2 ≤ (P.t - 6e-2) * ((1500 * ↑n + kz k ^ 2 / 2) * ‖cc‖ ^ 2) - (45 + P.cst) * ‖cc‖ ^ 2 - 2 * 0 + 0 -/ linarith
  --> b : m' < M  ⊢ (long)
  by_cases d : k < P.nb
  --> d : k < P.nb  ⊢ (long)
  · simp only [wz a d, a, b, d, d.trans_le hM, and_self, if_true]; linarith
  --> d : ¬k < P.nb  ⊢ (long)
  · have := am (by tauto); simp only [a, b, d, true_and, if_true, if_false] at this ⊢
    --> this : 2 * ((starRingEnd ℂ) yy * cc).re ≤ ((P.t - 6e-2) * (1500 * ↑0 + kz k ^ 2 / 2) - 45 - P.cst - P.μ - P.sh - P.dI) * ‖cc‖ ^ 2 + ww * ‖yy‖ ^ 2
    --> ⊢ ((P.μ + P.sh) * ‖cc‖ ^ 2 + (P.dI - P.sh) * if k < M then ‖cc‖ ^ 2 else 0) - |45 + P.cst + P.μ + P.sh| * (0 * ‖cc‖ ^ 2) + 0 - ww * ‖yy‖ ^ 2 ≤ (P.t - 6e-2) * ((1500 * ↑0 + kz k ^ 2 / 2) * ‖cc‖ ^ 2) - (45 + P.cst) * ‖cc‖ ^ 2 - 2 * ((starRingEnd ℂ) yy * cc).re + 0
    split_ifs
    --> h✝ : k < M  ⊢ (P.μ + P.sh) * ‖cc‖ ^ 2 + (P.dI - P.sh) * ‖cc‖ ^ 2 - … + 0 - ww * ‖yy‖ ^ 2 ≤ …
    · linarith
    --> h✝ : ¬k < M  ⊢ (P.μ + P.sh) * ‖cc‖ ^ 2 + (P.dI - P.sh) * 0 - … + 0 - ww * ‖yy‖ ^ 2 ≤ …
    · linarith
end Pot
end Be
end
end

-- Module Form
section
noncomputable section
namespace Be
open ComplexConjugate Finset
open scoped Nat
set_option maxHeartbeats 400000
variable {α β s x : ℝ}

theorem gauss_fubini {f g : ℂ → ℂ} (hf : Integrable f ν) (hg : Integrable g ν) (hs : 0 < s) :
    ∫ p : ℂ × ℂ, f p.1 * g p.2 * G (1 / s) (p.1 - p.2) ∂ν.prod ν = s / Z0 * ∫ l,
      (∫ w, f w * Complex.exp (-l * conj w + conj l * w) ∂ν) * (∫ w, g w * Complex.exp (l * conj w + -conj l * w) ∂ν) * G s l ∂ν := by
  have h0 : (s : ℂ) ≠ 0 := by exact_mod_cast hs.ne'
  have h1 : (Z0 : ℂ) ≠ 0 := by exact_mod_cast Z0_pos.ne'
  have sw := integral_integral_swap (μ := ν.prod ν) (ν := ν)
    (f := fun (p : ℂ × ℂ) l => Complex.exp ((p.1 - p.2) * conj l + -conj (p.1 - p.2) * l) * (f p.1 * g p.2 * (1 * G s l)))
    (((hf.mul_prod hg).mul_prod ((PG.const 1).int hs)).bdd_mul (c := 1) (by fun_prop) (.of_forall fun q => by
      --> q : (ℂ × ℂ) × ℂ
      --> ⊢ ‖Complex.exp ((q.1.1 - q.1.2) * (starRingEnd ℂ) q.2 + -(starRingEnd ℂ) (q.1.1 - q.1.2) * q.2)‖ ≤ 1
      rw [Complex.norm_exp, Real.exp_le_one_iff]; simp; /-> ⊢ (q.1.1.re - q.1.2.re) * q.2.re + (q.1.1.im - q.1.2.im) * q.2.im + ((q.1.2.re - q.1.1.re) * q.2.re - (-q.1.2.im + q.1.1.im) * q.2.im) ≤ 0 -/ linarith))
  --> sw : ∫ (x : ℂ × ℂ), ∫ (y : ℂ), Complex.exp ((x.1 - x.2) * (starRingEnd ℂ) y + -(starRingEnd ℂ) (x.1 - x.2) * y) * (f x.1 * g x.2 * (1 * G s y)) ∂ν ∂ν.prod ν = ∫ (y : ℂ), ∫ (x : ℂ × ℂ), Complex.exp ((x.1 - x.2) * (starRingEnd ℂ) y + -(starRingEnd ℂ) (x.1 - x.2) * y) * (f x.1 * g x.2 * (1 * G s y)) ∂ν.prod ν ∂ν
  refine Eq.trans ?_ ((congrArg ((s / Z0 : ℂ) * ·) sw).trans ?_)
  --> ⊢ … = ↑s / ↑Z0 * ∫ (x : ℂ × ℂ), ∫ (y : ℂ), Complex.exp ((x.1 - x.2) * (starRingEnd ℂ) y + -(starRingEnd ℂ) (x.1 - x.2) * y) * (f x.1 * g x.2 * (1 * G s y)) ∂ν ∂ν.prod ν
  · rw [← integral_const_mul]; congr 1; ext p
    --> p : ℂ × ℂ
    --> ⊢ … = ↑s / ↑Z0 * ∫ (y : ℂ), Complex.exp ((p.1 - p.2) * (starRingEnd ℂ) y + -(starRingEnd ℂ) (p.1 - p.2) * y) * (f p.1 * g p.2 * (1 * G s y)) ∂ν
    simp only [one_mul, mul_left_comm (Complex.exp _), integral_const_mul, int_gauss hs]
    --> ⊢ … = ↑s / ↑Z0 * (f p.1 * g p.2 * (↑Z0 / ↑s * Complex.exp ((p.1 - p.2) * -(starRingEnd ℂ) (p.1 - p.2) / ↑s)))
    rw [G, show -((1 / s : ℝ) : ℂ) * ((p.1 - p.2) * conj (p.1 - p.2)) = (p.1 - p.2) * -conj (p.1 - p.2) / s by push_cast; /-> ⊢ -(1 / ↑s) * ((p.1 - p.2) * (starRingEnd ℂ) (p.1 - p.2)) = (p.1 - p.2) * -(starRingEnd ℂ) (p.1 - p.2) / ↑s -/ ring]
    --> ⊢ f p.1 * g p.2 * … = ↑s / ↑Z0 * (f p.1 * g p.2 * (↑Z0 / ↑s * Complex.exp ((p.1 - p.2) * -(starRingEnd ℂ) (p.1 - p.2) / ↑s)))
    field_simp
  --> ⊢ ↑s / ↑Z0 * ∫ (y : ℂ), ∫ (x : ℂ × ℂ), Complex.exp ((x.1 - x.2) * (starRingEnd ℂ) y + -(starRingEnd ℂ) (x.1 - x.2) * y) * (f x.1 * g x.2 * (1 * G s y)) ∂ν.prod ν ∂ν = …
  · congr 2; ext l
    --> l : ℂ
    --> ⊢ ∫ (x : ℂ × ℂ), Complex.exp ((x.1 - x.2) * (starRingEnd ℂ) l + -(starRingEnd ℂ) (x.1 - x.2) * l) * (f x.1 * g x.2 * (1 * G s l)) ∂ν.prod ν = …
    rw [← integral_prod_mul, ← integral_mul_const]; congr 1; ext p
    --> p : ℂ × ℂ
    --> ⊢ Complex.exp ((p.1 - p.2) * (starRingEnd ℂ) l + -(starRingEnd ℂ) (p.1 - p.2) * l) * (f p.1 * g p.2 * (1 * G s l)) = f p.1 * Complex.exp (-l * (starRingEnd ℂ) p.1 + (starRingEnd ℂ) l * p.1) * (g p.2 * Complex.exp (l * (starRingEnd ℂ) p.2 + -(starRingEnd ℂ) l * p.2)) * G s l
    rw [show (p.1 - p.2) * conj l + -conj (p.1 - p.2) * l = (-l * conj p.1 + conj l * p.1) + (l * conj p.2 + -conj l * p.2) by
      rw [map_sub]; ring, Complex.exp_add]
    --> ⊢ … * … * (f p.1 * g p.2 * (1 * G s l)) = f p.1 * Complex.exp (-l * (starRingEnd ℂ) p.1 + (starRingEnd ℂ) l * p.1) * (g p.2 * Complex.exp (l * (starRingEnd ℂ) p.2 + -(starRingEnd ℂ) l * p.2)) * G s l
    ring

theorem polar {F : ℂ → ℂ} (h : ℝ → ℝ) (p q : ℕ)
    (H : ∀ y : ℝ, 0 < y → ∀ u : ℂ, conj u * u = 1 → F (y * u) = h (y ^ 2) * (conj u ^ p * u ^ q)) :
    ∫ l, F l ∂ν = if p = q then ((Z0 * ∫ x in Set.Ioi 0, h x : ℝ) : ℂ) else 0 := by
  have A : ∫ t in Set.Ioo (-Real.pi) Real.pi, Complex.exp ((q - p) * Complex.I * t) = if p = q then (2 * Real.pi : ℂ) else 0 := by
    rw [← integral_Ioc_eq_integral_Ioo, ← intervalIntegral.integral_of_le (by linarith [Real.pi_pos])]
    --> ⊢ ∫ (x : ℝ) in -Real.pi..Real.pi, Complex.exp ((↑q - ↑p) * Complex.I * ↑x) = if p = q then 2 * ↑Real.pi else 0
    split_ifs with e
    --> e : p = q  ⊢ ∫ (x : ℝ) in -Real.pi..Real.pi, Complex.exp ((↑q - ↑p) * Complex.I * ↑x) = 2 * ↑Real.pi
    · simp [e]; /-> ⊢ ↑Real.pi + ↑Real.pi = 2 * ↑Real.pi -/ ring
    --> e : ¬p = q  ⊢ ∫ (x : ℝ) in -Real.pi..Real.pi, Complex.exp ((↑q - ↑p) * Complex.I * ↑x) = 0
    · rw [integral_exp_mul_complex (by simp [sub_eq_zero, Ne.symm e]), div_eq_zero_iff, sub_eq_zero, Complex.exp_eq_exp_iff_exists_int]
      --> ⊢ (∃ n, (↑q - ↑p) * Complex.I * ↑Real.pi = (↑q - ↑p) * Complex.I * ↑(-Real.pi) + ↑n * (2 * ↑Real.pi * Complex.I)) ∨ (↑q - ↑p) * Complex.I = 0
      exact .inl ⟨q - p, by push_cast; /-> ⊢ (↑q - ↑p) * Complex.I * ↑Real.pi = (↑q - ↑p) * Complex.I * -↑Real.pi + (↑q - ↑p) * (2 * ↑Real.pi * Complex.I) -/ ring⟩
  have R : ∫ x in Set.Ioi 0, h x = 2 * ∫ y in Set.Ioi 0, y * h (y ^ 2) := by
    rw [← integral_comp_rpow_Ioi_of_pos (g := h) two_pos, ← integral_const_mul]; congr 1; ext y; /-> y : ℝ  ⊢ (2 * y ^ (2 - 1)) • h (y ^ 2) = 2 * (y * h (y ^ 2)) -/ norm_num [mul_assoc]
  rw [int_ν, ← Complex.integral_comp_polarCoord_symm, setIntegral_congr_fun polarCoord.open_target.measurableSet
    (g := fun z : ℝ × ℝ => ((z.1 * h (z.1 ^ 2) : ℝ) : ℂ) * Complex.exp ((q - p) * Complex.I * z.2))]
  --> ⊢ (∫ (x : ℝ × ℝ) in polarCoord.target, ↑(x.1 * h (x.1 ^ 2)) * Complex.exp ((↑q - ↑p) * Complex.I * ↑x.2) ∂volume) / 750 = …
  · rw [polarCoord_target, Measure.volume_eq_prod, setIntegral_prod_mul (fun y : ℝ => ((y * h (y ^ 2) : ℝ) : ℂ))
      (fun t : ℝ => Complex.exp ((q - p) * Complex.I * t)), A, integral_complex_ofReal, R, Z0]
    --> ⊢ (↑(∫ (x : ℝ) in Set.Ioi 0, x * h (x ^ 2) ∂volume) * if p = q then 2 * ↑Real.pi else 0) / 750 = if p = q then ↑(Real.pi / 750 * (2 * ∫ (y : ℝ) in Set.Ioi 0, y * h (y ^ 2))) else 0
    split_ifs <;> push_cast <;> ring
  --> ⊢ Set.EqOn (fun p => p.1 • F (↑Complex.polarCoord.symm p)) (fun z => ↑(z.1 * h (z.1 ^ 2)) * Complex.exp ((↑q - ↑p) * Complex.I * ↑z.2)) polarCoord.target
  · intro z hz
    --> z : ℝ × ℝ;  hz : z ∈ polarCoord.target
    --> ⊢ (fun p => p.1 • F (↑Complex.polarCoord.symm p)) z = (fun z => ↑(z.1 * h (z.1 ^ 2)) * Complex.exp ((↑q - ↑p) * Complex.I * ↑z.2)) z
    have e : (Real.cos z.2 + Real.sin z.2 * Complex.I : ℂ) = Complex.exp (z.2 * Complex.I) := by simp [Complex.exp_mul_I]
    simp only [Complex.polarCoord_symm_apply, e]
    --> ⊢ z.1 • F (↑z.1 * Complex.exp (↑z.2 * Complex.I)) = …
    rw [H _ hz.1 _ (by simp [← Complex.exp_conj, ← Complex.exp_add])]
    --> ⊢ z.1 • (↑(h (z.1 ^ 2)) * ((starRingEnd ℂ) (Complex.exp (↑z.2 * Complex.I)) ^ p * Complex.exp (↑z.2 * Complex.I) ^ q)) = …
    simp only [← Complex.exp_conj, ← Complex.exp_nat_mul, ← Complex.exp_add]
    --> ⊢ z.1 • (↑(h (z.1 ^ 2)) * Complex.exp (↑p * (starRingEnd ℂ) (↑z.2 * Complex.I) + ↑q * (↑z.2 * Complex.I))) = …
    simp [mul_assoc]; left; left; /-> ⊢ Complex.exp (-(↑p * (↑z.2 * Complex.I)) + ↑q * (↑z.2 * Complex.I)) = Complex.exp ((↑q - ↑p) * (Complex.I * ↑z.2)) -/ ring_nf

def fp (α : ℝ) (a c : ℕ) (x : ℝ) : ℝ := Real.exp (-x / α) / α * Hp (1 / α) (√x / α) (-√x / α) a c
def mo (α : ℝ) (a c : ℕ) (w : ℂ) : ℂ := conj w ^ a * w ^ c * G α w
theorem mo_int (hα : 0 < α) (a c) : Integrable (mo α a c) ν := ((PG.cj.pow a).mul (PG.id.pow c)).int hα
theorem Hp_real (t u v : ℝ) (a c) : ((Hp t u v a c : ℝ) : ℂ) = Hp (t : ℂ) u v a c := Hp_map t u v Complex.ofRealHom a c

theorem pair_gauss (hα : 0 < α) (hβ : 0 < β) (hs : 0 < s) (a b c d : ℕ) :
    ∫ p : ℂ × ℂ, mo α a c p.1 * mo β b d p.2 * G (1 / s) (p.1 - p.2) ∂ν.prod ν =
      if a + b = c + d then ((s * Z0 ^ 2 * ∫ x in Set.Ioi 0, Real.exp (-s * x) * (fp α a c x * fp β d b x) : ℝ) : ℂ) else 0 := by
  have h1 : (Z0 : ℂ) ≠ 0 := by exact_mod_cast Z0_pos.ne'
  rw [gauss_fubini (mo_int hα a c) (mo_int hβ b d) hs]
  --> ⊢ ↑s / ↑Z0 * ∫ (l : ℂ), ((∫ (w : ℂ), mo α a c w * Complex.exp (-l * (starRingEnd ℂ) w + (starRingEnd ℂ) l * w) ∂ν) * ∫ (w : ℂ), mo β b d w * Complex.exp (l * (starRingEnd ℂ) w + -(starRingEnd ℂ) l * w) ∂ν) * G s l ∂ν = …
  simp only [mo, mul_right_comm _ (G _ _), int_mono hα, int_mono hβ]
  --> ⊢ ↑s / ↑Z0 * ∫ (l : ℂ), ↑Z0 / ↑α * Complex.exp (-l * (starRingEnd ℂ) l / ↑α) * Hp (1 / ↑α) ((starRingEnd ℂ) l / ↑α) (-l / ↑α) a c * (↑Z0 / ↑β * Complex.exp (l * -(starRingEnd ℂ) l / ↑β) * Hp (1 / ↑β) (-(starRingEnd ℂ) l / ↑β) (l / ↑β) b d) * G s l ∂ν = …
  rw [polar (fun x => Z0 ^ 2 * (Real.exp (-s * x) * (fp α a c x * fp β d b x))) (a + b) (c + d)]
  --> ⊢ (↑s / ↑Z0 * if a + b = c + d then ↑(Z0 * ∫ (x : ℝ) in Set.Ioi 0, Z0 ^ 2 * (Real.exp (-s * x) * (fp α a c x * fp β d b x))) else 0) = …
  · split_ifs
    --> h✝ : a + b = c + d  ⊢ ↑s / ↑Z0 * … = …
    · rw [integral_const_mul]; push_cast; /-> ⊢ ↑s / ↑Z0 * (↑Z0 * (↑Z0 ^ 2 * ↑(∫ (a_1 : ℝ) in Set.Ioi 0, Real.exp (-s * a_1) * (fp α a c a_1 * fp β d b a_1)))) = ↑s * ↑Z0 ^ 2 * ↑(∫ (a_1 : ℝ) in Set.Ioi 0, Real.exp (-s * a_1) * (fp α a c a_1 * fp β d b a_1)) -/ field_simp
    --> h✝ : ¬a + b = c + d  ⊢ ↑s / ↑Z0 * 0 = 0
    · simp
  · intro y hy u hu
    --> y : ℝ;  hy : 0 < y;  u : ℂ;  hu : (starRingEnd ℂ) u * u = 1
    --> ⊢ ↑Z0 / ↑α * Complex.exp (-(↑y * u) * (starRingEnd ℂ) (↑y * u) / ↑α) * Hp (1 / ↑α) ((starRingEnd ℂ) (↑y * u) / ↑α) (-(↑y * u) / ↑α) a c * (↑Z0 / ↑β * Complex.exp (↑y * u * -(starRingEnd ℂ) (↑y * u) / ↑β) * Hp (1 / ↑β) (-(starRingEnd ℂ) (↑y * u) / ↑β) (↑y * u / ↑β) b d) * G s (↑y * u) = ↑(Z0 ^ 2 * (Real.exp (-s * y ^ 2) * (fp α a c (y ^ 2) * fp β d b (y ^ 2)))) * ((starRingEnd ℂ) u ^ (a + b) * u ^ (c + d))
    have e1 := Hp_hom (1 / α : ℂ) (y / α) (-y / α) _ _ hu a c
    --> e1 : Hp (1 / ↑α) ((starRingEnd ℂ) u * (↑y / ↑α)) (u * (-↑y / ↑α)) a c = (starRingEnd ℂ) u ^ a * u ^ c * Hp (1 / ↑α) (↑y / ↑α) (-↑y / ↑α) a c
    have e2 := Hp_hom (1 / β : ℂ) (-y / β) (y / β) _ _ hu b d
    --> e2 : Hp (1 / ↑β) ((starRingEnd ℂ) u * (-↑y / ↑β)) (u * (↑y / ↑β)) b d = (starRingEnd ℂ) u ^ b * u ^ d * Hp (1 / ↑β) (-↑y / ↑β) (↑y / ↑β) b d
    rw [Hp_symm _ (-y / β : ℂ)] at e2
    --> e2 : … = (starRingEnd ℂ) u ^ b * u ^ d * Hp (1 / ↑β) (↑y / ↑β) (-↑y / ↑β) d b
    simp only [fp, Real.sqrt_sq hy.le, G, map_mul, Complex.conj_ofReal]
    rw [show y * conj u / α = conj u * (y / α) by ring, show -(y * u) / α = u * (-y / α) by ring, e1,
      show -(y * conj u) / β = conj u * (-y / β) by ring, show y * u / β = u * (y / β) by ring, e2,
      show -(y * u) * (y * conj u) = -y ^ 2 by grind, show y * u * -(y * conj u) = -y ^ 2 by grind, show y * u * (y * conj u) = y ^ 2 by grind]
    push_cast [Hp_real]; ring

def cfp (α : ℝ) (a c i : ℕ) : ℝ := c.choose i * a.choose i * i ! * (-1) ^ (c - i) / α ^ (a + c - i + 1)
theorem fp_sum (a c : ℕ) : fp α a c x = ∑ i ∈ range (c + 1), cfp α a c i * √x ^ (a + c - 2 * i) * Real.exp (-x / α) := by
  rw [fp, Hp_sum, mul_sum]; refine sum_congr rfl fun i hi => ?_
  --> i : ℕ;  hi : i ∈ range (c + 1)
  --> ⊢ Real.exp (-x / α) / α * (↑(c.choose i) * (↑(a.descFactorial i) * (1 / α) ^ i * (√x / α) ^ (a - i) * (-√x / α) ^ (c - i))) = …
  rw [cfp, Nat.descFactorial_eq_factorial_mul_choose]
  --> ⊢ Real.exp (-x / α) / α * (↑(c.choose i) * (↑(i ! * a.choose i) * (1 / α) ^ i * (√x / α) ^ (a - i) * (-√x / α) ^ (c - i))) = ↑(c.choose i) * ↑(a.choose i) * ↑i ! * (-1) ^ (c - i) / α ^ (a + c - i + 1) * √x ^ (a + c - 2 * i) * Real.exp (-x / α)
  rcases lt_or_ge a i with h | h
  --> h : a < i
  · simp [Nat.choose_eq_zero_of_lt h]
  --> h : i ≤ a
  rw [show a + c - 2 * i = (a - i) + (c - i) by grind, show a + c - i = (a - i) + (c - i) + i by grind]
  --> ⊢ … = … / α ^ (a - i + (c - i) + i + 1) * √x ^ (a - i + (c - i)) * Real.exp (-x / α)
  push_cast; rw [div_pow (-√x), neg_pow]; /-> ⊢ Real.exp (-x / α) / α * (↑(c.choose i) * (↑i ! * ↑(a.choose i) * (1 / α) ^ i * (√x / α) ^ (a - i) * ((-1) ^ (c - i) * √x ^ (c - i) / α ^ (c - i)))) = … -/ ring

theorem fp_mul (hx : 0 ≤ x) {a b c d : ℕ} (h : a + b = c + d) : fp α a c x * fp β d b x =
    ∑ i ∈ range (c + 1), ∑ j ∈ range (b + 1), cfp α a c i * cfp β d b j * (x ^ (a + b - i - j) * Real.exp (-(1 / α + 1 / β) * x)) := by
  rw [fp_sum, fp_sum, sum_mul_sum]; refine sum_congr rfl fun i hi => sum_congr rfl fun j hj => ?_
  --> i : ℕ;  hi : i ∈ range (c + 1);  j : ℕ;  hj : j ∈ range (b + 1)
  --> ⊢ cfp α a c i * √x ^ (a + c - 2 * i) * Real.exp (-x / α) * (cfp β d b j * √x ^ (d + b - 2 * j) * Real.exp (-x / β)) = …
  rcases lt_or_ge a i with h1 | h1
  --> h1 : a < i
  · simp [cfp, Nat.choose_eq_zero_of_lt h1]
  --> h1 : i ≤ a
  rcases lt_or_ge d j with h2 | h2
  --> h2 : d < j
  · simp [cfp, Nat.choose_eq_zero_of_lt h2]
  --> h2 : j ≤ d
  have : x ^ (a + b - i - j) = √x ^ (a + c - 2 * i) * √x ^ (d + b - 2 * j) := by
    rw [← pow_add, show a + c - 2 * i + (d + b - 2 * j) = 2 * (a + b - i - j) by grind, pow_mul, Real.sq_sqrt hx]
  rw [this, show -(1 / α + 1 / β) * x = -x / α + -x / β by ring, Real.exp_add]; /-> ⊢ … = cfp α a c i * cfp β d b j * (√x ^ (a + c - 2 * i) * √x ^ (d + b - 2 * j) * (Real.exp (-x / α) * Real.exp (-x / β))) -/ ring

theorem int_pe (hs : 0 < s) (n : ℕ) : ∫ x in Set.Ioi 0, x ^ n * Real.exp (-s * x) = n ! / s ^ (n + 1) := by
  have := Real.integral_rpow_mul_exp_neg_mul_Ioi (a := n + 1) (by positivity) hs
  rw [Real.Gamma_nat_eq_factorial, add_sub_cancel_right] at this
  norm_cast at this
  simp only [neg_mul, this]; ring
theorem pe_int (hs : 0 < s) (n : ℕ) : Integrable (fun x => x ^ n * Real.exp (-s * x)) (volume.restrict (Set.Ioi 0)) :=
  .of_integral_ne_zero (by rw [int_pe hs]; /-> ⊢ ↑n ! / s ^ (n + 1) ≠ 0 -/ positivity)

/-- A bounded weight on the half line. -/
structure Wt (l : ℝ → ℝ) : Prop where
  meas : Measurable l
  bd : ∃ C, ∀ x > 0, |l x| ≤ C
theorem Wt.int {l f : ℝ → ℝ} (h : Wt l) (hf : Integrable f (volume.restrict (Set.Ioi 0))) :
    Integrable (fun x => l x * f x) (volume.restrict (Set.Ioi 0)) :=
  hf.bdd_mul h.1.aestronglyMeasurable (ae_restrict_of_forall_mem measurableSet_Ioi h.2.choose_spec)
theorem Wt.const (c : ℝ) : Wt fun _ => c := ⟨measurable_const, |c|, by simp⟩
theorem Wt.exp (hs : 0 ≤ s) : Wt fun x => Real.exp (-s * x) := ⟨by fun_prop, 1, fun x hx => by simp; /-> ⊢ 0 ≤ s * x -/ positivity⟩

theorem int_fp {l : ℝ → ℝ} (hl : Wt l) (hα : 0 < α) (hβ : 0 < β) {a b c d : ℕ} (h : a + b = c + d) :
    ∫ x in Set.Ioi 0, l x * (fp α a c x * fp β d b x) = ∑ i ∈ range (c + 1), ∑ j ∈ range (b + 1),
      cfp α a c i * cfp β d b j * ∫ x in Set.Ioi 0, l x * (x ^ (a + b - i - j) * Real.exp (-(1 / α + 1 / β) * x)) := by
  have I (k : ℝ) (n) := (hl.int (pe_int (s := 1 / α + 1 / β) (by positivity) n)).const_mul k
  --> I : ∀ (k : ℝ) (n : ℕ), Integrable (fun x => k * (l x * (x ^ n * Real.exp (-(1 / α + 1 / β) * x)))) (volume.restrict (Set.Ioi 0))
  simp only [← integral_const_mul, ← integral_finsetSum _ fun _ _ => I _ _]
  --> ⊢ … = ∑ x ∈ range (c + 1), ∫ (a_1 : ℝ) in Set.Ioi 0, ∑ i ∈ range (b + 1), cfp α a c x * cfp β d b i * (l a_1 * (a_1 ^ (a + b - x - i) * Real.exp (-(1 / α + 1 / β) * a_1)))
  rw [← integral_finsetSum _ fun _ _ => integrable_finsetSum _ fun _ _ => I _ _]
  --> ⊢ … = ∫ (a_1 : ℝ) in Set.Ioi 0, ∑ i ∈ range (c + 1), ∑ i_1 ∈ range (b + 1), cfp α a c i * cfp β d b i_1 * (l a_1 * (a_1 ^ (a + b - i - i_1) * Real.exp (-(1 / α + 1 / β) * a_1)))
  refine setIntegral_congr_fun measurableSet_Ioi fun x hx => ?_
  --> x : ℝ;  hx : x ∈ Set.Ioi 0
  --> ⊢ l x * (fp α a c x * fp β d b x) = ∑ i ∈ range (c + 1), ∑ i_1 ∈ range (b + 1), cfp α a c i * cfp β d b i_1 * (l x * (x ^ (a + b - i - i_1) * Real.exp (-(1 / α + 1 / β) * x)))
  simp only [fp_mul (le_of_lt hx) h, mul_sum, mul_left_comm (l x) (_ * _)]

def ff (x : ℝ) (a c : ℕ) : ℝ := fp 1 a c x / (√(a ! : ℝ) * √(c ! : ℝ))
def kk (x : ℝ) (a b c d : ℕ) : ℝ := if a + b = c + d then ff x a c * ff x d b else 0

theorem kk_int (a b c d) : Integrable (fun x => kk x a b c d) (volume.restrict (Set.Ioi 0)) := by
  unfold kk; split_ifs with h
  --> h : a + b = c + d  ⊢ Integrable (fun x => ff x a c * ff x d b) (volume.restrict (Set.Ioi 0))
  · simp only [ff, div_mul_div_comm]
    --> ⊢ Integrable (fun x => fp 1 a c x * fp 1 d b x / (√↑a ! * √↑c ! * (√↑d ! * √↑b !))) (volume.restrict (Set.Ioi 0))
    refine Integrable.div_const (IntegrableOn.congr_fun ?_ (fun x hx => (fp_mul (le_of_lt hx) h).symm) measurableSet_Ioi) _
    --> ⊢ IntegrableOn (fun x => ∑ i ∈ range (c + 1), ∑ j ∈ range (b + 1), cfp 1 a c i * cfp 1 d b j * (x ^ (a + b - i - j) * Real.exp (-(1 / 1 + 1 / 1) * x))) (fun x => Real.lt✝ 0 x) volume
    exact integrable_finsetSum _ fun _ _ => integrable_finsetSum _ fun _ _ => (pe_int (by norm_num) _).const_mul _
  --> h : ¬a + b = c + d  ⊢ Integrable (fun x => 0) (volume.restrict (Set.Ioi 0))
  · simp
theorem ff2_int (a c) : Integrable (fun x => ff x a c ^ 2) (volume.restrict (Set.Ioi 0)) := by
  simpa [kk, add_comm, sq] using kk_int a c c a

theorem Hp_neg (t u v : ℝ) (a c) : Hp t u (-v) a c = (-1) ^ c * Hp (-t) u v a c := by
  induction c generalizing a <;> simp [Hp, *]; /-> a✝ : ∀ (a : ℕ), Hp t u (-v) a n✝ = (-1) ^ n✝ * Hp (-t) u v a n✝  ⊢ -(v * ((-1) ^ n✝ * Hp (-t) u v a n✝)) + t * ↑a * ((-1) ^ n✝ * Hp (-t) u v (a - 1) n✝) = (-1) ^ (n✝ + 1) * (v * Hp (-t) u v a n✝ + -(t * ↑a * Hp (-t) u v (a - 1) n✝)) -/ ring
theorem fp_one (a c) : fp 1 a c x = (-1) ^ c * Real.exp (-x) * Hp (-1) √x √x a c := by simp [fp, Hp_neg]; /-> ⊢ Real.exp (-x) * ((-1) ^ c * Hp (-1) (√x) (√x) a c) = (-1) ^ c * Real.exp (-x) * Hp (-1) (√x) (√x) a c -/ ring
theorem ff_symm (x a c) : ff x c a = (-1) ^ (a + c) * ff x a c := by
  rw [ff, ff, fp_one, fp_one, Hp_symm]
  --> ⊢ (-1) ^ a * Real.exp (-x) * Hp (-1) (√x) (√x) a c / (√↑c ! * √↑a !) = (-1) ^ (a + c) * ((-1) ^ c * Real.exp (-x) * Hp (-1) (√x) (√x) a c / (√↑a ! * √↑c !))
  rcases neg_one_pow_eq_or ℝ c with h | h <;> rw [pow_add, h] <;> ring
theorem ff_sq_symm (x a c) : ff x c a ^ 2 = ff x a c ^ 2 := by
  rw [ff_symm x a c]; /-> ⊢ ((-1) ^ (a + c) * ff x a c) ^ 2 = ff x a c ^ 2 -/ rcases neg_one_pow_eq_or ℝ (a + c) with h | h <;> rw [h] <;> ring
theorem kk_symm (x a b c d) : kk x c d a b = kk x a b c d := by
  simp only [kk, eq_comm (a := c + d)]; split_ifs with h
  --> h : a + b = c + d  ⊢ ff x c a * ff x b d = ff x a c * ff x d b
  · rw [ff_symm x a c, ff_symm x d b, mul_mul_mul_comm, ← pow_add, Even.neg_one_pow ⟨a + b, by omega⟩, one_mul]
  --> h : ¬a + b = c + d  ⊢ 0 = 0
  · rfl

theorem ee_pair (hs : 0 < s) (a b c d : ℕ) :
    ∫ p : ℂ × ℂ, conj (ee 0 a p.1 * ee 0 b p.2) * (G (1 / s) (p.1 - p.2) * (ee 0 c p.1 * ee 0 d p.2)) ∂ν.prod ν =
      (s * ∫ x in Set.Ioi 0, Real.exp (-s * x) * kk x a b c d : ℝ) := by
  trans (nc 0 a * nc 0 b * nc 0 c * nc 0 d : ℝ) * ∫ p : ℂ × ℂ, mo 1 a c p.1 * mo 1 b d p.2 * G (1 / s) (p.1 - p.2) ∂ν.prod ν
  --> ⊢ … = ↑(nc 0 a * nc 0 b * nc 0 c * nc 0 d) * ∫ (p : ℂ × ℂ), mo 1 a c p.1 * mo 1 b d p.2 * G (1 / s) (p.1 - p.2) ∂ν.prod ν
  · rw [← integral_const_mul]; congr 1; ext p
    --> p : ℂ × ℂ  ⊢ … = … * (mo 1 a c p.1 * mo 1 b d p.2 * G (1 / s) (p.1 - p.2))
    simp only [map_mul, ee_conj]; simp only [ee, hh_0l, hh_0r, mo, G_half]; push_cast; ring
  --> ⊢ ↑(nc 0 a * nc 0 b * nc 0 c * nc 0 d) * ∫ (p : ℂ × ℂ), mo 1 a c p.1 * mo 1 b d p.2 * G (1 / s) (p.1 - p.2) ∂ν.prod ν = …
  rw [pair_gauss one_pos one_pos hs]; unfold kk; split_ifs
  --> h✝ : a + b = c + d
  --> ⊢ … * ↑(s * Z0 ^ 2 * ∫ (x : ℝ) in Set.Ioi 0, Real.exp (-s * x) * (fp 1 a c x * fp 1 d b x)) = ↑(s * ∫ (x : ℝ) in Set.Ioi 0, Real.exp (-s * x) * (ff x a c * ff x d b))
  · rw [← Complex.ofReal_mul]; congr 1
    --> ⊢ nc 0 a * nc 0 b * nc 0 c * nc 0 d * … = s * …
    simp only [ff, div_mul_div_comm]; simp only [← mul_div_assoc, integral_div, nc]
    --> ⊢ (√Z0 * √↑0! * √↑a !)⁻¹ * (√Z0 * √↑0! * √↑b !)⁻¹ * (√Z0 * √↑0! * √↑c !)⁻¹ * (√Z0 * √↑0! * √↑d !)⁻¹ * … = (s * ∫ (a_1 : ℝ) in Set.Ioi 0, Real.exp (-s * a_1) * (fp 1 a c a_1 * fp 1 d b a_1)) / (√↑a ! * √↑c ! * (√↑d ! * √↑b !))
    have := Z0_pos
    --> this : 0 < Z0
    rw [show Z0 ^ 2 = (√Z0 ^ 2) ^ 2 by rw [Real.sq_sqrt this.le]]
    --> ⊢ … * (s * (√Z0 ^ 2) ^ 2 * …) = …
    generalize (∫ x in Set.Ioi (0:ℝ), _ : ℝ) = I
    --> I : ℝ  ⊢ … * (s * (√Z0 ^ 2) ^ 2 * I) = s * I / (√↑a ! * √↑c ! * (√↑d ! * √↑b !))
    simp only [Nat.factorial_zero, Nat.cast_one, Real.sqrt_one]; /-> ⊢ (√Z0 * 1 * √↑a !)⁻¹ * (√Z0 * 1 * √↑b !)⁻¹ * (√Z0 * 1 * √↑c !)⁻¹ * (√Z0 * 1 * √↑d !)⁻¹ * (s * (√Z0 ^ 2) ^ 2 * I) = … -/ field_simp
  --> h✝ : ¬a + b = c + d
  --> ⊢ ↑(nc 0 a * nc 0 b * nc 0 c * nc 0 d) * 0 = ↑(s * ∫ (x : ℝ) in Set.Ioi 0, Real.exp (-s * x) * 0)
  · simp

def uu (a b : ℕ) : ℝ := √((a + b)! / 2 ^ (a + b + 1)) / (√(a ! : ℝ) * √(b ! : ℝ))
theorem contact (a b c d : ℕ) : ∫ x in Set.Ioi 0, kk x a b c d = if a + b = c + d then uu a b * uu c d else 0 := by
  unfold kk; split_ifs with h; swap
  --> h : ¬a + b = c + d  ⊢ ∫ (x : ℝ) in Set.Ioi 0, 0 = 0
  · simp
  --> h : a + b = c + d  ⊢ ∫ (x : ℝ) in Set.Ioi 0, ff x a c * ff x d b = uu a b * uu c d
  have J (a c b d : ℕ) : ∫ w, hh a c w * hh b d w * G 2 w ∂ν = (-1) ^ (a + c) * ∫ w, hh (b + a) (d + c) w * w ^ 0 * G 2 w ∂ν := by
    induction c generalizing d with
    | zero =>
      --> h : a✝ + b✝ = c + d✝
      --> ⊢ ∫ (w : ℂ), hh a 0 w * hh b d w * G 2 w ∂ν = (-1) ^ (a + 0) * ∫ (w : ℂ), hh (b + a) (d + 0) w * w ^ 0 * G 2 w ∂ν
      induction a generalizing b with
      --> h : a + b✝ = c + d✝
      --> ⊢ ∫ (w : ℂ), hh 0 0 w * hh b d w * G 2 w ∂ν = (-1) ^ (0 + 0) * ∫ (w : ℂ), hh (b + 0) (d + 0) w * w ^ 0 * G 2 w ∂ν
      | zero => simp [hh_0l]
      | succ a ih =>
        --> ih : ∀ (b : ℕ), ∫ (w : ℂ), hh a 0 w * hh b d w * G 2 w ∂ν = (-1) ^ (a + 0) * ∫ (w : ℂ), hh (b + a) (d + 0) w * w ^ 0 * G 2 w ∂ν
        --> ⊢ ∫ (w : ℂ), hh (a + 1) 0 w * hh b d w * G 2 w ∂ν = (-1) ^ (a + 1 + 0) * ∫ (w : ℂ), hh (b + (a + 1)) (d + 0) w * w ^ 0 * G 2 w ∂ν
        trans -∫ w, hh a 0 w * hh (b + 1) d w * G 2 w ∂ν
        --> ⊢ ∫ (w : ℂ), hh (a + 1) 0 w * hh b d w * G 2 w ∂ν = -∫ (w : ℂ), hh a 0 w * hh (b + 1) d w * G 2 w ∂ν
        · rw [(Wd.hh b d).adj1 two_pos, ← integral_neg]; congr 1; ext w; rw [hh_l]; push_cast; /-> w : ℂ  ⊢ hh a 0 w * (↑d * hh b (d - 1) w + (1 - 2) * (starRingEnd ℂ) w * hh b d w) * G 2 w = -(hh a 0 w * ((starRingEnd ℂ) w * hh b d w + -↑d * hh b (d - 1) w) * G 2 w) -/ ring
        --> ⊢ -∫ (w : ℂ), hh a 0 w * hh (b + 1) d w * G 2 w ∂ν = …
        · rw [ih, show b + 1 + a = b + (a + 1) by ring]; /-> ⊢ -((-1) ^ (a + 0) * …) = (-1) ^ (a + 1 + 0) * ∫ (w : ℂ), hh (b + (a + 1)) (d + 0) w * w ^ 0 * G 2 w ∂ν -/ ring
    | succ c ih =>
      --> ih : ∀ (d : ℕ), ∫ (w : ℂ), hh a c w * hh b d w * G 2 w ∂ν = (-1) ^ (a + c) * ∫ (w : ℂ), hh (b + a) (d + c) w * w ^ 0 * G 2 w ∂ν
      --> ⊢ ∫ (w : ℂ), hh a (c + 1) w * hh b d w * G 2 w ∂ν = (-1) ^ (a + (c + 1)) * ∫ (w : ℂ), hh (b + a) (d + (c + 1)) w * w ^ 0 * G 2 w ∂ν
      trans -∫ w, hh a c w * hh b (d + 1) w * G 2 w ∂ν
      --> ⊢ ∫ (w : ℂ), hh a (c + 1) w * hh b d w * G 2 w ∂ν = -∫ (w : ℂ), hh a c w * hh b (d + 1) w * G 2 w ∂ν
      · rw [(Wd.hh b d).adj2 two_pos, ← integral_neg]; congr 1; ext w; rw [hh_r]; push_cast; /-> w : ℂ  ⊢ hh a c w * (↑b * hh (b - 1) d w + (1 - 2) * w * hh b d w) * G 2 w = -(hh a c w * (w * hh b d w + -↑b * hh (b - 1) d w) * G 2 w) -/ ring
      --> ⊢ -∫ (w : ℂ), hh a c w * hh b (d + 1) w * G 2 w ∂ν = …
      · rw [ih, show d + 1 + c = d + (c + 1) by ring]; /-> ⊢ -((-1) ^ (a + c) * …) = (-1) ^ (a + (c + 1)) * ∫ (w : ℂ), hh (b + a) (d + (c + 1)) w * w ^ 0 * G 2 w ∂ν -/ ring
  have K := J a c b d
  --> K : ∫ (w : ℂ), hh a c w * hh b d w * G 2 w ∂ν = (-1) ^ (a + c) * ∫ (w : ℂ), hh (b + a) (d + c) w * w ^ 0 * G 2 w ∂ν
  rw [hh_pot two_pos, if_pos (by omega), polar (fun x => (-1) ^ (c + b) * (fp 1 a c x * fp 1 d b x)) (a + b) (c + d), if_pos h, integral_const_mul] at K
  --> K : ↑(Z0 * ((-1) ^ (c + b) * ∫ (a_1 : ℝ) in Set.Ioi 0, fp 1 a c a_1 * fp 1 d b a_1)) = (-1) ^ (a + c) * ((1 - ↑2) ^ (d + c) * (↑Z0 * ↑(b + a)! / ↑2 ^ (b + a + 1)))
  · have K' : Z0 * ((-1) ^ (c + b) * ∫ x in Set.Ioi 0, fp 1 a c x * fp 1 d b x) = Z0 * ((-1) ^ (a + c + (d + c)) * ((a + b)! / 2 ^ (a + b + 1))) := by
      apply Complex.ofReal_injective; rw [K, add_comm b a]; push_cast; norm_num; /-> ⊢ (-1) ^ (a + c) * ((-1) ^ (d + c) * (↑Z0 * ↑(a + b)! / 2 ^ (a + b + 1))) = ↑Z0 * … -/ ring
    rw [neg_one_pow_eq_pow_mod_two (a + c + _), show (a + c + (d + c)) % 2 = (c + b) % 2 by omega, ← neg_one_pow_eq_pow_mod_two] at K'
    --> K' : … = Z0 * ((-1) ^ (c + b) * (↑(a + b)! / 2 ^ (a + b + 1)))
    simp only [ff, div_mul_div_comm, integral_div, mul_left_cancel₀ (by simp) (mul_left_cancel₀ Z0_pos.ne' K'), uu, ← h]
    --> ⊢ ↑(a + b)! / 2 ^ (a + b + 1) / (√↑a ! * √↑c ! * (√↑d ! * √↑b !)) = √(↑(a + b)! / 2 ^ (a + b + 1)) * √(↑(a + b)! / 2 ^ (a + b + 1)) / (√↑a ! * √↑b ! * (√↑c ! * √↑d !))
    rw [Real.mul_self_sqrt (by positivity)]; /-> ⊢ … = ↑(a + b)! / 2 ^ (a + b + 1) / (√↑a ! * √↑b ! * (√↑c ! * √↑d !)) -/ ring
  --> K : … = (-1) ^ (a + c) * ((1 - ↑2) ^ (d + c) * (↑Z0 * ↑(b + a)! / ↑2 ^ (b + a + 1)))
  --> ⊢ ∀ (y : ℝ), 0 < y → ∀ (u : ℂ), (starRingEnd ℂ) u * u = 1 → hh a c (↑y * u) * hh b d (↑y * u) * G 2 (↑y * u) = ↑((-1) ^ (c + b) * (fp 1 a c (y ^ 2) * fp 1 d b (y ^ 2))) * ((starRingEnd ℂ) u ^ (a + b) * u ^ (c + d))
  · intro y hy u hu
    --> y : ℝ;  hy : 0 < y;  u : ℂ;  hu : (starRingEnd ℂ) u * u = 1
    simp only [hh, fp_one, Real.sqrt_sq hy.le, G, map_mul, Complex.conj_ofReal]
    --> ⊢ Hp (-1) (↑y * (starRingEnd ℂ) u) (↑y * u) a c * Hp (-1) (↑y * (starRingEnd ℂ) u) (↑y * u) b d * Complex.exp (-↑2 * (↑y * u * (↑y * (starRingEnd ℂ) u))) = ↑((-1) ^ (c + b) * ((-1) ^ c * Real.exp (-y ^ 2) * Hp (-1) y y a c * ((-1) ^ b * Real.exp (-y ^ 2) * Hp (-1) y y d b))) * …
    rw [show -((2:ℝ):ℂ) * (y * u * (y * conj u)) = -y ^ 2 + -y ^ 2 by push_cast; grind, Complex.exp_add]
    --> ⊢ … * (Complex.exp (-↑y ^ 2) * Complex.exp (-↑y ^ 2)) = …
    simp only [mul_comm (y : ℂ), Hp_hom _ _ _ _ _ hu]
    --> ⊢ (starRingEnd ℂ) u ^ a * u ^ c * Hp (-1) (↑y) (↑y) a c * ((starRingEnd ℂ) u ^ b * u ^ d * Hp (-1) (↑y) (↑y) b d) * … = …
    push_cast [Hp_real]; rw [Hp_symm _ _ _ b d, pow_add (-1)]
    --> ⊢ … * ((starRingEnd ℂ) u ^ b * u ^ d * Hp (-1) (↑y) (↑y) d b) * … = (-1) ^ c * (-1) ^ b * ((-1) ^ c * Complex.exp (-↑y ^ 2) * Hp (-1) (↑y) (↑y) a c * ((-1) ^ b * Complex.exp (-↑y ^ 2) * Hp (-1) (↑y) (↑y) d b)) * …
    rcases neg_one_pow_eq_or ℂ c with h | h <;> rcases neg_one_pow_eq_or ℂ b with h' | h' <;> rw [h, h'] <;> ring

theorem int_ff2 (a c : ℕ) : ∫ x in Set.Ioi 0, ff x a c ^ 2 = uu a c ^ 2 := by
  simpa [kk, add_comm, sq, uu, mul_comm] using contact a c c a
theorem uu_sq (a c : ℕ) : uu a c ^ 2 = (a + c)! / 2 ^ (a + c + 1) / (a ! * c !) := by
  rw [uu, div_pow, mul_pow, Real.sq_sqrt (by positivity), Real.sq_sqrt (by positivity), Real.sq_sqrt (by positivity)]

theorem ff_sum (hx : 0 ≤ x) (m : ℕ) : HasSum (fun a => ff x m a ^ 2) (Real.exp (-x)) := by
  let H := Hp 1 √x (-√x)
  have step (c d : ℕ) {A B : ℝ} (h1 : HasSum (fun a => H a c * H a d / a !) A) (h2 : HasSum (fun a => H a c * H a (d - 1) / a !) B) :
      HasSum (fun a => H a (c + 1) * H a d / a !) (d * B) := by
    have h3 : HasSum (fun a : ℕ => a * H (a - 1) c * H a d / a !) (√x * A + d * B) := by
      rw [← hasSum_nat_add_iff' 1]
      --> ⊢ HasSum (fun n => ↑(n + 1) * H (n + 1 - 1) c * H (n + 1) d / ↑(n + 1)!) (√x * A + ↑d * B - ∑ i ∈ range 1, ↑i * H (i - 1) c * H i d / ↑i !)
      simp only [range_one, sum_singleton, Nat.cast_zero, zero_mul, zero_div, sub_zero]
      --> ⊢ HasSum (fun n => ↑(n + 1) * H (n + 1 - 1) c * H (n + 1) d / ↑(n + 1)!) (√x * A + ↑d * B)
      refine ((h1.mul_left _).add (h2.mul_left _)).congr_fun fun a => ?_
      --> a : ℕ
      --> ⊢ ↑(a + 1) * H (a + 1 - 1) c * H (a + 1) d / ↑(a + 1)! = √x * (H a c * H a d / ↑a !) + ↑d * (H a c * H a (d - 1) / ↑a !)
      simp only [H, Hp_succ, Nat.factorial_succ]; push_cast; /-> ⊢ (↑a + 1) * Hp 1 (√x) (-√x) a c * (√x * Hp 1 (√x) (-√x) a d + 1 * ↑d * Hp 1 (√x) (-√x) a (d - 1)) / ((↑a + 1) * ↑a !) = √x * (Hp 1 (√x) (-√x) a c * Hp 1 (√x) (-√x) a d / ↑a !) + ↑d * (Hp 1 (√x) (-√x) a c * Hp 1 (√x) (-√x) a (d - 1) / ↑a !) -/ field_simp
    rw [show d * B = √x * A + d * B - √x * A by ring]
    --> ⊢ HasSum (fun a => H a (c + 1) * H a d / ↑a !) (√x * A + ↑d * B - √x * A)
    exact (h3.sub (h1.mul_left _)).congr_fun fun a => by simp only [H, Hp]; /-> a : ℕ  ⊢ (-√x * Hp 1 (√x) (-√x) a c + 1 * ↑a * Hp 1 (√x) (-√x) (a - 1) c) * Hp 1 (√x) (-√x) a d / ↑a ! = ↑a * Hp 1 (√x) (-√x) (a - 1) c * Hp 1 (√x) (-√x) a d / ↑a ! - √x * (Hp 1 (√x) (-√x) a c * Hp 1 (√x) (-√x) a d / ↑a !) -/ ring
  have key (c d : ℕ) : HasSum (fun a => H a c * H a d / a !) (if c = d then c ! * Real.exp x else 0) := by
    induction c generalizing d with
    | zero =>
      --> ⊢ HasSum (fun a => H a 0 * H a d / ↑a !) (if 0 = d then ↑0! * Real.exp x else 0)
      induction d with
      --> ⊢ HasSum (fun a => H a 0 * H a 0 / ↑a !) (if 0 = 0 then ↑0! * Real.exp x else 0)
      | zero => simpa [H, Hp, ← mul_pow, Real.mul_self_sqrt hx, Real.exp_eq_exp_ℝ] using NormedSpace.expSeries_div_hasSum_exp x
      --> ih : HasSum (fun a => H a 0 * H a d / ↑a !) (if 0 = d then ↑0! * Real.exp x else 0)
      --> ⊢ HasSum (fun a => H a 0 * H a (d + 1) / ↑a !) (if 0 = d + 1 then ↑0! * Real.exp x else 0)
      | succ d ih => simp only [mul_comm (H _ 0)] at ih ⊢; /-> ih : HasSum (fun a => H a d * H a 0 / ↑a !) (if 0 = d then ↑0! * Real.exp x else 0)  ⊢ HasSum (fun a => H a (d + 1) * H a 0 / ↑a !) (if 0 = d + 1 then ↑0! * Real.exp x else 0) -/ simpa using step d 0 ih ih
    | succ c ih =>
      --> ih : ∀ (d : ℕ), HasSum (fun a => H a c * H a d / ↑a !) (if c = d then ↑c ! * Real.exp x else 0)
      --> ⊢ HasSum (fun a => H a (c + 1) * H a d / ↑a !) (if c + 1 = d then ↑(c + 1)! * Real.exp x else 0)
      have := step c d (ih d) (ih _)
      --> this : HasSum (fun a => H a (c + 1) * H a d / ↑a !) (↑d * if c = d - 1 then ↑c ! * Real.exp x else 0)
      cases d with
      --> this : HasSum (fun a => H a (c + 1) * H a 0 / ↑a !) (↑0 * if c = 0 - 1 then ↑c ! * Real.exp x else 0)
      --> ⊢ HasSum (fun a => H a (c + 1) * H a 0 / ↑a !) (if c + 1 = 0 then ↑(c + 1)! * Real.exp x else 0)
      | zero => simpa using this
      --> this : HasSum (fun a => H a (c + 1) * H a (d + 1) / ↑a !) (↑(d + 1) * if c = d + 1 - 1 then ↑c ! * Real.exp x else 0)
      --> ⊢ HasSum (fun a => H a (c + 1) * H a (d + 1) / ↑a !) (if c + 1 = d + 1 then ↑(c + 1)! * Real.exp x else 0)
      | succ d => by_cases h : c = d <;> simpa [h, Nat.factorial_succ, mul_assoc] using this
  have := ((key m m).div_const m !).mul_left (Real.exp (-x) ^ 2)
  --> this : HasSum (fun i => Real.exp (-x) ^ 2 * (H i m * H i m / ↑i ! / ↑m !)) (Real.exp (-x) ^ 2 * ((if m = m then ↑m ! * Real.exp x else 0) / ↑m !))
  rw [show Real.exp (-x) ^ 2 * (_ / (m ! : ℝ)) = Real.exp (-x) by rw [if_pos rfl, Real.exp_neg]; field_simp] at this
  --> this : HasSum (fun i => Real.exp (-x) ^ 2 * (H i m * H i m / ↑i ! / ↑m !)) (Real.exp (-x))
  refine this.congr_fun fun a => ?_
  --> a : ℕ  ⊢ ff x m a ^ 2 = Real.exp (-x) ^ 2 * (H a m * H a m / ↑a ! / ↑m !)
  rw [ff_sq_symm, ff, div_pow, mul_pow, Real.sq_sqrt (by positivity), Real.sq_sqrt (by positivity)]
  --> ⊢ fp 1 a m x ^ 2 / (↑a ! * ↑m !) = Real.exp (-x) ^ 2 * (H a m * H a m / ↑a ! / ↑m !)
  simp only [fp, div_one, H]; /-> ⊢ (Real.exp (-x) * Hp 1 (√x) (-√x) a m) ^ 2 / (↑a ! * ↑m !) = Real.exp (-x) ^ 2 * (Hp 1 (√x) (-√x) a m * Hp 1 (√x) (-√x) a m / ↑a ! / ↑m !) -/ ring

theorem ff_diag (hx : 0 ≤ x) (m : ℕ) : Real.exp (-s * x) * ff x m m =
    ∑ i ∈ range (m + 1), cfp 1 m m i / m ! * (x ^ (m - i) * Real.exp (-(s + 1) * x)) := by
  rw [ff, Real.mul_self_sqrt (by positivity), fp_sum, sum_div, mul_sum]; refine sum_congr rfl fun i hi => ?_
  --> i : ℕ;  hi : i ∈ range (m + 1)
  --> ⊢ Real.exp (-s * x) * (cfp 1 m m i * √x ^ (m + m - 2 * i) * Real.exp (-x / 1) / ↑m !) = …
  rw [show m + m - 2 * i = 2 * (m - i) by omega, pow_mul, Real.sq_sqrt hx, show -(s + 1) * x = -s * x + -x / 1 by ring, Real.exp_add]; /-> ⊢ Real.exp (-s * x) * (cfp 1 m m i * x ^ (m - i) * Real.exp (-x / 1) / ↑m !) = cfp 1 m m i / ↑m ! * (x ^ (m - i) * (Real.exp (-s * x) * Real.exp (-x / 1))) -/ ring
theorem ffd_int (hs : 0 ≤ s) (m : ℕ) : Integrable (fun x => Real.exp (-s * x) * ff x m m) (volume.restrict (Set.Ioi 0)) :=
  IntegrableOn.congr_fun (integrable_finsetSum _ fun _ _ => (pe_int (by positivity) _).const_mul _)
    (fun _ hx => (ff_diag (le_of_lt hx) m).symm) measurableSet_Ioi
theorem int_ffd (hs : 0 ≤ s) (m : ℕ) : ∫ x in Set.Ioi 0, Real.exp (-s * x) * ff x m m = (s / (s + 1)) ^ m / (s + 1) := by
  have h1 : 0 < s + 1 := by positivity
  rw [setIntegral_congr_fun measurableSet_Ioi fun x hx => ff_diag (le_of_lt hx) m,
    integral_finsetSum _ fun _ _ => (pe_int h1 _).const_mul _, show s / (s + 1) = 1 + -1 / (s + 1) by field, add_pow, sum_div]
  --> ⊢ ∑ i ∈ range (m + 1), ∫ (a : ℝ) in Set.Ioi 0, cfp 1 m m i / ↑m ! * (a ^ (m - i) * Real.exp (-(s + 1) * a)) = ∑ i ∈ range (m + 1), 1 ^ i * (-1 / (s + 1)) ^ (m - i) * ↑(m.choose i) / (s + 1)
  refine sum_congr rfl fun i hi => ?_
  --> i : ℕ;  hi : i ∈ range (m + 1)
  --> ⊢ ∫ (a : ℝ) in Set.Ioi 0, cfp 1 m m i / ↑m ! * (a ^ (m - i) * Real.exp (-(s + 1) * a)) = 1 ^ i * (-1 / (s + 1)) ^ (m - i) * ↑(m.choose i) / (s + 1)
  rw [integral_const_mul, int_pe h1, cfp, Nat.cast_choose ℝ (by grind), div_pow, pow_succ (s + 1)]
  --> ⊢ ↑m ! / (↑i ! * ↑(m - i)!) * (↑m ! / (↑i ! * ↑(m - i)!)) * ↑i ! * (-1) ^ (m - i) / 1 ^ (m + m - i + 1) / ↑m ! * (↑(m - i)! / ((s + 1) ^ (m - i) * (s + 1))) = 1 ^ i * ((-1) ^ (m - i) / (s + 1) ^ (m - i)) * (↑m ! / (↑i ! * ↑(m - i)!)) / (s + 1)
  simp only [one_pow]; /-> ⊢ … / 1 / ↑m ! * … = 1 * … * (↑m ! / (↑i ! * ↑(m - i)!)) / (s + 1) -/ field_simp

end Be
end
end

-- Module CAR
section
noncomputable section
namespace Be
open Finset QM
open scoped RealInnerProductSpace
set_option maxHeartbeats 600000

structure CAR (F ι : Type*) [SeminormedAddCommGroup F] [InnerProductSpace ℝ F] [DecidableEq ι] where
  (a c : ι → Module.End ℝ F)
  adj : ∀ p u w, ⟪c p u, w⟫ = ⟪u, a p w⟫
  aa : ∀ p q u, a p (a q u) = -a q (a p u)
  ac : ∀ p q u, a p (c q u) = (if p = q then 1 else 0 : ℝ) • u - c q (a p u)

variable {F : Type*} [SeminormedAddCommGroup F] [InnerProductSpace ℝ F]
theorem ip_ss {ι κ : Type*} (s : Finset ι) (t : Finset κ) (x : ι → ℝ) (y : κ → ℝ) (u : ι → F) (w : κ → F) :
    ⟪∑ i ∈ s, x i • u i, ∑ j ∈ t, y j • w j⟫ = ∑ i ∈ s, ∑ j ∈ t, x i * y j * ⟪u i, w j⟫ := by
  simp only [sum_inner]; simp only [inner_sum, real_inner_smul_left]; simp only [real_inner_smul_right, mul_assoc]
theorem sum_rot {ι κ τ K : Type*} [AddCommMonoid K] (s : Finset ι) (t : Finset κ) (r : Finset τ) (f : ι → κ → τ → K) :
    ∑ i ∈ s, ∑ j ∈ t, ∑ k ∈ r, f i j k = ∑ j ∈ t, ∑ k ∈ r, ∑ i ∈ s, f i j k := by
  rw [sum_comm]; exact sum_congr rfl fun _ _ => sum_comm

abbrev Sq (M : ℕ) : Finset (ℕ × ℕ) := range M ×ˢ range M
theorem sum_swap {M : ℕ} (f : ℕ × ℕ → ℝ) : ∑ q ∈ Sq M, f q = ∑ q ∈ Sq M, f (q.2, q.1) := by
  rw [sum_product, sum_product_right]
abbrev Mt := ℕ → ℕ → ℝ
def dot (M : ℕ) (v w : ℕ → ℝ) : ℝ := ∑ k ∈ range M, v k * w k
theorem dot_comm (M v w) : dot M v w = dot M w v := by simp [dot, mul_comm]

structure St (F : Type*) [SeminormedAddCommGroup F] [InnerProductSpace ℝ F] extends CAR F (ℕ × ℕ) where
  Ψ : F
  one : ⟪Ψ, Ψ⟫ = 1
namespace St
variable (S : St F) (M : ℕ) (x : ℝ)
def γ (m i j : ℕ) : ℝ := ⟪S.a (m, i) S.Ψ, S.a (m, j) S.Ψ⟫
def Γ (r s : (ℕ × ℕ) × ℕ × ℕ) : ℝ := ⟪S.a r.2 (S.a r.1 S.Ψ), S.a s.2 (S.a s.1 S.Ψ)⟫
def gm (m : ℕ) (Z : Mt) : ℝ := ∑ i ∈ range M, ∑ j ∈ range M, Z i j * S.γ m i j
theorem gm_sum {ι : Type*} (s : Finset ι) (m) (Z : ι → Mt) : S.gm M m (fun i j => ∑ a ∈ s, Z a i j) = ∑ a ∈ s, S.gm M m (Z a) := by
  simp only [gm, sum_mul]; /-> ⊢ ∑ x ∈ range M, ∑ x_1 ∈ range M, ∑ i ∈ s, Z i x x_1 * S.γ m x x_1 = ∑ a ∈ s, ∑ i ∈ range M, ∑ j ∈ range M, Z a i j * S.γ m i j -/ exact (sum_rot ..).symm
theorem gm_mul (m) (c : ℝ) (Z : Mt) : S.gm M m (fun i j => c * Z i j) = c * S.gm M m Z := by simp only [gm, mul_sum, mul_assoc]
theorem gm_add (m) (Y Z : Mt) : S.gm M m (fun i j => Y i j + Z i j) = S.gm M m Y + S.gm M m Z := by simp only [gm, add_mul, sum_add_distrib]
theorem gm_sub (m) (Y Z : Mt) : S.gm M m (fun i j => Y i j - Z i j) = S.gm M m Y - S.gm M m Z := by simp only [gm, sub_mul, sum_sub_distrib]
def Eo (p : ℕ × ℕ) (Z : Mt) : F := ∑ k ∈ Sq M, Z k.1 k.2 • S.c (p.1, k.1) (S.a (p.2, k.2) S.Ψ)
def LL (Z : ℕ → ℕ → Mt) (Δ : ℕ) : F := ∑ p ∈ Sq M, (if p.1 + M = p.2 + Δ then ff x p.1 p.2 else 0) • S.Eo M p (Z p.1 p.2)
def TT (p q : ℕ × ℕ) (Y Z : Mt) : ℝ := ∑ k ∈ Sq M, ∑ l ∈ Sq M, Y k.1 k.2 * Z l.1 l.2 * S.Γ ((p.1, k.1), (q.2, l.2)) ((p.2, k.2), (q.1, l.1))

theorem Eo_ip (p q) (Y Z : Mt) : kk x p.1 q.2 p.2 q.1 * ⟪S.Eo M p Y, S.Eo M q Z⟫ =
    (if p = q then ff x p.2 p.1 ^ 2 * S.gm M p.2 (fun i j => ∑ k ∈ range M, Y k i * Z k j) else 0) + kk x p.1 q.2 p.2 q.1 * S.TT M p q Y Z := by
  have k (p q r s) : ⟪S.c p (S.a q S.Ψ), S.c r (S.a s S.Ψ)⟫ = (if p = r then ⟪S.a q S.Ψ, S.a s S.Ψ⟫ else 0) + S.Γ (p, s) (q, r) := by
    rw [S.adj, S.ac, inner_sub_right, real_inner_smul_right, real_inner_comm (S.c _ _), S.adj, S.aa p]; /-> ⊢ (if p = r then 1 else 0) * ⟪(S.a q) S.Ψ, (S.a s) S.Ψ⟫ - ⟪-(S.a s) ((S.a p) S.Ψ), (S.a r) ((S.a q) S.Ψ)⟫ = … -/ simp [Γ]
  rw [Eo, Eo, ip_ss]; simp only [k, mul_add, sum_add_distrib]
  --> ⊢ (kk x p.1 q.2 p.2 q.1 * ∑ x ∈ Sq M, ∑ x_1 ∈ Sq M, Y x.1 x.2 * Z x_1.1 x_1.2 * if (p.1, x.1) = (q.1, x_1.1) then ⟪(S.a (p.2, x.2)) S.Ψ, (S.a (q.2, x_1.2)) S.Ψ⟫ else 0) + kk x p.1 q.2 p.2 q.1 * ∑ x ∈ Sq M, ∑ x_1 ∈ Sq M, Y x.1 x.2 * Z x_1.1 x_1.2 * S.Γ ((p.1, x.1), q.2, x_1.2) ((p.2, x.2), q.1, x_1.1) = …
  refine congrArg₂ _ ?_ rfl
  --> ⊢ … = if p = q then … else 0
  by_cases h : p = q
  --> h : p = q
  · subst h; rw [if_pos rfl, kk, if_pos (add_comm _ _), ← sq, ff_sq_symm, gm_sum]; congr 1
    --> ⊢ (∑ x ∈ Sq M, ∑ x_1 ∈ Sq M, Y x.1 x.2 * Z x_1.1 x_1.2 * if (p.1, x.1) = (p.1, x_1.1) then ⟪(S.a (p.2, x.2)) S.Ψ, (S.a (p.2, x_1.2)) S.Ψ⟫ else 0) = ∑ a ∈ range M, S.gm M p.2 fun i j => Y a i * Z a j
    simp +contextual [sum_product, gm, γ, -mem_range]
  --> h : ¬p = q
  · rw [if_neg h]
    --> ⊢ (kk x p.1 q.2 p.2 q.1 * ∑ x ∈ Sq M, ∑ x_1 ∈ Sq M, Y x.1 x.2 * Z x_1.1 x_1.2 * if (p.1, x.1) = (q.1, x_1.1) then ⟪(S.a (p.2, x.2)) S.Ψ, (S.a (q.2, x_1.2)) S.Ψ⟫ else 0) = 0
    by_cases e : p.1 = q.1
    --> e : p.1 = q.1
    · rw [kk, if_neg (by grind), zero_mul]
    --> e : ¬p.1 = q.1
    · simp [e]

theorem LL_ip (Y Z) : ∑ Δ ∈ range (2 * M + 1), ⟪S.LL M x Y Δ, S.LL M x Z Δ⟫ =
    ∑ p ∈ Sq M, ∑ q ∈ Sq M, kk x p.1 q.2 p.2 q.1 * ⟪S.Eo M p (Y p.1 p.2), S.Eo M q (Z q.1 q.2)⟫ := by
  simp only [LL, ip_ss]; rw [sum_rot]
  --> ⊢ ∑ j ∈ Sq M, ∑ k ∈ Sq M, ∑ i ∈ range (2 * M + 1), ((if j.1 + M = j.2 + i then ff x j.1 j.2 else 0) * if k.1 + M = k.2 + i then ff x k.1 k.2 else 0) * ⟪S.Eo M j (Y j.1 j.2), S.Eo M k (Z k.1 k.2)⟫ = …
  refine sum_congr rfl fun p hp => sum_congr rfl fun q hq => ?_
  --> p : ℕ × ℕ;  hp : p ∈ Sq M;  q : ℕ × ℕ;  hq : q ∈ Sq M
  --> ⊢ ∑ i ∈ range (2 * M + 1), ((if p.1 + M = p.2 + i then ff x p.1 p.2 else 0) * if q.1 + M = q.2 + i then ff x q.1 q.2 else 0) * … = kk x p.1 q.2 p.2 q.1 * ⟪S.Eo M p (Y p.1 p.2), S.Eo M q (Z q.1 q.2)⟫
  simp only [mem_product, mem_range] at hp hq
  --> hp : p.1 < M ∧ p.2 < M;  hq : q.1 < M ∧ q.2 < M
  rw [← sum_mul, sum_eq_single_of_mem (p.1 + M - p.2) (by grind) fun b _ e => by rw [if_neg (by omega), zero_mul], kk]
  --> ⊢ ((if p.1 + M = p.2 + (p.1 + M - p.2) then ff x p.1 p.2 else 0) * if q.1 + M = q.2 + (p.1 + M - p.2) then ff x q.1 q.2 else 0) * … = (if p.1 + q.2 = p.2 + q.1 then ff x p.1 p.2 * ff x q.1 q.2 else 0) * …
  split_ifs <;> first | omega | simp
theorem LL_ip' (Y Z) : ∑ Δ ∈ range (2 * M + 1), ⟪S.LL M x Y Δ, S.LL M x Z Δ⟫ =
    ∑ p ∈ Sq M, ff x p.1 p.2 ^ 2 * S.gm M p.1 (fun i j => ∑ k ∈ range M, Y p.2 p.1 k i * Z p.2 p.1 k j) +
    ∑ p ∈ Sq M, ∑ q ∈ Sq M, kk x p.1 q.2 p.2 q.1 * S.TT M p q (Y p.1 p.2) (Z q.1 q.2) := by
  simp +contextual only [LL_ip, Eo_ip, sum_add_distrib, sum_ite_eq, if_true]; congr 1; /-> ⊢ (∑ x_1 ∈ Sq M, ff x x_1.2 x_1.1 ^ 2 * S.gm M x_1.2 fun i j => ∑ x ∈ range M, Y x_1.1 x_1.2 x i * Z x_1.1 x_1.2 x j) = ∑ p ∈ Sq M, … -/ rw [sum_swap]
theorem LL_comm {Y Z : ℕ → ℕ → Mt} (hY : ∀ a c k l, Y c a l k = Y a c k l) (hZ : ∀ a c k l, Z c a l k = -Z a c k l) :
    ∑ Δ ∈ range (2 * M + 1), ⟪S.LL M x Y Δ, S.LL M x Z Δ⟫ =
    ∑ p ∈ Sq M, ff x p.1 p.2 ^ 2 * S.gm M p.1 (fun i j => ∑ k ∈ range M, Y p.2 p.1 k i * Z p.2 p.1 k j) := by
  rw [LL_ip', add_eq_left, ← CharZero.eq_neg_self_iff]
  --> ⊢ ∑ p ∈ Sq M, ∑ q ∈ Sq M, kk x p.1 q.2 p.2 q.1 * S.TT M p q (Y p.1 p.2) (Z q.1 q.2) = -∑ p ∈ Sq M, ∑ q ∈ Sq M, kk x p.1 q.2 p.2 q.1 * S.TT M p q (Y p.1 p.2) (Z q.1 q.2)
  simp only [TT, mul_sum, ← sum_neg_distrib]
  --> ⊢ ∑ x_1 ∈ Sq M, ∑ q ∈ Sq M, ∑ x_2 ∈ Sq M, ∑ i ∈ Sq M, kk x x_1.1 q.2 x_1.2 q.1 * (Y x_1.1 x_1.2 x_2.1 x_2.2 * Z q.1 q.2 i.1 i.2 * S.Γ ((x_1.1, x_2.1), q.2, i.2) ((x_1.2, x_2.2), q.1, i.1)) = ∑ x_1 ∈ Sq M, ∑ x_2 ∈ Sq M, ∑ x_3 ∈ Sq M, ∑ x_4 ∈ Sq M, -(kk x x_1.1 x_2.2 x_1.2 x_2.1 * (Y x_1.1 x_1.2 x_3.1 x_3.2 * Z x_2.1 x_2.2 x_4.1 x_4.2 * S.Γ ((x_1.1, x_3.1), x_2.2, x_4.2) ((x_1.2, x_3.2), x_2.1, x_4.1)))
  refine (sum_swap _).trans (sum_congr rfl fun p _ => (sum_swap _).trans (sum_congr rfl fun q _ =>
    (sum_swap _).trans (sum_congr rfl fun k _ => (sum_swap _).trans (sum_congr rfl fun l _ => ?_))))
  --> p : ℕ × ℕ;  x✝³ : p ∈ Sq M;  q : ℕ × ℕ;  x✝² : q ∈ Sq M;  k : ℕ × ℕ;  x✝¹ : k ∈ Sq M;  l : ℕ × ℕ
  --> x✝ : l ∈ Sq M
  --> ⊢ kk x (p.2, p.1).1 (q.2, q.1).2 (p.2, p.1).2 (q.2, q.1).1 * (Y (p.2, p.1).1 (p.2, p.1).2 (k.2, k.1).1 (k.2, k.1).2 * Z (q.2, q.1).1 (q.2, q.1).2 (l.2, l.1).1 (l.2, l.1).2 * S.Γ (((p.2, p.1).1, (k.2, k.1).1), (q.2, q.1).2, (l.2, l.1).2) (((p.2, p.1).2, (k.2, k.1).2), (q.2, q.1).1, (l.2, l.1).1)) = -(kk x p.1 q.2 p.2 q.1 * (Y p.1 p.2 k.1 k.2 * Z q.1 q.2 l.1 l.2 * S.Γ ((p.1, k.1), q.2, l.2) ((p.2, k.2), q.1, l.1)))
  simp only [Γ]; rw [kk_symm, hY, hZ, real_inner_comm]; /-> ⊢ kk x p.1 q.2 p.2 q.1 * (Y p.1 p.2 k.1 k.2 * -Z q.1 q.2 l.1 l.2 * ⟪(S.a (q.2, l.2)) ((S.a (p.1, k.1)) S.Ψ), (S.a (q.1, l.1)) ((S.a (p.2, k.2)) S.Ψ)⟫) = -(kk x p.1 q.2 p.2 q.1 * (… * ⟪(S.a (q.2, l.2)) ((S.a (p.1, k.1)) S.Ψ), (S.a (q.1, l.1)) ((S.a (p.2, k.2)) S.Ψ)⟫)) -/ ring

theorem LL_mean (Z) : ⟪S.Ψ, S.LL M x Z M⟫ = ∑ m ∈ range M, ff x m m * S.gm M m (Z m m) := by
  have k (p u) : ⟪S.Ψ, S.c p u⟫ = ⟪S.a p S.Ψ, u⟫ := by rw [real_inner_comm, S.adj, real_inner_comm]
  simp +contextual only [LL, Eo, inner_sum, real_inner_smul_right, k, sum_product, add_left_inj, ite_mul, zero_mul, sum_ite_eq, if_true, gm, γ]
theorem gm_tr (m) (Z : Mt) : S.gm M m (fun i j => Z j i) = S.gm M m Z := by
  rw [gm, sum_comm]; /-> ⊢ ∑ y ∈ range M, ∑ x ∈ range M, Z y x * S.γ m x y = S.gm M m Z -/ exact sum_congr rfl fun i _ => sum_congr rfl fun j _ => by rw [γ, real_inner_comm, γ]

def LS (Z : ℕ → ℕ → Mt) (ξ : ℝ) (Δ : ℕ) : F := S.LL M x Z Δ - (if Δ = M then ξ else 0) • S.Ψ
theorem LS_ip (Y ξ) (v : ℕ → F) : ∑ Δ ∈ range (2 * M + 1), ⟪S.LS M x Y ξ Δ, v Δ⟫ = ∑ Δ ∈ range (2 * M + 1), ⟪S.LL M x Y Δ, v Δ⟫ - ξ * ⟪S.Ψ, v M⟫ := by
  simp only [LS, inner_sub_left, real_inner_smul_left, sum_sub_distrib, ite_mul, zero_mul, sum_ite_eq']; /-> ⊢ (∑ x_1 ∈ range (2 * M + 1), ⟪S.LL M x Y x_1, v x_1⟫ - if M ∈ range (2 * M + 1) then ξ * ⟪S.Ψ, v M⟫ else 0) = ∑ x_1 ∈ range (2 * M + 1), ⟪S.LL M x Y x_1, v x_1⟫ - ξ * ⟪S.Ψ, v M⟫ -/ rw [if_pos (by grind)]
def Var (Z : ℕ → ℕ → Mt) (ξ : ℝ) : ℝ := ∑ Δ ∈ range (2 * M + 1), ⟪S.LS M x Z ξ Δ, S.LS M x Z ξ Δ⟫
theorem Var_nonneg (Z ξ) : 0 ≤ S.Var M x Z ξ := sum_nonneg fun _ _ => real_inner_self_nonneg
theorem Var_eq (Z ξ) : S.Var M x Z ξ = ∑ Δ ∈ range (2 * M + 1), ⟪S.LL M x Z Δ, S.LL M x Z Δ⟫ - 2 * ξ * ∑ m ∈ range M, ff x m m * S.gm M m (Z m m) + ξ ^ 2 := by
  rw [Var, LS_ip]; simp only [real_inner_comm (S.LS M x Z ξ _) (S.LL M x Z _)]; rw [LS_ip]
  --> ⊢ … - ξ * ⟪S.Ψ, S.LL M x Z M⟫ - ξ * ⟪S.Ψ, S.LS M x Z ξ M⟫ = ∑ Δ ∈ range (2 * M + 1), ⟪S.LL M x Z Δ, S.LL M x Z Δ⟫ - … + ξ ^ 2
  simp only [LS, inner_sub_right, real_inner_smul_right, if_true, S.one, LL_mean]; /-> ⊢ … - ξ * … - ξ * (∑ m ∈ range M, ff x m m * S.gm M m (Z m m) - ξ * 1) = ∑ Δ ∈ range (2 * M + 1), ⟪S.LL M x Z Δ, S.LL M x Z Δ⟫ - 2 * ξ * ∑ m ∈ range M, ff x m m * S.gm M m (Z m m) + ξ ^ 2 -/ ring

theorem sos (n na : ℕ) (A P : ℕ → ℕ → ℕ → Mt) (ξ ω : ℕ → ℝ) (U : Mt) (hA : ∀ i a c k l, A i c a l k = A i a c k l)
    (hP : ∀ i a c k l, P i c a l k = -P i a c k l)
    (h : Numerics.psd n fun i j => (if i = j then ω i else 0) - ∑ α ∈ range na, U α i * U α j) :
    ∑ α ∈ range na, ∑ i ∈ range n, U α i * ∑ Δ ∈ range (2 * M + 1), ⟪S.LL M x (A i) Δ, S.LL M x (P α) Δ⟫ ≤
      ∑ i ∈ range n, ω i * S.Var M x (A i) (ξ i) + ∑ α ∈ range na, 1 / 4 * ∑ Δ ∈ range (2 * M + 1), ⟪S.LL M x (P α) Δ, S.LL M x (P α) Δ⟫ := by
  have e (i α) : ∑ Δ ∈ range (2 * M + 1), ⟪S.LL M x (A i) Δ, S.LL M x (P α) Δ⟫ = ∑ Δ ∈ range (2 * M + 1), ⟪S.LS M x (A i) (ξ i) Δ, S.LL M x (P α) Δ⟫ := by
    have z (m) : S.gm M m (P α m m) = 0 := by
      have := S.gm_tr M m (P α m m)
      --> this : (S.gm M m fun i j => P α m m j i) = S.gm M m (P α m m)
      rw [show (fun i j => P α m m j i) = fun i j => -1 * P α m m i j by ext; rw [hP]; ring, gm_mul] at this; /-> this : -1 * S.gm M m (P α m m) = S.gm M m (P α m m) -/ linarith
    simp [LS_ip, LL_mean, z]
  simp only [e, Var]; simp only [mul_sum]
  --> ⊢ ∑ x_1 ∈ range na, ∑ x_2 ∈ range n, ∑ i ∈ range (2 * M + 1), U x_1 x_2 * ⟪S.LS M x (A x_2) (ξ x_2) i, S.LL M x (P x_1) i⟫ ≤ ∑ x_1 ∈ range n, ∑ i ∈ range (2 * M + 1), ω x_1 * ⟪S.LS M x (A x_1) (ξ x_1) i, S.LS M x (A x_1) (ξ x_1) i⟫ + ∑ x_1 ∈ range na, ∑ i ∈ range (2 * M + 1), 1 / 4 * ⟪S.LL M x (P x_1) i, S.LL M x (P x_1) i⟫
  rw [← sum_rot, sum_comm (s := range n), sum_comm (s := range na), ← sum_add_distrib]
  --> ⊢ ∑ i ∈ range (2 * M + 1), ∑ j ∈ range na, ∑ k ∈ range n, U j k * ⟪S.LS M x (A k) (ξ k) i, S.LL M x (P j) i⟫ ≤ ∑ x_1 ∈ range (2 * M + 1), (∑ x_2 ∈ range n, ω x_2 * ⟪S.LS M x (A x_2) (ξ x_2) x_1, S.LS M x (A x_2) (ξ x_2) x_1⟫ + ∑ x_2 ∈ range na, 1 / 4 * ⟪S.LL M x (P x_2) x_1, S.LL M x (P x_2) x_1⟫)
  refine sum_le_sum fun Δ _ => ?_
  --> Δ : ℕ;  x✝ : Δ ∈ range (2 * M + 1)
  --> ⊢ ∑ j ∈ range na, ∑ k ∈ range n, U j k * ⟪S.LS M x (A k) (ξ k) Δ, S.LL M x (P j) Δ⟫ ≤ ∑ x_1 ∈ range n, ω x_1 * ⟪S.LS M x (A x_1) (ξ x_1) Δ, S.LS M x (A x_1) (ξ x_1) Δ⟫ + ∑ x_1 ∈ range na, 1 / 4 * ⟪S.LL M x (P x_1) Δ, S.LL M x (P x_1) Δ⟫
  obtain ⟨v, hv⟩ : ∃ v : ℕ → F, ∀ i, S.LS M x (A i) (ξ i) Δ = v i := ⟨_, fun _ => rfl⟩
  simp only [hv]
  --> ⊢ ∑ x_1 ∈ range na, ∑ x_2 ∈ range n, U x_1 x_2 * ⟪v x_2, S.LL M x (P x_1) Δ⟫ ≤ ∑ x ∈ range n, ω x * ⟪v x, v x⟫ + …
  have t := psd_trace h (B := fun i j => ⟪v i, v j⟫) (fun y => real_inner_self_nonneg.trans_eq ((ip_ss _ _ y y v v).trans (by simp only [mul_right_comm]; /-> y : ℕ → ℝ  ⊢ ∑ i ∈ ?m.385 y, ∑ j ∈ ?m.385 y, y i * y j * ⟪v i, v j⟫ = ∑ x ∈ range n, ∑ x_1 ∈ range n, y x * y x_1 * ⟪v x, v x_1⟫ -/ rfl)))
    fun i _ j _ => real_inner_comm _ _
  --> t : 0 ≤ ∑ i ∈ range n, ∑ j ∈ range n, ((if i = j then ω i else 0) - ∑ α ∈ range na, U α i * U α j) * ⟪v i, v j⟫
  simp +contextual only [sub_mul, sum_sub_distrib, ite_mul, zero_mul, sum_ite_eq, if_true, sum_mul, sub_nonneg] at t
  --> t : ∑ x ∈ range n, ∑ x_1 ∈ range n, ∑ i ∈ range na, U i x * U i x_1 * ⟪v x, v x_1⟫ ≤ ∑ x ∈ range n, ω x * ⟪v x, v x⟫
  rw [← sum_rot] at t
  --> t : ∑ i ∈ range na, ∑ j ∈ range n, ∑ k ∈ range n, U i j * U i k * ⟪v j, v k⟫ ≤ ∑ x ∈ range n, ω x * ⟪v x, v x⟫
  grw [← t, ← sum_add_distrib]
  --> ⊢ … ≤ ∑ x_1 ∈ range na, (∑ j ∈ range n, ∑ k ∈ range n, U x_1 j * U x_1 k * ⟪v j, v k⟫ + …)
  refine sum_le_sum fun α _ => ?_
  --> α : ℕ;  x✝ : α ∈ range na
  --> ⊢ ∑ x_1 ∈ range n, U α x_1 * ⟪v x_1, S.LL M x (P α) Δ⟫ ≤ ∑ j ∈ range n, ∑ k ∈ range n, U α j * U α k * ⟪v j, v k⟫ + 1 / 4 * ⟪S.LL M x (P α) Δ, S.LL M x (P α) Δ⟫
  rw [← ip_ss]; simp only [← real_inner_smul_left (v _), ← sum_inner]
  --> ⊢ ⟪∑ i ∈ range n, U α i • v i, S.LL M x (P α) Δ⟫ ≤ ⟪∑ i ∈ range n, U α i • v i, ∑ i ∈ range n, U α i • v i⟫ + …
  have := real_inner_self_nonneg (x := ∑ i ∈ range n, U α i • v i - (1 / 2 : ℝ) • S.LL M x (P α) Δ)
  --> this : 0 ≤ ⟪∑ i ∈ range n, U α i • v i - (1 / 2) • S.LL M x (P α) Δ, ∑ i ∈ range n, U α i • v i - (1 / 2) • S.LL M x (P α) Δ⟫
  simp only [real_inner_sub_sub_self, real_inner_smul_left, real_inner_smul_right] at this; /-> this : 0 ≤ ⟪∑ i ∈ range n, U α i • v i, ∑ i ∈ range n, U α i • v i⟫ - 2 * (1 / 2 * ⟪∑ i ∈ range n, U α i • v i, S.LL M x (P α) Δ⟫) + 1 / 2 * (1 / 2 * ⟪S.LL M x (P α) Δ, S.LL M x (P α) Δ⟫) -/ linarith

def Av (m : ℕ) (v : ℕ → ℝ) : Module.End ℝ F := ∑ k ∈ range M, v k • S.a (m, k)
def Cv (m : ℕ) (v : ℕ → ℝ) : Module.End ℝ F := ∑ k ∈ range M, v k • S.c (m, k)
theorem Av_ap (m v u) : S.Av M m v u = ∑ k ∈ range M, v k • S.a (m, k) u := by simp [Av]
theorem Cv_ap (m v u) : S.Cv M m v u = ∑ k ∈ range M, v k • S.c (m, k) u := by simp [Cv]
theorem Cv_adj (m v u w) : ⟪S.Cv M m v u, w⟫ = ⟪u, S.Av M m v w⟫ := by
  simp only [Av_ap, Cv_ap, sum_inner, inner_sum, real_inner_smul_left, real_inner_smul_right, S.adj]
theorem Cv_adj' (m v u w) : ⟪w, S.Cv M m v u⟫ = ⟪S.Av M m v w, u⟫ := by rw [real_inner_comm, Cv_adj, real_inner_comm]
theorem Av_Av (m n v w u) : S.Av M m v (S.Av M n w u) = -S.Av M n w (S.Av M m v u) := by
  simp only [Av_ap]; simp only [map_sum, map_smul, smul_sum, ← sum_neg_distrib]; rw [sum_comm]
  --> ⊢ ∑ y ∈ range M, ∑ x ∈ range M, v x • w y • (S.a (m, x)) ((S.a (n, y)) u) = ∑ x ∈ range M, ∑ x_1 ∈ range M, -(w x • v x_1 • (S.a (n, x)) ((S.a (m, x_1)) u))
  exact sum_congr rfl fun _ _ => sum_congr rfl fun _ _ => by rw [S.aa]; /-> x✝² : x✝³ ∈ range M;  x✝ : x✝¹ ∈ range M  ⊢ v x✝¹ • w x✝³ • -(S.a (n, x✝³)) ((S.a (m, x✝¹)) u) = -(w x✝³ • v x✝¹ • (S.a (n, x✝³)) ((S.a (m, x✝¹)) u)) -/ module
theorem Av_Cv (m n v w u) : S.Av M m v (S.Cv M n w u) = (if m = n then dot M v w else 0) • u - S.Cv M n w (S.Av M m v u) := by
  simp only [Av_ap, Cv_ap]; simp only [map_sum, map_smul, smul_sum, S.ac, smul_sub, sum_sub_distrib, smul_smul]
  --> ⊢ ∑ x ∈ range M, ∑ x_1 ∈ range M, (v x * (w x_1 * if (m, x) = (n, x_1) then 1 else 0)) • u - ∑ x ∈ range M, ∑ x_1 ∈ range M, (v x * w x_1) • (S.c (n, x_1)) ((S.a (m, x)) u) = … - ∑ x ∈ range M, ∑ x_1 ∈ range M, (w x * v x_1) • (S.c (n, x)) ((S.a (m, x_1)) u)
  congr 1
  --> ⊢ ∑ x ∈ range M, ∑ x_1 ∈ range M, (v x * (w x_1 * if (m, x) = (n, x_1) then 1 else 0)) • u = (if m = n then dot M v w else 0) • u
  · simp only [← sum_smul]; congr 1
    --> ⊢ ∑ i ∈ range M, ∑ i_1 ∈ range M, v i * (w i_1 * if (m, i) = (n, i_1) then 1 else 0) = if m = n then dot M v w else 0
    by_cases h : m = n <;> simp +contextual [h, dot, -mem_range]
  --> ⊢ ∑ x ∈ range M, ∑ x_1 ∈ range M, (v x * w x_1) • (S.c (n, x_1)) ((S.a (m, x)) u) = ∑ x ∈ range M, ∑ x_1 ∈ range M, (w x * v x_1) • (S.c (n, x)) ((S.a (m, x_1)) u)
  · rw [sum_comm]; /-> ⊢ ∑ y ∈ range M, ∑ x ∈ range M, (v x * w y) • (S.c (n, y)) ((S.a (m, x)) u) = … -/ simp only [mul_comm]
theorem Av_ip (m v w) : ⟪S.Av M m v S.Ψ, S.Av M m w S.Ψ⟫ = S.gm M m fun i j => v i * w j := by simp only [Av_ap, ip_ss, gm, γ]
theorem CC_ip (m n v w u u') : ⟪S.Cv M m v u, S.Cv M n w u'⟫ = (if m = n then dot M v w else 0) * ⟪u, u'⟫ - ⟪S.Av M n w u, S.Av M m v u'⟫ := by
  rw [Cv_adj, Av_Cv, inner_sub_right, real_inner_smul_right, Cv_adj']

theorem pair_pos (v : ℕ → ℕ → F) : 0 ≤ ∑ p ∈ Sq M, ∑ q ∈ Sq M, (if p.1 + q.2 = p.2 + q.1 then uu p.1 q.2 * uu p.2 q.1 else 0) * ⟪v p.1 q.2, v q.1 p.2⟫ := by
  refine (sum_nonneg (s := range (2 * M)) fun T _ => real_inner_self_nonneg (x := ∑ p ∈ Sq M, (if p.1 + p.2 = T then uu p.1 p.2 else 0) • v p.1 p.2)).trans_eq ?_
  --> ⊢ ∑ i ∈ range (2 * M), ⟪∑ p ∈ Sq M, (if p.1 + p.2 = i then uu p.1 p.2 else 0) • v p.1 p.2, ∑ p ∈ Sq M, (if p.1 + p.2 = i then uu p.1 p.2 else 0) • v p.1 p.2⟫ = …
  simp only [ip_ss]; rw [sum_rot, ← sum_product', ← sum_product' (Sq M) (Sq M)]
  --> ⊢ ∑ x ∈ Sq M ×ˢ Sq M, ∑ i ∈ range (2 * M), ((if x.1.1 + x.1.2 = i then uu x.1.1 x.1.2 else 0) * if x.2.1 + x.2.2 = i then uu x.2.1 x.2.2 else 0) * ⟪v x.1.1 x.1.2, v x.2.1 x.2.2⟫ = ∑ x ∈ Sq M ×ˢ Sq M, (if x.1.1 + x.2.2 = x.1.2 + x.2.1 then uu x.1.1 x.2.2 * uu x.1.2 x.2.1 else 0) * ⟪v x.1.1 x.2.2, v x.2.1 x.1.2⟫
  refine sum_equiv ⟨fun r => ((r.1.1, r.2.2), (r.2.1, r.1.2)), fun r => ((r.1.1, r.2.2), (r.2.1, r.1.2)), fun _ => rfl, fun _ => rfl⟩ (by simp; tauto) ?_
  rintro ⟨⟨a, b⟩, d, c⟩ h
  --> a b d c : ℕ;  h : ((a, b), d, c) ∈ Sq M ×ˢ Sq M  ⊢ (long)
  simp only [mem_product, mem_range, Equiv.coe_fn_mk] at h ⊢
  --> h : (a < M ∧ b < M) ∧ d < M ∧ c < M
  --> ⊢ ∑ x ∈ range (2 * M), ((if a + b = x then uu a b else 0) * if d + c = x then uu d c else 0) * ⟪v a b, v d c⟫ = (if a + b = c + d then uu a b * uu c d else 0) * ⟪v a b, v d c⟫
  rw [sum_eq_single_of_mem (a + b) (by grind) fun b _ e => by simp [Ne.symm e], show uu d c = uu c d by simp only [uu, add_comm d, mul_comm]]
  --> ⊢ ((if a + b = a + b then uu a b else 0) * if d + c = a + b then uu c d else 0) * ⟪v a b, v d c⟫ = …
  split_ifs <;> first | omega | simp

theorem resource (g f : Mt) {θ : ℝ} (h0 : 0 ≤ θ) (h1 : θ ≤ 1) :
    ∑ p ∈ Sq M, ∑ q ∈ Sq M, (∫ x in Set.Ioi 0, kk x p.1 q.2 p.2 q.1) * ⟪S.Eo M p fun k l => g p.1 k * f p.2 l, S.Eo M q fun k l => g q.1 k * f q.2 l⟫ ≤
    ∑ p ∈ Sq M, uu p.1 p.2 ^ 2 * (θ * (dot M (g p.1) (g p.1) * dot M (f p.2) (f p.2) - dot M (f p.1) (g p.1) * dot M (f p.2) (g p.2)) -
      S.gm M p.1 fun i j => (θ - 1) * dot M (g p.2) (g p.2) * (f p.1 i * f p.1 j) + θ * dot M (f p.2) (f p.2) * (g p.1 i * g p.1 j) - 2 * θ * dot M (f p.2) (g p.2) * (f p.1 i * g p.1 j)) := by
  have E (p : ℕ × ℕ) : (S.Eo M p fun k l => g p.1 k * f p.2 l) = S.Cv M p.1 (g p.1) (S.Av M p.2 (f p.2) S.Ψ) := by
    simp only [Av_ap, Cv_ap]; /-> ⊢ … = ∑ k ∈ range M, g p.1 k • (S.c (p.1, k)) (∑ k ∈ range M, f p.2 k • (S.a (p.2, k)) S.Ψ) -/ simp only [Eo, sum_product, map_sum, map_smul, smul_sum, smul_smul]
  have P := mul_nonneg (sub_nonneg.2 h1) (pair_pos M fun a b => S.Av M a (g a) (S.Av M b (f b) S.Ψ))
  --> P : 0 ≤ (1 - θ) * ∑ p ∈ Sq M, ∑ q ∈ Sq M, (if p.1 + q.2 = p.2 + q.1 then uu p.1 q.2 * uu p.2 q.1 else 0) * ⟪(S.Av M p.1 (g p.1)) ((S.Av M q.2 (f q.2)) S.Ψ), (S.Av M q.1 (g q.1)) ((S.Av M p.2 (f p.2)) S.Ψ)⟫
  have Q := mul_nonneg h0 (pair_pos M fun a b => S.Cv M a (g a) (S.Cv M b (f b) S.Ψ))
  --> Q : 0 ≤ θ * ∑ p ∈ Sq M, ∑ q ∈ Sq M, (if p.1 + q.2 = p.2 + q.1 then uu p.1 q.2 * uu p.2 q.1 else 0) * ⟪(S.Cv M p.1 (g p.1)) ((S.Cv M q.2 (f q.2)) S.Ψ), (S.Cv M q.1 (g q.1)) ((S.Cv M p.2 (f p.2)) S.Ψ)⟫
  let G (m) (v w : Mt) := ⟪S.Av M m (v m) S.Ψ, S.Av M m (w m) S.Ψ⟫
  let N (m) (v w : Mt) := dot M (v m) (w m)
  have key (a b c d : ℕ) (h : a + b = c + d) : ⟪S.Cv M a (g a) (S.Av M c (f c) S.Ψ), S.Cv M d (g d) (S.Av M b (f b) S.Ψ)⟫ +
      ((1 - θ) * ⟪S.Av M a (g a) (S.Av M b (f b) S.Ψ), S.Av M d (g d) (S.Av M c (f c) S.Ψ)⟫ +
      θ * ⟪S.Cv M a (g a) (S.Cv M b (f b) S.Ψ), S.Cv M d (g d) (S.Cv M c (f c) S.Ψ)⟫) =
      (if a = d then (1 - θ) * N a g g * G c f f + θ * N c f f * (N a g g - G a g g) else 0) +
      (if a = c then θ * (N a f g * G b f g + N b f g * (G a f g - N a f g)) else 0) := by
    simp only [CC_ip, Av_Cv, inner_sub_left, inner_sub_right, real_inner_smul_left, real_inner_smul_right, S.one]
    simp only [Cv_adj, Cv_adj']
    rw [S.Av_Av M c d, S.Av_Av M b a, inner_neg_neg, real_inner_comm (S.Av M a _ (S.Av M b _ _)) (S.Av M d _ (S.Av M c _ _))]
    have s1 (m) := real_inner_comm (S.Av M m (f m) S.Ψ) (S.Av M m (g m) S.Ψ)
    --> s1 : ∀ (m : ℕ), ⟪(S.Av M m (g m)) S.Ψ, (S.Av M m (f m)) S.Ψ⟫ = ⟪(S.Av M m (f m)) S.Ψ, (S.Av M m (g m)) S.Ψ⟫
    --> ⊢ (long)
    have s2 (m) := dot_comm M (g m) (f m)
    --> s2 : ∀ (m : ℕ), dot M (g m) (f m) = dot M (f m) (g m)  ⊢ (long)
    by_cases e1 : a = d
    --> e1 : a = d  ⊢ (long)
    · obtain rfl : c = b := by omega
      subst e1
      --> h : a + c = c + a  ⊢ (long)
      by_cases e2 : a = c
      --> e2 : a = c  ⊢ (long)
      · subst e2; simp only [G, N, if_true, s1, s2]; /-> h : a + a = a + a  ⊢ (long) -/ ring
      --> e2 : ¬a = c  ⊢ (long)
      · simp only [G, N, if_true, e2, if_false]; ring
    --> e1 : ¬a = d  ⊢ (long)
    · by_cases e2 : a = c
      --> e2 : a = c  ⊢ (long)
      · obtain rfl : b = d := by omega
        subst e2; simp only [G, N, if_true, e1, Ne.symm e1, if_false, s1, s2]; /-> h : a + b = a + b  ⊢ (long) -/ ring
      --> e2 : ¬a = c  ⊢ (long)
      · simp only [e1, e2, show ¬d = b by omega, show ¬b = c by omega, if_false]; ring
  refine (le_add_of_nonneg_right (add_nonneg P Q)).trans_eq ?_
  --> ⊢ … + ((1 - θ) * ∑ p ∈ Sq M, ∑ q ∈ Sq M, (if p.1 + q.2 = p.2 + q.1 then uu p.1 q.2 * uu p.2 q.1 else 0) * ⟪(S.Av M p.1 (g p.1)) ((S.Av M q.2 (f q.2)) S.Ψ), (S.Av M q.1 (g q.1)) ((S.Av M p.2 (f p.2)) S.Ψ)⟫ + θ * ∑ p ∈ Sq M, ∑ q ∈ Sq M, (if p.1 + q.2 = p.2 + q.1 then uu p.1 q.2 * uu p.2 q.1 else 0) * ⟪(S.Cv M p.1 (g p.1)) ((S.Cv M q.2 (f q.2)) S.Ψ), (S.Cv M q.1 (g q.1)) ((S.Cv M p.2 (f p.2)) S.Ψ)⟫) = …
  have us (a b) : uu a b = uu b a := by simp only [uu, add_comm a, mul_comm]
  trans ∑ p ∈ Sq M, ∑ q ∈ Sq M, ((if p = q then uu p.1 p.2 ^ 2 * ((1 - θ) * N p.1 g g * G p.2 f f + θ * N p.2 f f * (N p.1 g g - G p.1 g g)) else 0) +
    if p.1 = p.2 then if q.1 = q.2 then uu p.1 q.1 ^ 2 * (θ * (N p.1 f g * G q.1 f g + N q.1 f g * (G p.1 f g - N p.1 f g))) else 0 else 0)
  --> ⊢ … = ∑ p ∈ Sq M, ∑ q ∈ Sq M, ((if p = q then uu p.1 p.2 ^ 2 * ((1 - θ) * N p.1 g g * G p.2 f f + θ * N p.2 f f * (N p.1 g g - G p.1 g g)) else 0) + if p.1 = p.2 then if q.1 = q.2 then uu p.1 q.1 ^ 2 * (θ * (N p.1 f g * G q.1 f g + N q.1 f g * (G p.1 f g - N p.1 f g))) else 0 else 0)
  · simp only [E, contact, mul_sum, ← sum_add_distrib]
    refine sum_congr rfl fun ⟨a, c⟩ _ => sum_congr rfl fun ⟨d, b⟩ _ => ?_
    --> x✝³ : ℕ × ℕ;  a c : ℕ;  x✝² : (a, c) ∈ Sq M;  x✝¹ : ℕ × ℕ;  d b : ℕ;  x✝ : (d, b) ∈ Sq M  ⊢ (long)
    simp only [Prod.mk.injEq]
    by_cases h : a + b = c + d
    --> h : a + b = c + d  ⊢ (long)
    · rw [if_pos h, mul_left_comm (1 - θ), mul_left_comm θ, ← mul_add, ← mul_add, key a b c d h, mul_add]
      congr 1
      --> ⊢ (uu a b * uu c d * if a = d then (1 - θ) * N a g g * G c f f + θ * N c f f * (N a g g - G a g g) else 0) = if a = d ∧ c = b then uu a c ^ 2 * ((1 - θ) * N a g g * G c f f + θ * N c f f * (N a g g - G a g g)) else 0
      · by_cases e : a = d
        --> e : a = d
        · obtain rfl : c = b := by omega
          --> ⊢ (uu a c * uu c d * …) = if a = d ∧ c = c then … else 0
          subst e; /-> h : a + c = c + a  ⊢ (uu a c * uu c a * if a = a then … else 0) = if a = a ∧ c = c then … else 0 -/ simp [us c a, sq]
        --> e : ¬a = d
        · simp [e]
      --> ⊢ (uu a b * uu c d * if a = c then θ * (N a f g * G b f g + N b f g * (G a f g - N a f g)) else 0) = if a = c then if d = b then uu a d ^ 2 * (θ * (N a f g * G d f g + N d f g * (G a f g - N a f g))) else 0 else 0
      · by_cases e : a = c
        --> e : a = c
        · obtain rfl : d = b := by omega
          --> ⊢ (uu a d * uu c d * if a = c then θ * … else 0) = if a = c then if d = d then uu a d ^ 2 * (θ * (N a f g * G d f g + N d f g * (G a f g - N a f g))) else 0 else 0
          subst e; /-> x✝ : (a, a) ∈ Sq M;  h : a + d = a + d  ⊢ (uu a d * uu a d * if a = a then … else 0) = if a = a then … else 0 -/ simp [sq]
        --> e : ¬a = c
        · simp [e]
    --> h : ¬a + b = c + d  ⊢ (long)
    · clear * - h; split_ifs <;> first | omega | simp
  --> ⊢ ∑ p ∈ Sq M, ∑ q ∈ Sq M, ((if p = q then uu p.1 p.2 ^ 2 * ((1 - θ) * N p.1 g g * G p.2 f f + θ * N p.2 f f * (N p.1 g g - G p.1 g g)) else 0) + if p.1 = p.2 then if q.1 = q.2 then uu p.1 q.1 ^ 2 * (θ * (N p.1 f g * G q.1 f g + N q.1 f g * (G p.1 f g - N p.1 f g))) else 0 else 0) = …
  have sw (T : ℕ → ℕ → ℝ) : ∑ a ∈ range M, ∑ b ∈ range M, uu a b ^ 2 * (T a b - T b a) = 0 := by
    simp only [mul_sub, sum_sub_distrib]; rw [sub_eq_zero, sum_comm]; /-> ⊢ ∑ y ∈ range M, ∑ x ∈ range M, uu x y ^ 2 * T x y = ∑ x ∈ range M, ∑ x_1 ∈ range M, uu x x_1 ^ 2 * T x_1 x -/ exact sum_congr rfl fun _ _ => sum_congr rfl fun _ _ => by rw [us]
  refine Eq.trans ?_ ((congrArg (_ + ·) (sw fun a b => (1 - θ) * N a g g * G b f f + θ * N a f g * G b f g)).trans (add_zero _))
  --> ⊢ … = … + ∑ a ∈ range M, ∑ b ∈ range M, uu a b ^ 2 * ((1 - θ) * N a g g * G b f f + θ * N a f g * G b f g - ((1 - θ) * N b g g * G a f f + θ * N b f g * G a f g))
  simp +contextual only [sum_add_distrib, sum_ite_eq, if_true]
  --> ⊢ (∑ x ∈ Sq M, uu x.1 x.2 ^ 2 * ((1 - θ) * N x.1 g g * G x.2 f f + θ * N x.2 f f * (N x.1 g g - G x.1 g g)) + ∑ x ∈ Sq M, ∑ x_1 ∈ Sq M, if x.1 = x.2 then if x_1.1 = x_1.2 then uu x.2 x_1.2 ^ 2 * (θ * (N x.2 f g * G x_1.2 f g + N x_1.2 f g * (G x.2 f g - N x.2 f g))) else 0 else 0) = …
  simp +contextual only [sum_product, sum_ite_irrel, sum_const_zero, sum_ite_eq, if_true, gm_sub, gm_add]
  simp only [← sum_add_distrib, S.gm_mul M _ (_ * dot M _ _), G, N, Av_ip]
  exact sum_congr rfl fun _ _ => sum_congr rfl fun _ _ => by ring
end St
end Be
end
end

-- Module Rel
section
noncomputable section
namespace Be
open ComplexConjugate Finset
open scoped Nat
set_option maxHeartbeats 400000
variable {α β s x : ℝ}

/-! Centre-of-mass and relative coordinates. -/
def had : ℂ × ℂ →ₗ[ℝ] ℂ × ℂ where
  toFun p := ((p.1 + p.2) / (√2 : ℝ), (p.1 - p.2) / (√2 : ℝ))
  map_add' p q := by ext <;> simp <;> ring
  map_smul' c p := by ext <;> simp <;> ring
theorem had_apply (p : ℂ × ℂ) : had p = ((p.1 + p.2) / (√2 : ℝ), (p.1 - p.2) / (√2 : ℝ)) := rfl
theorem sq2 : ((√2 : ℝ) : ℂ) ^ 2 = 2 := by norm_cast; simp
theorem had_had (p) : had (had p) = p := by
  have := sq2
  --> this : ↑√2 ^ 2 = 2
  simp only [had_apply]; /-> ⊢ (((p.1 + p.2) / ↑√2 + (p.1 - p.2) / ↑√2) / ↑√2, ((p.1 + p.2) / ↑√2 - (p.1 - p.2) / ↑√2) / ↑√2) = p -/ ext <;> simp only <;> grind
theorem had_mp : MeasurePreserving had (ν.prod ν) (ν.prod ν) := by
  have h : LinearMap.det had * LinearMap.det had = 1 := by
    rw [← LinearMap.det_comp, show had ∘ₗ had = .id from LinearMap.ext had_had, LinearMap.det_id]
  refine ⟨had.continuous_of_finiteDimensional.measurable, ?_⟩
  --> ⊢ Measure.map (⇑had) (ν.prod ν) = ν.prod ν
  rw [Measure.map_linearMap_addHaar_eq_smul_addHaar _ (left_ne_zero_of_mul_eq_one h)]
  --> ⊢ ENNReal.ofReal |(LinearMap.det had)⁻¹| • ν.prod ν = ν.prod ν
  rcases mul_self_eq_one_iff.1 h with h | h <;> simp [h]

def pp (q : ℕ × ℕ) (p : ℂ × ℂ) : ℂ := ee 0 q.1 p.1 * ee 0 q.2 p.2
theorem rel_diag (hα : 0 ≤ α) (q r : ℕ × ℕ) :
    ∫ p, conj (pp q (had p)) * (G α (p.1 - p.2) * pp r (had p)) ∂ν.prod ν = if q = r then ((1 / (1 + 2 * α) ^ (q.2 + 1) : ℝ) : ℂ) else 0 := by
  have e (p : ℂ × ℂ) : G α (p.1 - p.2) = G (2 * α) (had p).2 := by
    have := sq2
    --> this : ↑√2 ^ 2 = 2
    simp only [G, had_apply, map_div₀, Complex.conj_ofReal]; congr 1; push_cast; /-> ⊢ -↑α * ((p.1 - p.2) * (starRingEnd ℂ) (p.1 - p.2)) = -(2 * ↑α) * ((p.1 - p.2) / ↑√2 * ((starRingEnd ℂ) (p.1 - p.2) / ↑√2)) -/ grind
  simp only [e]
  --> ⊢ ∫ (p : ℂ × ℂ), (starRingEnd ℂ) (pp q (had p)) * (G (2 * α) (had p).2 * pp r (had p)) ∂ν.prod ν = …
  rw [had_mp.integral_comp (MeasurableEquiv.ofInvolutive had had_had had_mp.1).measurableEmbedding
    (fun p => conj (pp q p) * (G (2 * α) p.2 * pp r p))]
  --> ⊢ ∫ (y : ℂ × ℂ), (starRingEnd ℂ) (pp q y) * (G (2 * α) y.2 * pp r y) ∂ν.prod ν = …
  trans (∫ w, conj (ee 0 q.1 w) * ee 0 r.1 w ∂ν) * ∫ w, conj (ee 0 q.2 w) * (G (2 * α) w * ee 0 r.2 w) ∂ν
  --> ⊢ … = (∫ (w : ℂ), (starRingEnd ℂ) (ee 0 q.1 w) * ee 0 r.1 w ∂ν) * ∫ (w : ℂ), (starRingEnd ℂ) (ee 0 q.2 w) * (G (2 * α) w * ee 0 r.2 w) ∂ν
  · rw [← integral_prod_mul]; congr 1; ext p; simp only [pp, map_mul]; /-> p : ℂ × ℂ  ⊢ (starRingEnd ℂ) (ee 0 q.1 p.1) * (starRingEnd ℂ) (ee 0 q.2 p.2) * (G (2 * α) p.2 * (ee 0 r.1 p.1 * ee 0 r.2 p.2)) = (starRingEnd ℂ) (ee 0 q.1 p.1) * ee 0 r.1 p.1 * ((starRingEnd ℂ) (ee 0 q.2 p.2) * (G (2 * α) p.2 * ee 0 r.2 p.2)) -/ ring
  --> ⊢ (∫ (w : ℂ), (starRingEnd ℂ) (ee 0 q.1 w) * ee 0 r.1 w ∂ν) * ∫ (w : ℂ), (starRingEnd ℂ) (ee 0 q.2 w) * (G (2 * α) w * ee 0 r.2 w) ∂ν = …
  rw [ee_orth, ee_pot (by positivity), gam_zero]
  --> ⊢ ((if 0 = 0 ∧ q.1 = r.1 then 1 else 0) * if q.2 = r.2 + 0 then ↑(1 / (1 + 2 * α) ^ (r.2 + 1)) else 0) = …
  by_cases h1 : q.1 = r.1 <;> by_cases h2 : q.2 = r.2 <;> simp [h1, h2, Prod.ext_iff]

theorem pp_had (q : ℕ × ℕ) {D : ℕ} (h : q.1 + q.2 < D) :
    ∃ T : ℕ × ℕ → ℂ, ∀ p, pp q (had p) = ∑ r ∈ range D ×ˢ range D, T r * pp r p := by
  have : (fun p => pp q (had p)) ∈ Submodule.span ℂ (pp '' (range D ×ˢ range D : Finset (ℕ × ℕ))) := by
    have e : (fun p => pp q (had p)) = ∑ i ∈ range (q.1 + 1), ∑ j ∈ range (q.2 + 1),
        (nc 0 q.1 * nc 0 q.2 * q.1.choose i * q.2.choose j * (-1) ^ (q.2 - j) / (√2 : ℝ) ^ (q.1 + q.2) /
          nc 0 (i + j) / nc 0 (q.1 - i + (q.2 - j)) : ℂ) • pp (i + j, q.1 - i + (q.2 - j)) := by
      ext p
      --> p : ℂ × ℂ  ⊢ pp q (had p) = (∑ i ∈ range (q.1 + 1), …) p
      have g : G (1 / 2) (had p).1 * G (1 / 2) (had p).2 = G (1 / 2) p.1 * G (1 / 2) p.2 := by
        have := sq2
        --> this : ↑√2 ^ 2 = 2
        simp only [G, had_apply, map_div₀, Complex.conj_ofReal, ← Complex.exp_add, map_add, map_sub]; congr 1; push_cast; /-> ⊢ -(1 / 2) * ((p.1 + p.2) / ↑√2 * (((starRingEnd ℂ) p.1 + (starRingEnd ℂ) p.2) / ↑√2)) + -(1 / 2) * ((p.1 - p.2) / ↑√2 * (((starRingEnd ℂ) p.1 - (starRingEnd ℂ) p.2) / ↑√2)) = -(1 / 2) * (p.1 * (starRingEnd ℂ) p.1) + -(1 / 2) * (p.2 * (starRingEnd ℂ) p.2) -/ grind
      trans (p.1 + p.2) ^ q.1 * (p.1 + -p.2) ^ q.2 * (nc 0 q.1 * nc 0 q.2 / (√2 : ℝ) ^ (q.1 + q.2) * (G (1 / 2) p.1 * G (1 / 2) p.2))
      --> ⊢ pp q (had p) = (p.1 + p.2) ^ q.1 * (p.1 + -p.2) ^ q.2 * (↑(nc 0 q.1) * ↑(nc 0 q.2) / ↑√2 ^ (q.1 + q.2) * (G (1 / 2) p.1 * G (1 / 2) p.2))
      · rw [← g]; simp only [pp, ee, hh_0l, had_apply, div_pow, ← sub_eq_add_neg]; /-> ⊢ ↑(nc 0 q.1) * ((p.1 + p.2) ^ q.1 / ↑√2 ^ q.1) * G (1 / 2) ((p.1 + p.2) / ↑√2) * (↑(nc 0 q.2) * ((p.1 - p.2) ^ q.2 / ↑√2 ^ q.2) * G (1 / 2) ((p.1 - p.2) / ↑√2)) = (p.1 + p.2) ^ q.1 * (p.1 - p.2) ^ q.2 * (… * (G (1 / 2) ((p.1 + p.2) / ↑√2) * G (1 / 2) ((p.1 - p.2) / ↑√2))) -/ ring
      --> ⊢ (p.1 + p.2) ^ q.1 * (p.1 + -p.2) ^ q.2 * (↑(nc 0 q.1) * ↑(nc 0 q.2) / ↑√2 ^ (q.1 + q.2) * (G (1 / 2) p.1 * G (1 / 2) p.2)) = …
      rw [add_pow, add_pow, sum_mul_sum]
      --> ⊢ (∑ i ∈ range (q.1 + 1), ∑ j ∈ range (q.2 + 1), p.1 ^ i * p.2 ^ (q.1 - i) * ↑(q.1.choose i) * (p.1 ^ j * (-p.2) ^ (q.2 - j) * ↑(q.2.choose j))) * … = …
      simp only [Finset.sum_apply, sum_mul]
      --> ⊢ ∑ x ∈ range (q.1 + 1), ∑ i ∈ range (q.2 + 1), p.1 ^ x * p.2 ^ (q.1 - x) * ↑(q.1.choose x) * (p.1 ^ i * (-p.2) ^ (q.2 - i) * ↑(q.2.choose i)) * … = ∑ x ∈ range (q.1 + 1), ∑ c ∈ range (q.2 + 1), ((↑(nc 0 q.1) * ↑(nc 0 q.2) * ↑(q.1.choose x) * ↑(q.2.choose c) * (-1) ^ (q.2 - c) / ↑√2 ^ (q.1 + q.2) / ↑(nc 0 (x + c)) / ↑(nc 0 (q.1 - x + (q.2 - c)))) • pp (x + c, q.1 - x + (q.2 - c))) p
      refine sum_congr rfl fun i _ => sum_congr rfl fun j _ => ?_
      --> i : ℕ;  x✝¹ : i ∈ range (q.1 + 1);  j : ℕ;  x✝ : j ∈ range (q.2 + 1)
      --> ⊢ p.1 ^ i * p.2 ^ (q.1 - i) * ↑(q.1.choose i) * (p.1 ^ j * (-p.2) ^ (q.2 - j) * ↑(q.2.choose j)) * … = ((↑(nc 0 q.1) * ↑(nc 0 q.2) * ↑(q.1.choose i) * ↑(q.2.choose j) * (-1) ^ (q.2 - j) / ↑√2 ^ (q.1 + q.2) / ↑(nc 0 (i + j)) / ↑(nc 0 (q.1 - i + (q.2 - j)))) • pp (i + j, q.1 - i + (q.2 - j))) p
      have n (k) : (nc 0 k : ℂ) ≠ 0 := by exact_mod_cast (nc_pos 0 k).ne'
      have := n (i + j); have := n (q.1 - i + (q.2 - j))
      --> this✝ : ↑(nc 0 (i + j)) ≠ 0;  this : ↑(nc 0 (q.1 - i + (q.2 - j))) ≠ 0
      simp only [Pi.smul_apply, smul_eq_mul, pp, ee, hh_0l, neg_pow p.2, pow_add]
      --> ⊢ … * (p.1 ^ j * ((-1) ^ (q.2 - j) * p.2 ^ (q.2 - j)) * ↑(q.2.choose j)) * (↑(nc 0 q.1) * ↑(nc 0 q.2) / (↑√2 ^ q.1 * ↑√2 ^ q.2) * (G (1 / 2) p.1 * G (1 / 2) p.2)) = … / (↑√2 ^ q.1 * ↑√2 ^ q.2) / ↑(nc 0 (i + j)) / ↑(nc 0 (q.1 - i + (q.2 - j))) * (↑(nc 0 (i + j)) * (p.1 ^ i * p.1 ^ j) * G (1 / 2) p.1 * (↑(nc 0 (q.1 - i + (q.2 - j))) * (p.2 ^ (q.1 - i) * p.2 ^ (q.2 - j)) * G (1 / 2) p.2))
      have k (A B C B' C' x y : ℂ) (hx : x ≠ 0) (hy : y ≠ 0) : A / x / y * (x * B * B' * (y * C * C')) = A * B * C * B' * C' := by clear * - hx hy; field_simp
      rw [k _ _ _ _ _ _ _ (n _) (n _)]; /-> ⊢ … = … * (p.1 ^ i * p.1 ^ j) * (p.2 ^ (q.1 - i) * p.2 ^ (q.2 - j)) * G (1 / 2) p.1 * G (1 / 2) p.2 -/ ring
    rw [e]
    --> ⊢ ∑ i ∈ range (q.1 + 1), ∑ j ∈ range (q.2 + 1), (↑(nc 0 q.1) * ↑(nc 0 q.2) * ↑(q.1.choose i) * ↑(q.2.choose j) * (-1) ^ (q.2 - j) / ↑√2 ^ (q.1 + q.2) / ↑(nc 0 (i + j)) / ↑(nc 0 (q.1 - i + (q.2 - j)))) • pp (i + j, q.1 - i + (q.2 - j)) ∈ …
    refine Submodule.sum_mem _ fun i hi => Submodule.sum_mem _ fun j hj => Submodule.smul_mem _ _ (Submodule.subset_span ⟨_, ?_, rfl⟩)
    --> i : ℕ;  hi : i ∈ range (q.1 + 1);  j : ℕ;  hj : j ∈ range (q.2 + 1)
    --> ⊢ (i + j, q.1 - i + (q.2 - j)) ∈ ↑(range D ×ˢ range D)
    simp at hi hj ⊢; /-> hi : i ≤ q.1;  hj : j ≤ q.2  ⊢ i + j < D ∧ q.1 - i + (q.2 - j) < D -/ omega
  obtain ⟨T, hT⟩ := (Submodule.mem_span_image_finset_iff_exists_fun' ℂ).1 this
  --> T : ℕ × ℕ → ℂ;  hT : ∑ i ∈ range D ×ˢ range D, T i • pp i = fun p => pp q (had p)
  exact ⟨T, fun p => by simpa using (congrFun hT p).symm⟩

end Be
end
end

-- Module Two
section
noncomputable section
namespace Be
open Finset QM ComplexConjugate
set_option maxHeartbeats 600000

abbrev PS := (ℝ × ℝ) × (ℂ × ℂ)
abbrev μP : Measure PS := (μz.prod μz).prod (ν.prod ν)
abbrev I2 := (ℕ × ℕ) × (ℕ × ℕ)
def R2 (M : ℕ) : Finset (ℕ × ℕ) := range M ×ˢ range M
def t2 (f : ℝ × ℝ → ℂ) (g : ℂ × ℂ → ℂ) (y : PS) : ℂ := f y.1 * g y.2
def zz (f g : ℝ → ℝ) (z : ℝ × ℝ) : ℂ := (f z.1 * g z.2 : ℝ)
def B2 (r : I2) : PS → ℂ := t2 (zz (ez r.1.2) (ez r.2.2)) (pp (r.1.1, r.2.1))
theorem zz_bd {f g} (hf : Bd f) (hg : Bd g) : Bd (zz f g) := ((hf.comp measurable_fst).mul (hg.comp measurable_snd)).ofReal
theorem pp_bd (q) : Bd (pp q) :=
  (Bd.comp ⟨(ee_cont _ _).measurable, ee_bd _ _⟩ measurable_fst).mul (Bd.comp ⟨(ee_cont _ _).measurable, ee_bd _ _⟩ measurable_snd)
theorem pp_int (q) : Integrable (pp q) (ν.prod ν) := (ee_int _ _).mul_prod (ee_int _ _)
theorem ph_bd (q) : Bd fun p => pp q (had p) := (pp_bd q).comp had_mp.1
theorem ph_int (q) : Integrable (fun p => pp q (had p)) (ν.prod ν) := had_mp.integrable_comp_of_integrable (pp_int q)
theorem t2_mem {f g} (hf : Bd f) (hg : Bd g) (hi : Integrable g (ν.prod ν)) : MemLp (t2 f g) 2 μP :=
  ((hf.comp measurable_fst).mul (hg.comp measurable_snd)).memLp_of_int ((memLp_one_iff_integrable.1 hf.memLp).mul_prod hi)
theorem B2_mem (r) : MemLp (B2 r) 2 μP := t2_mem (zz_bd (ez_bd _) (ez_bd _)) (pp_bd _) (pp_int _)
theorem B2_elem (f g : ℝ → ℝ) (K : ℂ × ℂ → ℂ) (r s : I2) : ∫ y, conj (B2 r y) * (t2 (zz f g) K y * B2 s y) ∂μP =
    (mat f r.1.2 s.1.2 * mat g r.2.2 s.2.2 : ℝ) * ∫ p, conj (pp (r.1.1, r.2.1) p) * (K p * pp (s.1.1, s.2.1) p) ∂ν.prod ν := by
  rw [mat, mat, ← integral_prod_mul, ← integral_complex_ofReal, ← integral_prod_mul]; congr 1; ext y
  --> y : PS
  --> ⊢ … = ↑(ez r.1.2 y.1.1 * (f y.1.1 * ez s.1.2 y.1.1) * (ez r.2.2 y.1.2 * (g y.1.2 * ez s.2.2 y.1.2))) * ((starRingEnd ℂ) (pp (r.1.1, r.2.1) y.2) * (K y.2 * pp (s.1.1, s.2.1) y.2))
  simp [B2, t2, zz]; /-> ⊢ ↑(ez r.1.2 y.1.1) * ↑(ez r.2.2 y.1.2) * … * (↑(f y.1.1) * ↑(g y.1.2) * K y.2 * (↑(ez s.1.2 y.1.1) * ↑(ez s.2.2 y.1.2) * pp (s.1.1, s.2.1) y.2)) = ↑(ez r.1.2 y.1.1) * (↑(f y.1.1) * ↑(ez s.1.2 y.1.1)) * (↑(ez r.2.2 y.1.2) * (↑(g y.1.2) * ↑(ez s.2.2 y.1.2))) * ((starRingEnd ℂ) (pp (r.1.1, r.2.1) y.2) * (K y.2 * pp (s.1.1, s.2.1) y.2)) -/ ring
theorem B2_orth (r s) : ∫ y, conj (B2 r y) * B2 s y ∂μP = if r = s then 1 else 0 := by
  have := B2_elem (fun _ => 1) (fun _ => 1) (fun _ => 1) r s
  --> this : ∫ (y : PS), (starRingEnd ℂ) (B2 r y) * (t2 (zz (fun x => 1) fun x => 1) (fun x => 1) y * B2 s y) ∂μP = ↑(mat (fun x => 1) r.1.2 s.1.2 * mat (fun x => 1) r.2.2 s.2.2) * ∫ (p : ℂ × ℂ), (starRingEnd ℂ) (pp (r.1.1, r.2.1) p) * (1 * pp (s.1.1, s.2.1) p) ∂ν.prod ν
  have e (q r) : ∫ p, conj (pp q p) * pp r p ∂ν.prod ν = (∫ w, conj (ee 0 q.1 w) * ee 0 r.1 w ∂ν) * ∫ w, conj (ee 0 q.2 w) * ee 0 r.2 w ∂ν := by
    rw [← integral_prod_mul]; congr 1; ext p; simp only [pp, map_mul]; /-> p : ℂ × ℂ  ⊢ (starRingEnd ℂ) (ee 0 q.1 p.1) * (starRingEnd ℂ) (ee 0 q.2 p.2) * (ee 0 r.1 p.1 * ee 0 r.2 p.2) = (starRingEnd ℂ) (ee 0 q.1 p.1) * ee 0 r.1 p.1 * ((starRingEnd ℂ) (ee 0 q.2 p.2) * ee 0 r.2 p.2) -/ ring
  simp only [t2, zz, one_mul, Complex.ofReal_one, mat, ez_orth, e, ee_orth] at this
  --> this : ∫ (y : PS), (starRingEnd ℂ) (B2 r y) * B2 s y ∂μP = ↑((if r.1.2 = s.1.2 then 1 else 0) * if r.2.2 = s.2.2 then 1 else 0) * ((if True ∧ r.1.1 = s.1.1 then 1 else 0) * if True ∧ r.2.1 = s.2.1 then 1 else 0)
  rw [this]; simp only [Prod.ext_iff]; /-> ⊢ ↑((if r.1.2 = s.1.2 then 1 else 0) * if r.2.2 = s.2.2 then 1 else 0) * ((if True ∧ r.1.1 = s.1.1 then 1 else 0) * if True ∧ r.2.1 = s.2.1 then 1 else 0) = if (r.1.1 = s.1.1 ∧ r.1.2 = s.1.2) ∧ r.2.1 = s.2.1 ∧ r.2.2 = s.2.2 then 1 else 0 -/ split_ifs <;> first | tauto | simp

inductive Z2 (n : ℕ) : (ℝ × ℝ → ℂ) → Prop
  | base {f g} (c : ℂ) : CP n f → CP n g → Z2 n fun z => c * zz f g z
  | add {f g} : Z2 n f → Z2 n g → Z2 n fun z => f z + g z
section
variable {f g : ℝ × ℝ → ℂ} {n m : ℕ}
theorem Z2.congr (h : Z2 n f) (e : ∀ z, g z = f z) : Z2 n g := by rwa [funext e]
theorem Z2.const (c : ℂ) : Z2 n fun _ => c := (Z2.base c (.const 1) (.const 1)).congr (by simp [zz])
theorem Z2.sum {ι : Type*} {s : Finset ι} {f : ι → ℝ × ℝ → ℂ} (h : ∀ i ∈ s, Z2 n (f i)) : Z2 n fun x => ∑ i ∈ s, f i x := by
  rw [← Finset.sum_fn]
  --> ⊢ Z2 n (∑ c ∈ s, f c)
  exact Finset.sum_induction _ (Z2 n) (fun _ _ => Z2.add) (Z2.const 0) h
theorem Z2.bd (h : Z2 n f) : Bd f := by
  induction h with
  --> f✝ g✝ : ℝ → ℝ;  c : ℂ;  a : CP n f✝;  b : CP n g✝  ⊢ Bd fun z => c * zz f✝ g✝ z
  | base c a b => exact (Bd.const c).mul (zz_bd a.bd b.bd)
  --> a✝¹ : Z2 n f✝;  a✝ : Z2 n g✝;  a : Bd f✝;  b : Bd g✝  ⊢ Bd fun z => f✝ z + g✝ z
  | add _ _ a b => exact a.add b
theorem Z2.mul (h : Z2 n f) (k : Z2 m g) : Z2 (n + m) fun z => f z * g z := by
  induction h with
  | base c a b =>
    --> f✝ g✝ : ℝ → ℝ;  c : ℂ;  a : CP n f✝;  b : CP n g✝
    --> ⊢ Z2 (n + m) fun z => (fun z => c * zz f✝ g✝ z) z * g z
    induction k with
    --> a : CP n f✝¹;  b : CP n g✝¹;  d : ℂ;  p : CP m f✝;  q : CP m g✝
    --> ⊢ Z2 (n + m) fun z => (fun z => c * zz f✝¹ g✝¹ z) z * (fun z => d * zz f✝ g✝ z) z
    | base d p q => exact (Z2.base (c * d) (a.mul p) (b.mul q)).congr fun z => by simp [zz]; /-> z : ℝ × ℝ  ⊢ c * (↑(f✝¹ z.1) * ↑(g✝¹ z.2)) * (d * (↑(f✝ z.1) * ↑(g✝ z.2))) = c * d * (↑(f✝¹ z.1) * ↑(f✝ z.1) * (↑(g✝¹ z.2) * ↑(g✝ z.2))) -/ ring
    --> a✝² : CP n f✝¹;  b✝ : CP n g✝¹;  a✝¹ : Z2 m f✝;  a✝ : Z2 m g✝
    --> a : Z2 (n + m) fun z => (fun z => c * zz f✝¹ g✝¹ z) z * f✝ z
    --> b : Z2 (n + m) fun z => (fun z => c * zz f✝¹ g✝¹ z) z * g✝ z
    --> ⊢ Z2 (n + m) fun z => (fun z => c * zz f✝¹ g✝¹ z) z * (fun z => f✝ z + g✝ z) z
    | add _ _ a b => exact (a.add b).congr fun z => by ring
  --> a✝¹ : Z2 n f✝;  a✝ : Z2 n g✝;  a : Z2 (n + m) fun z => f✝ z * g z;  b : Z2 (n + m) fun z => g✝ z * g z
  --> ⊢ Z2 (n + m) fun z => (fun z => f✝ z + g✝ z) z * g z
  | add _ _ a b => exact (a.add b).congr fun z => by ring
def SP (M : ℕ) : Submodule ℂ (PS → ℂ) := Submodule.span ℂ (B2 '' (R2 M ×ˢ R2 M : Finset I2))
theorem Z2.span (h : Z2 n f) (k : n < m) {q} (hq : q ∈ R2 m) : t2 f (pp q) ∈ SP m := by
  induction h with
  | @base f g c a b =>
    --> f g : ℝ → ℝ;  c : ℂ;  a : CP n f;  b : CP n g  ⊢ t2 (fun z => c * zz f g z) (pp q) ∈ SP m
    have : t2 (fun z => c * zz f g z) (pp q) = ∑ i ∈ range m, ∑ j ∈ range m, (c * (∫ z, ez i z * f z ∂μz : ℝ) * (∫ z, ez j z * g z ∂μz : ℝ)) • B2 ((q.1, i), (q.2, j)) := by
      ext y
      --> y : PS  ⊢ t2 (fun z => c * zz f g z) (pp q) y = (∑ i ∈ range m, …) y
      rw [t2, zz, a.expand k, b.expand k, sum_mul_sum]
      --> ⊢ c * ↑(∑ i ∈ range m, ∑ j ∈ range m, (∫ (z : ℝ), ez i z * f z ∂μz) * ez i y.1.1 * ((∫ (z : ℝ), ez j z * g z ∂μz) * ez j y.1.2)) * pp q y.2 = …
      simp only [Finset.sum_apply, Complex.ofReal_sum, mul_sum, sum_mul]
      --> ⊢ ∑ x ∈ range m, ∑ i ∈ range m, c * ↑((∫ (z : ℝ), ez x z * f z ∂μz) * ez x y.1.1 * ((∫ (z : ℝ), ez i z * g z ∂μz) * ez i y.1.2)) * pp q y.2 = ∑ x ∈ range m, ∑ c_1 ∈ range m, ((c * ↑(∫ (z : ℝ), ez x z * f z ∂μz) * ↑(∫ (z : ℝ), ez c_1 z * g z ∂μz)) • B2 ((q.1, x), q.2, c_1)) y
      refine sum_congr rfl fun i _ => sum_congr rfl fun j _ => ?_
      --> i : ℕ;  x✝¹ : i ∈ range m;  j : ℕ;  x✝ : j ∈ range m
      --> ⊢ c * ↑((∫ (z : ℝ), ez i z * f z ∂μz) * ez i y.1.1 * ((∫ (z : ℝ), ez j z * g z ∂μz) * ez j y.1.2)) * pp q y.2 = ((c * ↑(∫ (z : ℝ), ez i z * f z ∂μz) * ↑(∫ (z : ℝ), ez j z * g z ∂μz)) • B2 ((q.1, i), q.2, j)) y
      simp only [Pi.smul_apply, smul_eq_mul, B2, t2, zz, Complex.ofReal_mul]; /-> ⊢ c * (↑(∫ (z : ℝ), ez i z * f z ∂μz) * ↑(ez i y.1.1) * (↑(∫ (z : ℝ), ez j z * g z ∂μz) * ↑(ez j y.1.2))) * pp q y.2 = c * ↑(∫ (z : ℝ), ez i z * f z ∂μz) * ↑(∫ (z : ℝ), ez j z * g z ∂μz) * (↑(ez i y.1.1) * ↑(ez j y.1.2) * pp (q.1, q.2) y.2) -/ ring
    rw [this]
    --> ⊢ ∑ i ∈ range m, ∑ j ∈ range m, (c * ↑(∫ (z : ℝ), ez i z * f z ∂μz) * ↑(∫ (z : ℝ), ez j z * g z ∂μz)) • B2 ((q.1, i), q.2, j) ∈ SP m
    refine Submodule.sum_mem _ fun i hi => Submodule.sum_mem _ fun j hj => Submodule.smul_mem _ _ (Submodule.subset_span ⟨_, ?_, rfl⟩)
    --> i : ℕ;  hi : i ∈ range m;  j : ℕ;  hj : j ∈ range m  ⊢ ((q.1, i), q.2, j) ∈ ↑(R2 m ×ˢ R2 m)
    simp only [R2, mem_coe, mem_product] at hq ⊢; /-> hq : q.1 ∈ range m ∧ q.2 ∈ range m  ⊢ (q.1 ∈ range m ∧ i ∈ range m) ∧ q.2 ∈ range m ∧ j ∈ range m -/ tauto
  --> a✝¹ : Z2 n f✝;  a✝ : Z2 n g✝;  a : t2 f✝ (pp q) ∈ SP m;  b : t2 g✝ (pp q) ∈ SP m
  --> ⊢ t2 (fun z => f✝ z + g✝ z) (pp q) ∈ SP m
  | add _ _ a b => convert Submodule.add_mem _ a b using 1; ext; /-> x✝ : PS  ⊢ t2 (fun z => f✝ z + g✝ z) (pp q) x✝ = (t2 f✝ (pp q) + t2 g✝ (pp q)) x✝ -/ simp [t2, add_mul]
end

def Kn (J : ℕ) (a : ℕ → ℝ) (κ : ℕ → ℝ × ℝ → ℝ) (y : PS) : ℝ := ∑ j ∈ range J, κ j y.1 * Real.exp (-a j * ‖y.2.1 - y.2.2‖ ^ 2)
def ps (J : ℕ) (a : ℕ → ℝ) (κ : ℕ → ℝ × ℝ → ℝ) (m : ℕ) (z : ℝ × ℝ) : ℝ := ∑ j ∈ range J, κ j z * (1 / (1 + 2 * a j) ^ (m + 1))
def RF (s : Finset (ℕ × ℕ)) (f : ℕ × ℕ → ℝ × ℝ → ℂ) (y : PS) : ℂ := ∑ q ∈ s, f q y.1 * pp q (had y.2)
section
variable {J : ℕ} {a : ℕ → ℝ} {κ : ℕ → ℝ × ℝ → ℝ} {f g : ℕ × ℕ → ℝ × ℝ → ℂ} {s : Finset (ℕ × ℕ)}
theorem Kn_eq (y) : (Kn J a κ y : ℂ) = ∑ j ∈ range J, κ j y.1 * G (a j) (y.2.1 - y.2.2) := by
  simp only [Kn, G_eq]; push_cast; /-> ⊢ ∑ x ∈ range J, ↑(κ x y.1) * Complex.exp (-↑(a x) * ↑‖y.2.1 - y.2.2‖ ^ 2) = ∑ x ∈ range J, ↑(κ x y.1) * Complex.exp (-↑(a x) * ↑‖y.2.1 - y.2.2‖ ^ 2) -/ rfl
theorem Gd_bd {α : ℝ} (h : 0 ≤ α) : Bd fun p : ℂ × ℂ => G α (p.1 - p.2) := Bd.comp ⟨(G_cont _).measurable, 1, G_le h⟩ (by fun_prop)
theorem Kn_bd (ha : ∀ j, 0 ≤ a j) (hκ : ∀ j, Bd (κ j)) : Bd fun y => (Kn J a κ y : ℂ) := by
  simp only [Kn_eq]; /-> ⊢ Bd fun y => ∑ j ∈ range J, ↑(κ j y.1) * G (a j) (y.2.1 - y.2.2) -/ exact .sum fun j => ((hκ j).ofReal.comp measurable_fst).mul ((Gd_bd (ha j)).comp measurable_snd)
theorem RF_mem (hf : ∀ q, Bd (f q)) : MemLp (RF s f) 2 μP := memLp_finsetSum _ fun q _ => t2_mem (hf q) (ph_bd q) (ph_int q)
theorem RF_diag (ha : ∀ j, 0 ≤ a j) (hκ : ∀ j, Bd (κ j)) (hf : ∀ q, Bd (f q)) (hg : ∀ q, Bd (g q)) :
    Integrable (fun z => ∑ q ∈ s, ps J a κ q.2 z * (conj (f q z) * g q z).re) (μz.prod μz) ∧
    (∫ y, conj (RF s f y) * (Kn J a κ y * RF s g y) ∂μP).re = ∫ z, ∑ q ∈ s, ps J a κ q.2 z * (conj (f q z) * g q z).re ∂μz.prod μz := by
  have I := ip_int (RF_mem (s := s) hf) ((Kn_bd (J := J) ha hκ).mul_memLp (RF_mem (s := s) hg))
  --> I : Integrable (fun x => (starRingEnd ℂ) (RF s f x) * (↑(Kn J a κ x) * RF s g x)) μP
  have m (q) := (ph_bd q).memLp_of_int (ph_int q)
  --> m : ∀ (q : ℕ × ℕ), MemLp (fun p => pp q (had p)) 2 (ν.prod ν)
  have e (z) : ∑ q ∈ s, ps J a κ q.2 z * (conj (f q z) * g q z).re = (∫ p, conj (RF s f (z, p)) * (Kn J a κ (z, p) * RF s g (z, p)) ∂ν.prod ν).re := by
    have b := (Kn_bd (J := J) ha hκ).comp (measurable_prodMk_left (x := z))
    --> b : Bd fun y => ↑(Kn J a κ (z, y))
    have k (q r) : ∫ p, conj (pp q (had p)) * (Kn J a κ (z, p) * pp r (had p)) ∂ν.prod ν = if q = r then (ps J a κ q.2 z : ℂ) else 0 := by
      simp only [Kn_eq, sum_mul, mul_assoc]
      --> ⊢ ∫ (p : ℂ × ℂ), (starRingEnd ℂ) (pp q (had p)) * ∑ x ∈ range J, ↑(κ x z) * (G (a x) (p.1 - p.2) * pp r (had p)) ∂ν.prod ν = …
      rw [ip_sumr (fun j => (Gd_bd (ha j)).mul_memLp (m r)) (m q)]
      --> ⊢ ∑ i ∈ range J, ↑(κ i z) * ∫ (x : ℂ × ℂ), (starRingEnd ℂ) (pp q (had x)) * (G (a i) (x.1 - x.2) * pp r (had x)) ∂ν.prod ν = …
      simp only [rel_diag (ha _)]; /-> ⊢ (∑ x ∈ range J, ↑(κ x z) * if q = r then ↑(1 / (1 + 2 * a x) ^ (q.2 + 1)) else 0) = … -/ split_ifs <;> simp [ps]
    simp only [RF]
    --> ⊢ … = (∫ (p : ℂ × ℂ), (starRingEnd ℂ) (∑ x ∈ s, f x z * pp x (had p)) * (↑(Kn J a κ (z, p)) * ∑ x ∈ s, g x z * pp x (had p)) ∂ν.prod ν).re
    rw [ip_suml m (b.mul_memLp (memLp_comb m _ _)), Complex.re_sum]
    --> ⊢ … = ∑ i ∈ s, ((starRingEnd ℂ) (f i z) * ∫ (x : ℂ × ℂ), (starRingEnd ℂ) (pp i (had x)) * (↑(Kn J a κ (z, x)) * ∑ i ∈ s, g i z * pp i (had x)) ∂ν.prod ν).re
    refine sum_congr rfl fun q hq => ?_
    --> q : ℕ × ℕ;  hq : q ∈ s
    --> ⊢ … = ((starRingEnd ℂ) (f q z) * ∫ (x : ℂ × ℂ), (starRingEnd ℂ) (pp q (had x)) * … ∂ν.prod ν).re
    simp only [ip_sumw m b (m q), k, mul_ite, mul_zero, sum_ite_eq, if_pos hq]; simp; /-> ⊢ ps J a κ q.2 z * ((f q z).re * (g q z).re + (f q z).im * (g q z).im) = (f q z).re * ((g q z).re * ps J a κ q.2 z) + (f q z).im * ((g q z).im * ps J a κ q.2 z) -/ ring
  simp only [e]
  --> ⊢ Integrable (fun z => (∫ (p : ℂ × ℂ), (starRingEnd ℂ) (RF s f (z, p)) * (↑(Kn J a κ (z, p)) * RF s g (z, p)) ∂ν.prod ν).re) (μz.prod μz) ∧ … = ∫ (z : ℝ × ℝ), (∫ (p : ℂ × ℂ), (starRingEnd ℂ) (RF s f (z, p)) * (↑(Kn J a κ (z, p)) * RF s g (z, p)) ∂ν.prod ν).re ∂μz.prod μz
  exact ⟨I.integral_prod_left.re, by rw [integral_prod _ I]; /-> ⊢ (∫ (x : ℝ × ℝ), ∫ (y : ℂ × ℂ), (starRingEnd ℂ) (RF s f (x, y)) * (↑(Kn J a κ (x, y)) * RF s g (x, y)) ∂ν.prod ν ∂μz.prod μz).re = … -/ exact (integral_re I.integral_prod_left).symm⟩

theorem two_body {L : ℕ} {b : ℕ → ℝ} {σ : ℕ → ℝ × ℝ → ℝ} {n : ℕ} {η : ℝ} {u : PS → ℂ} {V : PS → ℝ} (M : ℕ)
    (ha : ∀ j, 0 ≤ a j) (hκ : ∀ j, Z2 n fun z => κ j z) (hb : ∀ j, 0 ≤ b j) (hσ : ∀ j, Bd (σ j)) (hη : 0 < η)
    (hu : MemLp u 2 μP) (hV : Integrable (fun y => V y * ‖u y‖ ^ 2) μP) (hS : ∀ᵐ y ∂μP, 0 < V y ∧ 1 ≤ V y * (Kn L b σ y - η))
    (hP : ∀ m, ∀ z ∈ Iz ×ˢ Iz, 0 ≤ ps J a κ m z ∧ ps J a κ m z * ps L b σ m z ≤ 1)
    {c : I2 → ℂ} (hc : ∀ r, ∫ y, conj (B2 r y) * u y ∂μP = c r) :
    (∫ y, conj (∑ r ∈ R2 M ×ˢ R2 M, c r * B2 r y) * (Kn J a κ y * ∑ r ∈ R2 M ×ˢ R2 M, c r * B2 r y) ∂μP).re ≤
      (∫ y, V y * ‖u y‖ ^ 2 ∂μP) + (∑ r ∈ R2 (4 * M + n + 1) ×ˢ R2 (4 * M + n + 1), ‖c r‖ ^ 2 - ∑ r ∈ R2 M ×ˢ R2 M, ‖c r‖ ^ 2) / η := by
  have hκ' (j) : Bd (κ j) := ⟨Complex.measurable_re.comp (hκ j).bd.1, by simpa using (hκ j).bd.2⟩
  obtain ⟨f, hf, e⟩ : ∃ f : ℕ × ℕ → ℝ × ℝ → ℂ, (∀ q, Z2 M (f q)) ∧ ∀ y, ∑ r ∈ R2 M ×ˢ R2 M, c r * B2 r y = RF (R2 (2 * M)) f y := by
    have := fun (r : I2) (hr : r ∈ R2 M ×ˢ R2 M) => pp_had (r.1.1, r.2.1) (D := 2 * M) (by simp [R2] at hr ⊢; /-> r : I2;  hr : (r.1.1 < M ∧ r.1.2 < M) ∧ r.2.1 < M ∧ r.2.2 < M  ⊢ r.1.1 + r.2.1 < 2 * M -/ omega)
    --> this : ∀ r ∈ R2 M ×ˢ R2 M, ∃ T, ∀ (p : ℂ × ℂ), pp (r.1.1, r.2.1) (had p) = ∑ r ∈ range (2 * M) ×ˢ range (2 * M), T r * pp r p
    choose! T hT using this
    --> T : I2 → ℕ × ℕ → ℂ
    --> hT : ∀ r ∈ R2 M ×ˢ R2 M, ∀ (p : ℂ × ℂ), pp (r.1.1, r.2.1) (had p) = ∑ r_1 ∈ range (2 * M) ×ˢ range (2 * M), T r r_1 * pp r_1 p
    refine ⟨fun q z => ∑ r ∈ R2 M ×ˢ R2 M, c r * T r q * zz (ez r.1.2) (ez r.2.2) z, fun q => .sum fun r hr => ?_, fun y => ?_⟩
    --> q : ℕ × ℕ;  r : (ℕ × ℕ) × ℕ × ℕ;  hr : r ∈ R2 M ×ˢ R2 M
    --> ⊢ Z2 M fun z => c r * T r q * zz (ez r.1.2) (ez r.2.2) z
    · simp [R2] at hr; /-> hr : (r.1.1 < M ∧ r.1.2 < M) ∧ r.2.1 < M ∧ r.2.2 < M -/ exact .base _ ((CP.ez _).mono (by omega)) ((CP.ez _).mono (by omega))
    --> y : PS
    --> ⊢ ∑ r ∈ R2 M ×ˢ R2 M, c r * B2 r y = RF (R2 (2 * M)) (fun q z => ∑ r ∈ R2 M ×ˢ R2 M, c r * T r q * zz (ez r.1.2) (ez r.2.2) z) y
    · simp only [RF, sum_mul]; rw [sum_comm]; refine sum_congr rfl fun r hr => ?_
      --> r : (ℕ × ℕ) × ℕ × ℕ;  hr : r ∈ R2 M ×ˢ R2 M
      --> ⊢ c r * B2 r y = ∑ x ∈ R2 (2 * M), c r * T r x * zz (ez r.1.2) (ez r.2.2) y.1 * pp x (had y.2)
      have := hT r hr (had y.2)
      --> this : pp (r.1.1, r.2.1) (had (had y.2)) = ∑ r_1 ∈ range (2 * M) ×ˢ range (2 * M), T r r_1 * pp r_1 (had y.2)
      rw [had_had] at this
      --> this : pp (r.1.1, r.2.1) y.2 = ∑ r_1 ∈ range (2 * M) ×ˢ range (2 * M), T r r_1 * pp r_1 (had y.2)
      simp only [B2, t2, this, mul_sum]; /-> ⊢ ∑ i ∈ range (2 * M) ×ˢ range (2 * M), c r * (zz (ez r.1.2) (ez r.2.2) y.1 * (T r i * pp i (had y.2))) = … -/ exact sum_congr rfl fun _ _ => by ring
  let g (q : ℕ × ℕ) (z) := ps J a κ q.2 z * f q z
  have hg (q) : Z2 (n + M) (g q) := Z2.mul (by
    --> q : ℕ × ℕ  ⊢ Z2 n fun z => ↑(ps J a κ q.2 z)
    simp only [ps, Complex.ofReal_sum, Complex.ofReal_mul]; exact .sum fun j _ => (hκ j).mul (m := 0) (.const _)) (hf q)
  have fb (q) := (hf q).bd
  --> fb : ∀ (q : ℕ × ℕ), Bd (f q)
  have gb (q) := (hg q).bd
  --> gb : ∀ (q : ℕ × ℕ), Bd (g q)
  generalize hM : 4 * M + n + 1 = M'
  --> M' : ℕ;  hM : 4 * M + n + 1 = M'
  --> ⊢ … ≤ ∫ (y : PS), V y * ‖u y‖ ^ 2 ∂μP + (∑ r ∈ R2 M' ×ˢ R2 M', ‖c r‖ ^ 2 - ∑ r ∈ R2 M ×ˢ R2 M, ‖c r‖ ^ 2) / η
  have sp : RF (R2 (2 * M)) g ∈ SP M' := by
    rw [show RF (R2 (2 * M)) g = ∑ q ∈ R2 (2 * M), t2 (g q) fun p => pp q (had p) by ext; /-> x✝ : PS  ⊢ RF (R2 (2 * M)) g x✝ = (∑ q ∈ R2 (2 * M), t2 (g q) fun p => pp q (had p)) x✝ -/ simp [RF, t2]]
    --> ⊢ (∑ q ∈ R2 (2 * M), t2 (g q) fun p => pp q (had p)) ∈ SP M'
    refine Submodule.sum_mem _ fun q hq => ?_
    --> q : ℕ × ℕ;  hq : q ∈ R2 (2 * M)  ⊢ (t2 (g q) fun p => pp q (had p)) ∈ SP M'
    obtain ⟨T, hT⟩ := pp_had q (D := M') (by simp [R2] at hq; /-> hq : q.1 < 2 * M ∧ q.2 < 2 * M  ⊢ q.1 + q.2 < M' -/ omega)
    --> T : ℕ × ℕ → ℂ;  hT : ∀ (p : ℂ × ℂ), pp q (had p) = ∑ r ∈ range M' ×ˢ range M', T r * pp r p
    rw [show (t2 (g q) fun p => pp q (had p)) = ∑ r ∈ R2 M', T r • t2 (g q) (pp r) by ext; /-> x✝ : PS  ⊢ t2 (g q) (fun p => pp q (had p)) x✝ = (∑ r ∈ R2 M', T r • t2 (g q) (pp r)) x✝ -/ simp [t2, hT, R2, mul_sum, mul_left_comm]]
    --> ⊢ ∑ r ∈ R2 M', T r • t2 (g q) (pp r) ∈ SP M'
    exact Submodule.sum_mem _ fun r hr => Submodule.smul_mem _ _ ((hg q).span (by omega) hr)
  obtain ⟨d, hd⟩ := (Submodule.mem_span_image_finset_iff_exists_fun' ℂ).1 sp
  --> d : I2 → ℂ;  hd : ∑ i ∈ R2 M' ×ˢ R2 M', d i • B2 i = RF (R2 (2 * M)) g
  replace hd (y) : RF (R2 (2 * M)) g y = ∑ r ∈ R2 M' ×ˢ R2 M', d r * B2 r y := by simpa using (congrFun hd y).symm
  have sub : R2 M ×ˢ R2 M ⊆ R2 M' ×ˢ R2 M' := fun r => by simp [R2]; /-> r : (ℕ × ℕ) × ℕ × ℕ  ⊢ r.1.1 < M → r.1.2 < M → r.2.1 < M → r.2.2 < M → (r.1.1 < M' ∧ r.1.2 < M') ∧ r.2.1 < M' ∧ r.2.2 < M' -/ omega
  have mg := RF_mem (s := R2 (2 * M)) gb
  --> mg : MemLp (RF (R2 (2 * M)) g) 2 μP
  have mS := (Kn_bd (J := L) hb hσ).mul_memLp mg
  --> mS : MemLp (fun x => ↑(Kn L b σ x) * RF (R2 (2 * M)) g x) 2 μP
  have A : 2 * (∫ y, conj (RF (R2 (2 * M)) g y) * RF (R2 (2 * M)) f y ∂μP).re ≤ 2 * (∫ y, conj (RF (R2 (2 * M)) g y) * u y ∂μP).re +
      η * (∫ y, conj (RF (R2 (2 * M)) g y) * RF (R2 (2 * M)) g y ∂μP).re + (∑ r ∈ R2 M' ×ˢ R2 M', ‖c r‖ ^ 2 - ∑ r ∈ R2 M ×ˢ R2 M, ‖c r‖ ^ 2) / η := by
    simp only [← e, hd]
    --> ⊢ 2 * (∫ (y : PS), (starRingEnd ℂ) (∑ r ∈ R2 M' ×ˢ R2 M', d r * B2 r y) * ∑ r ∈ R2 M ×ˢ R2 M, c r * B2 r y ∂μP).re ≤ 2 * (∫ (y : PS), (starRingEnd ℂ) (∑ r ∈ R2 M' ×ˢ R2 M', d r * B2 r y) * u y ∂μP).re + η * (∫ (y : PS), (starRingEnd ℂ) (∑ r ∈ R2 M' ×ˢ R2 M', d r * B2 r y) * ∑ r ∈ R2 M' ×ˢ R2 M', d r * B2 r y ∂μP).re + …
    rw [ip_suml B2_mem hu, ip_suml B2_mem (memLp_comb B2_mem _ _), ip_suml B2_mem (memLp_comb B2_mem _ _),
      show ∑ r ∈ R2 M ×ˢ R2 M, ‖c r‖ ^ 2 = ∑ r ∈ R2 M' ×ˢ R2 M', if r ∈ R2 M ×ˢ R2 M then ‖c r‖ ^ 2 else 0 by rw [sum_ite_mem, inter_eq_right.2 sub]]
    simp only [ip_sumr B2_mem (B2_mem _), B2_orth, mul_ite, mul_one, mul_zero, sum_ite_eq]
    --> ⊢ 2 * (∑ x ∈ R2 M' ×ˢ R2 M', if x ∈ R2 M ×ˢ R2 M then (starRingEnd ℂ) (d x) * c x else 0).re ≤ 2 * (∑ i ∈ R2 M' ×ˢ R2 M', (starRingEnd ℂ) (d i) * ∫ (x : PS), (starRingEnd ℂ) (B2 i x) * u x ∂μP).re + η * (∑ x ∈ R2 M' ×ˢ R2 M', if x ∈ R2 M' ×ˢ R2 M' then (starRingEnd ℂ) (d x) * d x else 0).re + (∑ r ∈ R2 M' ×ˢ R2 M', ‖c r‖ ^ 2 - ∑ r ∈ R2 M' ×ˢ R2 M', if r ∈ R2 M ×ˢ R2 M then ‖c r‖ ^ 2 else 0) / η
    simp only [Complex.re_sum, mul_sum, ← sum_sub_distrib, sum_div, ← sum_add_distrib]
    --> ⊢ ∑ i ∈ R2 M' ×ˢ R2 M', 2 * (if i ∈ R2 M ×ˢ R2 M then (starRingEnd ℂ) (d i) * c i else 0).re ≤ ∑ x ∈ R2 M' ×ˢ R2 M', (2 * ((starRingEnd ℂ) (d x) * ∫ (x_1 : PS), (starRingEnd ℂ) (B2 x x_1) * u x_1 ∂μP).re + η * (if x ∈ R2 M' ×ˢ R2 M' then (starRingEnd ℂ) (d x) * d x else 0).re + (‖c x‖ ^ 2 - if x ∈ R2 M ×ˢ R2 M then ‖c x‖ ^ 2 else 0) / η)
    refine sum_le_sum fun r hr => ?_
    --> r : I2;  hr : r ∈ R2 M' ×ˢ R2 M'
    --> ⊢ 2 * (if r ∈ R2 M ×ˢ R2 M then (starRingEnd ℂ) (d r) * c r else 0).re ≤ 2 * ((starRingEnd ℂ) (d r) * ∫ (x : PS), (starRingEnd ℂ) (B2 r x) * u x ∂μP).re + η * (if r ∈ R2 M' ×ˢ R2 M' then (starRingEnd ℂ) (d r) * d r else 0).re + (‖c r‖ ^ 2 - if r ∈ R2 M ×ˢ R2 M then ‖c r‖ ^ 2 else 0) / η
    rw [if_pos hr, hc]; clear * - hη; split_ifs
    --> h✝ : r ∈ R2 M ×ˢ R2 M
    --> ⊢ 2 * ((starRingEnd ℂ) (d r) * c r).re ≤ 2 * ((starRingEnd ℂ) (d r) * c r).re + η * ((starRingEnd ℂ) (d r) * d r).re + (‖c r‖ ^ 2 - ‖c r‖ ^ 2) / η
    · simp; /-> ⊢ 0 ≤ η * ((d r).re * (d r).re + (d r).im * (d r).im) -/ nlinarith [mul_nonneg hη.le (add_nonneg (mul_self_nonneg (d r).re) (mul_self_nonneg (d r).im))]
    --> h✝ : r ∉ R2 M ×ˢ R2 M
    --> ⊢ 2 * Complex.re 0 ≤ 2 * ((starRingEnd ℂ) (d r) * c r).re + η * ((starRingEnd ℂ) (d r) * d r).re + (‖c r‖ ^ 2 - 0) / η
    · rw [← sub_nonneg]; refine (div_nonneg (sq_nonneg ‖η * d r + c r‖) hη.le).trans_eq ?_
      --> ⊢ ‖↑η * d r + c r‖ ^ 2 / η = … - 2 * Complex.re 0
      simp [nsq]; /-> ⊢ ((η * (d r).re + (c r).re) ^ 2 + (η * (d r).im + (c r).im) ^ 2) / η = 2 * ((d r).re * (c r).re + (d r).im * (c r).im) + η * ((d r).re * (d r).re + (d r).im * (d r).im) + ((c r).re ^ 2 + (c r).im ^ 2) / η -/ field
  have B : 2 * (∫ y, conj (RF (R2 (2 * M)) g y) * u y ∂μP).re + η * (∫ y, conj (RF (R2 (2 * M)) g y) * RF (R2 (2 * M)) g y ∂μP).re ≤
      (∫ y, V y * ‖u y‖ ^ 2 ∂μP) + (∫ y, conj (RF (R2 (2 * M)) g y) * (Kn L b σ y * RF (R2 (2 * M)) g y) ∂μP).re := by
    have i := (re_int mg hu).const_mul 2
    --> i : Integrable (fun x => 2 * ((starRingEnd ℂ) (RF (R2 (2 * M)) g x) * u x).re) μP
    have j := (re_int mg mg).const_mul η
    --> j : Integrable (fun x => η * ((starRingEnd ℂ) (RF (R2 (2 * M)) g x) * RF (R2 (2 * M)) g x).re) μP
    rw [← ip_re mg hu, ← ip_re mg mg, ← ip_re mg mS, ← integral_const_mul, ← integral_const_mul, ← integral_add i j, ← integral_add hV (re_int mg mS)]
    --> ⊢ ∫ (a : PS), 2 * ((starRingEnd ℂ) (RF (R2 (2 * M)) g a) * u a).re + η * ((starRingEnd ℂ) (RF (R2 (2 * M)) g a) * RF (R2 (2 * M)) g a).re ∂μP ≤ ∫ (a : PS), V a * ‖u a‖ ^ 2 + ((starRingEnd ℂ) (RF (R2 (2 * M)) g a) * (↑(Kn L b σ a) * RF (R2 (2 * M)) g a)).re ∂μP
    refine integral_mono_ae (i.add j) (hV.add (re_int mg mS)) (hS.mono fun y ⟨p, q⟩ => ?_)
    --> y : PS;  x✝ : 0 < V y ∧ 1 ≤ V y * (Kn L b σ y - η);  p : 0 < V y;  q : 1 ≤ V y * (Kn L b σ y - η)
    --> ⊢ (fun a => …) y ≤ (fun a => …) y
    beta_reduce; generalize RF (R2 (2 * M)) g y = t
    --> t : ℂ
    --> ⊢ 2 * ((starRingEnd ℂ) t * u y).re + η * ((starRingEnd ℂ) t * t).re ≤ V y * ‖u y‖ ^ 2 + ((starRingEnd ℂ) t * (↑(Kn L b σ y) * t)).re
    have h1 := sq_nonneg ‖V y * u y - t‖
    --> h1 : 0 ≤ ‖↑(V y) * u y - t‖ ^ 2
    have h2 := mul_le_mul_of_nonneg_right q (sq_nonneg ‖t‖)
    --> h2 : 1 * ‖t‖ ^ 2 ≤ V y * (Kn L b σ y - η) * ‖t‖ ^ 2
    refine le_of_mul_le_mul_left ?_ p
    --> ⊢ V y * (2 * ((starRingEnd ℂ) t * u y).re + η * ((starRingEnd ℂ) t * t).re) ≤ V y * (V y * ‖u y‖ ^ 2 + …)
    simp only [nsq] at h1 h2 ⊢; clear * - h1 h2; simp at h1 ⊢; /-> h2 : 1 * (t.re ^ 2 + t.im ^ 2) ≤ V y * (Kn L b σ y - η) * (t.re ^ 2 + t.im ^ 2);  h1 : 0 ≤ (V y * (u y).re - t.re) ^ 2 + (V y * (u y).im - t.im) ^ 2  ⊢ V y * (2 * (t.re * (u y).re + t.im * (u y).im) + η * (t.re * t.re + t.im * t.im)) ≤ V y * (V y * ((u y).re ^ 2 + (u y).im ^ 2) + (t.re * (Kn L b σ y * t.re) + t.im * (Kn L b σ y * t.im))) -/ linarith
  obtain ⟨i1, e1⟩ := RF_diag (s := R2 (2 * M)) (J := J) ha hκ' fb fb
  --> i1 : Integrable (fun z => ∑ q ∈ R2 (2 * M), ps J a κ q.2 z * ((starRingEnd ℂ) (f q z) * f q z).re) (μz.prod μz)
  --> e1 : (∫ (y : PS), (starRingEnd ℂ) (RF (R2 (2 * M)) f y) * (↑(Kn J a κ y) * RF (R2 (2 * M)) f y) ∂μP).re = ∫ (z : ℝ × ℝ), ∑ q ∈ R2 (2 * M), ps J a κ q.2 z * ((starRingEnd ℂ) (f q z) * f q z).re ∂μz.prod μz
  obtain ⟨i2, e2⟩ := RF_diag (s := R2 (2 * M)) (J := L) hb hσ gb gb
  --> i2 : Integrable (fun z => ∑ q ∈ R2 (2 * M), ps L b σ q.2 z * ((starRingEnd ℂ) (g q z) * g q z).re) (μz.prod μz)
  --> e2 : (∫ (y : PS), (starRingEnd ℂ) (RF (R2 (2 * M)) g y) * (↑(Kn L b σ y) * RF (R2 (2 * M)) g y) ∂μP).re = ∫ (z : ℝ × ℝ), ∑ q ∈ R2 (2 * M), ps L b σ q.2 z * ((starRingEnd ℂ) (g q z) * g q z).re ∂μz.prod μz
  obtain ⟨i3, e3⟩ := RF_diag (s := R2 (2 * M)) (J := 1) (a := fun _ => 0) (κ := fun _ _ => 1) (fun _ => le_rfl) (fun _ => .const _) gb fb
  --> i3 : Integrable (fun z => ∑ q ∈ R2 (2 * M), ps 1 (fun x => 0) (fun x x_1 => 1) q.2 z * ((starRingEnd ℂ) (g q z) * f q z).re) (μz.prod μz)
  --> e3 : (∫ (y : PS), (starRingEnd ℂ) (RF (R2 (2 * M)) g y) * (↑(Kn 1 (fun x => 0) (fun x x_1 => 1) y) * RF (R2 (2 * M)) f y) ∂μP).re = ∫ (z : ℝ × ℝ), ∑ q ∈ R2 (2 * M), ps 1 (fun x => 0) (fun x x_1 => 1) q.2 z * ((starRingEnd ℂ) (g q z) * f q z).re ∂μz.prod μz
  simp only [show ∀ y, Kn 1 (fun _ => 0) (fun _ _ => 1) y = 1 by simp [Kn], Complex.ofReal_one, one_mul] at e3
  --> e3 : (∫ (y : PS), … * RF (R2 (2 * M)) f y ∂μP).re = …
  have C := integral_mono_ae (i1.add i2) (i3.const_mul 2) (by
    --> ⊢ ((fun z => ∑ q ∈ R2 (2 * M), ps J a κ q.2 z * ((starRingEnd ℂ) (f q z) * f q z).re) + fun z => ∑ q ∈ R2 (2 * M), ps L b σ q.2 z * ((starRingEnd ℂ) (g q z) * g q z).re) ≤ᵐ[μz.prod μz] fun x => 2 * ∑ q ∈ R2 (2 * M), ps 1 (fun x => 0) (fun x x_1 => 1) q.2 x * ((starRingEnd ℂ) (g q x) * f q x).re
    rw [μz, Measure.prod_restrict]
    --> ⊢ … ≤ᵐ[(volume.prod volume).restrict (Iz ×ˢ Iz)] …
    refine ae_restrict_of_forall_mem (measurableSet_Ico.prod measurableSet_Ico) fun z hz => ?_
    --> z : ℝ × ℝ;  hz : z ∈ Set.Ico (-Be.hz) Be.hz ×ˢ Set.Ico (-Be.hz) Be.hz  ⊢ … z ≤ (fun x => …) z
    simp only [Pi.add_apply, ← sum_add_distrib, mul_sum]
    --> ⊢ ∑ x ∈ R2 (2 * M), (ps J a κ x.2 z * ((starRingEnd ℂ) (f x z) * f x z).re + ps L b σ x.2 z * ((starRingEnd ℂ) (g x z) * g x z).re) ≤ ∑ i ∈ R2 (2 * M), 2 * (ps 1 (fun x => 0) (fun x x_1 => 1) i.2 z * ((starRingEnd ℂ) (g i z) * f i z).re)
    refine sum_le_sum fun q _ => ?_
    --> q : ℕ × ℕ;  x✝ : q ∈ R2 (2 * M)
    --> ⊢ ps J a κ q.2 z * ((starRingEnd ℂ) (f q z) * f q z).re + ps L b σ q.2 z * ((starRingEnd ℂ) (g q z) * g q z).re ≤ 2 * (ps 1 (fun x => 0) (fun x x_1 => 1) q.2 z * ((starRingEnd ℂ) (g q z) * f q z).re)
    have := mul_le_mul_of_nonneg_right (hP q.2 z hz).2 (mul_nonneg (hP q.2 z hz).1 (sq_nonneg ‖f q z‖))
    --> this : ps J a κ q.2 z * ps L b σ q.2 z * (ps J a κ q.2 z * ‖f q z‖ ^ 2) ≤ 1 * (ps J a κ q.2 z * ‖f q z‖ ^ 2)
    rw [show ps 1 (fun _ => 0) (fun _ _ => 1) q.2 z = 1 by simp [ps]]
    --> ⊢ ps J a κ q.2 z * ((starRingEnd ℂ) (f q z) * f q z).re + ps L b σ q.2 z * ((starRingEnd ℂ) (g q z) * g q z).re ≤ 2 * (1 * ((starRingEnd ℂ) (g q z) * f q z).re)
    rw [nsq] at this; simp [g]; linarith)
  --> C : ∫ (x : ℝ × ℝ), ((fun z => ∑ q ∈ R2 (2 * M), ps J a κ q.2 z * ((starRingEnd ℂ) (f q z) * f q z).re) + fun z => ∑ q ∈ R2 (2 * M), ps L b σ q.2 z * ((starRingEnd ℂ) (g q z) * g q z).re) x ∂μz.prod μz ≤ ∫ (x : ℝ × ℝ), 2 * ∑ q ∈ R2 (2 * M), ps 1 (fun x => 0) (fun x x_1 => 1) q.2 x * ((starRingEnd ℂ) (g q x) * f q x).re ∂μz.prod μz
  simp only [Pi.add_apply] at C
  --> C : ∫ (x : ℝ × ℝ), ∑ q ∈ R2 (2 * M), ps J a κ q.2 x * ((starRingEnd ℂ) (f q x) * f q x).re + ∑ q ∈ R2 (2 * M), ps L b σ q.2 x * ((starRingEnd ℂ) (g q x) * g q x).re ∂μz.prod μz ≤ …
  rw [integral_add i1 i2, integral_const_mul] at C
  --> C : ∫ (a_1 : ℝ × ℝ), ∑ q ∈ R2 (2 * M), ps J a κ q.2 a_1 * ((starRingEnd ℂ) (f q a_1) * f q a_1).re ∂μz.prod μz + ∫ (a : ℝ × ℝ), ∑ q ∈ R2 (2 * M), ps L b σ q.2 a * ((starRingEnd ℂ) (g q a) * g q a).re ∂μz.prod μz ≤ 2 * ∫ (a : ℝ × ℝ), ∑ q ∈ R2 (2 * M), ps 1 (fun x => 0) (fun x x_1 => 1) q.2 a * ((starRingEnd ℂ) (g q a) * f q a).re ∂μz.prod μz
  simp only [e]; /-> ⊢ (∫ (y : PS), (starRingEnd ℂ) (RF (R2 (2 * M)) f y) * (↑(Kn J a κ y) * RF (R2 (2 * M)) f y) ∂μP).re ≤ … -/ linarith
end

/-- The model interaction. -/
structure Inter where
  (J nd : ℕ)
  s : ℕ → ℝ
  w : ℕ → ℕ → ℝ
  X : ℕ → ℝ → ℝ
  c0 : ℝ
namespace Inter
variable (W : Inter)
def a : ℕ → ℝ | 0 => 0 | j + 1 => 1 / W.s j
def κ : ℕ → ℝ × ℝ → ℝ | 0, _ => W.c0 | j + 1, z => ∑ d ∈ range W.nd, W.w j d / W.s j * (W.X d z.1 * W.X d z.2)
def el (r s : I2) : ℝ := ∑ d ∈ range W.nd, (∑ j ∈ range W.J, W.w j d * ∫ x in Set.Ioi 0, Real.exp (-W.s j * x) * kk x r.1.1 r.2.1 s.1.1 s.2.1) *
  (mat (W.X d) r.1.2 s.1.2 * mat (W.X d) r.2.2 s.2.2)
variable {W} {n : ℕ}
theorem a0 (hs : ∀ j, 0 < W.s j) : ∀ j, 0 ≤ W.a j | 0 => le_rfl | j + 1 => (one_div_pos.2 (hs j)).le
theorem z2 (hX : ∀ d < W.nd, CP n (W.X d)) : ∀ j, Z2 n fun z => W.κ j z
  | 0 => Z2.const (W.c0 : ℂ)
  | j + 1 => (Z2.sum fun d hd => .base (W.w j d / W.s j) (hX d (mem_range.1 hd)) (hX d (mem_range.1 hd))).congr fun z => by simp [κ, zz]
theorem expand (hs : ∀ j, 0 < W.s j) (hX : ∀ d, Bd (W.X d)) (S : Finset I2) (c : I2 → ℂ) :
    (∫ y, conj (∑ r ∈ S, c r * B2 r y) * (Kn (W.J + 1) W.a W.κ y * ∑ r ∈ S, c r * B2 r y) ∂μP).re =
      W.c0 * ∑ r ∈ S, ‖c r‖ ^ 2 + ∑ r ∈ S, ∑ s ∈ S, W.el r s * (conj (c r) * c s).re := by
  have e (y) : (Kn (W.J + 1) W.a W.κ y : ℂ) = W.c0 + ∑ i ∈ range W.nd ×ˢ range W.J,
      (W.w i.2 i.1 / W.s i.2 : ℂ) * t2 (zz (W.X i.1) (W.X i.1)) (fun p => G (1 / W.s i.2) (p.1 - p.2)) y := by
    rw [Kn_eq, sum_range_succ', add_comm, sum_product_right]
    --> ⊢ ↑(W.κ 0 y.1) * G (W.a 0) (y.2.1 - y.2.2) + ∑ k ∈ range W.J, ↑(W.κ (k + 1) y.1) * G (W.a (k + 1)) (y.2.1 - y.2.2) = ↑W.c0 + ∑ y_1 ∈ range W.J, ∑ x ∈ range W.nd, ↑(W.w (x, y_1).2 (x, y_1).1) / ↑(W.s (x, y_1).2) * t2 (zz (W.X (x, y_1).1) (W.X (x, y_1).1)) (fun p => G (1 / W.s (x, y_1).2) (p.1 - p.2)) y
    simp [a, κ, t2, zz, sum_mul, mul_assoc]
  have b (i : ℕ × ℕ) : Bd (t2 (zz (W.X i.1) (W.X i.1)) fun p => G (1 / W.s i.2) (p.1 - p.2)) :=
    ((zz_bd (hX _) (hX _)).comp measurable_fst).mul ((Gd_bd (a0 hs (i.2 + 1))).comp measurable_snd)
  have bK : Bd fun y => (Kn (W.J + 1) W.a W.κ y : ℂ) := by simp only [e]; /-> ⊢ Bd fun y => ↑W.c0 + ∑ i ∈ range W.nd ×ˢ range W.J, ↑(W.w i.2 i.1) / ↑(W.s i.2) * t2 (zz (W.X i.1) (W.X i.1)) (fun p => G (1 / W.s i.2) (p.1 - p.2)) y -/ exact (Bd.const _).add (.sum fun i => (Bd.const _).mul (b i))
  have k (r s) : ∫ y, conj (B2 r y) * (Kn (W.J + 1) W.a W.κ y * B2 s y) ∂μP = W.c0 * (if r = s then 1 else 0) + W.el r s := by
    have m (i) := (b i).mul_memLp (B2_mem s)
    --> m : ∀ (i : ℕ × ℕ), MemLp (fun x => t2 (zz (W.X i.1) (W.X i.1)) (fun p => G (1 / W.s i.2) (p.1 - p.2)) x * B2 s x) 2 μP
    simp only [e, add_mul, mul_add, sum_mul, mul_assoc, mul_left_comm _ (W.c0 : ℂ)]
    --> ⊢ ∫ (y : PS), ↑W.c0 * ((starRingEnd ℂ) (B2 r y) * B2 s y) + (starRingEnd ℂ) (B2 r y) * ∑ x ∈ range W.nd ×ˢ range W.J, ↑(W.w x.2 x.1) / ↑(W.s x.2) * (t2 (zz (W.X x.1) (W.X x.1)) (fun p => G (1 / W.s x.2) (p.1 - p.2)) y * B2 s y) ∂μP = …
    rw [integral_add ((ip_int (B2_mem r) (B2_mem s)).const_mul _) (ip_int (B2_mem r) (memLp_comb m _ _)), integral_const_mul, B2_orth,
      ip_sumr m (B2_mem r), sum_product]
    --> ⊢ (↑W.c0 * if r = s then 1 else 0) + ∑ x ∈ range W.nd, ∑ y ∈ range W.J, ↑(W.w (x, y).2 (x, y).1) / ↑(W.s (x, y).2) * ∫ (x_1 : PS), (starRingEnd ℂ) (B2 r x_1) * (t2 (zz (W.X (x, y).1) (W.X (x, y).1)) (fun p => G (1 / W.s (x, y).2) (p.1 - p.2)) x_1 * B2 s x_1) ∂μP = …
    simp only [B2_elem, pp, ee_pair (hs _), el, sum_mul, Complex.ofReal_sum]
    congr 1; refine sum_congr rfl fun d _ => sum_congr rfl fun j _ => ?_
    --> d : ℕ;  x✝¹ : d ∈ range W.nd;  j : ℕ;  x✝ : j ∈ range W.J
    --> ⊢ ↑(W.w j d) / ↑(W.s j) * (↑(mat (W.X d) r.1.2 s.1.2 * mat (W.X d) r.2.2 s.2.2) * ↑(W.s j * ∫ (x : ℝ) in Set.Ioi 0, Real.exp (-W.s j * x) * kk x r.1.1 r.2.1 s.1.1 s.2.1)) = ↑((W.w j d * ∫ (x : ℝ) in Set.Ioi 0, Real.exp (-W.s j * x) * kk x r.1.1 r.2.1 s.1.1 s.2.1) * (mat (W.X d) r.1.2 s.1.2 * mat (W.X d) r.2.2 s.2.2))
    have : (W.s j : ℂ) ≠ 0 := by exact_mod_cast (hs j).ne'
    simp only [Complex.ofReal_mul]; generalize (∫ x in Set.Ioi (0:ℝ), _ : ℝ) = I; clear * - this; /-> I : ℝ  ⊢ ↑(W.w j d) / ↑(W.s j) * (↑(mat (W.X d) r.1.2 s.1.2) * ↑(mat (W.X d) r.2.2 s.2.2) * (↑(W.s j) * ↑I)) = ↑(W.w j d) * ↑I * (↑(mat (W.X d) r.1.2 s.1.2) * ↑(mat (W.X d) r.2.2 s.2.2)) -/ field_simp
  rw [ip_suml B2_mem (bK.mul_memLp (memLp_comb B2_mem _ _)), Complex.re_sum, mul_sum, ← sum_add_distrib]
  --> ⊢ ∑ i ∈ S, ((starRingEnd ℂ) (c i) * ∫ (x : PS), (starRingEnd ℂ) (B2 i x) * (↑(Kn (W.J + 1) W.a W.κ x) * ∑ i ∈ S, c i * B2 i x) ∂μP).re = ∑ x ∈ S, (W.c0 * ‖c x‖ ^ 2 + ∑ s ∈ S, W.el x s * ((starRingEnd ℂ) (c x) * c s).re)
  refine sum_congr rfl fun r hr => ?_
  --> r : I2;  hr : r ∈ S
  --> ⊢ ((starRingEnd ℂ) (c r) * ∫ (x : PS), (starRingEnd ℂ) (B2 r x) * … ∂μP).re = W.c0 * ‖c r‖ ^ 2 + ∑ s ∈ S, W.el r s * ((starRingEnd ℂ) (c r) * c s).re
  simp only [ip_sumw B2_mem bK (B2_mem r), k, mul_add, sum_add_distrib, mul_ite, mul_zero, sum_ite_eq, if_pos hr]
  --> ⊢ ((starRingEnd ℂ) (c r) * (c r * (↑W.c0 * 1)) + (starRingEnd ℂ) (c r) * ∑ x ∈ S, c x * ↑(W.el r x)).re = …
  rw [Complex.add_re, mul_sum, Complex.re_sum]
  --> ⊢ ((starRingEnd ℂ) (c r) * (c r * (↑W.c0 * 1))).re + ∑ i ∈ S, ((starRingEnd ℂ) (c r) * (c i * ↑(W.el r i))).re = …
  congr 1
  --> ⊢ ((starRingEnd ℂ) (c r) * (c r * (↑W.c0 * 1))).re = W.c0 * ‖c r‖ ^ 2
  · simp [nsq]; /-> ⊢ (c r).re * ((c r).re * W.c0) + (c r).im * ((c r).im * W.c0) = W.c0 * ((c r).re ^ 2 + (c r).im ^ 2) -/ ring
  --> ⊢ ∑ i ∈ S, ((starRingEnd ℂ) (c r) * (c i * ↑(W.el r i))).re = ∑ s ∈ S, W.el r s * ((starRingEnd ℂ) (c r) * c s).re
  · congr 1; ext; simp; /-> ⊢ (c r).re * ((c x✝).re * W.el r x✝) + (c r).im * ((c x✝).im * W.el r x✝) = W.el r x✝ * ((c r).re * (c x✝).re + (c r).im * (c x✝).im) -/ ring
end Inter
end Be
end
end

-- Module Frames
section
noncomputable section
namespace Be
open Finset QM Filter Topology
open scoped RealInnerProductSpace
set_option maxHeartbeats 600000

def HI (f : ℝ → ℝ) (v : ℝ) : Prop := Integrable f (volume.restrict (Set.Ioi 0)) ∧ ∫ x in Set.Ioi 0, f x = v
namespace HI
variable {f g : ℝ → ℝ} {v w : ℝ}
theorem of (h : Integrable f (volume.restrict (Set.Ioi 0))) : HI f (∫ x in Set.Ioi 0, f x) := ⟨h, rfl⟩
theorem add (h : HI f v) (k : HI g w) : HI (fun x => f x + g x) (v + w) := ⟨h.1.add k.1, by rw [integral_add h.1 k.1, h.2, k.2]⟩
theorem sub (h : HI f v) (k : HI g w) : HI (fun x => f x - g x) (v - w) := ⟨h.1.sub k.1, by rw [integral_sub h.1 k.1, h.2, k.2]⟩
theorem mul (h : HI f v) (c : ℝ) : HI (fun x => f x * c) (v * c) := ⟨h.1.mul_const c, by rw [integral_mul_const, h.2]⟩
theorem lmul (h : HI f v) (c : ℝ) : HI (fun x => c * f x) (c * v) := by simpa only [mul_comm] using h.mul c
theorem sum {ι : Type*} (s : Finset ι) {f : ι → ℝ → ℝ} {v : ι → ℝ} (h : ∀ i, HI (f i) (v i)) : HI (fun x => ∑ i ∈ s, f i x) (∑ i ∈ s, v i) := …  -- left out, as it's much like another proof
theorem congr (h : HI f v) (e : ∀ x, g x = f x) : HI g v := by rwa [funext e]
theorem le (h : HI f v) (k : HI g w) (e : ∀ x > 0, f x ≤ g x) : v ≤ w := h.2 ▸ k.2 ▸ setIntegral_mono_on h.1 k.1 measurableSet_Ioi e
theorem exp {s : ℝ} (h : 0 < s) : HI (fun x => Real.exp (-s * x)) (1 / s) := by simpa [HI] using And.intro (pe_int h 0) (int_pe h 0)
end HI

structure Fr extends Inter where
  (na nB nl m0 nz nb : ℕ)
  (g f U : ℕ → Mt)
  (θ rl : ℕ → ℝ)
  (Vb σ : Mt)
  hat : ℕ → ℝ → ℝ

def Aw (l : ℝ → ℝ) (m m' : ℕ) : ℝ := ∫ x in Set.Ioi 0, l x * ff x m m' ^ 2
def Abar (l : ℝ → ℝ) (m0 m m' : ℕ) : ℝ := if m' < m0 then Aw l m m' else (∫ x in Set.Ioi 0, l x * Real.exp (-1 * x)) - ∑ k ∈ range m0, Aw l m k
theorem Aw_one (m m') : Aw (fun _ => 1) m m' = uu m m' ^ 2 := by simp [Aw, int_ff2]
theorem Aw_nonneg {l : ℝ → ℝ} (h0 : ∀ x, 0 ≤ l x) (m m') : 0 ≤ Aw l m m' := integral_nonneg fun x => mul_nonneg (h0 x) (sq_nonneg _)
theorem Aw_sum {l : ℝ → ℝ} (hl : Wt l) (h0 : ∀ x, 0 ≤ l x) (m) : HasSum (Aw l m) (∫ x in Set.Ioi 0, l x * Real.exp (-1 * x)) := by
  have a : ∀ᵐ x ∂volume.restrict (Set.Ioi 0), HasSum (fun k => l x * ff x m k ^ 2) (l x * Real.exp (-1 * x)) :=
    ae_restrict_of_forall_mem measurableSet_Ioi fun x hx => by rw [neg_one_mul]; /-> x : ℝ;  hx : x ∈ Set.Ioi 0  ⊢ HasSum (fun k => l x * ff x m k ^ 2) (l x * Real.exp (-x)) -/ exact (ff_sum (le_of_lt hx) m).mul_left _
  exact hasSum_integral_of_dominated_convergence (fun k x => l x * ff x m k ^ 2) (fun k => (hl.int (ff2_int m k)).1)
    (fun k => .of_forall fun x => (Real.norm_of_nonneg (mul_nonneg (h0 x) (sq_nonneg _))).le) (a.mono fun _ h => h.summable)
    ((hl.int (HI.exp one_pos).1).congr (a.mono fun _ h => h.tsum_eq.symm)) a
theorem Aw_lim {l : ℝ → ℝ} (hl : Wt l) (h0 : ∀ x, 0 ≤ l x) (m0 : ℕ) (t : Mt) (h1 : ∀ m, ∀ k ≥ m0, t m k = t m m0) (h2 : Summable fun m => t m m0) :
    Tendsto (fun M => ∑ p ∈ Sq M, Aw l p.1 p.2 * t p.1 p.2 - ∑ m ∈ range M, ∑ k ∈ range (m0 + 1), Abar l m0 m k * t m k) atTop (𝓝 0) := by
  have S := Aw_sum hl h0
  --> S : ∀ (m : ℕ), HasSum (Aw l m) (∫ (x : ℝ) in Set.Ioi 0, l x * Real.exp (-1 * x))
  have := tendsto_tsum_of_dominated_convergence (𝓕 := atTop) (g := fun _ => (0 : ℝ))
    (f := fun M m => if m < M then ((∫ x in Set.Ioi 0, l x * Real.exp (-1 * x)) - ∑ k ∈ range M, Aw l m k) * t m m0 else 0)
    (h2.abs.mul_left (∫ x in Set.Ioi 0, l x * Real.exp (-1 * x))) (fun m => by
      --> m : ℕ
      --> ⊢ Tendsto (fun x => if m < x then ((∫ (x : ℝ) in Set.Ioi 0, l x * Real.exp (-1 * x)) - ∑ k ∈ range x, Aw l m k) * t m m0 else 0) atTop (𝓝 0)
      have := (((S m).tendsto_sum_nat).const_sub (∫ x in Set.Ioi 0, l x * Real.exp (-1 * x))).mul_const (t m m0)
      --> this : Tendsto (fun x => ((∫ (x : ℝ) in Set.Ioi 0, l x * Real.exp (-1 * x)) - ∑ i ∈ range x, Aw l m i) * t m m0) atTop (𝓝 (((∫ (x : ℝ) in Set.Ioi 0, l x * Real.exp (-1 * x)) - ∫ (x : ℝ) in Set.Ioi 0, l x * Real.exp (-1 * x)) * t m m0))
      rw [sub_self, zero_mul] at this
      --> this : Tendsto … atTop (𝓝 0)
      exact this.congr' ((eventually_gt_atTop m).mono fun M h => (if_pos h).symm)) (.of_forall fun M m => by
      --> M m : ℕ
      --> ⊢ ‖if m < M then ((∫ (x : ℝ) in Set.Ioi 0, l x * Real.exp (-1 * x)) - ∑ k ∈ range M, Aw l m k) * t m m0 else 0‖ ≤ (∫ (x : ℝ) in Set.Ioi 0, l x * Real.exp (-1 * x)) * |t m m0|
      have a := sum_le_hasSum (range M) (fun k _ => Aw_nonneg h0 m k) (S m)
      --> a : ∑ i ∈ range M, Aw l m i ≤ ∫ (x : ℝ) in Set.Ioi 0, l x * Real.exp (-1 * x)
      have b := sum_nonneg (s := range M) fun k _ => Aw_nonneg h0 m k
      --> b : 0 ≤ ∑ i ∈ range M, Aw l m i
      split_ifs
      --> h✝ : m < M
      --> ⊢ ‖((∫ (x : ℝ) in Set.Ioi 0, l x * Real.exp (-1 * x)) - ∑ k ∈ range M, Aw l m k) * t m m0‖ ≤ (∫ (x : ℝ) in Set.Ioi 0, l x * Real.exp (-1 * x)) * |t m m0|
      · rw [Real.norm_eq_abs, abs_mul, abs_of_nonneg (sub_nonneg.2 a)]; gcongr; /-> ⊢ … - ∑ i ∈ range M, Aw l m i ≤ ∫ (x : ℝ) in Set.Ioi 0, l x * Real.exp (-1 * x) -/ linarith
      --> h✝ : ¬m < M  ⊢ ‖0‖ ≤ (∫ (x : ℝ) in Set.Ioi 0, l x * Real.exp (-1 * x)) * |t m m0|
      · rw [norm_zero]; /-> ⊢ 0 ≤ (∫ (x : ℝ) in Set.Ioi 0, l x * Real.exp (-1 * x)) * |t m m0| -/ exact mul_nonneg (b.trans a) (abs_nonneg _))
  --> this : Tendsto (fun x => ∑' (k : ℕ), if k < x then ((∫ (x : ℝ) in Set.Ioi 0, l x * Real.exp (-1 * x)) - ∑ k_1 ∈ range x, Aw l k k_1) * t k m0 else 0) atTop (𝓝 (∑' (k : ℕ), 0))
  replace this := this.neg
  --> this : Tendsto (fun x => -…) atTop (𝓝 (-∑' (k : ℕ), 0))
  rw [tsum_zero, neg_zero] at this
  --> this : Tendsto … atTop (𝓝 0)
  refine this.congr' ((eventually_ge_atTop m0).mono fun M h => ?_)
  --> M : ℕ;  h : m0 ≤ M
  --> ⊢ (-∑' (k : ℕ), if k < M then ((∫ (x : ℝ) in Set.Ioi 0, l x * Real.exp (-1 * x)) - ∑ k_1 ∈ range M, Aw l k k_1) * t k m0 else 0) = … M
  beta_reduce
  --> ⊢ (-∑' (k : ℕ), if k < M then ((∫ (x : ℝ) in Set.Ioi 0, l x * Real.exp (-1 * x)) - ∑ k_1 ∈ range M, Aw l k k_1) * t k m0 else 0) = ∑ p ∈ Sq M, Aw l p.1 p.2 * t p.1 p.2 - ∑ m ∈ range M, ∑ k ∈ range (m0 + 1), Abar l m0 m k * t m k
  rw [tsum_eq_sum (s := range M) fun m hm => if_neg (by simpa using hm), sum_product, ← sum_sub_distrib, ← sum_neg_distrib]
  --> ⊢ (∑ x ∈ range M, -if x < M then (… - ∑ k ∈ range M, Aw l x k) * t x m0 else 0) = ∑ x ∈ range M, (∑ y ∈ range M, Aw l (x, y).1 (x, y).2 * t (x, y).1 (x, y).2 - ∑ k ∈ range (m0 + 1), Abar l m0 x k * t x k)
  refine sum_congr rfl fun m hm => ?_
  --> m : ℕ;  hm : m ∈ range M
  --> ⊢ (-if m < M then (… - ∑ k ∈ range M, Aw l m k) * t m m0 else 0) = ∑ y ∈ range M, Aw l (m, y).1 (m, y).2 * t (m, y).1 (m, y).2 - ∑ k ∈ range (m0 + 1), Abar l m0 m k * t m k
  rw [if_pos (mem_range.1 hm), sum_range_succ, ← sum_range_add_sum_Ico _ h, ← sum_range_add_sum_Ico _ h,
    sum_congr rfl fun k (hk : k ∈ Ico m0 M) => congrArg (Aw l m k * ·) (h1 m k (mem_Ico.1 hk).1), ← sum_mul,
    sum_congr rfl fun k (hk : k ∈ range m0) => congrArg (· * t m k) (show Abar l m0 m k = _ from if_pos (mem_range.1 hk)), Abar, if_neg (lt_irrefl _)]
  --> ⊢ -((… - (∑ k ∈ range m0, Aw l m k + ∑ k ∈ Ico m0 M, Aw l m k)) * t m m0) = ∑ k ∈ range m0, Aw l (m, k).1 (m, k).2 * t (m, k).1 (m, k).2 + (∑ i ∈ Ico m0 M, Aw l m i) * t m m0 - (∑ k ∈ range m0, Aw l m k * t m k + ((∫ (x : ℝ) in Set.Ioi 0, l x * Real.exp (-1 * x)) - ∑ k ∈ range m0, Aw l m k) * t m m0)
  ring

namespace Fr
variable (W : Fr)
def v (d : ℕ) (x : ℝ) : ℝ := ∑ j ∈ range W.J, W.w j d * Real.exp (-W.s j * x)
def A (i a c k l : ℕ) : ℝ := if i < W.nd then mat (W.X i) k l else W.g (i - W.nd) a k * W.f (i - W.nd) c l + W.f (i - W.nd) a k * W.g (i - W.nd) c l
def P (α a c k l : ℕ) : ℝ := W.g α a k * W.f α c l - W.f α a k * W.g α c l
def Zf (M : ℕ) (U : Mt) (m m' i j : ℕ) : ℝ := ∑ α ∈ range W.na, ∑ t ∈ range (W.nd + W.na), U α t * ∑ k ∈ range M, W.A t m' m k i * W.P α m' m k j
def Zr (M m m' i j : ℕ) : ℝ := ∑ α ∈ range W.na, ((W.θ α - 1) * dot M (W.g α m') (W.g α m') * (W.f α m i * W.f α m j) +
  W.θ α * dot M (W.f α m') (W.f α m') * (W.g α m i * W.g α m j) - 2 * W.θ α * dot M (W.f α m') (W.g α m') * (W.f α m i * W.g α m j))
def cθ (M m m' : ℕ) : ℝ := ∑ α ∈ range W.na, W.θ α * (dot M (W.g α m) (W.g α m) * dot M (W.f α m') (W.f α m') - dot M (W.f α m) (W.g α m) * dot M (W.f α m') (W.g α m'))
def hm (m d : ℕ) : ℝ := ∑ j ∈ range W.J, ∑ l ∈ range W.nl, W.w j d * W.σ d l * (((W.s j + W.rl l) / (W.s j + W.rl l + 1)) ^ m / (W.s j + W.rl l + 1))
def EH (d : ℕ) : ℝ := ∑ j ∈ range W.J, ∑ l ∈ range W.nl, ∑ k ∈ range W.nl, W.w j d * W.σ d l * W.σ d k * (1 / (W.s j + W.rl l + W.rl k))
def sv (d : ℕ) : ℝ := ∑ j ∈ range W.J, W.w j d * (1 / (W.s j + 1))
structure OK : Prop where
  s0 : ∀ j, 0 < W.s j
  r0 : ∀ l, 0 ≤ W.rl l
  θ0 : ∀ α < W.na, 0 ≤ W.θ α ∧ W.θ α ≤ 1
  wt : ∀ b, Wt (W.hat b)
  h0 : ∀ b x, 0 ≤ W.hat b x
  h1 : ∀ x > 0, ∑ b ∈ range W.nB, W.hat b x ≤ 1
  hv : ∀ x > 0, ∀ d < W.nd, 0 ≤ W.v d x ∧ ∑ b ∈ range W.nB, W.hat b x * W.Vb b d ≤ W.v d x
  psd : ∀ b < W.nB, Numerics.psd (W.nd + W.na) fun i j => (if i = j then (if i < W.nd then W.Vb b i / 2 else 1 / 4) else 0) -
    ∑ α ∈ range W.na, (W.U b α i - if i = W.nd + α then 1 / 2 else 0) * (W.U b α j - if j = W.nd + α then 1 / 2 else 0)
  tie : ∀ α, ∀ m ≥ W.m0, W.g α m = W.g α W.m0 ∧ W.f α m = W.f α W.m0
  hole : ∀ α < W.na, W.θ α = 0 ∨ ∀ k, W.g α W.m0 k = 0 ∧ W.f α W.m0 k = 0
  sup : ∀ α m, ∀ k ≥ W.nz, W.g α m k = 0 ∧ W.f α m k = 0
  nzb : W.nz ≤ W.nb
  deg : ∀ d < W.nd, CP (W.nb - W.nz) (W.X d)

variable {W} {F : Type*} [SeminormedAddCommGroup F] [InnerProductSpace ℝ F] (S : St F)
theorem OK.node (h : W.OK) (M : ℕ) (x : ℝ) (ξ : ℕ → ℝ) {b} (hb : b < W.nB) :
    ∑ p ∈ Sq M, ff x p.1 p.2 ^ 2 * S.gm M p.1 (W.Zf M (W.U b) p.1 p.2) ≤
      ∑ d ∈ range W.nd, W.Vb b d / 2 * S.Var M x (fun _ _ => mat (W.X d)) (ξ d) + ∑ α ∈ range W.na, S.Var M x (fun a c k l => W.g α a k * W.f α c l) 0 := by
  have hA (i a c k l) : W.A i c a l k = W.A i a c k l := by unfold A; split_ifs; /-> h✝ : i < W.nd  ⊢ mat (W.X i) l k = mat (W.X i) k l -/ exacts [mat_symm .., by ring]
  have hP (i a c k l) : W.P i c a l k = -W.P i a c k l := by unfold P; /-> ⊢ W.g i c l * W.f i a k - W.f i c l * W.g i a k = -(W.g i a k * W.f i c l - W.f i a k * W.g i c l) -/ ring
  have H := S.sos M x _ _ W.A W.P (fun i => if i < W.nd then ξ i else 0) _ _ hA hP (h.psd b hb)
  --> H : ∑ α ∈ range W.na, ∑ i ∈ range (W.nd + W.na), (W.U b α i - if i = W.nd + α then 1 / 2 else 0) * ∑ Δ ∈ range (2 * M + 1), ⟪S.LL M x (W.A i) Δ, S.LL M x (W.P α) Δ⟫ ≤ ∑ i ∈ range (W.nd + W.na), (if i < W.nd then W.Vb b i / 2 else 1 / 4) * S.Var M x (W.A i) (if i < W.nd then ξ i else 0) + ∑ α ∈ range W.na, 1 / 4 * ∑ Δ ∈ range (2 * M + 1), ⟪S.LL M x (W.P α) Δ, S.LL M x (W.P α) Δ⟫
  have e : ∑ p ∈ Sq M, ff x p.1 p.2 ^ 2 * S.gm M p.1 (W.Zf M (W.U b) p.1 p.2) =
      ∑ α ∈ range W.na, ∑ i ∈ range (W.nd + W.na), W.U b α i * ∑ Δ ∈ range (2 * M + 1), ⟪S.LL M x (W.A i) Δ, S.LL M x (W.P α) Δ⟫ := by
    simp only [S.LL_comm M x (hA _) (hP _), mul_sum (Sq M)]; rw [← sum_rot]
    --> ⊢ … = ∑ i ∈ Sq M, ∑ j ∈ range W.na, ∑ k ∈ range (W.nd + W.na), W.U b j k * (ff x i.1 i.2 ^ 2 * S.gm M i.1 fun i_1 j_1 => ∑ k_1 ∈ range M, W.A k i.2 i.1 k_1 i_1 * W.P j i.2 i.1 k_1 j_1)
    refine sum_congr rfl fun p _ => ?_
    --> p : ℕ × ℕ;  x✝ : p ∈ Sq M
    --> ⊢ … = ∑ j ∈ range W.na, ∑ k ∈ range (W.nd + W.na), W.U b j k * (ff x p.1 p.2 ^ 2 * S.gm M p.1 fun i j_1 => ∑ k_1 ∈ range M, W.A k p.2 p.1 k_1 i * W.P j p.2 p.1 k_1 j_1)
    unfold Zf; rw [S.gm_sum, mul_sum]; refine sum_congr rfl fun α _ => ?_
    --> α : ℕ;  x✝ : α ∈ range W.na
    --> ⊢ (ff x p.1 p.2 ^ 2 * S.gm M p.1 fun i j => ∑ t ∈ range (W.nd + W.na), W.U b α t * ∑ k ∈ range M, W.A t p.2 p.1 k i * W.P α p.2 p.1 k j) = ∑ k ∈ range (W.nd + W.na), W.U b α k * (ff x p.1 p.2 ^ 2 * S.gm M p.1 fun i j => ∑ k_1 ∈ range M, W.A k p.2 p.1 k_1 i * W.P α p.2 p.1 k_1 j)
    rw [S.gm_sum, mul_sum]; refine sum_congr rfl fun α _ => ?_
    --> x✝¹ : α✝ ∈ range W.na;  x✝ : α ∈ range (W.nd + W.na)
    --> ⊢ (ff x p.1 p.2 ^ 2 * S.gm M p.1 fun i j => W.U b α✝ α * ∑ k ∈ range M, W.A α p.2 p.1 k i * W.P α✝ p.2 p.1 k j) = W.U b α✝ α * (ff x p.1 p.2 ^ 2 * S.gm M p.1 fun i j => ∑ k ∈ range M, W.A α p.2 p.1 k i * W.P α✝ p.2 p.1 k j)
    rw [S.gm_mul]; /-> ⊢ ff x p.1 p.2 ^ 2 * (W.U b α✝ α * …) = W.U b α✝ α * (ff x p.1 p.2 ^ 2 * S.gm M p.1 fun i j => ∑ k ∈ range M, W.A α p.2 p.1 k i * W.P α✝ p.2 p.1 k j) -/ ring
  simp only [sub_mul, sum_sub_distrib, ← e, sub_le_iff_le_add] at H
  --> H : ∑ p ∈ Sq M, ff x p.1 p.2 ^ 2 * S.gm M p.1 (W.Zf M (W.U b) p.1 p.2) ≤ … + ∑ x_1 ∈ range W.na, ∑ x_2 ∈ range (W.nd + W.na), (if x_2 = W.nd + x_1 then 1 / 2 else 0) * ∑ Δ ∈ range (2 * M + 1), ⟪S.LL M x (W.A x_2) Δ, S.LL M x (W.P x_1) Δ⟫
  refine H.trans_eq ?_
  --> ⊢ ∑ i ∈ range (W.nd + W.na), (if i < W.nd then W.Vb b i / 2 else 1 / 4) * S.Var M x (W.A i) (if i < W.nd then ξ i else 0) + ∑ α ∈ range W.na, 1 / 4 * ∑ Δ ∈ range (2 * M + 1), ⟪S.LL M x (W.P α) Δ, S.LL M x (W.P α) Δ⟫ + ∑ x_1 ∈ range W.na, ∑ x_2 ∈ range (W.nd + W.na), (if x_2 = W.nd + x_1 then 1 / 2 else 0) * ∑ Δ ∈ range (2 * M + 1), ⟪S.LL M x (W.A x_2) Δ, S.LL M x (W.P x_1) Δ⟫ = …
  rw [sum_range_add, add_assoc, add_assoc, ← sum_add_distrib, ← sum_add_distrib]
  --> ⊢ ∑ x_1 ∈ range W.nd, (if x_1 < W.nd then W.Vb b x_1 / 2 else 1 / 4) * S.Var M x (W.A x_1) (if x_1 < W.nd then ξ x_1 else 0) + ∑ x_1 ∈ range W.na, ((if W.nd + x_1 < W.nd then W.Vb b (W.nd + x_1) / 2 else 1 / 4) * S.Var M x (W.A (W.nd + x_1)) (if W.nd + x_1 < W.nd then ξ (W.nd + x_1) else 0) + (1 / 4 * ∑ Δ ∈ range (2 * M + 1), ⟪S.LL M x (W.P x_1) Δ, S.LL M x (W.P x_1) Δ⟫ + …)) = …
  congr 1 <;> refine sum_congr rfl fun d hd => ?_ <;> rw [mem_range] at hd
  --> d : ℕ;  hd : d < W.nd
  --> ⊢ (if d < W.nd then W.Vb b d / 2 else 1 / 4) * S.Var M x (W.A d) (if d < W.nd then ξ d else 0) = …
  · unfold A; /-> ⊢ … * S.Var M x (fun a c k l => if d < W.nd then mat (W.X d) k l else W.g (d - W.nd) a k * W.f (d - W.nd) c l + W.f (d - W.nd) a k * W.g (d - W.nd) c l) (if d < W.nd then ξ d else 0) = … -/ simp only [if_pos hd]
  --> d : ℕ;  hd : d < W.na
  --> ⊢ (if W.nd + d < W.nd then W.Vb b (W.nd + d) / 2 else 1 / 4) * S.Var M x (W.A (W.nd + d)) (if W.nd + d < W.nd then ξ (W.nd + d) else 0) + (1 / 4 * ∑ Δ ∈ range (2 * M + 1), ⟪S.LL M x (W.P d) Δ, S.LL M x (W.P d) Δ⟫ + ∑ x_1 ∈ range (W.nd + W.na), (if x_1 = W.nd + d then 1 / 2 else 0) * ∑ Δ ∈ range (2 * M + 1), ⟪S.LL M x (W.A x_1) Δ, S.LL M x (W.P d) Δ⟫) = S.Var M x (fun a c k l => W.g d a k * W.f d c l) 0
  have n : ¬W.nd + d < W.nd := by omega
  have k (Δ) : S.LL M x (fun a c k l => W.g d a k * W.f d c l) Δ = (1 / 2 : ℝ) • (S.LL M x (W.A (W.nd + d)) Δ + S.LL M x (W.P d) Δ) := by
    simp only [St.LL, St.Eo, ← sum_add_distrib, smul_sum, A, P, if_neg n, Nat.add_sub_cancel_left]
    exact sum_congr rfl fun _ _ => sum_congr rfl fun _ _ => by module
  simp only [if_neg n, ite_mul, zero_mul, sum_ite_eq', mem_range, add_lt_add_iff_left, hd, if_true, S.Var_eq, k,
    real_inner_smul_left, real_inner_smul_right, real_inner_add_add_self, ← mul_sum, sum_add_distrib]
  ring

theorem OK.main (h : W.OK) (M : ℕ) :
    ∑ b ∈ range W.nB, ∑ p ∈ Sq M, Aw (W.hat b) p.1 p.2 * S.gm M p.1 (W.Zf M (W.U b) p.1 p.2) +
    (∑ p ∈ Sq M, Aw (fun _ => 1) p.1 p.2 * S.gm M p.1 (W.Zr M p.1 p.2) - ∑ p ∈ Sq M, uu p.1 p.2 ^ 2 * W.cθ M p.1 p.2) +
    ∑ d ∈ range W.nd, (∑ m ∈ range M, (W.hm m d * S.gm M m (mat (W.X d)) - W.sv d * (S.gm M m (fun i j => ∑ k ∈ range M, mat (W.X d) k i * mat (W.X d) k j) / 2)) - W.EH d * (1 / 2)) ≤
    (∑ r ∈ R2 M ×ˢ R2 M, ∑ s ∈ R2 M ×ˢ R2 M, W.el r s * S.Γ r s) / 2 := by
  let ξ (x : ℝ) (d) := ∑ l ∈ range W.nl, W.σ d l * Real.exp (-W.rl l * x)
  have sr (j l) : 0 < W.s j + W.rl l := add_pos_of_pos_of_nonneg (h.s0 j) (h.r0 l)
  have I1 (m d) : HI (fun x => W.v d x * ξ x d * ff x m m) (W.hm m d) :=
    (HI.sum _ fun j => HI.sum _ fun l => HI.lmul ⟨ffd_int (sr j l).le m, int_ffd (sr j l).le m⟩ _).congr fun x => by
      --> m d : ℕ;  x : ℝ
      --> ⊢ W.v d x * ξ x d * ff x m m = ∑ i ∈ range W.J, ∑ i_1 ∈ range W.nl, W.w i d * W.σ d i_1 * (Real.exp (-(W.s i + W.rl i_1) * x) * ff x m m)
      simp only [v, ξ, sum_mul_sum]; simp only [sum_mul, neg_add, add_mul, Real.exp_add]
      --> ⊢ ∑ x_1 ∈ range W.J, ∑ i ∈ range W.nl, W.w x_1 d * Real.exp (-W.s x_1 * x) * (W.σ d i * Real.exp (-W.rl i * x)) * ff x m m = ∑ x_1 ∈ range W.J, ∑ x_2 ∈ range W.nl, W.w x_1 d * W.σ d x_2 * (Real.exp (-W.s x_1 * x) * Real.exp (-W.rl x_2 * x) * ff x m m)
      exact sum_congr rfl fun _ _ => sum_congr rfl fun _ _ => by ring
  have I2 (d) : HI (fun x => W.v d x * (ξ x d * ξ x d)) (W.EH d) :=
    (HI.sum _ fun j => HI.sum _ fun l => HI.sum _ fun k => (HI.exp (add_pos_of_pos_of_nonneg (sr j l) (h.r0 k))).lmul _).congr fun x => by
      --> d : ℕ;  x : ℝ
      --> ⊢ W.v d x * (ξ x d * ξ x d) = ∑ i ∈ range W.J, ∑ i_1 ∈ range W.nl, ∑ i_2 ∈ range W.nl, W.w i d * W.σ d i_1 * W.σ d i_2 * Real.exp (-(W.s i + W.rl i_1 + W.rl i_2) * x)
      simp only [v, ξ, sum_mul_sum]; simp only [mul_sum, neg_add, add_mul, Real.exp_add]
      --> ⊢ ∑ x_1 ∈ range W.J, ∑ x_2 ∈ range W.nl, ∑ i ∈ range W.nl, W.w x_1 d * Real.exp (-W.s x_1 * x) * (W.σ d x_2 * Real.exp (-W.rl x_2 * x) * (W.σ d i * Real.exp (-W.rl i * x))) = ∑ x_1 ∈ range W.J, ∑ x_2 ∈ range W.nl, ∑ x_3 ∈ range W.nl, W.w x_1 d * W.σ d x_2 * W.σ d x_3 * (Real.exp (-W.s x_1 * x) * Real.exp (-W.rl x_2 * x) * Real.exp (-W.rl x_3 * x))
      exact sum_congr rfl fun _ _ => sum_congr rfl fun _ _ => sum_congr rfl fun _ _ => by ring
  have I3 (d) : HI (fun x => W.v d x * Real.exp (-x)) (W.sv d) :=
    (HI.sum _ fun j => (HI.exp (add_pos (h.s0 j) one_pos)).lmul _).congr fun x => by
      --> d : ℕ;  x : ℝ  ⊢ W.v d x * Real.exp (-x) = ∑ i ∈ range W.J, W.w i d * Real.exp (-(W.s i + 1) * x)
      simp only [v, sum_mul, neg_add, add_mul, Real.exp_add, mul_assoc, neg_one_mul]
  have I4 (d a b c e) : HI (fun x => W.v d x * kk x a b c e) (∑ j ∈ range W.J, W.w j d * ∫ x in Set.Ioi 0, Real.exp (-W.s j * x) * kk x a b c e) :=
    (HI.sum _ fun j => (HI.of ((Wt.exp (h.s0 j).le).int (kk_int a b c e))).lmul _).congr fun x => by simp only [v, sum_mul, mul_assoc]
  have H := ((HI.sum (range W.nB) fun b => HI.sum (Sq M) fun p => (HI.of ((h.wt b).int (ff2_int p.1 p.2))).mul (S.gm M p.1 (W.Zf M (W.U b) p.1 p.2))).add
    (HI.sum (range W.nd) fun d => (HI.sum (range M) fun m => ((I1 m d).mul (S.gm M m (mat (W.X d)))).sub
      ((I3 d).mul (S.gm M m (fun i j => ∑ k ∈ range M, mat (W.X d) k i * mat (W.X d) k j) / 2))).sub ((I2 d).mul (1 / 2)))).le
    ((HI.sum (range W.nd) fun d => HI.sum (Sq M) fun p => HI.sum (Sq M) fun q => (I4 d p.1 q.2 p.2 q.1).mul (S.TT M p q (mat (W.X d)) (mat (W.X d)) / 2)).add
    (HI.sum (range W.na) fun α => HI.sum (Sq M) fun p => HI.sum (Sq M) fun q => (HI.of (kk_int p.1 q.2 p.2 q.1)).mul
      ⟪S.Eo M p fun k l => W.g α p.1 k * W.f α p.2 l, S.Eo M q fun k l => W.g α q.1 k * W.f α q.2 l⟫)) fun x hx => ?_
  · have R := sum_le_sum (s := range W.na) fun α hα => S.resource M (W.g α) (W.f α) (h.θ0 α (mem_range.1 hα)).1 (h.θ0 α (mem_range.1 hα)).2
    have k {a b c d e r r' : ℝ} (h1 : a + c ≤ e + r) (h2 : r ≤ r') (h3 : -r' = b) (h4 : e = d) : a + b + c ≤ d := by linarith
    refine k H R ?_ ?_ <;> clear H R k
    · rw [sum_comm, ← sum_neg_distrib, ← sum_sub_distrib]; refine sum_congr rfl fun p _ => ?_
      --> p : ℕ × ℕ;  x✝ : p ∈ Sq M  ⊢ (long)
      unfold Zr; rw [← mul_sum, sum_sub_distrib, Aw_one, S.gm_sum, cθ]; ring
    --> ⊢ ∑ i ∈ range W.nd, ∑ i_1 ∈ Sq M, ∑ i_2 ∈ Sq M, (∑ j ∈ range W.J, W.w j i * ∫ (x : ℝ) in Set.Ioi 0, Real.exp (-W.s j * x) * kk x i_1.1 i_2.2 i_1.2 i_2.1) * (S.TT M i_1 i_2 (mat (W.X i)) (mat (W.X i)) / 2) = …
    · simp only [Inter.el, sum_mul (range W.nd)]
      --> ⊢ … = (∑ x ∈ R2 M ×ˢ R2 M, ∑ s ∈ R2 M ×ˢ R2 M, ∑ i ∈ range W.nd, (∑ j ∈ range W.J, W.w j i * ∫ (x_1 : ℝ) in Set.Ioi 0, Real.exp (-W.s j * x_1) * kk x_1 x.1.1 x.2.1 s.1.1 s.2.1) * (mat (W.X i) x.1.2 s.1.2 * mat (W.X i) x.2.2 s.2.2) * S.Γ x s) / 2
      rw [← sum_rot (range W.nd) (R2 M ×ˢ R2 M), sum_div]; refine sum_congr rfl fun d _ => ?_
      --> d : ℕ;  x✝ : d ∈ range W.nd
      --> ⊢ ∑ i ∈ Sq M, ∑ i_1 ∈ Sq M, (∑ j ∈ range W.J, W.w j d * ∫ (x : ℝ) in Set.Ioi 0, Real.exp (-W.s j * x) * kk x i.1 i_1.2 i.2 i_1.1) * (S.TT M i i_1 (mat (W.X d)) (mat (W.X d)) / 2) = (∑ j ∈ R2 M ×ˢ R2 M, ∑ k ∈ R2 M ×ˢ R2 M, (∑ j_1 ∈ range W.J, W.w j_1 d * ∫ (x : ℝ) in Set.Ioi 0, Real.exp (-W.s j_1 * x) * kk x j.1.1 j.2.1 k.1.1 k.2.1) * (mat (W.X d) j.1.2 k.1.2 * mat (W.X d) j.2.2 k.2.2) * S.Γ j k) / 2
      simp only [← mul_div_assoc, ← sum_div, St.TT, mul_sum (Sq M)]; congr 1
      --> ⊢ ∑ i ∈ Sq M, ∑ i_1 ∈ Sq M, ∑ x ∈ Sq M, ∑ i_2 ∈ Sq M, … * (mat (W.X d) x.1 x.2 * mat (W.X d) i_2.1 i_2.2 * S.Γ ((i.1, x.1), i_1.2, i_2.2) ((i.2, x.2), i_1.1, i_2.1)) = ∑ j ∈ R2 M ×ˢ R2 M, …
      rw [← sum_product' (R2 M ×ˢ R2 M), ← sum_product']; simp only [← sum_product' (Sq M) (Sq M)]; rw [← sum_product']
      refine sum_equiv ⟨fun r => (((r.1.1.1, r.2.1.1), (r.1.2.2, r.2.2.2)), ((r.1.1.2, r.2.1.2), (r.1.2.1, r.2.2.1))),
        fun r => (((r.1.1.1, r.2.1.1), (r.2.2.1, r.1.2.1)), ((r.1.1.2, r.2.1.2), (r.2.2.2, r.1.2.2))), fun _ => rfl, fun _ => rfl⟩
        (fun r => by simp only [R2, mem_product, Equiv.coe_fn_mk]; tauto) fun r _ => by simp only [Equiv.coe_fn_mk]; rw [mat_symm _ r.2.2.2]; /-> r : ((ℕ × ℕ) × ℕ × ℕ) × (ℕ × ℕ) × ℕ × ℕ;  x✝ : r ∈ (Sq M ×ˢ Sq M) ×ˢ Sq M ×ˢ Sq M  ⊢ (long) -/ ring
  --> x : ℝ;  hx : x > 0  ⊢ (long)
  clear I1 I2 I3 I4
  have V0 := sum_nonneg (s := range W.na) fun α _ => S.Var_nonneg M x (fun a c k l => W.g α a k * W.f α c l) 0
  --> V0 : 0 ≤ ∑ i ∈ range W.na, S.Var M x (fun a c k l => W.g i a k * W.f i c l) 0  ⊢ (long)
  have A : ∑ b ∈ range W.nB, ∑ p ∈ Sq M, W.hat b x * ff x p.1 p.2 ^ 2 * S.gm M p.1 (W.Zf M (W.U b) p.1 p.2) ≤
      ∑ d ∈ range W.nd, W.v d x * (S.Var M x (fun _ _ => mat (W.X d)) (ξ x d) / 2) + ∑ α ∈ range W.na, S.Var M x (fun a c k l => W.g α a k * W.f α c l) 0 := by
    simp only [mul_assoc, ← mul_sum]
    --> ⊢ ∑ x_1 ∈ range W.nB, W.hat x_1 x * ∑ i ∈ Sq M, ff x i.1 i.2 ^ 2 * S.gm M i.1 (W.Zf M (W.U x_1) i.1 i.2) ≤ …
    refine (sum_le_sum fun b hb => mul_le_mul_of_nonneg_left (h.node S M x (ξ x) (mem_range.1 hb)) (h.h0 b x)).trans ?_
    --> ⊢ ∑ i ∈ range W.nB, W.hat i x * (∑ d ∈ range W.nd, W.Vb i d / 2 * … + …) ≤ ∑ d ∈ range W.nd, W.v d x * (S.Var M x (fun x x_1 => mat (W.X d)) (ξ x d) / 2) + ∑ α ∈ range W.na, S.Var M x (fun a c k l => W.g α a k * W.f α c l) 0
    simp only [mul_add, sum_add_distrib, ← sum_mul]
    --> ⊢ ∑ x_1 ∈ range W.nB, W.hat x_1 x * ∑ d ∈ range W.nd, W.Vb x_1 d / 2 * S.Var M x (fun x x_2 => mat (W.X d)) (ξ x d) + (∑ i ∈ range W.nB, W.hat i x) * … ≤ …
    refine add_le_add ?_ (mul_le_of_le_one_left V0 (h.h1 x hx))
    --> ⊢ ∑ x_1 ∈ range W.nB, W.hat x_1 x * ∑ d ∈ range W.nd, W.Vb x_1 d / 2 * S.Var M x (fun x x_2 => mat (W.X d)) (ξ x d) ≤ ∑ d ∈ range W.nd, W.v d x * (S.Var M x (fun x x_1 => mat (W.X d)) (ξ x d) / 2)
    simp only [mul_sum]; rw [sum_comm]
    --> ⊢ ∑ y ∈ range W.nd, ∑ x_1 ∈ range W.nB, W.hat x_1 x * (W.Vb x_1 y / 2 * S.Var M x (fun x x_2 => mat (W.X y)) (ξ x y)) ≤ …
    refine sum_le_sum fun d hd => le_of_eq_of_le ?_ (mul_le_mul_of_nonneg_right (h.hv x hx d (mem_range.1 hd)).2 (div_nonneg (S.Var_nonneg ..) zero_le_two))
    --> d : ℕ;  hd : d ∈ range W.nd
    --> ⊢ ∑ x_1 ∈ range W.nB, W.hat x_1 x * (W.Vb x_1 d / 2 * S.Var M x (fun x x_2 => mat (W.X d)) (ξ x d)) = (∑ b ∈ range W.nB, W.hat b x * W.Vb b d) * …
    rw [sum_mul]; /-> ⊢ … = ∑ i ∈ range W.nB, W.hat i x * W.Vb i d * … -/ exact sum_congr rfl fun _ _ => by ring
  --> A : ∑ b ∈ range W.nB, ∑ p ∈ Sq M, W.hat b x * ff x p.1 p.2 ^ 2 * S.gm M p.1 (W.Zf M (W.U b) p.1 p.2) ≤ ∑ d ∈ range W.nd, W.v d x * (S.Var M x (fun x x_1 => mat (W.X d)) (ξ x d) / 2) + ∑ α ∈ range W.na, S.Var M x (fun a c k l => W.g α a k * W.f α c l) 0
  --> ⊢ (long)
  grw [A]; rw [add_right_comm, ← sum_add_distrib]
  refine add_le_add (sum_le_sum fun d hd => ?_) (le_of_eq (by simp only [S.Var_eq, S.LL_ip]; simp))
  --> d : ℕ;  hd : d ∈ range W.nd
  --> ⊢ W.v d x * (S.Var M x (fun x x_1 => mat (W.X d)) (ξ x d) / 2) + (∑ i ∈ range M, (W.v d x * ξ x d * ff x i i * S.gm M i (mat (W.X d)) - W.v d x * Real.exp (-x) * ((S.gm M i …) / 2)) - W.v d x * (ξ x d * ξ x d) * (1 / 2)) ≤ ∑ i ∈ Sq M, ∑ i_1 ∈ Sq M, W.v d x * kk x i.1 i_1.2 i.2 i_1.1 * (S.TT M i i_1 (mat (W.X d)) (mat (W.X d)) / 2)
  have B : ∑ p ∈ Sq M, ff x p.1 p.2 ^ 2 * S.gm M p.1 (fun i j => ∑ k ∈ range M, mat (W.X d) k i * mat (W.X d) k j) ≤
      Real.exp (-x) * ∑ m ∈ range M, S.gm M m (fun i j => ∑ k ∈ range M, mat (W.X d) k i * mat (W.X d) k j) := by
    rw [sum_product, mul_sum]; refine sum_le_sum fun m _ => ?_
    --> m : ℕ;  x✝ : m ∈ range M
    --> ⊢ (∑ y ∈ range M, ff x (m, y).1 (m, y).2 ^ 2 * S.gm M (m, y).1 …) ≤ Real.exp (-x) * …
    simp only [← sum_mul]
    --> ⊢ ((∑ i ∈ range M, ff x m i ^ 2) * …) ≤ Real.exp (-x) * S.gm M m fun i j => ∑ k ∈ range M, mat (W.X d) k i * mat (W.X d) k j
    refine mul_le_mul_of_nonneg_right (sum_le_hasSum _ (fun _ _ => sq_nonneg _) (ff_sum hx.le m)) ?_
    --> ⊢ 0 ≤ S.gm M m fun i j => ∑ k ∈ range M, mat (W.X d) k i * mat (W.X d) k j
    rw [S.gm_sum]; /-> ⊢ 0 ≤ ∑ a ∈ range M, S.gm M m fun i j => mat (W.X d) a i * mat (W.X d) a j -/ exact sum_nonneg fun k _ => real_inner_self_nonneg.trans_eq (S.Av_ip ..)
  have := mul_le_mul_of_nonneg_left B (h.hv x hx d (mem_range.1 hd)).1
  --> this : (W.v d x * ∑ p ∈ Sq M, ff x p.1 p.2 ^ 2 * S.gm M p.1 fun i j => ∑ k ∈ range M, mat (W.X d) k i * mat (W.X d) k j) ≤ W.v d x * (Real.exp (-x) * ∑ m ∈ range M, S.gm M m fun i j => ∑ k ∈ range M, mat (W.X d) k i * mat (W.X d) k j)
  rw [S.Var_eq, S.LL_ip']
  simp only [sum_sub_distrib, mul_assoc, ← mul_sum, ← mul_div_assoc, ← sum_div]
  linarith

variable (W)
def Fm (m i j : ℕ) : ℝ := ∑ k ∈ range (W.m0 + 1), (∑ b ∈ range W.nB, Abar (W.hat b) W.m0 m k * W.Zf W.nz (W.U b) m k i j + Abar (fun _ => 1) W.m0 m k * W.Zr W.nz m k i j)
def Lm (M m i j : ℕ) : ℝ := ∑ d ∈ range W.nd, (W.hm m d * mat (W.X d) i j - W.sv d / 2 * ∑ k ∈ range M, mat (W.X d) k i * mat (W.X d) k j)
def const : ℝ := ∑ p ∈ Sq W.m0, uu p.1 p.2 ^ 2 * W.cθ W.nz p.1 p.2 + ∑ d ∈ range W.nd, W.EH d * (1 / 2)
variable {W}
theorem sum_sup {n M : ℕ} (h : n ≤ M) {f : ℕ → ℝ} (z : ∀ k ≥ n, f k = 0) : ∑ k ∈ range M, f k = ∑ k ∈ range n, f k :=
  (sum_subset (range_subset_range.2 h) fun k _ hk => z k (by simpa using hk)).symm
theorem sum_sup2 {n M : ℕ} (h : n ≤ M) {f : Mt} (z : ∀ i j, n ≤ i ∨ n ≤ j → f i j = 0) :
    ∑ i ∈ range M, ∑ j ∈ range M, f i j = ∑ i ∈ range n, ∑ j ∈ range n, f i j :=
  (sum_sup h fun i hi => sum_eq_zero fun j _ => z i j (.inl hi)).trans (sum_congr rfl fun i _ => sum_sup h fun j hj => z i j (.inr hj))
theorem OK.Zf_sup (h : W.OK) (U m m') {i j} (k : W.nb ≤ i ∨ W.nb ≤ j) : W.Zf W.nz U m m' i j = 0 := by
  refine sum_eq_zero fun α _ => sum_eq_zero fun t _ => mul_eq_zero_of_right _ (sum_eq_zero fun l hl => ?_)
  --> α : ℕ;  x✝¹ : α ∈ range W.na;  t : ℕ;  x✝ : t ∈ range (W.nd + W.na);  l : ℕ;  hl : l ∈ range W.nz
  --> ⊢ W.A t m' m l i * W.P α m' m l j = 0
  rcases k with k | k
  --> k : W.nb ≤ i
  · unfold A; split_ifs with e
    --> e : t < W.nd  ⊢ mat (W.X t) l i * W.P α m' m l j = 0
    · rw [mat_symm, mat, ((h.deg t e).mul (CP.ez l)).vanish (by have := h.nzb; grind), zero_mul]
    --> e : ¬t < W.nd
    --> ⊢ (W.g (t - W.nd) m' l * W.f (t - W.nd) m i + W.f (t - W.nd) m' l * W.g (t - W.nd) m i) * W.P α m' m l j = 0
    · simp [h.sup _ _ i (h.nzb.trans k)]
  --> k : W.nb ≤ j
  · simp [P, h.sup _ _ j (h.nzb.trans k)]
theorem OK.Zr_sup (h : W.OK) (m m') {i j} (k : W.nb ≤ i ∨ W.nb ≤ j) : W.Zr W.nz m m' i j = 0 := by
  rcases k with k | k <;> simp [Zr, h.sup _ _ _ (h.nzb.trans k)]
theorem OK.tie1 (h : W.OK) {m} (k : W.m0 ≤ m) (M U m') : W.Zf M U m m' = W.Zf M U W.m0 m' ∧ W.Zr M m m' = W.Zr M W.m0 m' := by
  unfold Zf Zr A P; simp only [h.tie _ m k, and_self]
theorem OK.tie2 (h : W.OK) {m} (k : W.m0 ≤ m) (M U m') : W.Zf M U m' m = W.Zf M U m' W.m0 ∧ W.Zr M m' m = W.Zr M m' W.m0 := by
  unfold Zf Zr A P; simp only [h.tie _ m k, and_self]

theorem OK.limit (h : W.OK) (hs : ∀ i, Summable fun m => S.γ m i i) : ∃ e : ℕ → ℝ, Tendsto e atTop (𝓝 0) ∧ ∀ M, W.nb ≤ M → W.m0 ≤ M →
    ∑ m ∈ range M, S.gm M m (fun i j => W.Fm m i j + W.Lm M m i j) - W.const + e M ≤ (∑ r ∈ R2 M ×ˢ R2 M, ∑ s ∈ R2 M ×ˢ R2 M, W.el r s * S.Γ r s) / 2 := by
  have sm {Z : ℕ → Mt} (hZ : ∀ m ≥ W.m0, Z m = Z W.m0) : Summable fun m => S.gm W.nb m (Z m) := by
    refine Summable.congr_atTop (f₁ := fun m => S.gm W.nb m (Z W.m0)) (summable_sum fun i _ => summable_sum fun j _ => .mul_left _ ?_)
      ((eventually_ge_atTop W.m0).mono fun m hm => by simp only [hZ m hm])
    --> i : ℕ;  x✝¹ : i ∈ range W.nb;  j : ℕ;  x✝ : j ∈ range W.nb  ⊢ Summable fun m => S.γ m i j
    refine ((hs i).add (hs j)).of_norm_bounded fun m => (norm_inner_le_norm _ _).trans ?_
    --> m : ℕ  ⊢ ‖(S.a (m, i)) S.Ψ‖ * ‖(S.a (m, j)) S.Ψ‖ ≤ S.γ m i i + S.γ m j j
    simp only [St.γ, real_inner_self_eq_norm_sq]; /-> ⊢ ‖(S.a (m, i)) S.Ψ‖ * ‖(S.a (m, j)) S.Ψ‖ ≤ ‖(S.a (m, i)) S.Ψ‖ ^ 2 + ‖(S.a (m, j)) S.Ψ‖ ^ 2 -/ nlinarith [sq_nonneg (‖S.a (m, i) S.Ψ‖ - ‖S.a (m, j) S.Ψ‖)]
  have T := (tendsto_finsetSum (range W.nB) fun b _ => Aw_lim (h.wt b) (h.h0 b) W.m0 (fun m k => S.gm W.nb m (W.Zf W.nz (W.U b) m k))
    (fun m k hk => by simp only [(h.tie2 hk _ _ _).1]) (sm fun m hm => (h.tie1 hm _ _ _).1)).add
    (Aw_lim (Wt.const 1) (fun _ => zero_le_one) W.m0 (fun m k => S.gm W.nb m (W.Zr W.nz m k))
    (fun m k hk => by simp only [(h.tie2 hk _ 0 _).2]) (sm fun m hm => (h.tie1 hm _ 0 _).2))
  rw [sum_const_zero, add_zero] at T
  --> T : Tendsto (fun x => ∑ c ∈ range W.nB, (∑ p ∈ Sq x, Aw (W.hat c) p.1 p.2 * S.gm W.nb p.1 (W.Zf W.nz (W.U c) p.1 p.2) - ∑ m ∈ range x, ∑ k ∈ range (W.m0 + 1), Abar (W.hat c) W.m0 m k * S.gm W.nb m (W.Zf W.nz (W.U c) m k)) + (∑ p ∈ Sq x, Aw (fun x => 1) p.1 p.2 * S.gm W.nb p.1 (W.Zr W.nz p.1 p.2) - ∑ m ∈ range x, ∑ k ∈ range (W.m0 + 1), Abar (fun x => 1) W.m0 m k * S.gm W.nb m (W.Zr W.nz m k))) atTop (𝓝 0)
  refine ⟨_, T, fun M h1 h2 => le_of_eq_of_le ?_ (h.main S M)⟩
  --> M : ℕ;  h1 : W.nb ≤ M;  h2 : W.m0 ≤ M  ⊢ (long)
  clear T sm
  have h3 := h.nzb.trans h1
  --> h3 : W.nz ≤ M  ⊢ (long)
  have z1 (U m m') : W.Zf M U m m' = W.Zf W.nz U m m' := by
    ext i j; /-> i j : ℕ  ⊢ W.Zf M U m m' i j = W.Zf W.nz U m m' i j -/ exact sum_congr rfl fun _ _ => sum_congr rfl fun _ _ => congrArg _ (sum_sup h3 fun k hk => by simp [P, h.sup _ _ k hk])
  have d1 (α m w) : dot M (W.g α m) w = dot W.nz (W.g α m) w := sum_sup h3 fun k hk => by simp [h.sup _ _ k hk]
  have d2 (α m w) : dot M (W.f α m) w = dot W.nz (W.f α m) w := sum_sup h3 fun k hk => by simp [h.sup _ _ k hk]
  have z2 : W.Zr M = W.Zr W.nz := by unfold Zr; simp only [d1, d2]
  have g1 (U m m') : S.gm W.nb m (W.Zf W.nz U m m') = S.gm M m (W.Zf W.nz U m m') := (sum_sup2 h1 fun i j k => by rw [h.Zf_sup _ _ _ k, zero_mul]).symm
  have g2 (m m') : S.gm W.nb m (W.Zr W.nz m m') = S.gm M m (W.Zr W.nz m m') := (sum_sup2 h1 fun i j k => by rw [h.Zr_sup _ _ k, zero_mul]).symm
  have z3 : ∑ p ∈ Sq M, uu p.1 p.2 ^ 2 * W.cθ M p.1 p.2 = ∑ p ∈ Sq W.m0, uu p.1 p.2 ^ 2 * W.cθ W.nz p.1 p.2 := by
    simp only [sum_product, cθ, d1, d2]
    refine sum_sup2 h2 fun i j k => mul_eq_zero_of_right _ (sum_eq_zero fun α hα => ?_)
    --> i j : ℕ;  k : W.m0 ≤ i ∨ W.m0 ≤ j;  α : ℕ;  hα : α ∈ range W.na
    --> ⊢ W.θ α * (dot W.nz (W.g α i) (W.g α i) * dot W.nz (W.f α j) (W.f α j) - dot W.nz (W.f α i) (W.g α i) * dot W.nz (W.f α j) (W.g α j)) = 0
    rcases h.hole α (mem_range.1 hα) with e | e
    --> e : W.θ α = 0
    · rw [e, zero_mul]
    --> e : ∀ (k : ℕ), W.g α W.m0 k = 0 ∧ W.f α W.m0 k = 0
    · rcases k with k | k <;> simp [h.tie α _ k, dot, e]
  have e1 (m) : S.gm M m (W.Fm m) = ∑ b ∈ range W.nB, ∑ k ∈ range (W.m0 + 1), Abar (W.hat b) W.m0 m k * S.gm M m (W.Zf W.nz (W.U b) m k) +
      ∑ k ∈ range (W.m0 + 1), Abar (fun _ => 1) W.m0 m k * S.gm M m (W.Zr W.nz m k) := by
    unfold Fm; rw [S.gm_sum, sum_comm]; /-> ⊢ (∑ a ∈ range (W.m0 + 1), S.gm M m fun i j => ∑ b ∈ range W.nB, Abar (W.hat b) W.m0 m a * W.Zf W.nz (W.U b) m a i j + Abar (fun x => 1) W.m0 m a * W.Zr W.nz m a i j) = ∑ y ∈ range (W.m0 + 1), ∑ x ∈ range W.nB, Abar (W.hat x) W.m0 m y * S.gm M m (W.Zf W.nz (W.U x) m y) + … -/ simp only [S.gm_add, S.gm_sum, S.gm_mul, sum_add_distrib]
  --> e1 : ∀ (m : ℕ), S.gm M m (W.Fm m) = ∑ b ∈ range W.nB, ∑ k ∈ range (W.m0 + 1), Abar (W.hat b) W.m0 m k * S.gm M m (W.Zf W.nz (W.U b) m k) + ∑ k ∈ range (W.m0 + 1), Abar (fun x => 1) W.m0 m k * S.gm M m (W.Zr W.nz m k)
  --> ⊢ (long)
  have e2 (m) : S.gm M m (W.Lm M m) = ∑ d ∈ range W.nd, (W.hm m d * S.gm M m (mat (W.X d)) - W.sv d * (S.gm M m (fun i j => ∑ k ∈ range M, mat (W.X d) k i * mat (W.X d) k j) / 2)) := by
    unfold Lm; rw [S.gm_sum]; /-> ⊢ (∑ a ∈ range W.nd, S.gm M m fun i j => W.hm m a * mat (W.X a) i j - W.sv a / 2 * ∑ k ∈ range M, mat (W.X a) k i * mat (W.X a) k j) = … -/ exact sum_congr rfl fun d _ => by rw [S.gm_sub, S.gm_mul, S.gm_mul]; /-> d : ℕ;  x✝ : d ∈ range W.nd  ⊢ (W.hm m d * S.gm M m (mat (W.X d)) - W.sv d / 2 * S.gm M m …) = W.hm m d * S.gm M m (mat (W.X d)) - W.sv d * ((S.gm M m fun i j => ∑ k ∈ range M, mat (W.X d) k i * mat (W.X d) k j) / 2) -/ ring
  simp only [z1, z2, z3, g1, g2, S.gm_add, e1, e2, const]
  rw [sum_add_distrib, sum_add_distrib, sum_comm (s := range M) (t := range W.nB), sum_comm (s := range M) (t := range W.nd)]
  simp only [sum_sub_distrib]; ring
end Fr
end Be
end
end

-- Module CFock
section
/-! The construction of fermionic Fock space over a measure space. Use it through `QM.Fock`. -/

noncomputable section
namespace Be.FS
open Function Equiv ComplexConjugate

variable {X Y : Type} [MeasureSpace X] [MeasureSpace Y] {n : ℕ}

structure Bounded (f : X → ℂ) : Prop where
  measurable : Measurable f
  bound : ∃ C, ∀ x, ‖f x‖ ≤ C

-- Orbitals and wave functions are bounded and integrable, so partial integrals exist everywhere.
structure Tame (f : X → ℂ) : Prop where
  bounded : Bounded f
  integrable : Integrable f

section
variable {f g : X → ℂ}

theorem Bounded.const (c : ℂ) : Bounded fun _ : X => c := ⟨measurable_const, ‖c‖, fun _ => le_rfl⟩

theorem Bounded.comp (hf : Bounded f) {e : Y → X} (he : Measurable e) : Bounded fun y => f (e y) :=
  ⟨hf.1.comp he, hf.2.imp fun _ h _ => h _⟩

theorem Bounded.add : Bounded f → Bounded g → Bounded fun x => f x + g x
  | ⟨hf, C, hC⟩, ⟨hg, D, hD⟩ => ⟨hf.add hg, C + D, fun x => norm_add_le_of_le (hC x) (hD x)⟩

theorem Bounded.mul : Bounded f → Bounded g → Bounded fun x => f x * g x
  | ⟨hf, C, hC⟩, ⟨hg, D, hD⟩ => ⟨hf.mul hg, C * D, fun x => norm_mul_le_of_le (hC x) (hD x)⟩

theorem Bounded.sum {ι : Type*} {s : Finset ι} {f : ι → X → ℂ} (h : ∀ i ∈ s, Bounded (f i)) :
    Bounded fun x => ∑ i ∈ s, f i x := …  -- left out, as it's much like another proof

theorem Bounded.mul_tame (hf : Bounded f) (hg : Tame g) : Tame fun x => f x * g x :=
  ⟨hf.mul hg.1, hg.2.bdd_mul hf.1.aestronglyMeasurable (.of_forall hf.2.choose_spec)⟩

theorem Tame.mul (hf : Tame f) (hg : Bounded g) : Tame fun x => f x * g x := by
  simpa only [mul_comm] using hg.mul_tame hf

theorem Tame.zero : Tame (0 : X → ℂ) := ⟨.const 0, integrable_zero _ _ _⟩

theorem Tame.add (hf : Tame f) (hg : Tame g) : Tame fun x => f x + g x := ⟨hf.1.add hg.1, hf.2.add hg.2⟩

theorem Tame.const_mul (hf : Tame f) (c : ℂ) : Tame fun x => c * f x := (Bounded.const c).mul_tame hf

theorem Tame.sum {ι : Type*} {s : Finset ι} {f : ι → X → ℂ} (h : ∀ i ∈ s, Tame (f i)) :
    Tame fun x => ∑ i ∈ s, f i x :=
  ⟨.sum fun i hi => (h i hi).1, integrable_finsetSum _ fun i hi => (h i hi).2⟩

theorem Tame.comp (hf : Tame f) {e : Y → X} (he : MeasurePreserving e) : Tame fun y => f (e y) :=
  ⟨hf.1.comp he.measurable, he.integrable_comp_of_integrable hf.2⟩

theorem Tame.prod (hf : Tame f) {g : Y → ℂ} (hg : Tame g) : Tame fun p : X × Y => f p.1 * g p.2 :=
  ⟨(hf.1.comp measurable_fst).mul (hg.1.comp measurable_snd), hf.2.mul_prod hg.2⟩

theorem Tame.cj (hf : Tame f) : Tame fun x => conj (f x) :=
  ⟨⟨Complex.continuous_conj.measurable.comp hf.1.1, by simpa using hf.1.2⟩,
    (Complex.conjCLE : ℂ →L[ℝ] ℂ).integrable_comp hf.2⟩

theorem integral_comp {e : Y → X} (he : MeasurePreserving e) (hf : Tame f) :
    ∫ y, f (e y) = ∫ x, f x := by
  rw [← integral_map he.aemeasurable hf.1.1.aestronglyMeasurable, he.map_eq]

end

-- Algebra at a fixed number of particles.
section
variable {Z : Type} {f g : Z → ℂ} {u : (Fin n → Z) → ℂ} {w : (Fin (n + 1) → Z) → ℂ}

def parity (σ : Perm (Fin n)) : ℂ := (Perm.sign σ : ℤ)

theorem parity_mul (σ τ : Perm (Fin n)) : parity (σ * τ) = parity σ * parity τ := by simp [parity]

theorem parity_sq (σ : Perm (Fin n)) : parity σ * parity σ = 1 := by
  rcases Int.units_eq_one_or (Perm.sign σ) with h | h <;> simp [parity, h]

theorem parity_swap (i j : Fin n) : parity (Equiv.swap i j) = if i = j then 1 else -1 := by
  split_ifs with h <;> simp [parity, h]

def Anti (u : (Fin n → Z) → ℂ) : Prop := ∀ (σ : Perm (Fin n)) z, u (z ∘ σ) = parity σ * u z

def alt (u : (Fin n → Z) → ℂ) (z : Fin n → Z) : ℂ := ∑ σ : Perm (Fin n), parity σ * u (z ∘ σ)

def tensor (f : Z → ℂ) (u : (Fin n → Z) → ℂ) (z : Fin (n + 1) → Z) : ℂ := f (z 0) * u (Fin.tail z)

def raise (f : Z → ℂ) (u : (Fin n → Z) → ℂ) (z : Fin (n + 1) → Z) : ℂ :=
  ∑ p, parity (Equiv.swap 0 p) * tensor f u (z ∘ Equiv.swap 0 p)

theorem anti_alt (u : (Fin n → Z) → ℂ) : Anti (alt u) := fun σ z => by
  --> ⊢ alt u (z ∘ ⇑σ) = parity σ * alt u z
  rw [alt, alt, Finset.mul_sum]
  --> ⊢ ∑ σ_1, parity σ_1 * u ((z ∘ ⇑σ) ∘ ⇑σ_1) = ∑ i, parity σ * (parity i * u (z ∘ ⇑i))
  refine Fintype.sum_equiv (Equiv.mulLeft σ) _ _ fun τ => ?_
  --> τ : Perm (Fin n)
  --> ⊢ parity τ * u ((z ∘ ⇑σ) ∘ ⇑τ) = parity σ * (parity ((Equiv.mulLeft σ) τ) * u (z ∘ ⇑((Equiv.mulLeft σ) τ)))
  simp only [coe_mulLeft, parity_mul, ← mul_assoc, parity_sq, one_mul]
  --> ⊢ parity τ * u ((z ∘ ⇑σ) ∘ ⇑τ) = parity τ * u (z ∘ ⇑(σ * τ))
  rfl

theorem parity_decompose (p : Fin (n + 1)) (σ : Perm (Fin n)) :
    parity (Perm.decomposeFin.symm (p, σ)) = parity (Equiv.swap 0 p) * parity σ := by
  by_cases h : p = 0 <;> simp [parity, h, eq_comm]

theorem Anti.cons (hw : Anti w) (y : Z) : Anti fun z => w (Fin.cons y z) := …  -- left out, as it's much like another proof

theorem Anti.raise (hu : Anti u) (f : Z → ℂ) : Anti (raise f u) := by
  have key (z) : alt (tensor f u) z = Fintype.card (Perm (Fin n)) * FS.raise f u z := by
    rw [alt, ← Perm.decomposeFin.symm.sum_comp, Fintype.sum_prod_type, FS.raise, Finset.mul_sum]
    --> ⊢ ∑ x, ∑ y, parity (Perm.decomposeFin.symm (x, y)) * tensor f u (z ∘ ⇑(Perm.decomposeFin.symm (x, y))) = ∑ i, ↑(Fintype.card (Perm (Fin n))) * (parity (Equiv.swap 0 i) * tensor f u (z ∘ ⇑(Equiv.swap 0 i)))
    refine Finset.sum_congr rfl fun p _ => ?_
    --> p : Fin n.succ;  x✝ : p ∈ Finset.univ
    --> ⊢ ∑ y, parity (Perm.decomposeFin.symm (p, y)) * tensor f u (z ∘ ⇑(Perm.decomposeFin.symm (p, y))) = ↑(Fintype.card (Perm (Fin n))) * (parity (Equiv.swap 0 p) * tensor f u (z ∘ ⇑(Equiv.swap 0 p)))
    rw [← nsmul_eq_mul]
    --> ⊢ … = Fintype.card (Perm (Fin n)) • …
    refine Finset.sum_eq_card_nsmul fun σ _ => ?_
    --> σ : Perm (Fin n);  x✝ : σ ∈ Finset.univ
    --> ⊢ parity (Perm.decomposeFin.symm (p, σ)) * tensor f u (z ∘ ⇑(Perm.decomposeFin.symm (p, σ))) = parity (Equiv.swap 0 p) * tensor f u (z ∘ ⇑(Equiv.swap 0 p))
    have : Fin.tail (z ∘ Perm.decomposeFin.symm (p, σ)) = Fin.tail (z ∘ Equiv.swap 0 p) ∘ σ := by
      ext j; /-> j : Fin n  ⊢ Fin.tail (z ∘ ⇑(Perm.decomposeFin.symm (p, σ))) j = (Fin.tail (z ∘ ⇑(Equiv.swap 0 p)) ∘ ⇑σ) j -/ simp [Fin.tail]
    simp only [tensor, this, hu σ, parity_decompose, comp_apply, Perm.decomposeFin_symm_apply_zero,
      swap_apply_left]
    --> ⊢ parity (Equiv.swap 0 p) * parity σ * (f (z p) * (parity σ * u (Fin.tail (z ∘ ⇑(Equiv.swap 0 p))))) = parity (Equiv.swap 0 p) * (f (z p) * u (Fin.tail (z ∘ ⇑(Equiv.swap 0 p))))
    grind [parity_sq σ]
  intro σ z
  --> σ : Perm (Fin (n + 1));  z : Fin (n + 1) → Z  ⊢ FS.raise f u (z ∘ ⇑σ) = parity σ * FS.raise f u z
  apply mul_left_cancel₀ (Nat.cast_ne_zero.2 (Fintype.card_ne_zero (α := Perm (Fin n))))
  --> ⊢ ↑(Fintype.card (Perm (Fin n))) * FS.raise f u (z ∘ ⇑σ) = ↑(Fintype.card (Perm (Fin n))) * (parity σ * FS.raise f u z)
  rw [← key, anti_alt, key, mul_left_comm]

theorem raise_cons (y : Z) (z : Fin n → Z) :
    raise f u (Fin.cons y z) = f y * u z - ∑ j, f (z j) * u (update z j y) := …  -- left out, as it's much like another proof

theorem Anti.cons_tail (hw : Anti w) (p : Fin (n + 1)) (y : Z) (z : Fin (n + 1) → Z) :
    w (Fin.cons y (Fin.tail (z ∘ Equiv.swap 0 p))) = parity (Equiv.swap 0 p) * w (update z p y) := …  -- left out, as it's much like another proof

theorem Anti.raise_cons (hw : Anti w) (y : Z) (z : Fin (n + 1) → Z) :
    FS.raise f w (Fin.cons y z) = f y * w z - FS.raise f (fun z => w (Fin.cons y z)) z := by
  rw [FS.raise_cons, FS.raise]
  --> ⊢ f y * w z - ∑ j, f (z j) * w (update z j y) = f y * w z - ∑ p, parity (Equiv.swap 0 p) * tensor f (fun z => w (Fin.cons y z)) (z ∘ ⇑(Equiv.swap 0 p))
  congr 2; ext p
  --> p : Fin (n + 1)  ⊢ f (z p) * w (update z p y) = …
  simp only [tensor, hw.cons_tail, comp_apply, swap_apply_left]
  --> ⊢ f (z p) * w (update z p y) = parity (Equiv.swap 0 p) * (f (z p) * (parity (Equiv.swap 0 p) * w (update z p y)))
  grind [parity_sq (Equiv.swap 0 p)]

theorem raise_raise (hu : Anti u) (z) : raise f (raise g u) z = -raise g (raise f u) z := …  -- left out, as it's much like another proof

end

def lower (f : X → ℂ) (w : (Fin (n + 1) → X) → ℂ) (z : Fin n → X) : ℂ := ∫ y, f y * w (Fin.cons y z)

def hops (f g : X → ℂ) (u : (Fin n → X) → ℂ) (z : Fin n → X) : ℂ :=
  ∑ j, f (z j) * ∫ y, g y * u (update z j y)

variable {f g v : X → ℂ} {u u' : (Fin n → X) → ℂ} {w : (Fin (n + 1) → X) → ℂ}

theorem Anti.lower (hw : Anti w) (f : X → ℂ) : Anti (lower f w) := fun σ z => by
  --> ⊢ FS.lower f w (z ∘ ⇑σ) = parity σ * FS.lower f w z
  simp only [FS.lower, hw.cons _ σ z, mul_left_comm (f _), integral_const_mul]

theorem raise_lower (hw : Anti w) : raise f (lower g w) = hops f g w := …  -- left out, as it's much like another proof

theorem lower_raise (hf : Tame f) (hg : Tame g) (hu : Tame u) (z) :
    lower g (raise f u) z = (∫ y, g y * f y) * u z - hops f g u z := …  -- left out, as it's much like another proof

def carrier (X : Type) [MeasureSpace X] : Submodule ℝ (∀ n, (Fin n → X) → ℂ) where
  carrier := {Φ | (∀ n, Tame (Φ n) ∧ Anti (Φ n)) ∧ ∃ m, ∀ n ≥ m, Φ n = 0}
  zero_mem' := ⟨fun _ => ⟨.zero, by simp [Anti]⟩, by simp⟩
  add_mem' := fun ⟨h, m, hm⟩ ⟨h', m', hm'⟩ =>
    ⟨fun n => ⟨(h n).1.add (h' n).1, fun σ z => by simp [(h n).2 σ, (h' n).2 σ, mul_add]⟩, m + m',
      fun n hn => by simp [hm n (by omega), hm' n (by omega)]⟩
  smul_mem' := fun c _ ⟨h, m, hm⟩ =>
    ⟨fun n => ⟨(h n).1.const_mul c, fun σ z => by simp [(h n).2 σ, mul_left_comm]⟩, m,
      fun n hn => by simp [hm n hn]⟩

def Vec (X : Type) [MeasureSpace X] : Type := carrier X

instance : AddCommGroup (Vec X) := (carrier X).addCommGroup
instance : Module ℝ (Vec X) := (carrier X).module

def Vec.part (Φ : Vec X) : ∀ n, (Fin n → X) → ℂ := Φ.1

def Vec.mk (Φ : ∀ n, (Fin n → X) → ℂ) (h : ∀ n, Tame (Φ n) ∧ Anti (Φ n)) (h0 : ∃ m, ∀ n ≥ m, Φ n = 0) :
    Vec X := ⟨Φ, h, h0⟩

variable (Φ Ψ : Vec X)

@[ext] theorem Vec.ext (h : ∀ n z, Φ.part n z = Ψ.part n z) : Φ = Ψ := Subtype.ext (funext₂ h)
@[simp] theorem part_mk (Φ h h0) : (Vec.mk Φ h h0 : Vec X).part = Φ := rfl
@[simp] theorem part_zero (z) : (0 : Vec X).part n z = 0 := rfl
@[simp] theorem part_add (z) : (Φ + Ψ).part n z = Φ.part n z + Ψ.part n z := rfl
@[simp] theorem part_sub (z) : (Φ - Ψ).part n z = Φ.part n z - Ψ.part n z := rfl
@[simp] theorem part_neg (z) : (-Φ).part n z = -Φ.part n z := rfl
@[simp] theorem part_smul (c : ℝ) (z) : (c • Φ).part n z = c * Φ.part n z := rfl
theorem Vec.tame (n) : Tame (Φ.part n) := (Φ.2.1 n).1
theorem Vec.anti (n) : Anti (Φ.part n) := (Φ.2.1 n).2
theorem Vec.finite : ∃ m, ∀ n ≥ m, Φ.part n = 0 := Φ.2.2

def pairing (n : ℕ) : ℝ := (∫ z, conj (Φ.part n z) * Ψ.part n z).re / n.factorial

theorem summable_pairing : Summable (pairing Φ Ψ) := …  -- left out, as it's much like another proof

@[instance_reducible]
def core : PreInnerProductSpace.Core ℝ (Vec X) where
  inner Φ Ψ := ∑' n, pairing Φ Ψ n
  conj_inner_symm Φ Ψ := by
    --> ⊢ (starRingEnd ℝ) (∑' (n : ℕ), pairing Ψ Φ n) = ∑' (n : ℕ), pairing Φ Ψ n
    simp only [pairing, conj_trivial]
    --> ⊢ ∑' (n : ℕ), (∫ (z : Fin n → X), (starRingEnd ℂ) (Ψ.part n z) * Φ.part n z).re / ↑n.factorial = ∑' (n : ℕ), (∫ (z : Fin n → X), (starRingEnd ℂ) (Φ.part n z) * Ψ.part n z).re / ↑n.factorial
    congr 1; ext n
    --> u u' : (Fin n✝ → X) → ℂ;  w : (Fin (n✝ + 1) → X) → ℂ
    --> ⊢ (∫ (z : Fin n → X), (starRingEnd ℂ) (Ψ.part n z) * Φ.part n z).re / ↑n.factorial = (∫ (z : Fin n → X), (starRingEnd ℂ) (Φ.part n z) * Ψ.part n z).re / ↑n.factorial
    rw [← Complex.conj_re, ← integral_conj]; /-> ⊢ (∫ (x : Fin n → X), (starRingEnd ℂ) ((starRingEnd ℂ) (Ψ.part n x) * Φ.part n x)).re / ↑n.factorial = … -/ simp [mul_comm]
  re_inner_nonneg Φ := tsum_nonneg fun n => div_nonneg (by
    --> ⊢ 0 ≤ (∫ (z : Fin n → X), (starRingEnd ℂ) (Φ.part n z) * Φ.part n z).re
    simp only [← Complex.normSq_eq_conj_mul_self, integral_complex_ofReal, Complex.ofReal_re]
    --> ⊢ 0 ≤ ∫ (x : Fin n → X), Complex.normSq (Φ.part n x)
    exact integral_nonneg fun _ => Complex.normSq_nonneg _) (Nat.cast_nonneg _)
  add_left Φ Φ' Ψ := by
    --> ⊢ ∑' (n : ℕ), pairing (Φ + Φ') Ψ n = ∑' (n : ℕ), pairing Φ Ψ n + ∑' (n : ℕ), pairing Φ' Ψ n
    have h (Φ : Vec X) (n) := ((Φ.tame n).cj.mul (Ψ.tame n).1).2
    --> h : ∀ (Φ : Vec X) (n : ℕ), Integrable (fun x => (starRingEnd ℂ) (Φ.part n x) * Ψ.part n x) volume
    rw [← (summable_pairing Φ Ψ).tsum_add (summable_pairing Φ' Ψ)]
    --> ⊢ ∑' (n : ℕ), pairing (Φ + Φ') Ψ n = ∑' (b : ℕ), (pairing Φ Ψ b + pairing Φ' Ψ b)
    simp only [pairing, part_add, map_add, add_mul, integral_add (h _ _) (h _ _), add_div, Complex.add_re]
  smul_left Φ Ψ c := by simp [pairing, mul_assoc, integral_const_mul, mul_div_assoc, tsum_mul_left]

-- Left out here: 19 repetitive declarations (instSeminormedAddCommGroupVec, instInnerProductSpaceRealVec, inner_eq, …, part_add_remove).
variable [SigmaFinite (volume : Measure X)]

theorem inner_add (hf : Tame f) : inner ℝ (add f Φ) Ψ = inner ℝ Φ (remove (fun x => conj (f x)) Ψ) := by
  have h {n} (u : (Fin n → X) → ℂ) (z) : conj (raise f u z) = raise (fun x => conj (f x)) (fun x => conj (u x)) z := by
    simp only [raise, tensor, map_sum, map_mul, parity, map_intCast]
  rw [inner_eq, inner_eq, (summable_pairing _ _).tsum_eq_zero_add]
  --> ⊢ pairing ((add f) Φ) Ψ 0 + ∑' (b : ℕ), pairing ((add f) Φ) Ψ (b + 1) = ∑' (n : ℕ), pairing Φ … n
  simp [pairing, part_add_zero _ hf, part_add_succ _ hf, part_remove _ hf.cj, Nat.factorial_succ, h,
    integral_raise hf.cj (Φ.tame _).cj (Ψ.tame _) (Ψ.anti _), mul_div_mul_left, Nat.cast_add_one_ne_zero]

theorem remove_add (hf : Tame f) (hg : Tame g) {r : ℝ} (h : ∫ y, g y * f y = r) :
    remove g (add f Φ) = r • Φ - add f (remove g Φ) := by
  ext n z
  --> n : ℕ;  z : Fin n → X
  --> ⊢ ((remove g) ((add f) Φ)).part n z = (r • Φ - (add f) ((remove g) Φ)).part n z
  simp [part_add_remove _ hf hg, part_remove _ hg, part_add_succ _ hf, lower_raise hf hg (Φ.tame _), h]

theorem remove_remove (f g : X → ℂ) : remove f (remove g Φ) = -remove g (remove f Φ) := …  -- left out, as it's much like another proof

theorem add_add (f g : X → ℂ) : add f (add g Φ) = -add g (add f Φ) := by
  by_cases h : Tame f ∧ Tame g
  --> h : Tame f ∧ Tame g
  · ext (_ | _ | n) z <;>
      simp only [part_neg, part_add_zero _ h.1, part_add_zero _ h.2, part_add_succ _ h.1, part_add_succ _ h.2]
    --> z : Fin 0 → X  ⊢ 0 z = -0 z
    · simp
    --> z : Fin (0 + 1) → X  ⊢ raise f 0 z = -raise g 0 z
    · simp [raise, tensor]
    --> n : ℕ;  z : Fin (n + 1 + 1) → X  ⊢ raise f (raise g (Φ.part n)) z = -raise g (raise f (Φ.part n)) z
    · exact raise_raise (Φ.anti _) z
  --> h : ¬(Tame f ∧ Tame g)
  · have zero {f : X → ℂ} (hf : ¬Tame f) : add f = 0 := dif_neg hf
    rcases not_and_or.1 h with h | h <;> simp [zero h]

omit [SigmaFinite (volume : Measure X)] in
theorem part_sum {ι : Type*} (s : Finset ι) (Φ : ι → Vec X) (z) :
    (∑ i ∈ s, Φ i).part n z = ∑ i ∈ s, (Φ i).part n z := by
  induction s using Finset.cons_induction <;> simp [*]

end Be.FS
end
end

-- Module Sym
section
noncomputable section
namespace Be
open Finset QM FS ComplexConjugate
open scoped RealInnerProductSpace
set_option maxHeartbeats 600000
variable {n : ℕ}

theorem anti_iff {ψ : Config n → ℂ} : Anti ψ ↔ Pauli 0 (fun x => (ψ x).re) ∧ Pauli 0 fun x => (ψ x).im := by
  refine ⟨fun h => ?_, fun ⟨a, b⟩ σ => ?_⟩
  --> h : Anti ψ  ⊢ (Pauli 0 fun x => (ψ x).re) ∧ Pauli 0 fun x => (ψ x).im
  · constructor <;> intro i j e _ x <;> simp [h _ x, parity_swap, e]
  --> x✝ : (Pauli 0 fun x => (ψ x).re) ∧ Pauli 0 fun x => (ψ x).im;  σ : Equiv.Perm (Fin n)
  --> a : Pauli 0 fun x => (ψ x).re;  b : Pauli 0 fun x => (ψ x).im
  --> ⊢ ∀ (z : Fin n → Space), ψ (z ∘ ⇑σ) = parity σ * ψ z
  · induction σ using Equiv.Perm.swap_induction_on with
    --> ⊢ ∀ (z : Fin n → Space), ψ (z ∘ ⇑1) = parity 1 * ψ z
    | one => simp [parity]
    | swap_mul σ i j e ih =>
      --> i j : Fin n;  e : i ≠ j;  ih : ∀ (z : Fin n → Space), ψ (z ∘ ⇑σ) = parity σ * ψ z
      --> ⊢ ∀ (z : Fin n → Space), ψ (z ∘ ⇑(Equiv.swap i j * σ)) = parity (Equiv.swap i j * σ) * ψ z
      intro z
      --> z : Fin n → Space
      rw [Equiv.Perm.coe_mul, ← Function.comp_assoc, ih, parity_mul, parity_swap, if_neg e,
        show ψ (z ∘ Equiv.swap i j) = -ψ z from Complex.ext (a i j e (by simp) z) (b i j e (by simp) z)]; /-> ⊢ parity σ * -ψ z = -1 * parity σ * ψ z -/ ring
theorem norm_parity (σ : Equiv.Perm (Fin n)) : ‖parity σ‖ = 1 := by
  rcases Int.units_eq_one_or (Equiv.Perm.sign σ) with h | h <;> simp [parity, h]
theorem int_perm (σ : Equiv.Perm (Fin n)) (f : Config n → ℝ) : ∫ x : Config n, f (x ∘ σ) = ∫ x, f x :=
  (volume_preserving_arrowCongr' σ.symm (.refl Space) (.id _)).integral_comp' f
theorem int_cons {K : Type*} [NormedAddCommGroup K] [NormedSpace ℝ K] {f : Config (n + 1) → K} (h : Integrable f) :
    Integrable (fun z : Config n => ∫ y, f (Fin.cons y z)) ∧ ∫ z : Config n, ∫ y, f (Fin.cons y z) = ∫ x, f x := by
  have i := preserving_cons.integrable_comp_of_integrable h
  --> i : Integrable (f ∘ fun p => Fin.cons p.1 p.2) volume
  refine ⟨i.integral_prod_right, (integral_prod_symm _ i).symm.trans ?_⟩
  --> ⊢ ∫ (z : Space × (Fin n → Space)), (f ∘ fun p => Fin.cons p.1 p.2) z ∂volume.prod volume = ∫ (x : Config (n + 1)), f x
  have := integral_map (preserving_cons (X := Space) (n := n)).aemeasurable (f := f) (by rw [preserving_cons.map_eq]; /-> ⊢ AEStronglyMeasurable f volume -/ exact h.1)
  --> this : ∫ (y : Fin (n + 1) → Space), f y ∂Measure.map (fun p => Fin.cons p.1 p.2) volume = ∫ (x : Space × (Fin n → Space)), f (Fin.cons x.1 x.2) ∂volume
  rw [preserving_cons.map_eq] at this; /-> this : ∫ (y : Fin (n + 1) → Space), f y ∂volume = ∫ (x : Space × (Fin n → Space)), f (Fin.cons x.1 x.2) ∂volume -/ exact this.symm

theorem CT.tame {ψ : Config n → ℂ} (h : CT ψ) : Tame ψ :=
  ⟨⟨h.cont.measurable, h.2.exists_bound_of_continuous h.cont⟩, h.cont.integrable_of_hasCompactSupport h.2⟩
theorem cons_line (y : Space) (z : Config n) (t : ℝ) (k) : (Fin.cons y z : Config (n + 1)) + t • unitOf 0 k = Fin.cons (y + t • unit k) z := by
  funext i; /-> i : Fin (n + 1)  ⊢ (Fin.cons y z + t • unitOf 0 k) i = Fin.cons (y + t • unit k) z i -/ cases i using Fin.cases <;> simp [unitOf]
theorem CT.slice {ψ : Config (n + 1) → ℂ} (h : CT ψ) (z : Config n) : CT fun y => ψ (Fin.cons y z) := by
  have := CT.mk' ((Slice.one 0).test h.re (Fin.cons 0 z)) ((Slice.one 0).test h.im (Fin.cons 0 z))
  --> this : CT fun x => { re := (ψ ((Slice.one 0).put (Fin.cons 0 z) x)).re, im := (ψ ((Slice.one 0).put (Fin.cons 0 z) x)).im }
  simpa using this
theorem CT.slice_der {ψ : Config (n + 1) → ℂ} (h : CT ψ) (z : Config n) (y k) :
    fderiv ℝ (fun y => ψ (Fin.cons y z)) y (unit k) = fderiv ℝ ψ (Fin.cons y z) (unitOf 0 k) := by
  rw [← (h.diff _).lineDeriv_eq_fderiv, ← ((h.slice z).diff _).lineDeriv_eq_fderiv]; /-> ⊢ lineDeriv ℝ (fun y => ψ (Fin.cons y z)) y (unit k) = lineDeriv ℝ ψ (Fin.cons y z) (unitOf 0 k) -/ simp only [lineDeriv, cons_line]
abbrev kin₀ (ψ : Config (n + 1) → ℂ) := kin (unitOf 0) (fun x : Config (n + 1) => x 0) ψ
theorem CT.kin0 {ψ : Config (n + 1) → ℂ} (h : CT ψ) : Test (kin₀ ψ) := h.kin_test (by fun_prop)
theorem CT.kin_slice {ψ : Config (n + 1) → ℂ} (h : CT ψ) (z : Config n) (y) : kin₀ ψ (Fin.cons y z) = Be.kin₁ (fun y => ψ (Fin.cons y z)) y := by
  simp only [Be.kin₁, kin, DD, h.slice_der, Fin.cons_zero]

def En (V : Config n → ℝ) (ψ : Config n → ℂ) : ℝ := ∫ x, ((∑ i, ∑ k, ‖fderiv ℝ ψ x (unitOf i k) +
  Complex.I * (AA (x i) k : ℝ) * ψ x‖ ^ 2 / (2 * 1)) + V x * ‖ψ x‖ ^ 2)
theorem En_eq {V : Config (n + 1) → ℝ} {ψ : Config (n + 1) → ℂ} (hV : Weight V) (h : CT ψ) (a : Anti ψ) :
    En V ψ = (n + 1) * ((∫ x, kin₀ ψ x) + 750 * ∫ x, ‖ψ x‖ ^ 2) + ∫ x, V x * ‖ψ x‖ ^ 2 := by
  let K (i) (x : Config (n + 1)) := ∑ k, ‖fderiv ℝ ψ x (unitOf i k) + Complex.I * (AA (x i) k : ℝ) * ψ x‖ ^ 2
  have I (i) : Integrable (K i) := integrable_finsetSum _ fun k _ => (CT.sq ⟨(h.der _).1.add
    ((contDiff_const.mul (Complex.ofRealCLM.contDiff.comp ((AA_smooth k).comp (contDiff_apply ℝ Space i)))).mul h.1), (h.der _).2.add h.2.mul_left⟩).integrable
  have e0 : ∫ x, K 0 x = 2 * (∫ x, kin₀ ψ x) + 1500 * ∫ x, ‖ψ x‖ ^ 2 := by
    obtain ⟨i1, e1⟩ := int_cons h.kin0.integrable
    --> i1 : Integrable (fun z => ∫ (y : Space), kin₀ ψ (Fin.cons y z)) volume
    --> e1 : ∫ (z : Config n) (y : Space), kin₀ ψ (Fin.cons y z) = ∫ (x : Config (n + 1)), kin₀ ψ x
    obtain ⟨i2, e2⟩ := int_cons h.sq.integrable
    --> i2 : Integrable (fun z => ∫ (y : Space), ‖ψ (Fin.cons y z)‖ ^ 2) volume
    --> e2 : ∫ (z : Config n) (y : Space), ‖ψ (Fin.cons y z)‖ ^ 2 = ∫ (x : Config (n + 1)), ‖ψ x‖ ^ 2
    rw [← (int_cons (I 0)).2, ← e1, ← e2, ← integral_const_mul, ← integral_const_mul, ← integral_add (i1.const_mul _) (i2.const_mul _)]
    --> ⊢ ∫ (z : Config n) (y : Space), K 0 (Fin.cons y z) = ∫ (a : Config n), (2 * ∫ (y : Space), kin₀ ψ (Fin.cons y a)) + 1500 * ∫ (y : Space), ‖ψ (Fin.cons y a)‖ ^ 2
    congr 1; ext z
    --> z : Config n
    --> ⊢ ∫ (y : Space), K 0 (Fin.cons y z) = (2 * ∫ (y : Space), kin₀ ψ (Fin.cons y z)) + 1500 * ∫ (y : Space), ‖ψ (Fin.cons y z)‖ ^ 2
    simp only [h.kin_slice, ← (h.slice z).mag_all, mag, h.slice_der, K, Fin.cons_zero]
  have e (i) : ∫ x, K i x = ∫ x, K 0 x := by
    rw [← int_perm (Equiv.swap 0 i)]; congr 1; ext x
    --> x : Config (n + 1)  ⊢ K i (x ∘ ⇑(Equiv.swap 0 i)) = K 0 x
    refine sum_congr rfl fun k _ => ?_
    --> k : Fin 3;  x✝ : k ∈ univ
    --> ⊢ ‖(fderiv ℝ ψ (x ∘ ⇑(Equiv.swap 0 i))) (unitOf i k) + Complex.I * ↑((AA ((x ∘ ⇑(Equiv.swap 0 i)) i)).ofLp k) * ψ (x ∘ ⇑(Equiv.swap 0 i))‖ ^ 2 = ‖(fderiv ℝ ψ x) (unitOf 0 k) + Complex.I * ↑((AA (x 0)).ofLp k) * ψ x‖ ^ 2
    have : fderiv ℝ ψ (x ∘ Equiv.swap 0 i) (unitOf i k) = parity (Equiv.swap 0 i) * fderiv ℝ ψ x (unitOf 0 k) := by
      rw [← (h.diff _).lineDeriv_eq_fderiv, ← (h.diff _).lineDeriv_eq_fderiv, lineDeriv, lineDeriv, ← deriv_const_mul_field]
      --> ⊢ deriv (fun t => ψ (x ∘ ⇑(Equiv.swap 0 i) + t • unitOf i k)) 0 = deriv (fun y => parity (Equiv.swap 0 i) * ψ (x + y • unitOf 0 k)) 0
      congr 1; ext t; rw [← a]; congr 1; funext j
      --> t : ℝ;  j : Fin (n + 1)
      --> ⊢ (x ∘ ⇑(Equiv.swap 0 i) + t • unitOf i k) j = ((x + t • unitOf 0 k) ∘ ⇑(Equiv.swap 0 i)) j
      simp [unitOf, Pi.single_apply, Equiv.swap_apply_eq_iff]
    rw [this, a, mul_left_comm _ (parity _), ← mul_add, norm_mul, norm_parity]; /-> ⊢ (1 * ‖(fderiv ℝ ψ x) (unitOf 0 k) + … * ψ x‖) ^ 2 = … -/ simp
  simp only [En, ← sum_div]
  --> ⊢ ∫ (x : Config (n + 1)), (∑ i, ∑ i_1, ‖(fderiv ℝ ψ x) (unitOf i i_1) + Complex.I * ↑((AA (x i)).ofLp i_1) * ψ x‖ ^ 2) / (2 * 1) + V x * ‖ψ x‖ ^ 2 = …
  rw [integral_add ((integrable_finsetSum _ fun i _ => I i).div_const _) (wint hV h.sq), integral_div, integral_finsetSum _ fun i _ => I i]
  --> ⊢ (∑ i, ∫ (a : Config (n + 1)), K i a) / (2 * 1) + ∫ (a : Config (n + 1)), V a * ‖ψ a‖ ^ 2 = …
  rw [sum_congr rfl fun i _ => (e i).trans e0]; simp; /-> ⊢ ((↑n + 1) * (2 * ∫ (x : Config (n + 1)), kin₀ ψ x) + (↑n + 1) * (1500 * ∫ (x : Config (n + 1)), ‖ψ x‖ ^ 2)) / 2 = … -/ ring

def tot (c : ℝ) (v : Space → ℝ) (w : ℝ → ℝ) (x : Config 40) : ℝ := c + ∑ i, v (x i) + ∑ i, ∑ j ∈ Iio i, w ‖x i - x j‖
theorem w_one {v : Space → ℝ} (hv : Weight v) (i : Fin n) : Weight fun x : Config n => v (x i) := hv.comp (by fun_prop)
theorem w_two {w : ℝ → ℝ} (hw : Weight fun y : Space => w ‖y‖) (i j : Fin n) : Weight fun x : Config n => w ‖x i - x j‖ :=
  hw.comp (A := fun x : Config n => x i - x j) (by fun_prop)
theorem tot_weight (c) {v : Space → ℝ} {w : ℝ → ℝ} (hv : Weight v) (hw : Weight fun y : Space => w ‖y‖) : Weight (tot c v w) :=
  ((Weight.const c).add (.sum _ fun i _ => w_one hv i)).add (.sum _ fun i _ => .sum _ fun j _ => w_two hw i j)
theorem tot_eq (c) {v : Space → ℝ} {w : ℝ → ℝ} (hv : Weight v) (hw : Weight fun y : Space => w ‖y‖) {ψ : Config 40 → ℂ} (h : CT ψ) (a : Anti ψ) :
    ∫ x, tot c v w x * ‖ψ x‖ ^ 2 = c * (∫ x, ‖ψ x‖ ^ 2) + 40 * (∫ x, v (x 0) * ‖ψ x‖ ^ 2) + 780 * ∫ x, w ‖x 0 - x 1‖ * ‖ψ x‖ ^ 2 := by
  have p (σ : Equiv.Perm (Fin 40)) (f : Config 40 → ℝ) : ∫ x, f (x ∘ σ) * ‖ψ x‖ ^ 2 = ∫ x, f x * ‖ψ x‖ ^ 2 := by
    rw [← int_perm σ fun x => f x * ‖ψ x‖ ^ 2]; /-> ⊢ ∫ (x : Fin 40 → Space), f (x ∘ ⇑σ) * ‖ψ x‖ ^ 2 = ∫ (x : Config 40), f (x ∘ ⇑σ) * ‖ψ (x ∘ ⇑σ)‖ ^ 2 -/ simp only [a σ, norm_mul, norm_parity, one_mul]
  have i1 (i) := wint (w_one hv i) h.sq
  --> i1 : ∀ (i : Fin 40), Integrable (fun x => v (x i) * ‖ψ x‖ ^ 2) volume
  have i2 (i j) := wint (w_two hw i j) h.sq
  --> i2 : ∀ (i j : Fin 40), Integrable (fun x => w ‖x i - x j‖ * ‖ψ x‖ ^ 2) volume
  have e1 (i) : ∫ x, v (x i) * ‖ψ x‖ ^ 2 = ∫ x, v (x 0) * ‖ψ x‖ ^ 2 := by simpa using p (Equiv.swap 0 i) fun x => v (x 0)
  have e2 (i j) (e : j ∈ Iio i) : ∫ x, w ‖x i - x j‖ * ‖ψ x‖ ^ 2 = ∫ x, w ‖x 0 - x 1‖ * ‖ψ x‖ ^ 2 := by
    have := p (Equiv.swap 0 i * Equiv.swap 1 (Equiv.swap 0 i j)) fun x => w ‖x 0 - x 1‖
    --> this : ∫ (x : Fin 40 → Space), w ‖(x ∘ ⇑(Equiv.swap 0 i * Equiv.swap 1 ((Equiv.swap 0 i) j))) 0 - (x ∘ ⇑(Equiv.swap 0 i * Equiv.swap 1 ((Equiv.swap 0 i) j))) 1‖ * ‖ψ x‖ ^ 2 = ∫ (x : Config 40), w ‖x 0 - x 1‖ * ‖ψ x‖ ^ 2
    have k : Equiv.swap 1 (Equiv.swap 0 i j) 0 = 0 := Equiv.swap_apply_of_ne_of_ne (by decide) (Ne.symm (by simpa [Equiv.swap_apply_eq_iff] using (mem_Iio.1 e).ne))
    simpa [k] using this
  have j0 := h.sq.integrable.const_mul c
  --> j0 : Integrable (fun x => c * ‖ψ x‖ ^ 2) volume
  have j1 := integrable_finsetSum univ fun i _ => i1 i
  --> j1 : Integrable (fun a => ∑ i, v (a i) * ‖ψ a‖ ^ 2) volume
  have j2 (i) := integrable_finsetSum (Iio i) fun j _ => i2 i j
  --> j2 : ∀ (i : Fin 40), Integrable (fun a => ∑ i_1 < i, w ‖a i - a i_1‖ * ‖ψ a‖ ^ 2) volume
  simp only [tot, add_mul, sum_mul]
  --> ⊢ ∫ (x : Config 40), c * ‖ψ x‖ ^ 2 + ∑ i, v (x i) * ‖ψ x‖ ^ 2 + ∑ x_1, ∑ i < x_1, w ‖x x_1 - x i‖ * ‖ψ x‖ ^ 2 = …
  rw [integral_add (by exact j0.add j1) (integrable_finsetSum _ fun i _ => j2 i), integral_add j0 j1, integral_const_mul,
    integral_finsetSum _ fun i _ => i1 i, integral_finsetSum _ fun i _ => j2 i, sum_congr rfl fun i _ => e1 i,
    sum_congr rfl fun i _ => (integral_finsetSum (Iio i) fun j _ => i2 i j).trans (sum_congr rfl (e2 i))]
  --> ⊢ ((c * ∫ (a : Config 40), ‖ψ a‖ ^ 2) + ∑ i, …) + ∑ i, ∑ x < i, … = ((c * ∫ (x : Config 40), ‖ψ x‖ ^ 2) + 40 * ∫ (x : Config 40), v (x 0) * ‖ψ x‖ ^ 2) + 780 * ∫ (x : Config 40), w ‖x 0 - x 1‖ * ‖ψ x‖ ^ 2
  simp only [sum_const, Fin.card_Iio, nsmul_eq_mul, ← sum_mul, ← Nat.cast_sum, show ∑ i : Fin 40, (i : ℕ) = 780 by decide]; /-> ⊢ ((c * ∫ (a : Config 40), ‖ψ a‖ ^ 2) + ↑(#univ) * …) + ↑780 * … = ((c * ∫ (a : Config 40), ‖ψ a‖ ^ 2) + …) + … -/ simp

def zn (l : ℕ) : ℝ := 0.28 * l - 1.26
def Rn (l : ℕ) : Space := !₂[0, 0, zn l]
theorem nuclei_eq : nuclei = nucleiOf 10 (fun _ => 4) fun l k => if k = 2 then zn l else 0 := by
  simp [nuclei, nucleiOf, List.range_succ, zn]; /-> ⊢ -0.98 = 0.28 - 1.26 ∧ -0.7 = 0.28 * 2 - 1.26 ∧ -0.42 = 0.28 * 3 - 1.26 ∧ -0.14 = 0.28 * 4 - 1.26 ∧ 0.14 = 0.28 * 5 - 1.26 ∧ 0.42 = 0.28 * 6 - 1.26 ∧ 0.7 = 0.28 * 7 - 1.26 ∧ 0.98 = 0.28 * 8 - 1.26 ∧ 1.26 = 0.28 * 9 - 1.26 -/ norm_num
def rep : ℝ := ∑ a ∈ range 10, ∑ b ∈ range a, 16 / |zn a - zn b|
def Vf (x : Config 40) : ℝ := coulomb nuclei x + nuclearRepulsion nuclei
theorem Vf_weight : Weight Vf := (regular_molecule 40 0 nuclei).weight
theorem Vf_eq : Vf = tot rep (fun y => -∑ l ∈ range 10, 4 * (1 / ‖y - Rn l‖)) fun r => 1 / r := by
  ext x
  --> x : Config 40  ⊢ Vf x = tot rep (fun y => -∑ l ∈ range 10, 4 * (1 / ‖y - Rn l‖)) (fun r => 1 / r) x
  have : nuclearRepulsion nuclei = rep := by
    rw [nuclei_eq, nuclearRepulsion_nucleiOf]; refine sum_congr rfl fun _ _ => sum_congr rfl fun _ _ => ?_
    --> x✝³ : ℕ;  x✝² : x✝³ ∈ range 10;  x✝¹ : ℕ;  x✝ : x✝¹ ∈ range x✝³
    --> ⊢ 4 * 4 / √(∑ k ∈ range 3, ((if k = 2 then zn x✝³ else 0) - if k = 2 then zn x✝¹ else 0) ^ 2) = 16 / |zn x✝³ - zn x✝¹|
    norm_num [sum_range_succ, Real.sqrt_sq_eq_abs]
  rw [Vf, this, coulomb, nuclei_eq]
  --> ⊢ ∑ i, (∑ j < i, 1 / ‖x i - x j‖ - (List.map (fun n => n.1 / ‖x i - n.2‖) (nucleiOf 10 (fun x => 4) fun l k => if k = 2 then zn l else 0)).sum) + rep = …
  simp [sum_nucleiOf, tot, Rn, div_eq_mul_inv]; /-> ⊢ ∑ x_1, ∑ x_2 < x_1, ‖x x_1 - x x_2‖⁻¹ - ∑ x_1, ∑ x_2 ∈ range 10, 4 * ‖x x_1 - !₂[0, 0, zn x_2]‖⁻¹ + rep = rep + -∑ x_1, ∑ x_2 ∈ range 10, 4 * ‖x x_1 - !₂[0, 0, zn x_2]‖⁻¹ + ∑ x_1, ∑ x_2 < x_1, ‖x x_1 - x x_2‖⁻¹ -/ ring
theorem dist_Rn (x : Space) (l) : ‖x - Rn l‖ ^ 2 = ‖tr x‖ ^ 2 / 750 + (x 2 - zn l) ^ 2 := by
  rw [tr_norm, EuclideanSpace.real_norm_sq_eq, Fin.sum_univ_three]; /-> ⊢ (x - Rn l).ofLp 0 ^ 2 + (x - Rn l).ofLp 1 ^ 2 + (x - Rn l).ofLp 2 ^ 2 = 750 * (x.ofLp 0 ^ 2 + x.ofLp 1 ^ 2) / 750 + (x.ofLp 2 - zn l) ^ 2 -/ simp [Rn]
theorem dist_tr (x y : Space) : ‖x - y‖ ^ 2 = ‖tr x - tr y‖ ^ 2 / 750 + (x 2 - y 2) ^ 2 := by
  rw [show tr x - tr y = tr (x - y) by apply Complex.ext <;> simp [tr] <;> ring, tr_norm, EuclideanSpace.real_norm_sq_eq, Fin.sum_univ_three]; /-> ⊢ (x - y).ofLp 0 ^ 2 + (x - y).ofLp 1 ^ 2 + (x - y).ofLp 2 ^ 2 = 750 * ((x - y).ofLp 0 ^ 2 + (x - y).ofLp 1 ^ 2) / 750 + (x.ofLp 2 - y.ofLp 2) ^ 2 -/ simp

def E1 (ψ : Config 40 → ℂ) : ℝ := 40 * (∫ x, kin₀ (n := 39) ψ x) + ∫ x, Vf x * ‖ψ x‖ ^ 2
theorem finish {lo hi : ℝ} (h1 : ∀ ψ, CT ψ → Anti ψ → ∫ x, ‖ψ x‖ ^ 2 = 1 → lo ≤ E1 ψ)
    (h2 : ∃ ψ, CT ψ ∧ Anti ψ ∧ 0 < ∫ x, ‖ψ x‖ ^ 2 ∧ E1 ψ < hi * ∫ x, ‖ψ x‖ ^ 2) : Claim lo ∧ ¬Claim hi := by
  obtain ⟨ψ, c, a, p, e⟩ := h2
  --> ψ : (Fin 40 → Space) → ℂ;  c : CT ψ;  a : Anti ψ;  p : 0 < ∫ (x : Fin 40 → Space), ‖ψ x‖ ^ 2
  --> e : E1 ψ < hi * ∫ (x : Fin 40 → Space), ‖ψ x‖ ^ 2
  obtain ⟨t, ht⟩ : ∃ t : ℝ, t ^ 2 = (∫ x, ‖ψ x‖ ^ 2)⁻¹ := ⟨_, Real.sq_sqrt (by positivity)⟩
  have c' : CT fun x => t * ψ x := ⟨contDiff_const.mul c.1, c.2.mul_left⟩
  have a' : Anti fun x => t * ψ x := fun σ z => by simp only [a σ]; /-> σ : Equiv.Perm (Fin 40);  z : Fin 40 → Space  ⊢ ↑t * (parity σ * ψ z) = parity σ * (↑t * ψ z) -/ ring
  have s (z : ℂ) : ‖t * z‖ ^ 2 = t ^ 2 * ‖z‖ ^ 2 := by simp [mul_pow]
  have p' : ∫ x, ‖t * ψ x‖ ^ 2 = 1 := by simp only [s, integral_const_mul, ht, inv_mul_cancel₀ p.ne']
  have e' : E1 (fun x => t * ψ x) < hi := by
    have k (x) : kin₀ (n := 39) (fun x => t * ψ x) x = t ^ 2 * kin₀ (n := 39) ψ x := by
      simp only [kin, DD, fderiv_const_mul (c.diff x), smul_apply, smul_eq_mul, mul_left_comm _ (t : ℂ), ← mul_sub, ← mul_add, s, mul_div_assoc]
    simp only [E1, k, s, mul_left_comm _ (t ^ 2), integral_const_mul, ← mul_add]
    --> ⊢ t ^ 2 * ((40 * ∫ (a : Config (39 + 1)), kin₀ ψ a) + ∫ (a : Config 40), Vf a * ‖ψ a‖ ^ 2) < hi
    rwa [ht, inv_mul_lt_iff₀' p]
  let T := {E | ∃ ψ : Config 40 → ℂ, ContDiff ℝ (⊤ : ℕ∞) ψ ∧ HasCompactSupport ψ ∧ Pauli 0 (fun x => (ψ x).re) ∧ Pauli 0 (fun x => (ψ x).im) ∧ (∫ x, ‖ψ x‖ ^ 2) = 1 ∧ E = En Vf ψ}
  have q : quantity = sInf T + 1500 * (((0 : ℕ) : ℝ) - ((40 : ℕ) : ℝ) / 2) := rfl
  have k {ψ} (c : CT ψ) (a : Anti ψ) (p : ∫ x, ‖ψ x‖ ^ 2 = 1) : En Vf ψ = E1 ψ + 30000 := by
    rw [En_eq (n := 39) Vf_weight c a, E1, p]; push_cast; /-> ⊢ (39 + 1) * ((∫ (x : Config 40), kin₀ ψ x) + 750 * 1) + ∫ (x : Config 40), Vf x * ‖ψ x‖ ^ 2 = ((40 * ∫ (x : Config 40), kin₀ ψ x) + ∫ (x : Config 40), Vf x * ‖ψ x‖ ^ 2) + 30000 -/ ring
  have m : _ ∈ T := ⟨_, c'.1, c'.2, (anti_iff.1 a').1, (anti_iff.1 a').2, p', (k c' a' p').symm⟩
  --> m : (E1 fun x => ↑t * ψ x) + 30000 ∈ T
  have l : ∀ E ∈ T, lo + 30000 ≤ E := by
    rintro _ ⟨ψ, c1, c2, a1, a2, p, rfl⟩
    --> c : CT ψ✝;  a : Anti ψ✝;  p✝ : 0 < ∫ (x : Fin 40 → Space), ‖ψ✝ x‖ ^ 2
    --> e : E1 ψ✝ < hi * ∫ (x : Fin 40 → Space), ‖ψ✝ x‖ ^ 2
    --> ht : t ^ 2 = (∫ (x : Fin 40 → Space), ‖ψ✝ x‖ ^ 2)⁻¹;  c' : CT fun x => ↑t * ψ✝ x
    --> a' : Anti fun x => ↑t * ψ✝ x;  p' : ∫ (x : Fin 40 → Space), ‖↑t * ψ✝ x‖ ^ 2 = 1
    --> e' : (E1 fun x => ↑t * ψ✝ x) < hi;  m : (E1 fun x => ↑t * ψ✝ x) + 30000 ∈ T;  ψ : Config 40 → ℂ
    --> c1 : ContDiff ℝ (↑⊤) ψ;  c2 : HasCompactSupport ψ;  a1 : Pauli 0 fun x => (ψ x).re
    --> a2 : Pauli 0 fun x => (ψ x).im;  p : ∫ (x : Config 40), ‖ψ x‖ ^ 2 = 1  ⊢ lo + 30000 ≤ En Vf ψ
    rw [k ⟨c1, c2⟩ (anti_iff.2 ⟨a1, a2⟩) p]; /-> ⊢ lo + 30000 ≤ E1 ψ + 30000 -/ linarith [h1 ψ ⟨c1, c2⟩ (anti_iff.2 ⟨a1, a2⟩) p]
  have := le_csInf ⟨_, m⟩ l
  --> this : lo + 30000 ≤ sInf T
  have := csInf_le ⟨_, l⟩ m
  --> this : sInf T ≤ (E1 fun x => ↑t * ψ x) + 30000
  simp only [Claim, q, not_le]; push_cast; /-> ⊢ lo ≤ sInf T + 1500 * (0 - 40 / 2) ∧ sInf T + 1500 * (0 - 40 / 2) < hi -/ constructor <;> linarith

def mkCAR {ι : Type} [DecidableEq ι] (f : ι → Space → ℂ) (hf : ∀ i, Tame (f i))
    (o : ∀ i j, ∫ y, conj (f i y) * f j y = if i = j then 1 else 0) : CAR (Vec Space) ι where
  a i := remove fun y => conj (f i y)
  c i := add (f i)
  adj i _ _ := FS.inner_add _ _ (hf i)
  aa _ _ _ := remove_remove ..
  ac i j _ := remove_add _ (hf j) (hf i).cj (by rw [o]; /-> ⊢ (if i = j then 1 else 0) = ↑(if i = j then 1 else 0) -/ split_ifs <;> simp)
def Hom (n : ℕ) (Φ : Vec Space) : Prop := ∀ k ≠ n, Φ.part k = 0
theorem Hom.remove {Φ : Vec Space} (h : Hom (n + 1) Φ) {f : Space → ℂ} (hf : Tame f) : Hom n (remove f Φ) := fun k hk => by
  --> ⊢ ((FS.remove f) Φ).part k = 0
  rw [part_remove _ hf, h _ (by omega)]; ext; /-> x✝ : Fin k → Space  ⊢ lower f 0 x✝ = 0 x✝ -/ simp [lower]
theorem Hom.inner {Φ : Vec Space} (h : Hom n Φ) (Ψ : Vec Space) : ⟪Φ, Ψ⟫ = (∫ z, (conj (Φ.part n z) * Ψ.part n z).re) / n.factorial := by
  rw [inner_eq, tsum_eq_single n fun k hk => by simp [pairing, h k hk], pairing]
  --> ⊢ (∫ (z : Fin n → Space), (starRingEnd ℂ) (Φ.part n z) * Ψ.part n z).re / ↑n.factorial = …
  exact congrArg (· / _) (integral_re ((Φ.tame n).cj.mul (Ψ.tame n).1).2).symm
end Be
end
end

-- Module Low
section
noncomputable section
namespace Be
open Finset QM FS ComplexConjugate Filter Topology
open scoped RealInnerProductSpace
set_option maxHeartbeats 600000
variable {n : ℕ}

def bf (p : Idx) (x : Space) : ℂ := bx (x 2) * bY p (tr x, x 2)
theorem bf_tame (p) : Tame (bf p) := by
  have b := bx_bd'.ofReal.mul ((tn_bd (ee_Bd p.1 p.2.1) (ez_bd p.2.2)).comp co_mp.1)
  --> b : Bd fun x => ↑(bx (x.ofLp 2)) * tn (ee p.1 p.2.1) (ez p.2.2) (tr x, x.ofLp 2)
  have i : Integrable bx := (integrable_indicator_iff measurableSet_Ico).2 (Bd.const (1 : ℝ)).int
  refine ⟨⟨b.1, b.2⟩, (co_mp.integrable_comp_of_integrable ((ee_int p.1 p.2.1).mul_prod ((ez_bd p.2.2).mul_int i).ofReal)).congr (.of_forall fun x => ?_)⟩
  --> x : Space
  --> ⊢ ((fun z => ee p.1 p.2.1 z.1 * ↑(ez p.2.2 z.2 * bx z.2)) ∘ fun x => (tr x, x.ofLp 2)) x = bf p x
  simp [bf, bY, tn]; /-> ⊢ ee p.1 p.2.1 (tr x) * (↑(ez p.2.2 (x.ofLp 2)) * ↑(bx (x.ofLp 2))) = ↑(bx (x.ofLp 2)) * (ee p.1 p.2.1 (tr x) * ↑(ez p.2.2 (x.ofLp 2))) -/ ring
theorem bf_ip (p) (u : Space → ℂ) : ∫ x, conj (bf p x) * u x = cf (fun y => u (ic y)) p := by
  simpa [bf, cf, mul_assoc] using int_box fun x => conj (bY p (tr x, x 2)) * u x
theorem bf_orth (p q) : ∫ x, conj (bf p x) * bf q x = if p = q then 1 else 0 := by
  rw [bf_ip, ← bY_orth]
  --> ⊢ cf (fun y => bf q (ic y)) p = ∫ (y : ℂ × ℝ), (starRingEnd ℂ) (bY p y) * bY q y ∂μY
  have ae : ∀ᵐ y ∂μY, y.2 ∈ Iz := Measure.quasiMeasurePreserving_snd.ae (ae_restrict_mem measurableSet_Ico)
  exact integral_congr_ae (ae.mono fun y hy => by simp [bf, bx, hy])
def cc (ψ : Config (n + 1) → ℂ) (p : Idx) : Config n → ℂ := lower (fun y => conj (bf p y)) ψ
theorem cc_tame {ψ : Config (n + 1) → ℂ} (h : Tame ψ) (p) : Tame (cc ψ p) := (bf_tame p).cj.lower h
theorem FS.Tame.mem {X : Type} [MeasureSpace X] {f : X → ℂ} (h : Tame f) : MemLp f 2 := Bd.memLp_of_int ⟨h.1.1, h.1.2⟩ h.2
def Bx : Set Space := {x | x 2 ∈ Iz}
theorem ic_mp : MeasurePreserving ic μY (volume.restrict Bx) := by
  have := (co_mp.symm co.toMeasurableEquiv).restrict_preimage (s := Bx) (measurableSet_Ico.preimage (by fun_prop))
  --> this : MeasurePreserving (⇑co.toMeasurableEquiv.symm) ((ν.prod volume).restrict (⇑co.toMeasurableEquiv.symm ⁻¹' Bx)) (volume.restrict Bx)
  rw [μY, μz, ← Measure.restrict_univ (μ := ν), Measure.prod_restrict, Set.univ_prod]; /-> ⊢ MeasurePreserving ic ((ν.prod volume).restrict (Prod.snd ⁻¹' Iz)) (volume.restrict Bx) -/ exact this

theorem slice_parseval {ψ : Config (n + 1) → ℂ} (h : Tame ψ) : ∀ᵐ z : Config n, HasSum (fun p => ‖cc ψ p z‖ ^ 2) (∫ y, bx (y 2) * ‖ψ (Fin.cons y z)‖ ^ 2) := by
  filter_upwards [(h.comp preserving_cons).2.prod_left_ae] with z hz
  --> z : Config n;  hz : Integrable (fun x => ψ (Fin.cons x z)) volume
  simp only [cc, FS.lower, bf_ip, int_boxr]
  --> ⊢ HasSum (fun p => ‖cf (fun y => ψ (Fin.cons (ic y) z)) p‖ ^ 2) (∫ (y : ℂ × ℝ), ‖ψ (Fin.cons (ic y) z)‖ ^ 2 ∂μY)
  have t : Tame fun y => ψ (Fin.cons y z) := ⟨h.slice z, hz⟩
  exact parseval (U := fun y => ψ (Fin.cons (ic y) z)) ((t.mem.restrict Bx).comp_measurePreserving ic_mp)
theorem lift_sum {X ι : Type} [MeasureSpace X] [Countable ι] {f : ι → X → ℝ} {g : X → ℝ} (h0 : ∀ i x, 0 ≤ f i x)
    (hf : ∀ i, Integrable (f i)) (hg : Integrable g) (a : ∀ᵐ x, HasSum (f · x) (g x)) : HasSum (fun i => ∫ x, f i x) (∫ x, g x) :=
  hasSum_integral_of_dominated_convergence f (fun k => (hf k).1) (fun k => .of_forall fun x => (Real.norm_of_nonneg (h0 k x)).le)
    (a.mono fun _ h => h.summable) (hg.congr (a.mono fun _ h => h.tsum_eq.symm)) a
theorem bx0_bd (i : Fin n) : Bd fun x : Config n => bx (x i 2) := bx_bd.comp (by fun_prop)
theorem bx_mem (z) : 0 ≤ bx z ∧ bx z ≤ 1 := by rcases bx_cases z with h | h <;> simp [h.2]
theorem lift_parseval {ψ : Config (n + 1) → ℂ} (h : Tame ψ) {w : Config n → ℝ} (hw : Bd w) (w0 : ∀ z, 0 ≤ w z) :
    HasSum (fun p => ∫ z, w z * ‖cc ψ p z‖ ^ 2) (∫ x : Config (n + 1), w (Fin.tail x) * (bx (x 0 2) * ‖ψ x‖ ^ 2)) := by
  obtain ⟨i, e⟩ := int_cons ((hw.comp (e := fun x : Config (n + 1) => Fin.tail x) (by unfold Fin.tail; fun_prop)).mul_int ((bx0_bd 0).mul_int (sq_int h.mem)))
  --> i : Integrable (fun z => ∫ (y : Space), w (Fin.tail (Fin.cons y z)) * (bx ((Fin.cons y z 0).ofLp 2) * ‖ψ (Fin.cons y z)‖ ^ 2)) volume
  --> e : ∫ (z : Config n) (y : Space), w (Fin.tail (Fin.cons y z)) * (bx ((Fin.cons y z 0).ofLp 2) * ‖ψ (Fin.cons y z)‖ ^ 2) = ∫ (x : Config (n + 1)), w (Fin.tail x) * (bx ((x 0).ofLp 2) * ‖ψ x‖ ^ 2)
  rw [← e]
  --> ⊢ HasSum … (∫ (z : Config n) (y : Space), w (Fin.tail (Fin.cons y z)) * (bx ((Fin.cons y z 0).ofLp 2) * ‖ψ (Fin.cons y z)‖ ^ 2))
  refine lift_sum (fun p z => mul_nonneg (w0 z) (sq_nonneg _)) (fun p => hw.mul_int (sq_int (cc_tame h p).mem)) i ((slice_parseval h).mono fun z hz => ?_)
  --> z : Config n
  --> hz : HasSum (fun p => ‖cc ψ p z‖ ^ 2) (∫ (y : Space), bx (y.ofLp 2) * ‖ψ (Fin.cons y z)‖ ^ 2)
  --> ⊢ HasSum (fun x => w z * ‖cc ψ x z‖ ^ 2) (∫ (y : Space), …)
  simpa only [Fin.tail_cons, Fin.cons_zero, integral_const_mul] using hz.mul_left (w z)
theorem lift_parseval' {ψ : Config (n + 1) → ℂ} (h : Tame ψ) : HasSum (fun p => ∫ z, ‖cc ψ p z‖ ^ 2) (∫ x, bx (x 0 2) * ‖ψ x‖ ^ 2) := by
  simpa using lift_parseval h (Bd.const 1) fun _ => zero_le_one
theorem box_le {ψ : Config (n + 1) → ℂ} (h : Tame ψ) : ∫ x, bx (x 0 2) * ‖ψ x‖ ^ 2 ≤ ∫ x, ‖ψ x‖ ^ 2 :=
  integral_mono ((bx0_bd 0).mul_int (sq_int h.mem)) (sq_int h.mem) fun _ => mul_le_of_le_one_left (sq_nonneg _) (bx_mem _).2

def HJ {X : Type} [MeasureSpace X] (f : X → ℝ) (v : ℝ) : Prop := Integrable f ∧ ∫ x, f x = v
namespace HJ
variable {X : Type} [MeasureSpace X] {f g : X → ℝ} {v w : ℝ}
theorem of (h : Integrable f) : HJ f (∫ x, f x) := ⟨h, rfl⟩
theorem add (h : HJ f v) (k : HJ g w) : HJ (fun x => f x + g x) (v + w) := ⟨h.1.add k.1, by rw [integral_add h.1 k.1, h.2, k.2]⟩
theorem sub (h : HJ f v) (k : HJ g w) : HJ (fun x => f x - g x) (v - w) := ⟨h.1.sub k.1, by rw [integral_sub h.1 k.1, h.2, k.2]⟩
theorem div (h : HJ f v) (c : ℝ) : HJ (fun x => f x / c) (v / c) := ⟨h.1.div_const c, by rw [integral_div, h.2]⟩
theorem mul (h : HJ f v) (c : ℝ) : HJ (fun x => c * f x) (c * v) := ⟨h.1.const_mul c, by rw [integral_const_mul, h.2]⟩
theorem sum {ι : Type*} (s : Finset ι) {f : ι → X → ℝ} {v : ι → ℝ} (h : ∀ i, HJ (f i) (v i)) : HJ (fun x => ∑ i ∈ s, f i x) (∑ i ∈ s, v i) :=
  ⟨integrable_finsetSum _ fun i _ => (h i).1, by rw [integral_finsetSum _ fun i _ => (h i).1]; exact sum_congr rfl fun i _ => (h i).2⟩
theorem le (h : HJ f v) (k : HJ g w) (e : ∀ᵐ x, f x ≤ g x) : v ≤ w := h.2 ▸ k.2 ▸ integral_mono_ae h.1 k.1 e
end HJ

theorem one_lift {P : Pot} (hP : P.OK Rn) {ε : ℝ} (ε0 : 0 ≤ ε) (ht : P.t = 1 - 80 * ε) {v : Space → ℝ} (hv : Weight v)
    (le : ∀ x, (∀ l, x ≠ Rn l) → -v x ≤ ε * ∑ l ∈ range 10, 1 / ‖x - Rn l‖ ^ 2 + bx (x 2) * (P.V (tr x, x 2) + P.μ) - P.μ)
    {ψ : Config (n + 1) → ℂ} (h : CT ψ) : ∃ T : ℕ → ℝ, Tendsto T atTop (𝓝 0) ∧ ∀ M ≥ P.nb, ∀ D : ℕ → Mt, (∀ m < M, P.Chan m M (D m)) →
    (P.μ - 60000 * ε) * (∫ x, ‖ψ x‖ ^ 2) + P.sh * ((∫ x, bx (x 0 2) * ‖ψ x‖ ^ 2) - ∑ q ∈ R2 M, ∫ z, ‖cc ψ (0, q) z‖ ^ 2) - T M ≤
      (∫ x, kin₀ ψ x) + (∫ x, v (x 0) * ‖ψ x‖ ^ 2) + ∑ m ∈ range M, ∑ i ∈ range M, ∑ j ∈ range M, D m i j * ∫ z, (conj (cc ψ (0, m, i) z) * cc ψ (0, m, j) z).re := by
  have c2 (p) := (cc_tame h.tame p).mem
  --> c2 : ∀ (p : Idx), MemLp (cc ψ p) 2 volume
  have dom (M) (p : Idx) {a : ℝ} (ha : 0 ≤ a) : ‖(if M ≤ p.2.1 then 1 else 0) * a‖ ≤ a := by split_ifs <;> simp [ha, abs_of_nonneg]
  have n0 (p) : 0 ≤ ∫ z, ‖cc ψ p z‖ ^ 2 := by positivity
  refine ⟨fun M => |45 + P.cst + P.μ + P.sh| * ∑' p : Idx, (if M ≤ p.2.1 then 1 else 0) * ∫ z, ‖cc ψ p z‖ ^ 2, ?_, fun M hM D hD => ?_⟩
  --> ⊢ Tendsto (fun M => |45 + P.cst + P.μ + P.sh| * ∑' (p : Idx), (if M ≤ p.2.1 then 1 else 0) * ∫ (z : Config n), ‖cc ψ p z‖ ^ 2) atTop (𝓝 0)
  · have := (tendsto_tsum_of_dominated_convergence (𝓕 := atTop) (g := fun _ => (0 : ℝ)) (lift_parseval' h.tame).summable
      (fun p => tendsto_const_nhds.congr' ((eventually_gt_atTop p.2.1).mono fun M h => by simp [h.not_ge]))
      (.of_forall fun M p => dom M p (n0 p))).const_mul |45 + P.cst + P.μ + P.sh|
    --> this : Tendsto (fun x => |45 + P.cst + P.μ + P.sh| * ∑' (k : Idx), (if x ≤ k.2.1 then 1 else 0) * ∫ (z : Config n), ‖cc ψ k z‖ ^ 2) atTop (𝓝 (|45 + P.cst + P.μ + P.sh| * ∑' (k : Idx), 0))
    rwa [tsum_zero, mul_zero] at this
  --> M : ℕ;  hM : M ≥ P.nb;  D : ℕ → Mt;  hD : ∀ m < M, P.Chan m M (D m)
  --> ⊢ … - (fun M => |45 + P.cst + P.μ + P.sh| * ∑' (p : Idx), (if M ≤ p.2.1 then 1 else 0) * ∫ (z : Config n), ‖cc ψ p z‖ ^ 2) M ≤ …
  have N1 := int_cons ((bx0_bd 0).mul_int h.sq.integrable)
  --> N1 : Integrable (fun z => ∫ (y : Space), bx ((Fin.cons y z 0).ofLp 2) * ‖ψ (Fin.cons y z)‖ ^ 2) volume ∧ ∫ (z : Config n) (y : Space), bx ((Fin.cons y z 0).ofLp 2) * ‖ψ (Fin.cons y z)‖ ^ 2 = ∫ (x : Config (n + 1)), bx ((x 0).ofLp 2) * ‖ψ x‖ ^ 2
  have S := (slice_parseval h.tame).mono fun z hz => (hz.summable.of_norm_bounded fun p => dom M p (sq_nonneg ‖cc ψ p z‖)).hasSum
  --> S : ∀ᵐ (x : Config n), HasSum (fun p => (if M ≤ p.2.1 then 1 else 0) * ‖cc ψ p x‖ ^ 2) (∑' (b : Idx), (if M ≤ b.2.1 then 1 else 0) * ‖cc ψ b x‖ ^ 2)
  have iT : Integrable fun z => ∑' p : Idx, (if M ≤ p.2.1 then 1 else 0) * ‖cc ψ p z‖ ^ 2 :=
    N1.1.mono' (aestronglyMeasurable_of_tendsto_ae atTop (fun s => (integrable_finsetSum s fun p _ => (sq_int (c2 p)).const_mul _).1) S)
      ((slice_parseval h.tame).mono fun z hz => tsum_of_norm_bounded hz fun p => dom M p (sq_nonneg _))
  have eT := (lift_sum (fun p z => by positivity) (fun p => (sq_int (c2 p)).const_mul _) iT S).tsum_eq
  --> eT : ∑' (b : Idx), ∫ (x : Config n), (if M ≤ b.2.1 then 1 else 0) * ‖cc ψ b x‖ ^ 2 = ∫ (x : Config n), ∑' (p : Idx), (if M ≤ p.2.1 then 1 else 0) * ‖cc ψ p x‖ ^ 2
  simp only [integral_const_mul] at eT
  --> eT : ∑' (b : Idx), (if M ≤ b.2.1 then 1 else 0) * ∫ (a : Config n), ‖cc ψ b a‖ ^ 2 = …
  refine HJ.le (((HJ.mul (int_cons h.sq.integrable) _).add ((HJ.sub N1 (.sum _ fun q => .of (sq_int (c2 _)))).mul _)).sub (HJ.mul ⟨iT, eT.symm⟩ _))
    ((HJ.add (int_cons h.kin0.integrable) (int_cons (wint (w_one hv 0) h.sq))).add (.sum _ fun m => .sum _ fun i => .sum _ fun j => .mul (.of (re_int (c2 _) (c2 _))) _))
    (S.mono fun z hz => ?_)
  --> z : Config n
  --> hz : HasSum (fun p => (if M ≤ p.2.1 then 1 else 0) * ‖cc ψ p z‖ ^ 2) (∑' (b : Idx), (if M ≤ b.2.1 then 1 else 0) * ‖cc ψ b z‖ ^ 2)
  --> ⊢ (long)
  have hu := h.slice z
  --> hu : CT fun y => ψ (Fin.cons y z)  ⊢ (long)
  have H := hP.main hu hM hD (c := fun p => cc ψ p z) (funext fun p => (bf_ip p fun y => ψ (Fin.cons y z)).symm) hz
  simp only [h.kin_slice, Fin.cons_zero]
  obtain ⟨u, e⟩ : ∃ u : Space → ℂ, ∀ y, ψ (Fin.cons y z) = u y := ⟨_, fun _ => rfl⟩
  simp only [e] at hu H ⊢
  --> hu : CT fun y => u y
  --> H : (P.μ + P.sh) * ∫ (y : ℂ × ℝ), ‖u (ic y)‖ ^ 2 ∂μY - P.sh * ∑ q ∈ range M ×ˢ range M, ‖cc ψ (0, q) z‖ ^ 2 - |45 + P.cst + P.μ + P.sh| * ∑' (b : Idx), (if M ≤ b.2.1 then 1 else 0) * ‖cc ψ b z‖ ^ 2 ≤ (P.t * ∫ (x : Space), bx (x.ofLp 2) * kin₁ (fun y => u y) x) - ∫ (y : ℂ × ℝ), P.V y * ‖u (ic y)‖ ^ 2 ∂μY + ∑ m ∈ range M, ∑ i ∈ range M, ∑ j ∈ range M, D m i j * ((starRingEnd ℂ) (cc ψ (0, m, i) z) * cc ψ (0, m, j) z).re
  --> ⊢ (long)
  rw [← int_boxr fun x => ‖u x‖ ^ 2, show ∫ y, P.V y * ‖u (ic y)‖ ^ 2 ∂μY = ∫ x, bx (x 2) * (P.V (tr x, x 2) * ‖u x‖ ^ 2) by simp [int_boxr]] at H
  --> H : ((P.μ + P.sh) * ∫ (x : Space), bx (x.ofLp 2) * ‖u x‖ ^ 2) - … - … ≤ (… - ∫ (x : Space), bx (x.ofLp 2) * (P.V (tr x, x.ofLp 2) * ‖u x‖ ^ 2)) + …
  --> ⊢ (long)
  have k : ∫ x, bx (x 2) * kin₁ (fun y => u y) x ≤ ∫ x, kin₁ (fun y => u y) x :=
    integral_mono (bx_bd'.mul_int hu.kin₁.integrable) hu.kin₁.integrable fun x => mul_le_of_le_one_left kin_nonneg (bx_mem _).2
  have k' := mul_le_mul_of_nonneg_left k (show 0 ≤ P.t by linarith [hP.t0])
  --> k' : P.t * ∫ (x : Space), bx (x.ofLp 2) * kin₁ (fun y => u y) x ≤ P.t * ∫ (x : Space), kin₁ (fun y => u y) x
  --> ⊢ (long)
  have hd := mul_le_mul_of_nonneg_left (sum_le_sum (s := range 10) fun l _ => hu.hardy (Rn l)) ε0
  --> hd : ε * ∑ i ∈ range 10, ∫ (x : Space), 1 / ‖x - Rn i‖ ^ 2 * ‖u x‖ ^ 2 ≤ ε * ∑ i ∈ range 10, ((8 * ∫ (x : Space), kin₁ (fun y => u y) x) + 6000 * ∫ (x : Space), ‖u x‖ ^ 2)
  --> ⊢ (long)
  rw [sum_const, card_range, nsmul_eq_mul] at hd
  --> hd : … ≤ ε * (↑10 * …)  ⊢ (long)
  have i := hu.sq.integrable
  --> i : Integrable (fun x => ‖u x‖ ^ 2) volume  ⊢ (long)
  have pt := HJ.le ((HJ.of i).mul P.μ) ((((HJ.of (wint hv hu.sq)).add ((HJ.sum (range 10) fun l => .of (wint (Hardy.weight (Rn l)).2 hu.sq)).mul ε)).add
    (.of (bx_bd'.mul_int ((hP.Vbd'.comp co_mp.1).mul_int i)))).add ((HJ.of (bx_bd'.mul_int i)).mul P.μ))
    ((ae_all_iff.2 fun l => volume.ae_ne (Rn l)).mono fun x hx => by
      --> x : Space;  hx : ∀ (i : ℕ), x ≠ Rn i
      --> ⊢ P.μ * ‖u x‖ ^ 2 ≤ v x * ‖u x‖ ^ 2 + ε * ∑ i ∈ range 10, 1 / ‖x - Rn i‖ ^ 2 * ‖u x‖ ^ 2 + bx (x.ofLp 2) * (P.V (tr x, x.ofLp 2) * ‖u x‖ ^ 2) + P.μ * (bx (x.ofLp 2) * ‖u x‖ ^ 2)
      have := mul_le_mul_of_nonneg_right (le x hx) (sq_nonneg ‖u x‖)
      --> this : -v x * ‖u x‖ ^ 2 ≤ (ε * ∑ l ∈ range 10, 1 / ‖x - Rn l‖ ^ 2 + bx (x.ofLp 2) * (P.V (tr x, x.ofLp 2) + P.μ) - P.μ) * ‖u x‖ ^ 2
      rw [← sum_mul]; /-> ⊢ P.μ * ‖u x‖ ^ 2 ≤ v x * ‖u x‖ ^ 2 + ε * ((∑ i ∈ range 10, 1 / ‖x - Rn i‖ ^ 2) * ‖u x‖ ^ 2) + … + P.μ * (bx (x.ofLp 2) * ‖u x‖ ^ 2) -/ linarith)
  --> pt : P.μ * ∫ (x : Space), ‖u x‖ ^ 2 ≤ (((∫ (x : Space), v x * ‖u x‖ ^ 2) + ε * ∑ i ∈ range 10, ∫ (x : Space), 1 / ‖x - Rn i‖ ^ 2 * ‖u x‖ ^ 2) + ∫ (x : Space), bx (x.ofLp 2) * (P.V (tr x, x.ofLp 2) * ‖u x‖ ^ 2)) + P.μ * ∫ (x : Space), bx (x.ofLp 2) * ‖u x‖ ^ 2
  --> ⊢ (long)
  rw [ht] at k' H; push_cast at hd; unfold R2; /-> H : … ≤ (((1 - 80 * ε) * …) - …) + …;  k' : (1 - 80 * ε) * … ≤ (1 - 80 * ε) * …;  hd : … ≤ ε * (10 * …)  ⊢ (long) -/ linarith

def ic2 (y : PS) : Space × Space := (ic (y.2.1, y.1.1), ic (y.2.2, y.1.2))
theorem ic2_mp : MeasurePreserving ic2 μP ((volume.restrict Bx).prod (volume.restrict Bx)) := by
  have s := ic_mp.comp (Measure.measurePreserving_swap (μ := μz) (ν := ν))
  --> s : MeasurePreserving (ic ∘ Prod.swap) (μz.prod ν) (volume.restrict Bx)
  have a := (measurePreserving_prodAssoc ν μz ν).comp (((Measure.measurePreserving_swap (μ := μz) (ν := ν)).prod (.id ν)).comp (measurePreserving_prodAssoc μz ν ν).symm)
  --> a : MeasurePreserving (⇑MeasurableEquiv.prodAssoc ∘ Prod.map Prod.swap id ∘ ⇑MeasurableEquiv.prodAssoc.symm) (μz.prod (ν.prod ν)) (ν.prod (μz.prod ν))
  exact (s.prod s).comp ((measurePreserving_prodAssoc μz ν (μz.prod ν)).symm.comp (((MeasurePreserving.id μz).prod a).comp (measurePreserving_prodAssoc μz μz (ν.prod ν))))
theorem mp_int {X Y K : Type*} [MeasurableSpace X] [MeasurableSpace Y] [NormedAddCommGroup K] [NormedSpace ℝ K] {μ : Measure X} {m : Measure Y} {e : X → Y}
    (h : MeasurePreserving e μ m) {f : Y → K} (i : Integrable f m) : ∫ x, f (e x) ∂μ = ∫ y, f y ∂m := by
  rw [← integral_map h.aemeasurable (by rw [h.map_eq]; exact i.1), h.map_eq]
theorem int_box2 {K : Type*} [NormedAddCommGroup K] [NormedSpace ℝ K] {F : Space × Space → K} (h : Integrable F) :
    Integrable (fun y => F (ic2 y)) μP ∧ ∫ y, F (ic2 y) ∂μP = ∫ p : Space × Space, bx (p.2 2) • bx (p.1 2) • F p := by
  have m := ic2_mp
  --> m : MeasurePreserving ic2 μP ((volume.restrict Bx).prod (volume.restrict Bx))
  rw [Measure.prod_restrict] at m
  --> m : MeasurePreserving ic2 μP ((volume.prod volume).restrict (Bx ×ˢ Bx))
  have b : MeasurableSet Bx := measurableSet_Ico.preimage (by fun_prop)
  refine ⟨m.integrable_comp_of_integrable h.restrict, (mp_int m h.restrict).trans ((integral_indicator (b.prod b)).symm.trans (congrArg _ (funext fun p => ?_)))⟩
  --> p : Space × Space  ⊢ (Bx ×ˢ Bx).indicator F p = bx (p.2.ofLp 2) • bx (p.1.ofLp 2) • F p
  by_cases a : p.1 2 ∈ Iz <;> by_cases b : p.2 2 ∈ Iz <;> simp [bx, Bx, a, b]

theorem two_lift {W : Inter} {k L : ℕ} {b : ℕ → ℝ} {σ : ℕ → ℝ × ℝ → ℝ} {η δ : ℝ} {w : ℝ → ℝ} (hs : ∀ j, 0 < W.s j) (hX : ∀ d < W.nd, CP k (W.X d))
    (hX' : ∀ d, Bd (W.X d)) (hb : ∀ j, 0 ≤ b j) (hσ : ∀ j, Bd (σ j)) (hη : 0 < η) (hδ : 0 < δ) (hw : Weight fun y : Space => w ‖y‖) (w0 : ∀ r > 0, 0 ≤ w r)
    (hS : ∀ y y' : Space, y ≠ y' → 1 ≤ (w ‖y - y'‖ + δ) * (Kn L b σ ((y 2, y' 2), (tr y, tr y')) - η))
    (hP : ∀ m, ∀ z ∈ Iz ×ˢ Iz, 0 ≤ ps (W.J + 1) W.a W.κ m z ∧ ps (W.J + 1) W.a W.κ m z * ps L b σ m z ≤ 1)
    {ψ : Config (n + 2) → ℂ} (h : CT ψ) (M : ℕ) :
    W.c0 * ∑ r ∈ R2 M ×ˢ R2 M, (∫ z, ‖cc (cc ψ (0, r.1)) (0, r.2) z‖ ^ 2) + ∑ r ∈ R2 M ×ˢ R2 M, ∑ s ∈ R2 M ×ˢ R2 M,
      W.el r s * ∫ z, (conj (cc (cc ψ (0, r.1)) (0, r.2) z) * cc (cc ψ (0, s.1)) (0, s.2) z).re ≤
      (∫ x, w ‖x 0 - x 1‖ * ‖ψ x‖ ^ 2) + δ * (∫ x, bx (x 1 2) * (bx (x 0 2) * ‖ψ x‖ ^ 2)) +
      (∑ r ∈ R2 (4 * M + k + 1) ×ˢ R2 (4 * M + k + 1), (∫ z, ‖cc (cc ψ (0, r.1)) (0, r.2) z‖ ^ 2) - ∑ r ∈ R2 M ×ˢ R2 M, ∫ z, ‖cc (cc ψ (0, r.1)) (0, r.2) z‖ ^ 2) / η := by
  have mp : MeasurePreserving (fun p : (Space × Space) × Config n => (Fin.cons p.1.1 (Fin.cons p.1.2 p.2) : Config (n + 2))) :=
    preserving_cons.comp (((MeasurePreserving.id volume).prod preserving_cons).comp volume_preserving_prodAssoc)
  have c2 (r : I2) := (cc_tame (cc_tame h.tame (0, r.1)) (0, r.2)).mem
  --> c2 : ∀ (r : I2), MemLp (cc (cc ψ (0, r.1)) (0, r.2)) 2 volume
  have i0 := wint ((w_two hw 0 1).add (.const δ)) h.sq
  --> i0 : Integrable (fun x => (w ‖x 0 - x 1‖ + δ) * ‖ψ x‖ ^ 2) volume
  have i1 := (bx0_bd 1).mul_int ((bx0_bd 0).mul_int i0)
  --> i1 : Integrable (fun x => bx ((x 1).ofLp 2) * (bx ((x 0).ofLp 2) * ((w ‖x 0 - x 1‖ + δ) * ‖ψ x‖ ^ 2))) volume
  have i2 := mp.integrable_comp_of_integrable i1
  --> i2 : Integrable ((fun x => bx ((x 1).ofLp 2) * (bx ((x 0).ofLp 2) * ((w ‖x 0 - x 1‖ + δ) * ‖ψ x‖ ^ 2))) ∘ fun p => Fin.cons p.1.1 (Fin.cons p.1.2 p.2)) volume
  have le := HJ.le (.of i1) ((HJ.of (wint (w_two hw 0 1) h.sq)).add ((HJ.of ((bx0_bd 1).mul_int ((bx0_bd 0).mul_int h.sq.integrable))).mul δ))
    (ae_distinct.mono fun x hx => by
      --> x : Config (n + 2);  hx : ∀ (i j : Fin (n + 2)), i ≠ j → x i ≠ x j
      --> ⊢ bx ((x 1).ofLp 2) * (bx ((x 0).ofLp 2) * ((w ‖x 0 - x 1‖ + δ) * ‖ψ x‖ ^ 2)) ≤ w ‖x 0 - x 1‖ * ‖ψ x‖ ^ 2 + δ * (bx ((x 1).ofLp 2) * (bx ((x 0).ofLp 2) * ‖ψ x‖ ^ 2))
      have := mul_nonneg (w0 _ (norm_sub_pos_iff.2 (hx 0 1 (by simp)))) (sq_nonneg ‖ψ x‖)
      --> this : 0 ≤ w ‖x 0 - x 1‖ * ‖ψ x‖ ^ 2
      rcases bx_cases (x 0 2) with a | a <;> rcases bx_cases (x 1 2) with b | b <;> rw [a.2, b.2] <;> linarith)
  --> le : ∫ (x : Config (n + 2)), bx ((x 1).ofLp 2) * (bx ((x 0).ofLp 2) * ((w ‖x 0 - x 1‖ + δ) * ‖ψ x‖ ^ 2)) ≤ (∫ (x : Config (n + 2)), w ‖x 0 - x 1‖ * ‖ψ x‖ ^ 2) + δ * ∫ (x : Config (n + 2)), bx ((x 1).ofLp 2) * (bx ((x 0).ofLp 2) * ‖ψ x‖ ^ 2)
  refine le_trans ?_ (add_le_add le le_rfl)
  --> ⊢ … ≤ (∫ (x : Config (n + 2)), bx ((x 1).ofLp 2) * (bx ((x 0).ofLp 2) * ((w ‖x 0 - x 1‖ + δ) * ‖ψ x‖ ^ 2))) + …
  have N (M) := HJ.sum (R2 M ×ˢ R2 M) fun r => .of (sq_int (c2 r))
  --> N : ∀ (M : ℕ), HJ (fun x => ∑ i ∈ R2 M ×ˢ R2 M, ‖cc (cc ψ (0, i.1)) (0, i.2) x‖ ^ 2) (∑ i ∈ R2 M ×ˢ R2 M, ∫ (x : Config n), ‖cc (cc ψ (0, i.1)) (0, i.2) x‖ ^ 2)
  refine HJ.le (((N M).mul _).add (.sum _ fun r => .sum _ fun s => .mul (.of (re_int (c2 r) (c2 s))) _))
    (HJ.add ⟨i2.integral_prod_right, (integral_prod_symm _ i2).symm.trans (mp_int mp i1)⟩ (((N _).sub (N _)).div _)) ?_
  filter_upwards [(h.tame.comp mp).2.prod_left_ae, (mp.integrable_comp_of_integrable i0).prod_left_ae] with z h1 h2
  --> z : Config n;  h1 : Integrable (fun x => ψ (Fin.cons x.1 (Fin.cons x.2 z))) volume
  --> h2 : Integrable (fun x => ((fun x => (w ‖x 0 - x 1‖ + δ) * ‖ψ x‖ ^ 2) ∘ fun p => Fin.cons p.1.1 (Fin.cons p.1.2 p.2)) (x, z)) volume
  --> ⊢ W.c0 * ∑ i ∈ R2 M ×ˢ R2 M, ‖cc (cc ψ (0, i.1)) (0, i.2) z‖ ^ 2 + ∑ i ∈ R2 M ×ˢ R2 M, ∑ i_1 ∈ R2 M ×ˢ R2 M, W.el i i_1 * ((starRingEnd ℂ) (cc (cc ψ (0, i.1)) (0, i.2) z) * cc (cc ψ (0, i_1.1)) (0, i_1.2) z).re ≤ (∫ (x : Space × Space), ((fun x => …) ∘ fun p => Fin.cons p.1.1 (Fin.cons p.1.2 p.2)) (x, z)) + (∑ i ∈ …, ‖cc (cc ψ (0, i.1)) (0, i.2) z‖ ^ 2 - ∑ i ∈ R2 M ×ˢ R2 M, ‖cc (cc ψ (0, i.1)) (0, i.2) z‖ ^ 2) / η
  simp only [Function.comp_apply, Fin.cons_zero, Fin.cons_one] at h2 ⊢
  --> h2 : Integrable (fun x => (w ‖x.1 - x.2‖ + δ) * ‖ψ (Fin.cons x.1 (Fin.cons x.2 z))‖ ^ 2) volume
  --> ⊢ … ≤ (∫ (x : Space × Space), bx (x.2.ofLp 2) * (bx (x.1.ofLp 2) * ((w ‖x.1 - x.2‖ + δ) * ‖ψ (Fin.cons x.1 (Fin.cons x.2 z))‖ ^ 2))) + …
  have tu : Tame fun p : Space × Space => ψ (Fin.cons p.1 (Fin.cons p.2 z)) := ⟨(h.tame.comp mp).1.comp (measurable_prodMk_right (y := z)), h1⟩
  have m := ic2_mp
  --> m : MeasurePreserving ic2 μP ((volume.restrict Bx).prod (volume.restrict Bx))
  rw [Measure.prod_restrict] at m
  --> m : MeasurePreserving ic2 μP ((volume.prod volume).restrict (Bx ×ˢ Bx))
  obtain ⟨j1, j2⟩ := int_box2 h2
  --> j1 : Integrable (fun y => (w ‖(ic2 y).1 - (ic2 y).2‖ + δ) * ‖ψ (Fin.cons (ic2 y).1 (Fin.cons (ic2 y).2 z))‖ ^ 2) μP
  --> j2 : ∫ (y : PS), (w ‖(ic2 y).1 - (ic2 y).2‖ + δ) * ‖ψ (Fin.cons (ic2 y).1 (Fin.cons (ic2 y).2 z))‖ ^ 2 ∂μP = ∫ (p : Space × Space), bx (p.2.ofLp 2) • bx (p.1.ofLp 2) • ((w ‖p.1 - p.2‖ + δ) * ‖ψ (Fin.cons p.1 (Fin.cons p.2 z))‖ ^ 2)
  simp only [smul_eq_mul] at j2
  --> j2 : … = ∫ (p : Space × Space), bx (p.2.ofLp 2) * (bx (p.1.ofLp 2) * …)
  rw [← j2, ← W.expand hs hX' _ fun r => cc (cc ψ (0, r.1)) (0, r.2) z]
  --> ⊢ (∫ (y : PS), (starRingEnd ℂ) (∑ r ∈ R2 M ×ˢ R2 M, cc (cc ψ (0, r.1)) (0, r.2) z * B2 r y) * (↑(Kn (W.J + 1) W.a W.κ y) * ∑ r ∈ R2 M ×ˢ R2 M, cc (cc ψ (0, r.1)) (0, r.2) z * B2 r y) ∂μP).re ≤ ∫ (y : PS), (w ‖(ic2 y).1 - (ic2 y).2‖ + δ) * ‖ψ (Fin.cons (ic2 y).1 (Fin.cons (ic2 y).2 z))‖ ^ 2 ∂μP + …
  refine two_body M (W.a0 hs) (W.z2 hX) hb hσ hη ((tu.mem.restrict _).comp_measurePreserving m) j1 ?_ hP (c := fun r => cc (cc ψ (0, r.1)) (0, r.2) z) fun r => ?_
  --> ⊢ ∀ᵐ (y : PS) ∂μP, 0 < w ‖(ic2 y).1 - (ic2 y).2‖ + δ ∧ 1 ≤ (w ‖(ic2 y).1 - (ic2 y).2‖ + δ) * (Kn L b σ y - η)
  · have : ∀ᵐ p ∂ν.prod ν, p.2 ≠ p.1 := (Measure.ae_prod_iff_ae_ae (measurableSet_eq_fun measurable_snd measurable_fst).compl).2 (.of_forall fun x => ν.ae_ne x)
    filter_upwards [Measure.quasiMeasurePreserving_snd.ae this] with y hy
    --> y : PS;  hy : y.2.2 ≠ y.2.1
    have e : (ic2 y).1 ≠ (ic2 y).2 := fun e => hy (by simpa [ic2] using congrArg tr e.symm)
    exact ⟨add_pos_of_nonneg_of_pos (w0 _ (norm_sub_pos_iff.2 e)) hδ, by simpa [ic2] using hS _ _ e⟩
  --> r : I2
  --> ⊢ ∫ (y : PS), (starRingEnd ℂ) (B2 r y) * ((fun p => ψ (Fin.cons p.1 (Fin.cons p.2 z))) ∘ ic2) y ∂μP = cc (cc ψ (0, r.1)) (0, r.2) z
  have B (p : Idx) : Bd fun x : Space => conj (bY p (tr x, x 2)) := by
    have := (tn_bd (ee_Bd p.1 p.2.1) (ez_bd p.2.2)).comp co_mp.1
    --> this : Bd fun y => tn (ee p.1 p.2.1) (ez p.2.2) (tr y, y.ofLp 2)
    exact ⟨Complex.continuous_conj.measurable.comp this.1, by simp only [Complex.norm_conj]; /-> ⊢ ∃ C, ∀ (x : Space), ‖bY p (tr x, x.ofLp 2)‖ ≤ C -/ exact this.2⟩
  refine Eq.trans ?_ ((int_box2 ((((B (0, r.1)).comp measurable_fst).mul ((B (0, r.2)).comp measurable_snd)).mul_int h1)).2.trans
    (Eq.trans ?_ ((integral_prod_symm _ (((bf_tame (0, r.1)).cj.prod (bf_tame (0, r.2)).cj).mul tu.1).2).trans ?_))) <;> refine congrArg _ (funext fun y => ?_) <;> clear * -
  --> y : PS
  --> ⊢ … = (starRingEnd ℂ) (bY (0, r.1) (tr (ic2 y).1, (ic2 y).1.ofLp 2)) * (starRingEnd ℂ) (bY (0, r.2) (tr (ic2 y).2, (ic2 y).2.ofLp 2)) * ψ (Fin.cons (ic2 y).1 (Fin.cons (ic2 y).2 z))
  · simp [B2, t2, zz, pp, ic2, bY, tn]; left; /-> ⊢ ↑(ez r.1.2 y.1.1) * ↑(ez r.2.2 y.1.2) * ((starRingEnd ℂ) (ee 0 r.1.1 y.2.1) * (starRingEnd ℂ) (ee 0 r.2.1 y.2.2)) = (starRingEnd ℂ) (ee 0 r.1.1 y.2.1) * ↑(ez r.1.2 y.1.1) * ((starRingEnd ℂ) (ee 0 r.2.1 y.2.2) * ↑(ez r.2.2 y.1.2)) -/ ring
  --> y : Space × Space
  --> ⊢ bx (y.2.ofLp 2) • bx (y.1.ofLp 2) • ((starRingEnd ℂ) (bY (0, r.1) (tr y.1, y.1.ofLp 2)) * (starRingEnd ℂ) (bY (0, r.2) (tr y.2, y.2.ofLp 2)) * ψ (Fin.cons y.1 (Fin.cons y.2 z))) = (starRingEnd ℂ) (bf (0, r.1) y.1) * (starRingEnd ℂ) (bf (0, r.2) y.2) * ψ (Fin.cons y.1 (Fin.cons y.2 z))
  · simp [bf]; /-> ⊢ ↑(bx (y.2.ofLp 2)) * (↑(bx (y.1.ofLp 2)) * …) = ↑(bx (y.1.ofLp 2)) * (starRingEnd ℂ) (bY (0, r.1) (tr y.1, y.1.ofLp 2)) * (↑(bx (y.2.ofLp 2)) * (starRingEnd ℂ) (bY (0, r.2) (tr y.2, y.2.ofLp 2))) * ψ (Fin.cons y.1 (Fin.cons y.2 z)) -/ ring
  --> y : Space
  --> ⊢ ∫ (x : Space), (starRingEnd ℂ) (bf (0, r.1) (x, y).1) * (starRingEnd ℂ) (bf (0, r.2) (x, y).2) * ψ (Fin.cons (x, y).1 (Fin.cons (x, y).2 z)) = (fun y => (starRingEnd ℂ) (bf (0, r.2) y)) y * cc ψ (0, r.1) (Fin.cons y z)
  · simp only [cc, FS.lower, ← integral_const_mul]; congr 1; ext; /-> ⊢ (starRingEnd ℂ) (bf (0, r.1) x✝) * (starRingEnd ℂ) (bf (0, r.2) y) * ψ (Fin.cons x✝ (Fin.cons y z)) = (starRingEnd ℂ) (bf (0, r.2) y) * ((starRingEnd ℂ) (bf (0, r.1) x✝) * ψ (Fin.cons x✝ (Fin.cons y z))) -/ ring

def vs (μ0 r : ℝ) : ℝ := 1 / r - softCoulomb μ0 r
def C0 (μ0 : ℝ) : ℝ := rep - 20 * softCoulomb μ0 0 - (∑ a ∈ range 10, ∑ b ∈ range 10, 4 * softCoulomb μ0 |zn a - zn b| * 4) / 2
theorem vs_weight (μ0) (R : Space) : Weight fun y : Space => vs μ0 ‖y - R‖ := (Hardy.weight R).1.sub (slow_softCoulomb μ0 (by fun_prop)).weight

theorem lower_bound {P : Pot} {W : Fr} (hP : P.OK Rn) (hW : W.OK) {ε μ0 η δ : ℝ} (ε0 : 0 ≤ ε) (hμ : 0 ≤ μ0) (ht : P.t = 1 - 80 * ε) (hsh : P.sh = 39 * δ) (hc : W.c0 ≤ δ)
    (le : ∀ x, (∀ l, x ≠ Rn l) → ∑ l ∈ range 10, 4 * vs μ0 ‖x - Rn l‖ ≤ ε * ∑ l ∈ range 10, 1 / ‖x - Rn l‖ ^ 2 + bx (x 2) * (P.V (tr x, x 2) + P.μ) - P.μ)
    {L : ℕ} {b : ℕ → ℝ} {σ : ℕ → ℝ × ℝ → ℝ} (hX' : ∀ d, Bd (W.X d)) (hb : ∀ j, 0 ≤ b j) (hσ : ∀ j, Bd (σ j)) (hη : 0 < η) (hδ : 0 < δ)
    (hS : ∀ y y' : Space, y ≠ y' → 1 ≤ (vs μ0 ‖y - y'‖ + δ) * (Kn L b σ ((y 2, y' 2), (tr y, tr y')) - η))
    (hPP : ∀ m, ∀ z ∈ Iz ×ˢ Iz, 0 ≤ ps (W.J + 1) W.a W.κ m z ∧ ps (W.J + 1) W.a W.κ m z * ps L b σ m z ≤ 1)
    {nv : ℕ} {N : ℕ → Mt} {tN : ℝ} (hN : ∀ᶠ M in atTop, ∑ m ∈ range M, ∑ l ∈ range nv, dot M (N m l) (N m l) ≤ tN)
    (hC : ∀ M ≥ P.nb, ∀ m, P.Chan m M fun i j => (W.Fm m i j + W.Lm M m i j) + ∑ l ∈ range nv, N m l i * N m l j)
    (ψ : Config 40 → ℂ) (h : CT ψ) (a : Anti ψ) (one : ∫ x, ‖ψ x‖ ^ 2 = 1) :
    40 * (P.μ - 60000 * ε) - 780 * (δ - W.c0) - W.const - tN + C0 μ0 ≤ E1 ψ := by
  have wv : Weight fun y => -∑ l ∈ range 10, 4 * vs μ0 ‖y - Rn l‖ := (Weight.sum _ fun l _ => (vs_weight μ0 _).const_mul 4).neg
  have ww : Weight fun y : Space => vs μ0 ‖y‖ := by simpa using vs_weight μ0 0
  have ons := integral_mono (wint (tot_weight (C0 μ0) wv ww) h.sq) (wint Vf_weight h.sq) fun x => mul_le_mul_of_nonneg_right (by
    --> x : Config 40  ⊢ tot (C0 μ0) (fun y => -∑ l ∈ range 10, 4 * vs μ0 ‖y - Rn l‖) (vs μ0) x ≤ Vf x
    have := (posKernel_softCoulomb hμ).onsager x (range 10) (fun _ => 4) Rn
    --> this : ∑ i, (∑ a ∈ range 10, 4 * softCoulomb μ0 ‖x i - Rn a‖ - softCoulomb μ0 ‖x i - x i‖ / 2) - (∑ a ∈ range 10, ∑ b ∈ range 10, 4 * softCoulomb μ0 ‖Rn a - Rn b‖ * 4) / 2 ≤ ∑ i, ∑ j < i, softCoulomb μ0 ‖x i - x j‖
    have d (a b) : ‖Rn a - Rn b‖ = |zn a - zn b| := by simp [EuclideanSpace.norm_eq, Fin.sum_univ_three, Rn, Real.sqrt_sq_eq_abs]
    simp only [d, sub_self, norm_zero, sum_sub_distrib, sum_const, card_univ, Fintype.card_fin, nsmul_eq_mul] at this
    --> this : ∑ x_1, ∑ a ∈ range 10, 4 * softCoulomb μ0 ‖x x_1 - Rn a‖ - ↑40 * (softCoulomb μ0 0 / 2) - (∑ x ∈ range 10, ∑ x_1 ∈ range 10, 4 * softCoulomb μ0 |zn x - zn x_1| * 4) / 2 ≤ …
    simp only [Vf_eq, tot, vs, C0, mul_sub, sum_sub_distrib, sum_neg_distrib]; push_cast at this; linarith) (sq_nonneg _)
  --> ons : ∫ (x : Config 40), tot (C0 μ0) (fun y => -∑ l ∈ range 10, 4 * vs μ0 ‖y - Rn l‖) (vs μ0) x * ‖ψ x‖ ^ 2 ≤ ∫ (x : Config 40), Vf x * ‖ψ x‖ ^ 2
  rw [tot_eq _ wv ww h a] at ons
  --> ons : ((C0 μ0 * ∫ (x : Config 40), ‖ψ x‖ ^ 2) + 40 * ∫ (x : Config 40), (-∑ l ∈ range 10, 4 * vs μ0 ‖x 0 - Rn l‖) * ‖ψ x‖ ^ 2) + 780 * ∫ (x : Config 40), vs μ0 ‖x 0 - x 1‖ * ‖ψ x‖ ^ 2 ≤ ∫ (x : Config 40), Vf x * ‖ψ x‖ ^ 2
  obtain ⟨T, hT, H1⟩ := one_lift (n := 39) hP ε0 ht wv (by simpa only [neg_neg] using le) h
  --> T : ℕ → ℝ;  hT : Tendsto T atTop (𝓝 0)
  have H2 := two_lift (n := 38) hW.s0 hW.deg hX' hb hσ hη hδ ww (fun r hr => sub_nonneg.2 (softCoulomb_le μ0 hr)) hS hPP h
  have self (z : ℂ) : (conj z * z).re = ‖z‖ ^ 2 := by simp [nsq]; ring
  obtain ⟨S, g1, g2⟩ : ∃ S : St (Vec Space), (∀ p q, ∫ z : Config 39, (conj (cc ψ (0, p) z) * cc ψ (0, q) z).re = ⟪S.a p S.Ψ, S.a q S.Ψ⟫ / 40) ∧
      ∀ r s : I2, ∫ z : Config 38, (conj (cc (cc ψ (0, r.1)) (0, r.2) z) * cc (cc ψ (0, s.1)) (0, s.2) z).re = S.Γ r s / 1560 := by
    obtain ⟨Φ, hom, e⟩ : ∃ Φ : Vec Space, Hom 40 Φ ∧ Φ.part 40 = ψ := ⟨.mk (Pi.single 40 ψ) (fun n => by
        --> n : ℕ  ⊢ Tame (Pi.single 40 ψ n) ∧ Anti (Pi.single 40 ψ n)
        rcases eq_or_ne n 40 with e | e
        --> e : n = 40
        · rw [e, Pi.single_eq_same]; /-> ⊢ Tame ψ ∧ Anti ψ -/ exact ⟨h.tame, a⟩
        --> e : n ≠ 40
        · simp [e, Tame.zero, Anti]) ⟨41, fun n hn => Pi.single_eq_of_ne (by omega) _⟩, fun k hk => Pi.single_eq_of_ne hk _, by simp⟩
    obtain ⟨t, ht⟩ : ∃ t : ℝ, t * t = (40).factorial := ⟨_, Real.mul_self_sqrt (by positivity)⟩
    have sm (u v : Vec Space) : ⟪t • u, t • v⟫ = (40).factorial * ⟪u, v⟫ := by rw [real_inner_smul_left, real_inner_smul_right, ← mul_assoc, ht]
    have tb (p) := (bf_tame p).cj
    --> tb : ∀ (p : Idx), Tame fun x => (starRingEnd ℂ) (bf p x)
    clear * - hom e sm tb self one
    refine ⟨⟨mkCAR (fun q => bf (0, q)) (fun _ => bf_tame _) (by simp [bf_orth]), t • Φ, ?_⟩, fun p q => ?_, fun r s => ?_⟩
    --> ⊢ ⟪t • Φ, t • Φ⟫ = 1
    · rw [sm, hom.inner, e]; simp only [self, one]; /-> ⊢ ↑(Nat.factorial 40) * (1 / ↑(Nat.factorial 40)) = 1 -/ norm_num [Nat.factorial]
    --> p q : ℕ × ℕ
    --> ⊢ … = ⟪({ toCAR := mkCAR (fun q => bf (0, q)) ⋯ ⋯, Ψ := t • Φ, one := ⋯ }.a p) { toCAR := mkCAR (fun q => bf (0, q)) ⋯ ⋯, Ψ := t • Φ, one := ⋯ }.Ψ, ({ toCAR := mkCAR (fun q => bf (0, q)) ⋯ ⋯, Ψ := t • Φ, one := ⋯ }.a q) { toCAR := mkCAR (fun q => bf (0, q)) ⋯ ⋯, Ψ := t • Φ, one := ⋯ }.Ψ⟫ / 40
    · simp only [mkCAR, map_smul, sm, (hom.remove (n := 39) (tb _)).inner, part_remove _ (tb _)]
      --> ⊢ … = ↑(Nat.factorial 40) * ((∫ (z : Fin 39 → Space), ((starRingEnd ℂ) (FS.lower (fun y => (starRingEnd ℂ) (bf (0, p) y)) (Φ.part (39 + 1)) z) * FS.lower (fun y => (starRingEnd ℂ) (bf (0, q) y)) (Φ.part (39 + 1)) z).re) / ↑(Nat.factorial 39)) / 40
      rw [e, cc, cc]; generalize (∫ z : Config 39, _ : ℝ) = I; norm_num [Nat.factorial]; /-> I : ℝ  ⊢ I = 815915283247897734345611269596115894272000000000 * (I / 20397882081197443358640281739902897356800000000) / 40 -/ ring
    --> r s : I2  ⊢ … = { toCAR := mkCAR (fun q => bf (0, q)) ⋯ ⋯, Ψ := t • Φ, one := ⋯ }.Γ r s / 1560
    · simp only [St.Γ, mkCAR, map_smul, sm, ((hom.remove (n := 39) (tb _)).remove (n := 38) (tb _)).inner, part_remove _ (tb _), cc]
      rw [e]; generalize (∫ z : Config 38, _ : ℝ) = I; norm_num [Nat.factorial]; /-> I : ℝ  ⊢ I = 815915283247897734345611269596115894272000000000 * (I / 523022617466601111760007224100074291200000000) / 1560 -/ ring
  have s1 := lift_parseval' (n := 39) h.tame
  --> s1 : HasSum (fun p => ∫ (z : Config 39), ‖cc ψ p z‖ ^ 2) (∫ (x : Config (39 + 1)), bx ((x 0).ofLp 2) * ‖ψ x‖ ^ 2)
  obtain ⟨e, he, H3⟩ := hW.limit S fun i => (((s1.summable.comp_injective (i := fun m : ℕ => ((0, m, i) : Idx)) fun _ _ => by simp)).mul_left 40).congr fun m => by
    --> i m : ℕ  ⊢ 40 * ((fun p => ∫ (z : Config 39), ‖cc ψ p z‖ ^ 2) ∘ fun m => (0, m, i)) m = S.γ m i i
    simp only [Function.comp, ← self, g1, St.γ]; /-> ⊢ 40 * (⟪(S.a (m, i)) S.Ψ, (S.a (m, i)) S.Ψ⟫ / 40) = ⟪(S.a (m, i)) S.Ψ, (S.a (m, i)) S.Ψ⟫ -/ ring
  --> e : ℕ → ℝ;  he : Tendsto e atTop (𝓝 0)
  --> H3 : ∀ (M : ℕ), W.nb ≤ M → W.m0 ≤ M → (∑ m ∈ range M, S.gm M m fun i j => W.Fm m i j + W.Lm M m i j) - W.const + e M ≤ (∑ r ∈ R2 M ×ˢ R2 M, ∑ s ∈ R2 M ×ˢ R2 M, W.el r s * S.Γ r s) / 2
  have s2 (p) := lift_parseval' (n := 38) (cc_tame (n := 39) h.tame p)
  --> s2 : ∀ (p : Idx), HasSum (fun p_1 => ∫ (z : Config 38), ‖cc (cc ψ p) p_1 z‖ ^ 2) (∫ (x : Config (38 + 1)), bx ((x 0).ofLp 2) * ‖cc ψ p x‖ ^ 2)
  have s3 := lift_parseval (n := 39) h.tame (bx0_bd 0) fun _ => (bx_mem _).1
  --> s3 : HasSum (fun p => ∫ (z : Config 39), bx ((z 0).ofLp 2) * ‖cc ψ p z‖ ^ 2) (∫ (x : Config (39 + 1)), bx ((Fin.tail x 0).ofLp 2) * (bx ((x 0).ofLp 2) * ‖ψ x‖ ^ 2))
  have b1 (p) := box_le (n := 38) (cc_tame (n := 39) h.tame p)
  --> b1 : ∀ (p : Idx), ∫ (x : Config (38 + 1)), bx ((x 0).ofLp 2) * ‖cc ψ p x‖ ^ 2 ≤ ∫ (x : Config (38 + 1)), ‖cc ψ p x‖ ^ 2
  have tail {f g : Idx → ℝ} {x y : ℝ} (hf : HasSum f x) (hg : HasSum g y) (l : ∀ p, f p ≤ g p) (M) : x - ∑ q ∈ R2 M, f (0, q) ≤ y - ∑ q ∈ R2 M, g (0, q) :=
    hasSum_le (fun p => by split_ifs <;> linarith [l p]) (hf.sub (Pot.hasSum_low _ f)) (hg.sub (Pot.hasSum_low _ g))
  have b2 (M p) : ∑ q ∈ R2 M, ∫ z : Config 38, ‖cc (cc ψ p) (0, q) z‖ ^ 2 ≤ ∫ z : Config 39, ‖cc ψ p z‖ ^ 2 := by
    have := tail hasSum_zero (s2 p) (fun _ => by positivity) M
    --> this : 0 - ∑ q ∈ R2 M, 0 ≤ (∫ (x : Config (38 + 1)), bx ((x 0).ofLp 2) * ‖cc ψ p x‖ ^ 2) - ∑ q ∈ R2 M, ∫ (z : Config 38), ‖cc (cc ψ p) (0, q) z‖ ^ 2
    rw [sum_const_zero] at this; /-> this : 0 - 0 ≤ (∫ (x : Config (38 + 1)), bx ((x 0).ofLp 2) * ‖cc ψ p x‖ ^ 2) - ∑ q ∈ R2 M, ∫ (z : Config 38), ‖cc (cc ψ p) (0, q) z‖ ^ 2 -/ linarith [b1 p]
  obtain ⟨pM, hp⟩ : ∃ pM : ℕ → ℝ, ∀ M, ∑ r ∈ R2 M ×ˢ R2 M, ∫ z : Config 38, ‖cc (cc ψ (0, r.1)) (0, r.2) z‖ ^ 2 = pM M := ⟨_, fun _ => rfl⟩
  have p1 (M) : pM M ≤ 1 := by
    have := tail hasSum_zero s1 (fun _ => by positivity) M
    --> this : 0 - ∑ q ∈ R2 M, 0 ≤ (∫ (x : Config (39 + 1)), bx ((x 0).ofLp 2) * ‖ψ x‖ ^ 2) - ∑ q ∈ R2 M, ∫ (z : Config 39), ‖cc ψ (0, q) z‖ ^ 2
    rw [sum_const_zero] at this; rw [← hp, sum_product]
    --> this : 0 - 0 ≤ (∫ (x : Config (39 + 1)), bx ((x 0).ofLp 2) * ‖ψ x‖ ^ 2) - ∑ q ∈ R2 M, ∫ (z : Config 39), ‖cc ψ (0, q) z‖ ^ 2
    --> ⊢ ∑ x ∈ R2 M, ∑ y ∈ R2 M, ∫ (z : Config 38), ‖cc (cc ψ (0, (x, y).1)) (0, (x, y).2) z‖ ^ 2 ≤ 1
    linarith [sum_le_sum (s := R2 M) fun q _ => b2 M (0, q), box_le (n := 39) h.tame]
  have pl := tendsto_atTop_ciSup (f := pM) (fun a b l => by
    --> hb : ∀ (j : ℕ), 0 ≤ b✝ j
    --> hS : ∀ (y y' : Space), y ≠ y' → 1 ≤ (vs μ0 ‖y - y'‖ + δ) * (Kn L b✝ σ ((y.ofLp 2, y'.ofLp 2), tr y, tr y') - η)
    --> hPP : ∀ (m : ℕ), ∀ z ∈ Iz ×ˢ Iz, 0 ≤ ps (W.J + 1) W.a W.κ m z ∧ ps (W.J + 1) W.a W.κ m z * ps L b✝ σ m z ≤ 1
    --> a b : ℕ;  l : a ≤ b  ⊢ pM a ≤ pM b
    rw [← hp, ← hp]; exact sum_le_sum_of_subset_of_nonneg (fun r => by simp [R2]; omega) fun _ _ _ => by positivity) ⟨1, Set.forall_mem_range.2 p1⟩
  --> pl : Tendsto pM atTop (𝓝 (⨆ i, pM i))
  have lim := (((hT.const_mul 40).sub he).add ((((pl.comp (tendsto_atTop_mono (g := fun M => 4 * M + (W.nb - W.nz) + 1) (fun M => by simp only [id]; omega) tendsto_id)).sub pl).div_const η).const_mul 780)).const_add (E1 ψ)
  --> lim : Tendsto (fun x => E1 ψ + (40 * T x - e x + 780 * (((pM ∘ fun M => 4 * M + (W.nb - W.nz) + 1) x - pM x) / η))) atTop (𝓝 (E1 ψ + (40 * 0 - 0 + 780 * (((⨆ i, pM i) - ⨆ i, pM i) / η))))
  simp only [sub_self, zero_div, mul_zero, add_zero] at lim
  --> lim : Tendsto … atTop (𝓝 (E1 ψ))
  refine ge_of_tendsto lim ?_
  --> ⊢ ∀ᶠ (c : ℕ) in atTop, … ≤ E1 ψ + (40 * T c - e c + 780 * (((pM ∘ fun M => 4 * M + (W.nb - W.nz) + 1) c - pM c) / η))
  filter_upwards [hN, eventually_ge_atTop P.nb, eventually_ge_atTop W.nb, eventually_ge_atTop W.m0] with M hN m1 m2 m3
  --> M : ℕ;  hN : ∑ m ∈ range M, ∑ l ∈ range nv, dot M (N m l) (N m l) ≤ tN;  m1 : P.nb ≤ M;  m2 : W.nb ≤ M
  --> m3 : W.m0 ≤ M  ⊢ … ≤ E1 ψ + (40 * T M - e M + 780 * ((… M - pM M) / η))
  specialize H1 M m1 _ fun m _ => hC M m1 m
  specialize H2 M
  specialize H3 M m2 m3
  --> H3 : (∑ m ∈ range M, S.gm M m fun i j => W.Fm m i j + W.Lm M m i j) - W.const + e M ≤ (∑ r ∈ R2 M ×ˢ R2 M, ∑ s ∈ R2 M ×ˢ R2 M, W.el r s * S.Γ r s) / 2
  have t1 := tail s3 s1 b1 M
  --> t1 : (∫ (x : Config (39 + 1)), bx ((Fin.tail x 0).ofLp 2) * (bx ((x 0).ofLp 2) * ‖ψ x‖ ^ 2)) - ∑ q ∈ R2 M, ∫ (z : Config 39), bx ((z 0).ofLp 2) * ‖cc ψ (0, q) z‖ ^ 2 ≤ (∫ (x : Config (39 + 1)), bx ((x 0).ofLp 2) * ‖ψ x‖ ^ 2) - ∑ q ∈ R2 M, ∫ (z : Config 39), ‖cc ψ (0, q) z‖ ^ 2
  have t2 := tail (hasSum_sum (s := R2 M) fun q _ => s2 (0, q)) s1 (fun p => le_of_eq_of_le (sum_congr rfl fun q _ => by
    --> p : Idx;  q : ℕ × ℕ;  x✝ : q ∈ R2 M
    --> ⊢ ∫ (z : Config 38), ‖cc (cc ψ (0, q)) p z‖ ^ 2 = ∫ (z : Config 38), ‖cc (cc ψ p) (0, q) z‖ ^ 2
    congr 1; ext z; rw [cc, cc, lower_lower (bf_tame _).cj (bf_tame _).cj h.tame a, norm_neg]; rfl) (b2 M p)) M
  --> t2 : (∑ i ∈ R2 M, ∫ (x : Config (38 + 1)), bx ((x 0).ofLp 2) * ‖cc ψ (0, i) x‖ ^ 2) - ∑ q ∈ R2 M, ∑ i ∈ R2 M, ∫ (z : Config 38), ‖cc (cc ψ (0, i)) (0, q) z‖ ^ 2 ≤ (∫ (x : Config (39 + 1)), bx ((x 0).ofLp 2) * ‖ψ x‖ ^ 2) - ∑ q ∈ R2 M, ∫ (z : Config 39), ‖cc ψ (0, q) z‖ ^ 2
  rw [← sum_product_right (R2 M) (R2 M) fun r => ∫ z : Config 38, ‖cc (cc ψ (0, r.1)) (0, r.2) z‖ ^ 2, hp] at t2
  --> t2 : (∑ i ∈ R2 M, ∫ (x : Config (38 + 1)), bx ((x 0).ofLp 2) * ‖cc ψ (0, i) x‖ ^ 2) - pM M ≤ (∫ (x : Config (39 + 1)), bx ((x 0).ofLp 2) * ‖ψ x‖ ^ 2) - ∑ q ∈ R2 M, ∫ (z : Config 39), ‖cc ψ (0, q) z‖ ^ 2
  have pa : ∑ m ∈ range M, S.gm M m (fun i j => ∑ l ∈ range nv, N m l i * N m l j) ≤ tN := le_trans (sum_le_sum fun m _ => by
    --> m : ℕ;  x✝ : m ∈ range M
    --> ⊢ (S.gm M m fun i j => ∑ l ∈ range nv, N m l i * N m l j) ≤ ∑ l ∈ range nv, dot M (N m l) (N m l)
    rw [S.gm_sum]; refine sum_le_sum fun l _ => ?_
    --> l : ℕ;  x✝ : l ∈ range nv  ⊢ (S.gm M m fun i j => N m l i * N m l j) ≤ dot M (N m l) (N m l)
    have := real_inner_self_nonneg (x := S.Cv M m (N m l) S.Ψ)
    --> this : 0 ≤ ⟪(S.Cv M m (N m l)) S.Ψ, (S.Cv M m (N m l)) S.Ψ⟫
    rw [S.CC_ip, S.one, S.Av_ip, if_pos rfl] at this; linarith) hN
  simp only [g1, g2, hp, ← mul_div_assoc, ← sum_div] at H1 H2
  --> H2 : W.c0 * pM M + (∑ i ∈ R2 M ×ˢ R2 M, ∑ i_1 ∈ R2 M ×ˢ R2 M, W.el i i_1 * S.Γ i i_1) / 1560 ≤ ((∫ (x : Config (38 + 2)), vs μ0 ‖x 0 - x 1‖ * ‖ψ x‖ ^ 2) + δ * ∫ (x : Config (38 + 2)), bx ((x 1).ofLp 2) * (bx ((x 0).ofLp 2) * ‖ψ x‖ ^ 2)) + (pM (4 * M + (W.nb - W.nz) + 1) - pM M) / η
  have e1 := sum_congr (s₁ := range M) rfl fun m _ => S.gm_add M m (fun i j => W.Fm m i j + W.Lm M m i j) fun i j => ∑ l ∈ range nv, N m l i * N m l j
  --> e1 : (∑ m ∈ range M, S.gm M m fun i j => W.Fm m i j + W.Lm M m i j + ∑ l ∈ range nv, N m l i * N m l j) = ∑ m ∈ range M, ((S.gm M m fun i j => W.Fm m i j + W.Lm M m i j) + S.gm M m fun i j => ∑ l ∈ range nv, N m l i * N m l j)
  rw [sum_add_distrib] at e1
  --> e1 : … = (∑ x ∈ range M, S.gm M x fun i j => W.Fm x i j + W.Lm M x i j) + ∑ x ∈ range M, S.gm M x fun i j => ∑ l ∈ range nv, N x l i * N x l j
  simp only [St.gm, St.γ] at e1 pa H3
  --> H3 : ∑ m ∈ range M, ∑ i ∈ range M, ∑ j ∈ range M, (W.Fm m i j + W.Lm M m i j) * ⟪(S.a (m, i)) S.Ψ, (S.a (m, j)) S.Ψ⟫ - W.const + e M ≤ …
  --> pa : ∑ m ∈ range M, ∑ i ∈ range M, ∑ j ∈ range M, (∑ l ∈ range nv, N m l i * N m l j) * ⟪(S.a (m, i)) S.Ψ, (S.a (m, j)) S.Ψ⟫ ≤ tN
  --> e1 : ∑ m ∈ range M, ∑ i ∈ range M, ∑ j ∈ range M, (W.Fm m i j + W.Lm M m i j + ∑ l ∈ range nv, N m l i * N m l j) * ⟪(S.a (m, i)) S.Ψ, (S.a (m, j)) S.Ψ⟫ = ∑ x ∈ range M, ∑ i ∈ range M, ∑ j ∈ range M, (W.Fm x i j + W.Lm M x i j) * ⟪(S.a (x, i)) S.Ψ, (S.a (x, j)) S.Ψ⟫ + ∑ x ∈ range M, ∑ i ∈ range M, ∑ j ∈ range M, (∑ l ∈ range nv, N x l i * N x l j) * ⟪(S.a (x, i)) S.Ψ, (S.a (x, j)) S.Ψ⟫
  have t3 := mul_le_mul_of_nonneg_left (add_le_add t1 t2) hδ.le
  have t4 := mul_le_mul_of_nonneg_left (p1 M) (sub_nonneg.2 hc)
  --> t4 : (δ - W.c0) * pM M ≤ (δ - W.c0) * 1
  simp only [show ∀ x : Config 40, Fin.tail x 0 = x 1 from fun _ => rfl] at t3
  rw [one, hsh] at H1; rw [one] at ons
  --> ons : (C0 μ0 * 1 + …) + … ≤ ∫ (x : Config 40), Vf x * ‖ψ x‖ ^ 2
  simp only [E1, Function.comp]
  --> ⊢ … ≤ ((40 * ∫ (x : Config (39 + 1)), kin₀ ψ x) + ∫ (x : Config 40), Vf x * ‖ψ x‖ ^ 2) + (40 * T M - e M + 780 * ((pM (4 * M + (W.nb - W.nz) + 1) - pM M) / η))
  linear_combination ons + 40 * H1 + 780 * H2 + H3 + e1 + pa + 780 * t3 + 780 * t4
end Be
end
end

-- Module Cid
section
noncomputable section
namespace Be
open Finset
open scoped RealInnerProductSpace
set_option maxHeartbeats 600000
variable {F ι κ : Type*} [SeminormedAddCommGroup F] [InnerProductSpace ℝ F] [DecidableEq ι] [DecidableEq κ] [Fintype ι] [Fintype κ]
namespace CAR
section
variable (C : CAR F ι)
theorem adj' (p u w) : ⟪w, C.c p u⟫ = ⟪C.a p w, u⟫ := by rw [real_inner_comm, C.adj, real_inner_comm]
def K1 (u : ι → F) : F := ∑ b, C.c b (u b)
def K2 (u : ι → ι → F) : F := C.K1 fun a => C.K1 (u a)
variable {C}
theorem aK1 {u : ι → F} (h : ∀ b p, C.a p (u b) = 0) (p) : C.a p (C.K1 u) = u p := by simp [K1, C.ac, h]
theorem aK2 {u : ι → ι → F} (h : ∀ a b p, C.a p (u a b) = 0) (s : ∀ a b, u a b = -u b a) (p) : C.a p (C.K2 u) = (2 : ℝ) • C.K1 (u p) := by
  rw [K2, K1]; simp only [map_sum, C.ac, aK1 (h _), fun a => s a p]; /-> ⊢ ∑ x, ((if p = x then 1 else 0) • C.K1 (u x) - (C.c x) (-u p x)) = 2 • C.K1 (u p) -/ simp [K1, two_smul, sum_add_distrib]
theorem ipK1 (w : ι → F) {u : ι → F} (h : ∀ b p, C.a p (u b) = 0) : ⟪C.K1 w, C.K1 u⟫ = ∑ b, ⟪w b, u b⟫ := by
  rw [K1]; /-> ⊢ ⟪∑ b, (C.c b) (w b), C.K1 u⟫ = ∑ b, ⟪w b, u b⟫ -/ simp only [sum_inner, C.adj, aK1 h]
theorem ipK2 (w : ι → ι → F) {u : ι → ι → F} (h : ∀ a b p, C.a p (u a b) = 0) (s : ∀ a b, u a b = -u b a) :
    ⟪C.K2 w, C.K2 u⟫ = 2 * ∑ a, ∑ b, ⟪w a b, u a b⟫ := by
  rw [K2, K1, mul_sum]; /-> ⊢ ⟪∑ b, (C.c b) (C.K1 (w b)), C.K2 u⟫ = ∑ i, 2 * ∑ b, ⟪w i b, u i b⟫ -/ simp only [sum_inner, C.adj, aK2 h s, real_inner_smul_right, ipK1 _ (h _)]
theorem ipK0 (w : ι → F) {u : F} (h : ∀ p, C.a p u = 0) : ⟪C.K1 w, u⟫ = 0 := by simp [K1, sum_inner, C.adj, h]
variable (C)
theorem cc_ip (p q u w) : ⟪C.c p u, C.c q w⟫ = (if p = q then ⟪u, w⟫ else 0) - ⟪C.a q u, C.a p w⟫ := by
  rw [C.adj, C.ac, inner_sub_right, real_inner_smul_right, adj']; /-> ⊢ (if p = q then 1 else 0) * ⟪u, w⟫ - ⟪(C.a q) u, (C.a p) w⟫ = … -/ simp
def g1 (Φ : F) (p q : ι) : ℝ := ⟪C.a p Φ, C.a q Φ⟫
def g2 (Φ : F) (p q r s : ι) : ℝ := ⟪C.a q (C.a p Φ), C.a s (C.a r Φ)⟫
theorem g2_l (Φ p q r s) : C.g2 Φ p q r s = -C.g2 Φ q p r s := by rw [g2, C.aa, inner_neg_left, g2]
theorem g2_c (Φ p q r s) : C.g2 Φ p q r s = C.g2 Φ r s p q := real_inner_comm ..
theorem g2_r (Φ p q r s) : C.g2 Φ p q r s = -C.g2 Φ p q s r := by rw [g2_c, g2_l, g2_c]
end

open Sum
def cidN (t : ι → ι → κ → κ → ℝ) : ℝ := 1 + 4 * ∑ i, ∑ j, ∑ a, ∑ b, t i j a b * t i j a b
def cidV (t : ι → ι → κ → κ → ℝ) (a b : κ) : ℝ := 8 * ∑ c, ∑ i, ∑ j, t i j a c * t i j b c
def cidO (t : ι → ι → κ → κ → ℝ) (i j : ι) : ℝ := 8 * ∑ k, ∑ a, ∑ b, t i k a b * t j k a b
def cidG (t : ι → ι → κ → κ → ℝ) (a : κ) (i : ι) (c : κ) (k : ι) : ℝ := (if k = i then cidV t a c else 0) - 16 * ∑ j, ∑ b, t k j a b * t i j c b
def cidQ (t : ι → ι → κ → κ → ℝ) (i j k l : ι) : ℝ := 8 * (∑ a, ∑ b, t k l a b * t i j a b) +
  (if k = i then (if l = j then cidN t else 0) - cidO t l j else 0) - (if l = i then (if k = j then cidN t else 0) - cidO t k j else 0) -
  (if l = j then cidO t k i else 0) + (if k = j then cidO t l i else 0)
def cidE (t : ι → ι → κ → κ → ℝ) (h : ι ⊕ κ → ι ⊕ κ → ℝ) (V : ι ⊕ κ → ι ⊕ κ → ι ⊕ κ → ι ⊕ κ → ℝ) : ℝ :=
  (∑ i, ∑ j, h (inl i) (inl j) * ((if j = i then cidN t else 0) - cidO t j i)) + (∑ a, ∑ b, h (inr a) (inr b) * cidV t a b) +
  (∑ i, ∑ j, ∑ k, ∑ l, V (inl i) (inl j) (inl k) (inl l) * cidQ t i j k l) / 2 +
  4 * (∑ a, ∑ b, ∑ c, ∑ d, V (inr a) (inr b) (inr c) (inr d) * ∑ i, ∑ j, t i j a b * t i j c d) -
  4 * (∑ i, ∑ j, ∑ a, ∑ b, V (inl i) (inl j) (inr a) (inr b) * t i j a b) +
  (∑ a, ∑ i, ∑ c, ∑ k, V (inr a) (inl i) (inr c) (inl k) * cidG t a i c k) - ∑ a, ∑ i, ∑ k, ∑ c, V (inr a) (inl i) (inl k) (inr c) * cidG t a i c k

theorem cid (C : CAR F (ι ⊕ κ)) (cc : ∀ p q u, C.c p (C.c q u) = -C.c q (C.c p u)) {Ω : F} (h1 : ⟪Ω, Ω⟫ = 1) (hO : ∀ i, C.c (inl i) Ω = 0)
    (hV : ∀ a, C.a (inr a) Ω = 0) {t : ι → ι → κ → κ → ℝ} (s1 : ∀ i j a b, t i j a b = -t j i a b) (s2 : ∀ i j a b, t i j a b = -t i j b a)
    {Φ : F} (hΦ : Φ = Ω + ∑ a, C.c (inr a) (∑ b, C.c (inr b) (∑ i, C.a (inl i) (∑ j, C.a (inl j) (t i j a b • Ω)))))
    (h V) (v1 : ∀ p q r s, V p q r s = V q p s r) (v2 : ∀ p q r s, V p q r s = V r s p q) :
    ⟪Φ, Φ⟫ = cidN t ∧ (∑ p, ∑ q, h p q * C.g1 Φ p q) + (∑ p, ∑ q, ∑ r, ∑ s, V p q r s * C.g2 Φ p q r s) / 2 = cidE t h V := by
  let P : CAR F κ := ⟨fun a => C.a (inr a), fun a => C.c (inr a), fun _ => C.adj _, fun _ _ => C.aa _ _, fun p q u => by simp only [C.ac, inr.injEq]⟩
  let H : CAR F ι := ⟨fun i => C.c (inl i), fun i => C.a (inl i), fun _ _ _ => (C.adj' ..).symm, fun _ _ => cc _ _, fun p q u => by simp [C.ac, eq_comm]⟩
  have x1 (a i u) : C.a (inr a) (C.a (inl i) u) = -C.a (inl i) (C.a (inr a) u) := C.aa ..
  have x2 (a i u) : C.c (inl i) (C.c (inr a) u) = -C.c (inr a) (C.c (inl i) u) := cc ..
  have x3 (a i u) : C.a (inl i) (C.c (inr a) u) = -C.c (inr a) (C.a (inl i) u) := by simp [C.ac]
  have x4 (a i u) : C.a (inr a) (C.c (inl i) u) = -C.c (inl i) (C.a (inr a) u) := by simp [C.ac]
  let T (a b) := H.K2 fun i j => t i j a b • Ω
  let U (i j) := P.K2 fun a b => t i j a b • Ω
  have oH (r : ℝ) (p) : H.a p (r • Ω) = 0 := by simp [H, hO]
  have oP (r : ℝ) (p) : P.a p (r • Ω) = 0 := by simp [P, hV]
  have sH (a b i j) : t i j a b • Ω = -(t j i a b • Ω) := by rw [s1, neg_smul]
  have sP (i j a b) : t i j a b • Ω = -(t i j b a • Ω) := by rw [s2, neg_smul]
  have oT (a b p) : P.a p (T a b) = 0 := by simp [T, K2, K1, P, H, x1, hV]
  have oU (a b p) : H.a p (U a b) = 0 := by simp [U, K2, K1, P, H, x2, hO]
  have sT (a b) : T a b = -T b a := by simp only [T, K2, K1, fun i j => sP i j a b, map_neg, sum_neg_distrib]
  have sU (i j) : U i j = -U j i := by simp only [U, K2, K1, fun a b => sH a b i j, map_neg, sum_neg_distrib]
  have e1 : Φ = Ω + P.K2 T := hΦ
  have e2 : Φ = Ω + H.K2 U := by
    rw [hΦ]; simp only [U, K2, K1, H, P, map_sum, x3, map_neg, neg_neg]; congr 1
    --> ⊢ ∑ x, ∑ x_1, ∑ x_2, ∑ x_3, (C.c (inr x)) ((C.c (inr x_1)) ((C.a (inl x_2)) ((C.a (inl x_3)) (t x_2 x_3 x x_1 • Ω)))) = ∑ x, ∑ x_1, ∑ x_2, ∑ x_3, (C.c (inr x_2)) ((C.c (inr x_3)) ((C.a (inl x)) ((C.a (inl x_1)) (t x x_1 x_2 x_3 • Ω))))
    rw [sum_rot]; /-> ⊢ ∑ j, ∑ k, ∑ i, ∑ x, (C.c (inr i)) ((C.c (inr j)) ((C.a (inl k)) ((C.a (inl x)) (t k x i j • Ω)))) = … -/ exact (sum_rot ..).trans (sum_congr rfl fun _ _ => (sum_rot ..).symm)
  have ss (r s : ℝ) : ⟪r • Ω, s • Ω⟫ = r * s := by rw [real_inner_smul_left, real_inner_smul_right, h1, mul_one]
  have s4 (u w : F) : ⟪(2 : ℝ) • u, (2 : ℝ) • w⟫ = 4 * ⟪u, w⟫ := by rw [real_inner_smul_left, real_inner_smul_right]; /-> ⊢ 2 * (2 * ⟪u, w⟫) = 4 * ⟪u, w⟫ -/ ring
  have TT (a b c d) : ⟪T a b, T c d⟫ = 2 * ∑ i, ∑ j, t i j a b * t i j c d := by simp only [T, ipK2 _ (fun _ _ => oH _) (sH c d), ss]
  have UU (i j k l) : ⟪U i j, U k l⟫ = 2 * ∑ a, ∑ b, t i j a b * t k l a b := by simp only [U, ipK2 _ (fun _ _ => oP _) (sP k l), ss]
  have aΦ (a) : C.a (inr a) Φ = (2 : ℝ) • P.K1 (T a) := by rw [e1, map_add, hV, zero_add]; /-> ⊢ (C.a (inr a)) (P.K2 T) = 2 • P.K1 (T a) -/ exact aK2 oT sT a
  have cΦ (i) : C.c (inl i) Φ = (2 : ℝ) • H.K1 (U i) := by rw [e2, map_add, hO, zero_add]; /-> ⊢ (C.c (inl i)) (H.K2 U) = 2 • H.K1 (U i) -/ exact aK2 oU sU i
  have aaΦ (a b) : C.a (inr b) (C.a (inr a) Φ) = (2 : ℝ) • T a b := by rw [aΦ, map_smul]; /-> ⊢ 2 • (C.a (inr b)) (P.K1 (T a)) = 2 • T a b -/ exact congrArg _ (aK1 (oT a) b)
  have ccΦ (i j) : C.c (inl j) (C.c (inl i) Φ) = (2 : ℝ) • U i j := by rw [cΦ, map_smul]; /-> ⊢ 2 • (C.c (inl j)) (H.K1 (U i)) = 2 • U i j -/ exact congrArg _ (aK1 (oU i) j)
  have cT (i a b) : C.c (inl i) (T a b) = (2 : ℝ) • H.K1 fun j => t i j a b • Ω := aK2 (C := H) (fun _ _ => oH _) (sH a b) i
  have N : ⟪Φ, Φ⟫ = cidN t := by
    rw [e2, real_inner_add_add_self, h1, ipK2 _ oU sU, real_inner_comm, K2, ipK0 (C := H) _ hO]; simp only [UU, ← mul_sum, cidN]; /-> ⊢ 1 + 2 * 0 + 2 * (2 * ∑ i, ∑ i_1, ∑ a, ∑ b, t i i_1 a b * t i i_1 a b) = 1 + 4 * ∑ i, ∑ j, ∑ a, ∑ b, t i j a b * t i j a b -/ ring
  have gV (a b) : C.g1 Φ (inr a) (inr b) = cidV t a b := by simp only [g1, aΦ, s4, ipK1 _ (oT _), TT, ← mul_sum, cidV]; /-> ⊢ 4 * (2 * ∑ i, ∑ i_1, ∑ j, t i_1 j a i * t i_1 j b i) = 8 * ∑ i, ∑ i_1, ∑ j, t i_1 j a i * t i_1 j b i -/ ring
  have gH (i j) : ⟪C.c (inl i) Φ, C.c (inl j) Φ⟫ = cidO t i j := by simp only [cΦ, s4, ipK1 _ (oU _), UU, ← mul_sum, cidO]; /-> ⊢ 4 * (2 * ∑ i_1, ∑ a, ∑ b, t i i_1 a b * t j i_1 a b) = 8 * ∑ i_1, ∑ a, ∑ b, t i i_1 a b * t j i_1 a b -/ ring
  have gO (i j) : C.g1 Φ (inl i) (inl j) = (if j = i then cidN t else 0) - cidO t j i := by rw [← gH, cc_ip, N]; /-> ⊢ C.g1 Φ (inl i) (inl j) = (if j = i then cidN t else 0) - ((if inl j = inl i then cidN t else 0) - ⟪(C.a (inl i)) Φ, (C.a (inl j)) Φ⟫) -/ simp [g1]
  have oT' (a b p) : C.a (inr p) (T a b) = 0 := oT a b p
  have Z1 (a) {w} (h : ∀ p, C.a (inr p) w = 0) : ⟪C.a (inr a) Φ, w⟫ = 0 := by rw [aΦ, real_inner_smul_left, ipK0 (C := P) _ h, mul_zero]
  have Z2 (a) {u} (h : ∀ b, ⟪C.a (inr b) u, T a b⟫ = 0) : ⟪u, C.a (inr a) Φ⟫ = 0 := by simp [aΦ, real_inner_smul_right, K1, inner_sum, P, adj', h]
  have z1 (i a) : C.g1 Φ (inl i) (inr a) = 0 := Z2 a fun b => by rw [x1, inner_neg_left, ← adj', Z1 _ (by simp [x4, oT']), neg_zero]
  have z2 (i j a k) : C.g2 Φ (inl i) (inl j) (inr a) (inl k) = 0 := by
    rw [g2, ← C.adj]; refine Z2 a fun b => ?_
    --> b : κ  ⊢ ⟪(C.a (inr b)) ((C.c (inl k)) ((C.a (inl j)) ((C.a (inl i)) Φ))), T a b⟫ = 0
    simp only [x4, x1, map_neg, inner_neg_left]; rw [C.adj, ← adj', ← adj', Z1 _ (by simp [x4, x1, oT'])]; /-> ⊢ - - -0 = 0 -/ simp
  have z3 (a i b c) : C.g2 Φ (inr a) (inl i) (inr b) (inr c) = 0 := by rw [g2, ← adj', aaΦ, Z1 _ (by simp [x4, oT'])]
  have G1 (a b c d) : C.g2 Φ (inr a) (inr b) (inr c) (inr d) = 8 * ∑ i, ∑ j, t i j a b * t i j c d := by simp only [g2, aaΦ, s4, TT]; /-> ⊢ 4 * (2 * ∑ i, ∑ j, t i j a b * t i j c d) = 8 * ∑ i, ∑ j, t i j a b * t i j c d -/ ring
  have G2 (i j a b) : C.g2 Φ (inl i) (inl j) (inr a) (inr b) = -4 * t i j a b := by
    rw [g2, aaΦ, ← adj', ← adj', map_smul, cT, map_smul, map_smul, show C.c (inl i) _ = _ from aK1 (C := H) (fun _ => oH _) i]
    --> ⊢ ⟪Φ, 2 • 2 • t j i a b • Ω⟫ = -4 * t i j a b
    simp only [real_inner_smul_right]; rw [e2, inner_add_left, h1, K2, ipK0 (C := H) _ hO, s1]; /-> ⊢ 2 * (2 * (-t i j a b * (1 + 0))) = -4 * t i j a b -/ ring
  have G3 (a i c k) : C.g2 Φ (inr a) (inl i) (inr c) (inl k) = cidG t a i c k := by
    have e (i a) : C.c (inl i) (C.a (inr a) Φ) = -((2 : ℝ) • (2 : ℝ) • P.K1 fun b => H.K1 fun j => t i j a b • Ω) := by
      rw [aΦ, K1, K1]; /-> ⊢ (C.c (inl i)) (2 • ∑ b, (P.c b) (T a b)) = -(2 • 2 • ∑ b, (P.c b) (H.K1 fun j => t i j a b • Ω)) -/ simp only [P, map_smul, map_sum, x2, cT, sum_neg_distrib, smul_neg, ← smul_sum]
    have := C.cc_ip (inl k) (inl i) (C.a (inr a) Φ) (C.a (inr c) Φ)
    --> this : ⟪(C.c (inl k)) ((C.a (inr a)) Φ), (C.c (inl i)) ((C.a (inr c)) Φ)⟫ = (if inl k = inl i then ⟪(C.a (inr a)) Φ, (C.a (inr c)) Φ⟫ else 0) - ⟪(C.a (inl i)) ((C.a (inr a)) Φ), (C.a (inl k)) ((C.a (inr c)) Φ)⟫
    rw [e, e, inner_neg_neg, s4, s4, ipK1 _ (by simp [K1, P, H, x1, hV]), ← g1, gV, ← g2] at this
    --> this : 4 * (4 * ∑ b, ⟪H.K1 fun j => t k j a b • Ω, H.K1 fun j => t i j c b • Ω⟫) = (if inl k = inl i then cidV t a c else 0) - C.g2 Φ (inr a) (inl i) (inr c) (inl k)
    simp only [ipK1 _ (fun _ => oH _), ss, inl.injEq] at this
    --> this : 4 * (4 * ∑ x, ∑ x_1, t k x_1 a x * t i x_1 c x) = (if k = i then cidV t a c else 0) - …
    rw [cidG, sum_comm]; /-> ⊢ … = (if k = i then cidV t a c else 0) - 16 * ∑ y, ∑ x, t k x a y * t i x c y -/ linarith
  have G4 (i j k l) : C.g2 Φ (inl i) (inl j) (inl k) (inl l) = cidQ t i j k l := by
    have := C.cc_ip (inl l) (inl j) (C.c (inl k) Φ) (C.c (inl i) Φ)
    --> this : ⟪(C.c (inl l)) ((C.c (inl k)) Φ), (C.c (inl j)) ((C.c (inl i)) Φ)⟫ = (if inl l = inl j then ⟪(C.c (inl k)) Φ, (C.c (inl i)) Φ⟫ else 0) - ⟪(C.a (inl j)) ((C.c (inl k)) Φ), (C.a (inl l)) ((C.c (inl i)) Φ)⟫
    rw [ccΦ, ccΦ, s4, UU, gH] at this
    --> this : 4 * (2 * ∑ a, ∑ b, t k l a b * t i j a b) = (if inl l = inl j then cidO t k i else 0) - …
    simp only [C.ac, inner_sub_left, inner_sub_right, real_inner_smul_left, real_inner_smul_right, cc_ip] at this
    --> this : … = … - ((if inl l = inl i then 1 else 0) * ((if inl j = inl k then 1 else 0) * ⟪Φ, Φ⟫) - (if inl l = inl i then 1 else 0) * ⟪(C.c (inl k)) ((C.a (inl j)) Φ), Φ⟫ - ((if inl j = inl k then 1 else 0) * ⟪Φ, (C.c (inl i)) ((C.a (inl l)) Φ)⟫ - ((if inl k = inl i then ⟪(C.a (inl j)) Φ, (C.a (inl l)) Φ⟫ else 0) - ⟪(C.a (inl i)) ((C.a (inl j)) Φ), (C.a (inl k)) ((C.a (inl l)) Φ)⟫)))
    simp only [C.adj, adj', N, inl.injEq] at this
    --> this : … = (if l = j then cidO t k i else 0) - ((if l = i then 1 else 0) * ((if j = k then 1 else 0) * cidN t) - (if l = i then 1 else 0) * ⟪(C.a (inl j)) Φ, (C.a (inl k)) Φ⟫ - ((if j = k then 1 else 0) * ⟪(C.a (inl i)) Φ, (C.a (inl l)) Φ⟫ - ((if k = i then ⟪(C.a (inl j)) Φ, (C.a (inl l)) Φ⟫ else 0) - …)))
    rw [← g2, g2_l, g2_r, neg_neg] at this; simp only [← g1.eq_1, gO] at this
    --> this : … = (if l = j then cidO t k i else 0) - (… - (if l = i then 1 else 0) * ((if k = j then cidN t else 0) - cidO t k j) - ((if j = k then 1 else 0) * ((if l = i then cidN t else 0) - cidO t l i) - ((if k = i then (if l = j then cidN t else 0) - cidO t l j else 0) - C.g2 Φ (inl i) (inl j) (inl k) (inl l))))
    rw [cidQ]; simp only [eq_comm (a := j) (b := k), eq_comm (a := i) (b := k), eq_comm (a := j) (b := l), eq_comm (a := i) (b := l)] at this
    --> this : … = (if l = j then cidO t k i else 0) - ((if l = i then 1 else 0) * ((if k = j then 1 else 0) * cidN t) - … - ((if k = j then 1 else 0) * … - …))
    --> ⊢ … = (((8 * ∑ a, ∑ b, t k l a b * t i j a b + if k = i then (if l = j then cidN t else 0) - cidO t l j else 0) - if l = i then (if k = j then cidN t else 0) - cidO t k j else 0) - if l = j then cidO t k i else 0) + if k = j then cidO t l i else 0
    clear * - this; split_ifs at this ⊢ <;> linarith
  refine ⟨N, ?_⟩
  --> ⊢ ∑ p, ∑ q, h p q * C.g1 Φ p q + (∑ p, ∑ q, ∑ r, ∑ s, V p q r s * C.g2 Φ p q r s) / 2 = cidE t h V
  have z1' (a i) : C.g1 Φ (inr a) (inl i) = 0 := (real_inner_comm ..).trans (z1 i a)
  have y1 (i j a k) : C.g2 Φ (inl i) (inl j) (inl k) (inr a) = 0 := by rw [g2_r, z2, neg_zero]
  have y2 (a i b c) : C.g2 Φ (inl i) (inr a) (inr b) (inr c) = 0 := by rw [g2_l, z3, neg_zero]
  obtain ⟨f, hf⟩ : ∃ f : _ → _ → _ → _ → ℝ, ∀ p q r s, V p q r s * C.g2 Φ p q r s = f p q r s := ⟨_, fun _ _ _ _ => rfl⟩
  --> f : ι ⊕ κ → ι ⊕ κ → ι ⊕ κ → ι ⊕ κ → ℝ
  --> hf : ∀ (p q r s : ι ⊕ κ), V p q r s * C.g2 Φ p q r s = f p q r s
  have f1 (p q r s) : f p q r s = f q p s r := by rw [← hf, ← hf, v1, g2_l, g2_r, neg_neg]
  have f2 (p q r s) : f p q r s = f r s p q := by rw [← hf, ← hf, v2, g2_c]
  have w1 : ∑ a, ∑ b, ∑ i, ∑ j, f (inr a) (inr b) (inl i) (inl j) = ∑ i, ∑ j, ∑ a, ∑ b, f (inl i) (inl j) (inr a) (inr b) := by
    rw [sum_rot]; /-> ⊢ ∑ j, ∑ k, ∑ i, ∑ j_1, f (inr i) (inr j) (inl k) (inl j_1) = … -/ exact (sum_rot ..).trans (sum_congr rfl fun _ _ => (sum_rot ..).symm.trans (sum_congr rfl fun _ _ => sum_congr rfl fun _ _ => sum_congr rfl fun _ _ => f2 ..))
  have w2 : ∑ i, ∑ a, ∑ k, ∑ c, f (inl i) (inr a) (inl k) (inr c) = ∑ a, ∑ i, ∑ c, ∑ k, f (inr a) (inl i) (inr c) (inl k) :=
    sum_comm.trans (sum_congr rfl fun _ _ => sum_congr rfl fun _ _ => sum_comm.trans (sum_congr rfl fun _ _ => sum_congr rfl fun _ _ => f1 ..))
  have w3 : ∑ i, ∑ a, ∑ c, ∑ k, f (inl i) (inr a) (inr c) (inl k) = ∑ a, ∑ i, ∑ k, ∑ c, f (inr a) (inl i) (inl k) (inr c) :=
    sum_comm.trans (sum_congr rfl fun _ _ => sum_congr rfl fun _ _ => sum_comm.trans (sum_congr rfl fun _ _ => sum_congr rfl fun _ _ => f1 ..))
  simp only [hf, Fintype.sum_sum_type, sum_add_distrib]
  rw [w1, w2, w3]
  simp only [← hf, z1, z1', z2, z3, y1, y2, fun i j a k => (C.g2_c ..).trans (z2 i j a k), fun i j a k => (C.g2_c ..).trans (y1 i j a k),
    fun i j a k => (C.g2_c ..).trans (z3 i j a k), fun i j a k => (C.g2_c ..).trans (y2 i j a k), gV, gO, G1, G2, G3, G4, fun a i k c => C.g2_r Φ (inr a) (inl i) (inl k) (inr c), mul_neg, sum_neg_distrib, mul_zero, sum_const_zero, cidE,
    mul_left_comm _ (8 : ℝ), mul_left_comm _ (-4 : ℝ), ← mul_sum]
  ring
end CAR
end Be
end
end

-- Module Wave
section
noncomputable section
namespace Be
open Finset QM FS ComplexConjugate Filter
open scoped RealInnerProductSpace
set_option maxHeartbeats 600000
variable {ι : Type} [Fintype ι] [DecidableEq ι] {n : ℕ} {f : ι → Space → ℂ}

inductive PSp (f : ι → Space → ℂ) {n : ℕ} : (Config n → ℂ) → Prop
  | zero : PSp f fun _ => 0
  | base (c : ℂ) (σ : Fin n → ι) : PSp f fun x => c * ∏ i, f (σ i) (x i)
  | add {u v} : PSp f u → PSp f v → PSp f fun x => u x + v x
namespace PSp
variable {u v : Config n → ℂ}
theorem congr (h : PSp f u) (e : ∀ x, v x = u x) : PSp f v := by rwa [funext e]
theorem smul (h : PSp f u) (c : ℂ) : PSp f fun x => c * u x := by
  induction h with
  --> ⊢ PSp f fun x => c * (fun x => 0) x
  | zero => exact zero.congr (by simp)
  --> d : ℂ;  σ : Fin n → ι  ⊢ PSp f fun x => c * (fun x => d * ∏ i, f (σ i) (x i)) x
  | base d σ => exact (base (c * d) σ).congr fun _ => by ring
  --> a✝¹ : PSp f u✝;  a✝ : PSp f v✝;  a : PSp f fun x => c * u✝ x;  b : PSp f fun x => c * v✝ x
  --> ⊢ PSp f fun x => c * (fun x => u✝ x + v✝ x) x
  | add _ _ a b => exact (a.add b).congr fun _ => by ring
theorem sum {κ : Type*} {s : Finset κ} {u : κ → Config n → ℂ} (h : ∀ i, PSp f (u i)) : PSp f fun x => ∑ i ∈ s, u i x := by
  rw [← Finset.sum_fn]; /-> ⊢ PSp f (∑ c ∈ s, u c) -/ exact Finset.sum_induction _ (PSp f) (fun _ _ => add) zero fun i _ => h i
theorem raise (h : PSp f u) (p) : PSp f (FS.raise (f p) u) := by
  refine sum fun j => smul ?_ _
  --> j : Fin (n + 1)  ⊢ PSp f fun x => tensor (f p) u (x ∘ ⇑(Equiv.swap 0 j))
  induction h with
  --> ⊢ PSp f fun x => tensor (f p) (fun x => 0) (x ∘ ⇑(Equiv.swap 0 j))
  | zero => exact zero.congr (by simp [tensor])
  | base d σ =>
    --> d : ℂ;  σ : Fin n → ι
    --> ⊢ PSp f fun x => tensor (f p) (fun x => d * ∏ i, f (σ i) (x i)) (x ∘ ⇑(Equiv.swap 0 j))
    refine (base d (Fin.cons p σ ∘ Equiv.swap 0 j)).congr fun x => ?_
    --> x : Config (n + 1)  ⊢ … = d * ∏ i, f ((Fin.cons p σ ∘ ⇑(Equiv.swap 0 j)) i) (x i)
    rw [← Equiv.prod_comp (Equiv.swap 0 j)]; simp only [Function.comp_apply, Equiv.swap_apply_self]
    --> ⊢ … = d * ∏ x_1, f (Fin.cons p σ x_1) (x ((Equiv.swap 0 j) x_1))
    rw [Fin.prod_univ_succ]; simp only [tensor, Fin.tail, Function.comp_apply, Fin.cons_zero, Fin.cons_succ]; /-> ⊢ f p (x ((Equiv.swap 0 j) 0)) * (d * ∏ i, f (σ i) (x ((Equiv.swap 0 j) i.succ))) = d * (f p (x ((Equiv.swap 0 j) 0)) * ∏ x_1, f (σ x_1) (x ((Equiv.swap 0 j) x_1.succ))) -/ ring
  --> a✝¹ : PSp f u✝;  a✝ : PSp f v✝;  a : PSp f fun x => tensor (f p) u✝ (x ∘ ⇑(Equiv.swap 0 j))
  --> b : PSp f fun x => tensor (f p) v✝ (x ∘ ⇑(Equiv.swap 0 j))
  --> ⊢ PSp f fun x => tensor (f p) (fun x => u✝ x + v✝ x) (x ∘ ⇑(Equiv.swap 0 j))
  | add _ _ a b => exact (a.add b).congr fun _ => mul_add ..
theorem slice {u : Config (n + 1) → ℂ} (h : PSp f u) : ∃ k : ι → Config n → ℂ, (∀ p, PSp f (k p)) ∧ ∀ y z, u (Fin.cons y z) = ∑ p, k p z * f p y := by
  induction h with
  --> ⊢ ∃ k, (∀ (p : ι), PSp f (k p)) ∧ ∀ (y : Space) (z : Fin n → Space), (fun x => 0) (Fin.cons y z) = ∑ p, k p z * f p y
  | zero => exact ⟨_, fun _ => zero, by simp⟩
  --> d : ℂ;  σ : Fin (n + 1) → ι
  --> ⊢ ∃ k, (∀ (p : ι), PSp f (k p)) ∧ ∀ (y : Space) (z : Fin n → Space), (fun x => d * ∏ i, f (σ i) (x i)) (Fin.cons y z) = ∑ p, k p z * f p y
  | base d σ => exact ⟨_, fun p => base (if p = σ 0 then d else 0) (Fin.tail σ), fun y z => by simp [Fin.prod_univ_succ, Fin.tail]; /-> y : Space;  z : Fin n → Space  ⊢ d * (f (σ 0) y * ∏ x, f (σ x.succ) (z x)) = (d * ∏ x, f (σ x.succ) (z x)) * f (σ 0) y -/ ring⟩
  | add _ _ a b =>
    --> a✝¹ : PSp f u✝;  a✝ : PSp f v✝
    --> a : ∃ k, (∀ (p : ι), PSp f (k p)) ∧ ∀ (y : Space) (z : Fin n → Space), u✝ (Fin.cons y z) = ∑ p, k p z * f p y
    --> b : ∃ k, (∀ (p : ι), PSp f (k p)) ∧ ∀ (y : Space) (z : Fin n → Space), v✝ (Fin.cons y z) = ∑ p, k p z * f p y
    --> ⊢ ∃ k, (∀ (p : ι), PSp f (k p)) ∧ ∀ (y : Space) (z : Fin n → Space), (fun x => u✝ x + v✝ x) (Fin.cons y z) = ∑ p, k p z * f p y
    obtain ⟨k, p, e⟩ := a; obtain ⟨l, q, e'⟩ := b
    --> k : ι → Config n → ℂ;  p : ∀ (p : ι), PSp f (k p)
    --> e : ∀ (y : Space) (z : Fin n → Space), u✝ (Fin.cons y z) = ∑ p, k p z * f p y;  l : ι → Config n → ℂ
    --> q : ∀ (p : ι), PSp f (l p)
    --> e' : ∀ (y : Space) (z : Fin n → Space), v✝ (Fin.cons y z) = ∑ p, l p z * f p y
    exact ⟨_, fun i => (p i).add (q i), by simp [e, e', add_mul, sum_add_distrib]⟩
theorem ctr (h : PSp f u) (hf : ∀ p, CTr (f p)) : CTr u := by
  induction h with
  --> ⊢ CTr fun x => 0
  | zero => exact ⟨.zero, .zero⟩
  | base d σ =>
    --> d : ℂ;  σ : Fin n → ι  ⊢ CTr fun x => d * ∏ i, f (σ i) (x i)
    let g (p) (b : Bool) (y) := if b then (f p y).im else (f p y).re
    refine (CTr.sum univ (fun τ : Fin n → Bool => d * ∏ i, if τ i then Complex.I else 1) fun τ => .real (Trial.prod (u := fun i => g (σ i) (τ i)) fun i => .ite (hf _).2 (hf _).1)).congr fun x => ?_
    --> x : Fin n → Space
    --> ⊢ d * ∏ i, f (σ i) (x i) = ∑ i, (d * ∏ i_1, if i i_1 = true then Complex.I else 1) * ↑(∏ i_1, g (σ i_1) (i i_1) (x i_1))
    simp only [mul_assoc, ← mul_sum, Complex.ofReal_prod, ← prod_mul_distrib]
    --> ⊢ d * ∏ i, f (σ i) (x i) = d * ∑ i, ∏ x_1, (if i x_1 = true then Complex.I else 1) * ↑(g (σ x_1) (i x_1) (x x_1))
    rw [← Fintype.prod_sum fun i (b : Bool) => (if b then Complex.I else 1) * g (σ i) b (x i)]
    --> ⊢ d * ∏ i, f (σ i) (x i) = d * ∏ i, ∑ j, (if j = true then Complex.I else 1) * ↑(g (σ i) j (x i))
    congr 2; ext i; /-> i : Fin n  ⊢ f (σ i) (x i) = ∑ j, (if j = true then Complex.I else 1) * ↑(g (σ i) j (x i)) -/ apply Complex.ext <;> simp [g]
  --> a✝¹ : PSp f u✝;  a✝ : PSp f v✝;  a : CTr u✝;  b : CTr v✝  ⊢ CTr fun x => u✝ x + v✝ x
  | add _ _ a b => exact ⟨a.1.add b.1, a.2.add b.2⟩
theorem vanish (h : PSp f u) {x : Config n} {i} (z : ∀ p, f p (x i) = 0) : u x = 0 := by
  induction h with
  --> ⊢ (fun x => 0) x = 0
  | zero => rfl
  --> d : ℂ;  σ : Fin n → ι  ⊢ (fun x => d * ∏ i, f (σ i) (x i)) x = 0
  | base d σ => exact mul_eq_zero_of_right _ (prod_eq_zero (mem_univ i) (z _))
  --> a✝¹ : PSp f u✝;  a✝ : PSp f v✝;  a : u✝ x = 0;  b : v✝ x = 0  ⊢ (fun x => u✝ x + v✝ x) x = 0
  | add _ _ a b => simp only [a, b, add_zero]
end PSp

theorem CTr.tame {u : Space → ℂ} (h : CTr u) : Tame u := by
  have T {a : Space → ℝ} (h : Trial a) : Tame fun x => (a x : ℂ) :=
    ⟨⟨Complex.measurable_ofReal.comp h.measurable, by simpa using h.rapid.decay 0⟩, h.integrable.ofReal⟩
  simpa using (T h.1).add ((T h.2).mul (.const Complex.I))

structure Fam (f : ι → Space → ℂ) : Prop where
  ctr : ∀ p, CTr (f p)
  orth : ∀ i j, ∫ y, conj (f i y) * f j y = if i = j then 1 else 0
def Good (f : ι → Space → ℂ) (n : ℕ) : Submodule ℝ (Vec Space) where
  carrier := {Φ | Hom n Φ ∧ PSp f (Φ.part n)}
  zero_mem' := ⟨fun _ _ => rfl, .zero⟩
  add_mem' a b := ⟨fun k h => by ext; simp [a.1 k h, b.1 k h], a.2.add b.2⟩
  smul_mem' c _ a := ⟨fun k h => by ext; simp [a.1 k h], a.2.smul c⟩
namespace Fam
variable (h : Fam f) {Φ : Vec Space}
def C : CAR (Vec Space) ι := mkCAR f (fun p => (h.ctr p).tame) h.orth
theorem up (g : Φ ∈ Good f n) (p) : h.C.c p Φ ∈ Good f (n + 1) := by
  have t := (h.ctr p).tame
  --> t : Tame (f p)
  refine ⟨fun k e => ?_, (part_add_succ Φ t).symm ▸ g.2.raise p⟩
  --> k : ℕ;  e : k ≠ n + 1  ⊢ ((h.C.c p) Φ).part k = 0
  cases k with
  --> e : 0 ≠ n + 1  ⊢ ((h.C.c p) Φ).part 0 = 0
  | zero => exact part_add_zero _ t
  --> e : k + 1 ≠ n + 1  ⊢ ((h.C.c p) Φ).part (k + 1) = 0
  | succ k => refine (part_add_succ _ t).trans ?_; rw [g.1 k (by omega)]; ext; /-> x✝ : Fin (k + 1) → Space  ⊢ raise (f p) 0 x✝ = 0 x✝ -/ simp [raise, tensor]
theorem down (g : Φ ∈ Good f (n + 1)) : (∀ p, h.C.a p Φ ∈ Good f n) ∧ ∀ y z, Φ.part (n + 1) (Fin.cons y z) = ∑ p, (h.C.a p Φ).part n z * f p y := by
  obtain ⟨k, a, b⟩ := g.2.slice
  --> k : ι → Config n → ℂ;  a : ∀ (p : ι), PSp f (k p)
  --> b : ∀ (y : Space) (z : Fin n → Space), Φ.part (n + 1) (Fin.cons y z) = ∑ p, k p z * f p y
  have t (p) := (h.ctr p).tame
  --> t : ∀ (p : ι), Tame (f p)
  have e (p) : (h.C.a p Φ).part n = k p := (part_remove _ (t p).cj).trans (by
    --> p : ι  ⊢ lower (fun x => (starRingEnd ℂ) (f p x)) (Φ.part (n + 1)) = k p
    ext z; /-> z : Fin n → Space  ⊢ lower (fun x => (starRingEnd ℂ) (f p x)) (Φ.part (n + 1)) z = k p z -/ simp [FS.lower, b, ip_sumr (fun p => (t p).mem) (t p).mem, h.orth])
  exact ⟨fun p => ⟨g.1.remove (t p).cj, e p ▸ a p⟩, by simpa only [e] using b⟩
theorem slater (s : Finset ι) : ∃ Ω ∈ Good f s.card, ⟪Ω, Ω⟫ = 1 ∧ (∀ p ∈ s, h.C.c p Ω = 0) ∧ ∀ p ∉ s, h.C.a p Ω = 0 := by
  induction s using Finset.induction with
  | empty =>
    --> ⊢ ∃ Ω ∈ Good f #∅, ⟪Ω, Ω⟫ = 1 ∧ (∀ p ∈ ∅, (h.C.c p) Ω = 0) ∧ ∀ p ∉ ∅, (h.C.a p) Ω = 0
    obtain ⟨Ω, hom, e⟩ : ∃ Φ : Vec Space, Hom 0 Φ ∧ Φ.part 0 = fun _ => 1 := ⟨.mk (Pi.single 0 fun _ => 1) (fun n => by
        --> n : ℕ  ⊢ Tame (Pi.single 0 (fun x => 1) n) ∧ Anti (Pi.single 0 (fun x => 1) n)
        rcases eq_or_ne n 0 with e | e
        --> e : n = 0
        · rw [e, Pi.single_eq_same]; /-> ⊢ (Tame fun x => 1) ∧ Anti fun x => 1 -/ exact ⟨⟨.const _, by simp [Measure.volume_pi_eq_dirac]⟩, fun σ z => by simp [Subsingleton.elim σ 1, parity]⟩
        --> e : n ≠ 0
        · simp [e, Tame.zero, Anti]) ⟨1, fun n hn => Pi.single_eq_of_ne (by omega) _⟩, fun k hk => Pi.single_eq_of_ne hk _, by simp⟩
    --> Ω : Vec Space;  hom : Hom 0 Ω;  e : Ω.part 0 = fun x => 1
    refine ⟨Ω, ⟨hom, (PSp.base (n := 0) 1 Fin.elim0).congr (by simp [e])⟩, by rw [hom.inner, e, Measure.volume_pi_eq_dirac 0]; simp, by simp, fun p _ => ?_⟩
    --> p : ι;  x✝ : p ∉ ∅
    ext k z; /-> k : ℕ;  z : Fin k → Space  ⊢ ((h.C.a p) Ω).part k z = Vec.part 0 k z -/ simp [C, mkCAR, part_remove _ (h.ctr p).tame.cj, hom (k + 1) (by omega), FS.lower]
  | insert q s hq ih =>
    --> q : ι;  hq : q ∉ s
    --> ih : ∃ Ω ∈ Good f #s, ⟪Ω, Ω⟫ = 1 ∧ (∀ p ∈ s, (h.C.c p) Ω = 0) ∧ ∀ p ∉ s, (h.C.a p) Ω = 0
    --> ⊢ ∃ Ω ∈ Good f #(insert q s), ⟪Ω, Ω⟫ = 1 ∧ (∀ p ∈ insert q s, (h.C.c p) Ω = 0) ∧ ∀ p ∉ insert q s, (h.C.a p) Ω = 0
    obtain ⟨Ω, g, o, a, b⟩ := ih
    --> Ω : Vec Space;  g : Ω ∈ Good f #s;  o : ⟪Ω, Ω⟫ = 1;  a : ∀ p ∈ s, (h.C.c p) Ω = 0
    --> b : ∀ p ∉ s, (h.C.a p) Ω = 0
    have cc (p) : h.C.c p (h.C.c q Ω) = -h.C.c q (h.C.c p Ω) := add_add ..
    refine ⟨_, card_insert_of_notMem hq ▸ h.up g q, by rw [CAR.cc_ip, o, b q hq]; simp, fun p hp => ?_, fun p hp => ?_⟩
    --> p : ι;  hp : p ∈ insert q s  ⊢ (h.C.c p) ((h.C.c q) Ω) = 0
    · rcases mem_insert.1 hp with rfl | e
      --> hq : p ∉ s;  cc : ∀ (p_1 : ι), (h.C.c p_1) ((h.C.c p) Ω) = -(h.C.c p) ((h.C.c p_1) Ω)
      --> hp : p ∈ insert p s  ⊢ (h.C.c p) ((h.C.c p) Ω) = 0
      · linear_combination (norm := module) (1 / 2 : ℝ) • cc p
      --> e : p ∈ s
      · rw [cc, a p e]; /-> ⊢ -(h.C.c q) 0 = 0 -/ simp
    --> p : ι;  hp : p ∉ insert q s  ⊢ (h.C.a p) ((h.C.c q) Ω) = 0
    · rw [mem_insert, not_or] at hp; /-> hp : ¬p = q ∧ p ∉ s -/ simp [h.C.ac, hp.1, b p hp.2]
end Fam

theorem quad_prod {X Z κ : Type} [MeasureSpace X] [MeasureSpace Z] [SFinite (volume : Measure X)] [SFinite (volume : Measure Z)] [Fintype κ]
    {F : κ → X → ℂ} {K : κ → Z → ℂ} {v : X → ℝ} {h : κ → κ → ℝ} (hF : ∀ p, MemLp (F p) 2) (hK : ∀ p, MemLp (K p) 2) (hv : Bd v)
    (e : ∀ p q, ∫ y, conj (F p y) * (v y * F q y) = h p q) :
    HJ (fun x : X × Z => v x.1 * ‖∑ p, K p x.2 * F p x.1‖ ^ 2) (∑ p, ∑ q, h p q * ∫ z, (conj (K p z) * K q z).re) := by
  have I (p q) := (ip_int (hF p) (hv.ofReal.mul_memLp (hF q))).mul_prod (ip_int (hK p) (hK q))
  --> I : ∀ (p q : κ), Integrable (fun z => (starRingEnd ℂ) (F p z.1) * (↑(v z.1) * F q z.1) * ((starRingEnd ℂ) (K p z.2) * K q z.2)) (volume.prod volume)
  have := HJ.sum univ fun p => HJ.sum univ fun q => show HJ (fun x : X × Z => (conj (F p x.1) * (v x.1 * F q x.1) * (conj (K p x.2) * K q x.2)).re) (h p q * ∫ z, (conj (K p z) * K q z).re) from
    ⟨(I p q).re, (integral_re (I p q)).trans (by
      --> p q : κ
      --> ⊢ RCLike.re (∫ (x : X × Z), (starRingEnd ℂ) (F p x.1) * (↑(v x.1) * F q x.1) * ((starRingEnd ℂ) (K p x.2) * K q x.2) ∂volume.prod volume) = …
      rw [integral_prod_mul (fun y => conj (F p y) * (v y * F q y)) fun z => conj (K p z) * K q z, e, ip_re (hK p) (hK q)]; /-> ⊢ RCLike.re (↑(h p q) * ∫ (y : Z), (starRingEnd ℂ) (K p y) * K q y) = h p q * (∫ (x : Z), (starRingEnd ℂ) (K p x) * K q x).re -/ simp)⟩
  --> this : HJ (fun x => ∑ i, ∑ i_1, ((starRingEnd ℂ) (F i x.1) * (↑(v x.1) * F i_1 x.1) * ((starRingEnd ℂ) (K i x.2) * K i_1 x.2)).re) (∑ i, ∑ i_1, h i i_1 * ∫ (z : Z), ((starRingEnd ℂ) (K i z) * K i_1 z).re)
  refine (congrArg (HJ · _) (funext fun x => ?_)).mp this
  --> x : X × Z
  --> ⊢ ∑ i, ∑ i_1, ((starRingEnd ℂ) (F i x.1) * (↑(v x.1) * F i_1 x.1) * ((starRingEnd ℂ) (K i x.2) * K i_1 x.2)).re = …
  simp only [← Complex.re_sum]
  --> ⊢ (∑ i, ∑ i_1, … * …).re = …
  rw [← Complex.ofReal_re (v x.1 * _)]; congr 1; push_cast
  --> ⊢ ∑ i, … = ↑(v x.1) * ↑‖∑ p, K p x.2 * F p x.1‖ ^ 2
  rw [← Complex.conj_mul', map_sum, sum_mul_sum]; simp only [mul_sum, map_mul]
  --> ⊢ … = ∑ x_1, ∑ i, ↑(v x.1) * ((starRingEnd ℂ) (K x_1 x.2) * (starRingEnd ℂ) (F x_1 x.1) * (K i x.2 * F i x.1))
  exact sum_congr rfl fun _ _ => sum_congr rfl fun _ _ => by ring
theorem HJ.map {X Y : Type} [MeasureSpace X] [MeasureSpace Y] {e : X → Y} (m : MeasurePreserving e) {g : Y → ℝ} {v} (h : HJ g v) {f : X → ℝ} (k : ∀ x, f x = g (e x)) : HJ f v := by
  rw [funext k]; /-> ⊢ HJ (fun x => g (e x)) v -/ exact ⟨m.integrable_comp_of_integrable h.1, (mp_int m h.1).trans h.2⟩

theorem Fam.upper (h : Fam f) {D Z : ι → Space → ℂ} (hD : ∀ p, MemLp (D p) 2) (hZ : ∀ p, MemLp (Z p) 2) (hd : ∀ᵐ y, ∀ p, HD unit (fun x => x) (f p) y (D p y) (Z p y))
    (sup : ∀ y : Space, y 2 ∉ Iz → ∀ p, f p y = 0) {v : Space → ℝ} {w : Space × Space → ℝ} (hv : Bd v) (hw : Bd w) {ε cN cE hi : ℝ} (ε0 : 0 ≤ ε)
    (lv : ∀ y : Space, (∀ l, y ≠ Rn l) → y 2 ∈ Iz → v y ≤ ∑ l ∈ range 10, 4 * (1 / ‖y - Rn l‖) + cN)
    (lw : ∀ y y' : Space, y ≠ y' → y 2 ∈ Iz → y' 2 ∈ Iz → 1 / ‖y - y'‖ - ε * (1 / ‖y - y'‖ ^ 2) ≤ w (y, y') + cE)
    {h1 h2 h3 : ι → ι → ℝ} {V : ι → ι → ι → ι → ℝ} (e1 : ∀ p q, ∫ y, conj (D p y) * D q y = h1 p q) (e2 : ∀ p q, ∫ y, conj (Z p y) * Z q y = h2 p q)
    (e3 : ∀ p q, ∫ y, conj (f p y) * (v y * f q y) = h3 p q) (e4 : ∀ p q r s, ∫ y : Space × Space, conj (f p y.1 * f q y.2) * (w y * (f r y.1 * f s y.2)) = V p q r s)
    {Φ : Vec Space} (g : Φ ∈ Good f 40) (pos : 0 < ⟪Φ, Φ⟫)
    (lt : (∑ p, ∑ q, ((1 + 156 * ε) * ((h1 p q + h2 p q) / 2) - h3 p q) * h.C.g1 Φ p q) + (∑ p, ∑ q, ∑ r, ∑ s, V p q r s * h.C.g2 Φ p q r s) / 2 <
      (hi - (rep + 40 * cN + 780 * (cE + 6000 * ε))) * ⟪Φ, Φ⟫) :
    ∃ ψ, CT ψ ∧ Anti ψ ∧ 0 < ∫ x, ‖ψ x‖ ^ 2 ∧ E1 ψ < hi * ∫ x, ‖ψ x‖ ^ 2 := by
  obtain ⟨g1, x1⟩ := h.down (n := 39) g
  --> g1 : ∀ (p : ι), (h.C.a p) Φ ∈ Good f 39
  --> x1 : ∀ (y : Space) (z : Fin 39 → Space), Φ.part (39 + 1) (Fin.cons y z) = ∑ p, ((h.C.a p) Φ).part 39 z * f p y
  have g2 (p) := (h.down (n := 38) (g1 p)).1
  --> g2 : ∀ (p p_1 : ι), (h.C.a p_1) ((h.C.a p) Φ) ∈ Good f 38
  have x2 (p) := (h.down (n := 38) (g1 p)).2
  --> x2 : ∀ (p : ι) (y : Space) (z : Fin 38 → Space), ((h.C.a p) Φ).part (38 + 1) (Fin.cons y z) = ∑ p_1, ((h.C.a p_1) ((h.C.a p) Φ)).part 38 z * f p_1 y
  have y1 (x : Config 40) : Φ.part 40 x = ∑ p, (h.C.a p Φ).part 39 (Fin.tail x) * f p (x 0) := by rw [← x1, Fin.cons_self_tail]
  have mp (n) : MeasurePreserving fun x : Config (n + 1) => (x 0, Fin.tail x) := volume_preserving_piFinSuccAbove (fun _ : Fin (n + 1) => Space) 0
  have m1 (p) := ((h.C.a p Φ).tame 39).mem
  --> m1 : ∀ (p : ι), MemLp (((h.C.a p) Φ).part 39) 2 volume
  have q1 := (quad_prod (h := h1) hD m1 (Bd.const 1) (by simpa using e1)).map (mp 39) fun x => (one_mul _).symm
  --> q1 : HJ (fun x => ‖∑ p, ((h.C.a p) Φ).part 39 (x 0, Fin.tail x).2 * D p (x 0, Fin.tail x).1‖ ^ 2) (∑ p, ∑ q, h1 p q * ∫ (z : Fin 39 → Space), ((starRingEnd ℂ) (((h.C.a p) Φ).part 39 z) * ((h.C.a q) Φ).part 39 z).re)
  have q2 := (quad_prod (h := h2) hZ m1 (Bd.const 1) (by simpa using e2)).map (mp 39) fun x => (one_mul _).symm
  --> q2 : HJ (fun x => ‖∑ p, ((h.C.a p) Φ).part 39 (x 0, Fin.tail x).2 * Z p (x 0, Fin.tail x).1‖ ^ 2) (∑ p, ∑ q, h2 p q * ∫ (z : Fin 39 → Space), ((starRingEnd ℂ) (((h.C.a p) Φ).part 39 z) * ((h.C.a q) Φ).part 39 z).re)
  have q3 := (quad_prod (fun p => (h.ctr p).tame.mem) m1 hv e3).map (mp 39) (f := fun x => v (x 0) * ‖Φ.part 40 x‖ ^ 2) fun x => by rw [y1]
  --> q3 : HJ (fun x => v (x 0) * ‖Φ.part 40 x‖ ^ 2) (∑ p, ∑ q, h3 p q * ∫ (z : Fin 39 → Space), ((starRingEnd ℂ) (((h.C.a p) Φ).part 39 z) * ((h.C.a q) Φ).part 39 z).re)
  have q4 := (quad_prod (κ := ι × ι) (fun p => ((h.ctr p.1).tame.prod (h.ctr p.2).tame).mem) (fun p => ((h.C.a p.2 (h.C.a p.1 Φ)).tame 38).mem) hw fun p q => e4 p.1 p.2 q.1 q.2).map
    (e := fun x : Config 40 => ((x 0, x 1), Fin.tail (Fin.tail x)))
    ((volume_preserving_prodAssoc (α₁ := Space) (β₁ := Space) (γ₁ := Config 38)).symm.comp (((MeasurePreserving.id volume).prod (mp 38)).comp (mp 39)))
    (f := fun x => w (x 0, x 1) * ‖Φ.part 40 x‖ ^ 2) fun x => by
      --> x : Config 40
      --> ⊢ w (x 0, x 1) * ‖Φ.part 40 x‖ ^ 2 = w ((x 0, x 1), Fin.tail (Fin.tail x)).1 * ‖∑ p, ((h.C.a p.2) ((h.C.a p.1) Φ)).part 38 ((x 0, x 1), Fin.tail (Fin.tail x)).2 * (f p.1 ((x 0, x 1), Fin.tail (Fin.tail x)).1.1 * f p.2 ((x 0, x 1), Fin.tail (Fin.tail x)).1.2)‖ ^ 2
      rw [y1, Fintype.sum_prod_type]; refine congrArg (_ * ‖·‖ ^ 2) (sum_congr rfl fun p _ => ?_)
      --> p : ι;  x✝ : p ∈ univ
      --> ⊢ ((h.C.a p) Φ).part 39 (Fin.tail x) * f p (x 0) = ∑ y, ((h.C.a (p, y).2) ((h.C.a (p, y).1) Φ)).part 38 … * (f (p, y).1 … * f (p, y).2 …)
      have := x2 p (Fin.tail x 0) (Fin.tail (Fin.tail x))
      --> this : ((h.C.a p) Φ).part (38 + 1) (Fin.cons (Fin.tail x 0) (Fin.tail (Fin.tail x))) = ∑ p_1, ((h.C.a p_1) ((h.C.a p) Φ)).part 38 (Fin.tail (Fin.tail x)) * f p_1 (Fin.tail x 0)
      rw [Fin.cons_self_tail] at this; rw [this, sum_mul]
      --> this : ((h.C.a p) Φ).part (38 + 1) (Fin.tail x) = …
      --> ⊢ ∑ i, ((h.C.a i) ((h.C.a p) Φ)).part 38 (Fin.tail (Fin.tail x)) * f i (Fin.tail x 0) * f p (x 0) = …
      exact sum_congr rfl fun q _ => (mul_assoc ..).trans (congrArg _ (mul_comm ..))
  --> q4 : HJ (fun x => w (x 0, x 1) * ‖Φ.part 40 x‖ ^ 2) (∑ p, ∑ q, V p.1 p.2 q.1 q.2 * ∫ (z : Fin 38 → Space), ((starRingEnd ℂ) (((h.C.a p.2) ((h.C.a p.1) Φ)).part 38 z) * ((h.C.a q.2) ((h.C.a q.1) Φ)).part 38 z).re)
  have N : HJ (fun x => ‖Φ.part 40 x‖ ^ 2) _ := .of (sq_int (Φ.tame 40).mem)
  --> N : HJ (fun x => ‖Φ.part 40 x‖ ^ 2) (∫ (x : Fin 40 → Space), ‖Φ.part 40 x‖ ^ 2)
  have n0 : ⟪Φ, Φ⟫ = (∫ x, ‖Φ.part 40 x‖ ^ 2) / (40).factorial := by rw [g.1.inner]; /-> ⊢ (∫ (z : Fin 40 → Space), ((starRingEnd ℂ) (Φ.part 40 z) * Φ.part 40 z).re) / ↑(Nat.factorial 40) = … -/ simp only [Complex.conj_mul', ← Complex.ofReal_pow, Complex.ofReal_re]
  have t := g.2.ctr h.ctr
  --> t : CTr (Φ.part 40)
  obtain ⟨a, ha, pa⟩ := (smoothable_pauli 0).admits t.1 (anti_iff.1 (Φ.anti 40)).1
  --> a : ℕ → Config 40 → ℝ;  ha : Approximates a fun x => (Φ.part 40 x).re;  pa : ∀ (n : ℕ), Pauli 0 (a n)
  obtain ⟨b, hb, pb⟩ := (smoothable_pauli 0).admits t.2 (anti_iff.1 (Φ.anti 40)).2
  --> b : ℕ → Config 40 → ℝ;  hb : Approximates b fun x => (Φ.part 40 x).im;  pb : ∀ (n : ℕ), Pauli 0 (b n)
  have wv : Weight fun y => -∑ l ∈ range 10, 4 * (1 / ‖y - Rn l‖) := (Weight.sum _ fun l _ => (Hardy.weight _).1.const_mul 4).neg
  have ⟨w1, w2⟩ : (Weight fun y : Space => 1 / ‖y‖) ∧ Weight fun y : Space => 1 / ‖y‖ ^ 2 := by simpa only [sub_zero] using Hardy.weight 0
  have W0 := w_one (n := 40) wv 0
  --> W0 : Weight fun x => -∑ l ∈ range 10, 4 * (1 / ‖x 0 - Rn l‖)
  have W1 := w_two (n := 40) (w := fun r => 1 / r) w1 0 1
  --> W1 : Weight fun x => 1 / ‖x 0 - x 1‖
  have W2 := w_two (n := 40) (w := fun r => 1 / r ^ 2) w2 0 1
  --> W2 : Weight fun x => 1 / ‖x 0 - x 1‖ ^ 2
  have W := W1.sub (W2.const_mul ε)
  --> W : Weight fun x => 1 / ‖x 0 - x 1‖ - ε * (1 / ‖x 0 - x 1‖ ^ 2)
  have cs := conv_sq ha hb
  --> cs : Converges (fun n x => ‖{ re := a n x, im := b n x }‖ ^ 2) fun x => ‖Φ.part 40 x‖ ^ 2
  have ck := (conv_kin (e := unitOf 0) (P := fun x : Config 40 => x 0) ha hb (fun k => Slow.coord (.apply 0) k)
    (D := fun x => ∑ p, (h.C.a p Φ).part 39 (Fin.tail x) * D p (x 0)) (Z := fun x => ∑ p, (h.C.a p Φ).part 39 (Fin.tail x) * Z p (x 0))
    ((ae_particle hd 0).mono fun x hx => by
      --> x : Config 40;  hx : ∀ (p : ι), HD unit (fun x => x) (f p) (x 0) (D p (x 0)) (Z p (x 0))
      --> ⊢ HD (unitOf 0) (fun x => x 0) (Φ.part 40) x (∑ p, ((h.C.a p) Φ).part 39 (Fin.tail x) * D p (x 0)) (∑ p, ((h.C.a p) Φ).part 39 (Fin.tail x) * Z p (x 0))
      obtain ⟨d, p, q, r⟩ := HD.sum univ (fun p => (h.C.a p Φ).part 39 (Fin.tail x)) hx
      --> d : Fin 3 → ℂ
      --> p : ∀ (k : Fin 3), HasDerivAt (fun t => (fun x_1 => ∑ i, ((h.C.a i) Φ).part 39 (Fin.tail x) * f i x_1) (x 0 + t • unit k)) (d k) 0
      --> q : ∑ i, ((h.C.a i) Φ).part 39 (Fin.tail x) * D i (x 0) = d 0 - Complex.I * d 1 + XX ((fun x => x) (x 0)) * (fun x_1 => ∑ i, ((h.C.a i) Φ).part 39 (Fin.tail x) * f i x_1) (x 0)
      --> r : ∑ i, ((h.C.a i) Φ).part 39 (Fin.tail x) * Z i (x 0) = d 2
      refine ⟨d, fun k => (p k).congr_of_eventuallyEq (.of_forall fun t => ?_), by rw [y1]; exact q, r⟩
      --> k : Fin 3;  t : ℝ
      --> ⊢ (fun t => Φ.part 40 (x + t • unitOf 0 k)) t = (fun t => (fun x_1 => ∑ i, ((h.C.a i) Φ).part 39 (Fin.tail x) * f i x_1) (x 0 + t • unit k)) t
      beta_reduce; rw [← x1, ← cons_line, Fin.cons_self_tail])).integral
  --> ck : Tendsto (fun n => ∫ (x : Config 40), kin (unitOf 0) (fun x => x 0) (fun x => { re := a n x, im := b n x }) x) atTop (nhds (∫ (x : Config 40), (‖∑ p, ((h.C.a p) Φ).part 39 (Fin.tail x) * D p (x 0)‖ ^ 2 + ‖∑ p, ((h.C.a p) Φ).part 39 (Fin.tail x) * Z p (x 0)‖ ^ 2) / 2))
  rw [((q1.add q2).div 2).2] at ck
  --> ck : Tendsto … atTop (nhds (((∑ p, ∑ q, h1 p q * ∫ (z : Fin 39 → Space), ((starRingEnd ℂ) (((h.C.a p) Φ).part 39 z) * ((h.C.a q) Φ).part 39 z).re) + ∑ p, ∑ q, h2 p q * ∫ (z : Fin 39 → Space), ((starRingEnd ℂ) (((h.C.a p) Φ).part 39 z) * ((h.C.a q) Φ).part 39 z).re) / 2))
  have I {w : Config 40 → ℝ} (hw : Weight w) : Integrable fun x => w x * ‖Φ.part 40 x‖ ^ 2 := by
    simp only [nsq]; /-> ⊢ Integrable (fun x => w x * ((Φ.part 40 x).re ^ 2 + (Φ.part 40 x).im ^ 2)) volume -/ exact (hw.mul_rapid ((t.1.pow 2).add (t.2.pow 2)).rapid).integrable
  have l1 := ((HJ.of (I W0)).add q3).le (N.mul cN) ((ae_particle (ae_all_iff.2 fun l => volume.ae_ne (Rn l)) 0).mono fun x hx => by
    --> x : Config 40;  hx : ∀ (i : ℕ), x 0 ≠ Rn i
    --> ⊢ (-∑ l ∈ range 10, 4 * (1 / ‖x 0 - Rn l‖)) * ‖Φ.part 40 x‖ ^ 2 + v (x 0) * ‖Φ.part 40 x‖ ^ 2 ≤ cN * ‖Φ.part 40 x‖ ^ 2
    by_cases e : x 0 2 ∈ Iz
    --> e : (x 0).ofLp 2 ∈ Iz
    · rw [← add_mul]; /-> ⊢ (-∑ l ∈ range 10, 4 * (1 / ‖x 0 - Rn l‖) + v (x 0)) * ‖Φ.part 40 x‖ ^ 2 ≤ cN * ‖Φ.part 40 x‖ ^ 2 -/ exact mul_le_mul_of_nonneg_right (by linarith only [lv _ hx e]) (sq_nonneg _)
    --> e : (x 0).ofLp 2 ∉ Iz
    · rw [g.2.vanish (sup _ e)]; /-> ⊢ (-∑ l ∈ range 10, 4 * (1 / ‖x 0 - Rn l‖)) * ‖0‖ ^ 2 + v (x 0) * ‖0‖ ^ 2 ≤ cN * ‖0‖ ^ 2 -/ simp)
  --> l1 : (∫ (x : Config 40), (-∑ l ∈ range 10, 4 * (1 / ‖x 0 - Rn l‖)) * ‖Φ.part 40 x‖ ^ 2) + ∑ p, ∑ q, h3 p q * ∫ (z : Fin 39 → Space), ((starRingEnd ℂ) (((h.C.a p) Φ).part 39 z) * ((h.C.a q) Φ).part 39 z).re ≤ cN * ∫ (x : Fin 40 → Space), ‖Φ.part 40 x‖ ^ 2
  have l2 := (HJ.of (I W)).le (q4.add (N.mul cE)) (ae_distinct.mono fun x hx => by
    --> x : Config 40;  hx : ∀ (i j : Fin 40), i ≠ j → x i ≠ x j
    --> ⊢ (1 / ‖x 0 - x 1‖ - ε * (1 / ‖x 0 - x 1‖ ^ 2)) * ‖Φ.part 40 x‖ ^ 2 ≤ w (x 0, x 1) * ‖Φ.part 40 x‖ ^ 2 + cE * ‖Φ.part 40 x‖ ^ 2
    by_cases e : ∀ i, x i 2 ∈ Iz
    --> e : ∀ (i : Fin 40), (x i).ofLp 2 ∈ Iz
    · rw [← add_mul]; /-> ⊢ (1 / ‖x 0 - x 1‖ - ε * (1 / ‖x 0 - x 1‖ ^ 2)) * ‖Φ.part 40 x‖ ^ 2 ≤ (w (x 0, x 1) + cE) * ‖Φ.part 40 x‖ ^ 2 -/ exact mul_le_mul_of_nonneg_right (lw _ _ (hx 0 1 (by decide)) (e 0) (e 1)) (sq_nonneg _)
    --> e : ¬∀ (i : Fin 40), (x i).ofLp 2 ∈ Iz
    · rw [g.2.vanish (sup _ (not_forall.1 e).choose_spec)]; /-> ⊢ (1 / ‖x 0 - x 1‖ - ε * (1 / ‖x 0 - x 1‖ ^ 2)) * ‖0‖ ^ 2 ≤ w (x 0, x 1) * ‖0‖ ^ 2 + cE * ‖0‖ ^ 2 -/ simp)
  --> l2 : ∫ (x : Config 40), (1 / ‖x 0 - x 1‖ - ε * (1 / ‖x 0 - x 1‖ ^ 2)) * ‖Φ.part 40 x‖ ^ 2 ≤ (∑ p, ∑ q, V p.1 p.2 q.1 q.2 * ∫ (z : Fin 38 → Space), ((starRingEnd ℂ) (((h.C.a p.2) ((h.C.a p.1) Φ)).part 38 z) * ((h.C.a q.2) ((h.C.a q.1) Φ)).part 38 z).re) + cE * ∫ (x : Fin 40 → Space), ‖Φ.part 40 x‖ ^ 2
  obtain ⟨k, k1, k2⟩ := ((cs.integral.eventually (eventually_gt_nhds ((div_pos_iff_of_pos_right (by positivity)).1 (n0 ▸ pos)))).and
    ((((ck.const_mul (40 * (1 + 156 * ε))).add ((cs.integral_mul W0).const_mul 40)).add ((cs.integral_mul W).const_mul 780)).eventually_lt (cs.integral.const_mul (hi - rep - 780 * 6000 * ε)) (by
      simp only [n0, CAR.g1, CAR.g2, (g1 _).1.inner, (g2 _ _).1.inner, ← mul_div_assoc _ _ (Nat.cast _), ← sum_div] at lt
      simp only [sub_mul _ (h3 _ _), mul_assoc (1 + 156 * ε), div_mul_eq_mul_div, add_mul (h1 _ _), sum_sub_distrib, ← mul_sum, ← sum_div, sum_add_distrib] at lt
      simp only [Fintype.sum_prod_type] at l2
      --> l2 : … ≤ (∑ x, ∑ x_1, ∑ x_2, ∑ x_3, V x x_1 x_2 x_3 * ∫ (z : Fin 38 → Space), ((starRingEnd ℂ) (((h.C.a x_1) ((h.C.a x) Φ)).part 38 z) * ((h.C.a x_3) ((h.C.a x_2) Φ)).part 38 z).re) + …
      --> ⊢ (long)
      have c : (0 : ℝ) < (40).factorial := by positivity
      have := mul_lt_mul_of_pos_left lt c
      simp only [Nat.factorial, Nat.succ_eq_add_one, Nat.reduceAdd, Nat.reduceMul, Nat.cast_ofNat] at this
      linarith only [this, l1, l2]))).exists
  --> k : ℕ;  k1 : 0 < ∫ (x : Config 40), ‖{ re := a k x, im := b k x }‖ ^ 2
  --> k2 : ((40 * (1 + 156 * ε) * ∫ (x : Config 40), kin (unitOf 0) (fun x => x 0) (fun x => { re := a k x, im := b k x }) x) + 40 * ∫ (x : Config 40), (-∑ l ∈ range 10, 4 * (1 / ‖x 0 - Rn l‖)) * ‖{ re := a k x, im := b k x }‖ ^ 2) + 780 * ∫ (x : Config 40), (1 / ‖x 0 - x 1‖ - ε * (1 / ‖x 0 - x 1‖ ^ 2)) * ‖{ re := a k x, im := b k x }‖ ^ 2 < (hi - rep - 780 * 6000 * ε) * ∫ (x : Config 40), ‖{ re := a k x, im := b k x }‖ ^ 2
  have c := CT.mk' (ha.test k) (hb.test k)
  --> c : CT fun x => { re := a k x, im := b k x }
  have an : Anti fun x => (⟨a k x, b k x⟩ : ℂ) := anti_iff.2 ⟨pa k, pb k⟩
  obtain ⟨ψ, e⟩ : ∃ ψ : Config 40 → ℂ, ∀ x, (⟨a k x, b k x⟩ : ℂ) = ψ x := ⟨_, fun _ => rfl⟩
  simp only [e] at c an k1 k2
  --> c : CT fun x => ψ x;  an : Anti fun x => ψ x;  k1 : 0 < ∫ (x : Config 40), ‖ψ x‖ ^ 2
  --> k2 : ((40 * (1 + 156 * ε) * ∫ (x : Config 40), kin (unitOf 0) (fun x => x 0) (fun x => ψ x) x) + 40 * ∫ (x : Config 40), … * ‖ψ x‖ ^ 2) + 780 * ∫ (x : Config 40), … * ‖ψ x‖ ^ 2 < (hi - rep - 780 * 6000 * ε) * ∫ (x : Config 40), ‖ψ x‖ ^ 2
  clear * - c an k1 k2 wv w1 W1 W2 ε0
  refine ⟨ψ, c, an, k1, ?_⟩
  --> ⊢ E1 ψ < hi * ∫ (x : Fin 40 → Space), ‖ψ x‖ ^ 2
  have H := HJ.le (int_cons (n := 39) (wint W2 c.sq)) ((HJ.mul (int_cons (n := 39) (c.kin0 (n := 39)).integrable) 8).add (HJ.mul (int_cons (n := 39) c.sq.integrable) 6000))
    (.of_forall fun z => by simp only [c.kin_slice (n := 39)]; /-> z : Config 39  ⊢ ∫ (y : Space), 1 / ‖Fin.cons y z 0 - Fin.cons y z 1‖ ^ 2 * ‖ψ (Fin.cons y z)‖ ^ 2 ≤ (8 * ∫ (y : Space), kin₁ (fun y => ψ (Fin.cons y z)) y) + 6000 * ∫ (y : Space), ‖ψ (Fin.cons y z)‖ ^ 2 -/ exact (c.slice (n := 39) z).hardy (z 0))
  --> H : ∫ (x : Config (39 + 1)), 1 / ‖x 0 - x 1‖ ^ 2 * ‖ψ x‖ ^ 2 ≤ (8 * ∫ (x : Config (39 + 1)), kin₀ (fun x => ψ x) x) + 6000 * ∫ (x : Config (39 + 1)), ‖ψ x‖ ^ 2
  simp only [sub_mul _ (ε * _), mul_assoc ε] at k2
  --> k2 : … + 780 * ∫ (x : Config 40), 1 / ‖x 0 - x 1‖ * ‖ψ x‖ ^ 2 - ε * (1 / ‖x 0 - x 1‖ ^ 2 * ‖ψ x‖ ^ 2) < …
  rw [integral_sub (wint W1 c.sq) ((wint W2 c.sq).const_mul _), integral_const_mul] at k2
  --> k2 : … + 780 * ((∫ (a : Config 40), 1 / ‖a 0 - a 1‖ * ‖ψ a‖ ^ 2) - ε * ∫ (a : Config 40), 1 / ‖a 0 - a 1‖ ^ 2 * ‖ψ a‖ ^ 2) < …
  rw [E1, Vf_eq, tot_eq _ wv w1 c an]
  --> ⊢ (40 * ∫ (x : Config (39 + 1)), kin₀ ψ x) + (((rep * ∫ (x : Config 40), ‖ψ x‖ ^ 2) + 40 * ∫ (x : Config 40), (-∑ l ∈ range 10, 4 * (1 / ‖x 0 - Rn l‖)) * ‖ψ x‖ ^ 2) + 780 * ∫ (x : Config 40), 1 / ‖x 0 - x 1‖ * ‖ψ x‖ ^ 2) < …
  linarith only [k2, mul_le_mul_of_nonneg_left H ε0]
end Be
end
end

-- Module Orb
section
noncomputable section
namespace Be
open Finset QM FS ComplexConjugate Filter
open scoped Nat
set_option maxHeartbeats 600000

def pr (m : ℕ) (α : ℝ) (f : ℝ → ℝ) (x : Space) : ℂ := tr x ^ m * G α (tr x) * (bx (x 2) * f (x 2) : ℝ)
def orb (m L : ℕ) (α : ℕ → ℝ) (c : ℕ → ℂ) (f : ℕ → ℝ → ℝ) (x : Space) : ℂ := ∑ l ∈ range L, c l * pr m (α l) (f l) x
variable {α β : ℝ} {f g : ℝ → ℝ}
theorem bx_int (hf : Bd f) : Integrable fun z => bx z * f z := by
  have i : Integrable bx := (integrable_indicator_iff measurableSet_Ico).2 (Bd.const (1 : ℝ)).int
  simpa only [mul_comm] using hf.mul_int i
theorem int_bx (f : ℝ → ℝ) : ∫ z, bx z * bx z * f z = ∫ z, f z ∂μz := by
  rw [μz, ← integral_indicator (s := Iz) measurableSet_Ico]; congr 1; ext z; /-> z : ℝ  ⊢ bx z * bx z * f z = Iz.indicator f z -/ rcases bx_cases z with ⟨h, e⟩ | ⟨h, e⟩ <;> simp [h, e]
theorem pr_tame (hα : 0 < α) (m) (hf : Bd f) : Tame (pr m α f) := by
  have b := (tn_bd ⟨((PG.id.pow m).1.mul (G_cont α)).measurable, (PG.id.pow m).bound hα⟩ (bx_bd.mul hf)).comp co_mp.1
  --> b : Bd fun y => tn ((fun w => w ^ m) * G α) (fun x => bx x * f x) (tr y, y.ofLp 2)
  exact ⟨⟨b.1, b.2⟩, co_mp.integrable_comp_of_integrable (((PG.id.pow m).int hα).mul_prod (bx_int hf).ofReal)⟩
def tm (m : ℕ) (b : ℝ) : ℝ := Z0 * m ! / b ^ (m + 1)
theorem pr_one (hα : 0 < α) (hβ : 0 < β) {a : ℝ} (ha : 0 ≤ a) (m n) (f g κ : ℝ → ℝ) :
    ∫ x, conj (pr m α f x) * (tn (G a) κ (tr x, x 2) * pr n β g x) = (if m = n then tm m (α + β + a) * ∫ z, f z * (κ z * g z) ∂μz else 0 : ℝ) := by
  trans (∫ w, conj w ^ m * w ^ n * G (α + β + a) w ∂ν) * (∫ z, f z * (κ z * g z) ∂μz : ℝ)
  --> ⊢ … = (∫ (w : ℂ), (starRingEnd ℂ) w ^ m * w ^ n * G (α + β + a) w ∂ν) * ↑(∫ (z : ℝ), f z * (κ z * g z) ∂μz)
  · rw [← int_bx, ← integral_complex_ofReal, ← integral_prod_mul, ← int_co]; congr 1; ext x; simp [pr, tn, ← G_mul]; /-> x : Space  ⊢ (starRingEnd ℂ) (tr x) ^ m * G α (tr x) * (↑(bx (x.ofLp 2)) * ↑(f (x.ofLp 2))) * (G a (tr x) * ↑(κ (x.ofLp 2)) * (tr x ^ n * G β (tr x) * (↑(bx (x.ofLp 2)) * ↑(g (x.ofLp 2))))) = (starRingEnd ℂ) (tr x) ^ m * tr x ^ n * (G α (tr x) * G β (tr x) * G a (tr x)) * (↑(bx (x.ofLp 2)) * ↑(bx (x.ofLp 2)) * (↑(f (x.ofLp 2)) * (↑(κ (x.ofLp 2)) * ↑(g (x.ofLp 2))))) -/ ring
  --> ⊢ (∫ (w : ℂ), (starRingEnd ℂ) w ^ m * w ^ n * G (α + β + a) w ∂ν) * ↑(∫ (z : ℝ), f z * (κ z * g z) ∂μz) = …
  · rw [int_mom (by positivity), tm]; /-> ⊢ (if m = n then ↑Z0 * ↑m ! / ↑(α + β + a) ^ (m + 1) else 0) * ↑(∫ (z : ℝ), f z * (κ z * g z) ∂μz) = ↑(if m = n then Z0 * ↑m ! / (α + β + a) ^ (m + 1) * ∫ (z : ℝ), f z * (κ z * g z) ∂μz else 0) -/ split_ifs <;> simp
theorem pr_ov (hα : 0 < α) (hβ : 0 < β) (m n) (f g : ℝ → ℝ) :
    ∫ x, conj (pr m α f x) * pr n β g x = (if m = n then tm m (α + β) * ∫ z, f z * g z ∂μz else 0 : ℝ) := by
  simpa only [tn, G_zero, Complex.ofReal_one, one_mul, add_zero] using pr_one hα hβ le_rfl m n f g fun _ => 1
theorem int_co2 (F : ℝ × ℝ → ℂ) (H : ℂ × ℂ → ℂ) : ∫ y : Space × Space, F (y.1 2, y.2 2) * H (tr y.1, tr y.2) = (∫ z, F z) * ∫ p, H p ∂ν.prod ν := by
  have s := Measure.measurePreserving_swap.comp co_mp
  --> s : MeasurePreserving (Prod.swap ∘ fun x => (tr x, x.ofLp 2)) volume (volume.prod ν)
  have a := (measurePreserving_prodAssoc (volume : Measure ℝ) ν ν).comp (((Measure.measurePreserving_swap (μ := ν) (ν := (volume : Measure ℝ))).prod (.id ν)).comp (measurePreserving_prodAssoc ν (volume : Measure ℝ) ν).symm)
  --> a : MeasurePreserving (⇑MeasurableEquiv.prodAssoc ∘ Prod.map Prod.swap id ∘ ⇑MeasurableEquiv.prodAssoc.symm) (ν.prod (volume.prod ν)) (volume.prod (ν.prod ν))
  have m := ((measurePreserving_prodAssoc (volume : Measure ℝ) (volume : Measure ℝ) (ν.prod ν)).symm.comp (((MeasurePreserving.id (volume : Measure ℝ)).prod a).comp
    (measurePreserving_prodAssoc (volume : Measure ℝ) ν ((volume : Measure ℝ).prod ν)))).comp (s.prod s)
  --> m : MeasurePreserving ((⇑MeasurableEquiv.prodAssoc.symm ∘ Prod.map id (⇑MeasurableEquiv.prodAssoc ∘ Prod.map Prod.swap id ∘ ⇑MeasurableEquiv.prodAssoc.symm) ∘ ⇑MeasurableEquiv.prodAssoc) ∘ Prod.map (Prod.swap ∘ fun x => (tr x, x.ofLp 2)) (Prod.swap ∘ fun x => (tr x, x.ofLp 2))) (volume.prod volume) ((volume.prod volume).prod (ν.prod ν))
  rw [← integral_prod_mul]
  --> ⊢ … = ∫ (z : (ℝ × ℝ) × ℂ × ℂ), F z.1 * H z.2 ∂volume.prod (ν.prod ν)
  exact m.integral_comp (((co.trans (.prodComm _ _)).prodCongr (co.trans (.prodComm _ _))).trans (.prodProdProdComm _ _ _ _)).measurableEmbedding fun y => F y.1 * H y.2
def pg (s α β : ℝ) (a b c d : ℕ) : ℝ := s * Z0 ^ 2 * ∑ i ∈ range (c + 1), ∑ j ∈ range (b + 1),
  cfp α a c i * cfp β d b j * ((a + b - i - j)! / (s + (1 / α + 1 / β)) ^ (a + b - i - j + 1))
def k2F (s : ℝ) (Y : ℝ → ℝ) (y : Space × Space) : ℂ := zz Y Y (y.1 2, y.2 2) * G (1 / s) (tr y.1 - tr y.2)
theorem pr_two {γ δ s : ℝ} (hα : 0 < α) (hβ : 0 < β) (hγ : 0 < γ) (hδ : 0 < δ) (hs : 0 < s) (a b c d) (f g h k Y : ℝ → ℝ) :
    ∫ y : Space × Space, conj (pr a α f y.1 * pr b β g y.2) * (k2F s Y y * (pr c γ h y.1 * pr d δ k y.2)) =
      (if a + b = c + d then (∫ z, f z * (Y z * h z) ∂μz) * (∫ z, g z * (Y z * k z) ∂μz) * pg s (α + γ) (β + δ) a b c d else 0 : ℝ) := by
  trans ((∫ z, f z * (Y z * h z) ∂μz) * (∫ z, g z * (Y z * k z) ∂μz) : ℝ) * ∫ p : ℂ × ℂ, mo (α + γ) a c p.1 * mo (β + δ) b d p.2 * G (1 / s) (p.1 - p.2) ∂ν.prod ν
  --> ⊢ … = ↑… * ∫ (p : ℂ × ℂ), mo (α + γ) a c p.1 * mo (β + δ) b d p.2 * G (1 / s) (p.1 - p.2) ∂ν.prod ν
  · rw [← int_bx, ← int_bx, ← integral_prod_mul, ← integral_complex_ofReal, ← Measure.volume_eq_prod, ← int_co2]
    congr 1; ext y; simp only [pr, k2F, zz, mo, ← G_mul, map_mul, map_pow, G_conj, Complex.conj_ofReal, Complex.ofReal_mul]; /-> y : Space × Space  ⊢ (long) -/ ring
  --> ⊢ ↑… * ∫ (p : ℂ × ℂ), mo (α + γ) a c p.1 * mo (β + δ) b d p.2 * G (1 / s) (p.1 - p.2) ∂ν.prod ν = ↑(if a + b = c + d then ((∫ (z : ℝ), f z * (Y z * h z) ∂μz) * ∫ (z : ℝ), g z * (Y z * k z) ∂μz) * pg s (α + γ) (β + δ) a b c d else 0)
  rw [pair_gauss (by positivity) (by positivity) hs]; split_ifs with e
  --> e : a + b = c + d
  --> ⊢ … * ↑(s * Z0 ^ 2 * ∫ (x : ℝ) in Set.Ioi 0, Real.exp (-s * x) * (fp (α + γ) a c x * fp (β + δ) d b x)) = ↑(… * pg s (α + γ) (β + δ) a b c d)
  · rw [← Complex.ofReal_mul, int_fp (Wt.exp hs.le) (by positivity) (by positivity) e, pg]
    --> ⊢ ↑(… * (s * Z0 ^ 2 * ∑ i ∈ range (c + 1), ∑ j ∈ range (b + 1), cfp (α + γ) a c i * cfp (β + δ) d b j * ∫ (x : ℝ) in Set.Ioi 0, Real.exp (-s * x) * (x ^ (a + b - i - j) * Real.exp (-(1 / (α + γ) + 1 / (β + δ)) * x)))) = ↑(… * (s * Z0 ^ 2 * ∑ i ∈ range (c + 1), ∑ j ∈ range (b + 1), cfp (α + γ) a c i * cfp (β + δ) d b j * (↑(a + b - i - j)! / (s + (1 / (α + γ) + 1 / (β + δ))) ^ (a + b - i - j + 1))))
    simp only [mul_left_comm (Real.exp _), ← Real.exp_add, ← add_mul, ← neg_add, int_pe (s := s + (1 / (α + γ) + 1 / (β + δ))) (by positivity)]
  --> e : ¬a + b = c + d
  --> ⊢ ↑((∫ (z : ℝ), f z * (Y z * h z) ∂μz) * ∫ (z : ℝ), g z * (Y z * k z) ∂μz) * 0 = ↑0
  · simp

section
variable {X ι κ τ : Type*} [MeasurableSpace X] {μ : Measure X} {e : ι → X → ℂ} {e' : κ → X → ℂ} {w : τ → X → ℂ}
theorem ip_two (he : ∀ i, MemLp (e i) 2 μ) (he' : ∀ i, MemLp (e' i) 2 μ) (s t) (c : ι → ℂ) (d : κ → ℂ) :
    ∫ x, conj (∑ i ∈ s, c i * e i x) * ∑ j ∈ t, d j * e' j x ∂μ = ∑ i ∈ s, ∑ j ∈ t, conj (c i) * d j * ∫ x, conj (e i x) * e' j x ∂μ := by
  rw [ip_suml he (memLp_comb he' _ _)]; simp only [ip_sumr he' (he _)]; /-> ⊢ ∑ x ∈ s, (starRingEnd ℂ) (c x) * ∑ i ∈ t, d i * ∫ (x_1 : X), (starRingEnd ℂ) (e x x_1) * e' i x_1 ∂μ = … -/ simp only [mul_sum, mul_assoc]
theorem ip_three (he : ∀ i, MemLp (e i) 2 μ) (he' : ∀ i, MemLp (e' i) 2 μ) (hw : ∀ k, Bd (w k)) (s t r) (c : τ → ℂ) :
    ∫ x, conj (∑ i ∈ s, 1 * e i x) * ((∑ k ∈ r, c k * w k x) * ∑ j ∈ t, 1 * e' j x) ∂μ = ∑ i ∈ s, ∑ j ∈ t, ∑ k ∈ r, c k * ∫ x, conj (e i x) * (w k x * e' j x) ∂μ := by
  have b : Bd fun x => ∑ k ∈ r, c k * w k x := .sum fun k => (Bd.const _).mul (hw k)
  rw [ip_suml he (b.mul_memLp (memLp_comb he' _ _))]; simp only [ip_sumw he' b (he _)]
  --> ⊢ ∑ x ∈ s, (starRingEnd ℂ) 1 * ∑ i ∈ t, 1 * ∫ (x_1 : X), (starRingEnd ℂ) (e x x_1) * ((∑ k ∈ r, c k * w k x_1) * e' i x_1) ∂μ = …
  simp only [map_one, one_mul, sum_mul, mul_assoc, ip_sumr (fun k => (hw k).mul_memLp (he' _)) (he _)]
end

def sp (N : ℕ) (c : ℕ → ℝ) (z : ℝ) : ℝ := ∑ n ∈ range N, c n * sn n z
def sd (N : ℕ) (c : ℕ → ℝ) (z : ℝ) : ℝ := ∑ n ∈ range N, c n * kz n * cs n z
theorem sp_bd (N c) : Bd (sp N c) := .sum fun _ => (Bd.const _).mul (sn_bd _)
theorem sd_bd (N c) : Bd (sd N c) := .sum fun _ => (Bd.const _).mul (cs_bd _)
theorem pr_ctr (hα : 0 < α) (m N c) : CTr (pr m α (sp N c)) := by
  refine orb_trial hα m (h := fun z => bx z * sp N c z) ?_
  --> ⊢ Tempered fun z => bx z * sp N c z * Real.exp (750 * α * z ^ 2)
  have t : Tempered fun z : ℝ => max (-hz) (min hz z) := by fun_prop
  have e : (fun z => bx z * sp N c z * Real.exp (750 * α * z ^ 2)) = fun z => sp N c (max (-hz) (min hz z)) * Real.exp (750 * α * max (-hz) (min hz z) ^ 2) := by
    ext z
    --> z : ℝ
    --> ⊢ bx z * sp N c z * Real.exp (750 * α * z ^ 2) = sp N c (max (-hz) (min hz z)) * Real.exp (750 * α * max (-hz) (min hz z) ^ 2)
    rcases lt_or_ge z (-hz) with a | a
    --> a : z < -hz
    · simp [bx, Iz, a.not_ge, a.le, sp, sn, th]
    --> a : -hz ≤ z
    rcases lt_or_ge z hz with b | b
    --> b : z < hz
    · simp [bx, Iz, a, b, b.le]
    --> b : hz ≤ z
    · simp [bx, Iz, b.not_gt, b, hz_lt.le, sp, sn, show th hz = Real.pi by rw [th, hz_L, div_mul_cancel₀ _ Lz_pos.ne']]
  rw [e]
  --> ⊢ Tempered fun z => sp N c (max (-hz) (min hz z)) * Real.exp (750 * α * max (-hz) (min hz z) ^ 2)
  exact (Tempered.comp (f := sp N c) (by unfold sp sn th; fun_prop) t).mul (((Tempered.const _).mul (t.pow 2)).exp (750 * α * hz ^ 2) fun z =>
    mul_le_mul_of_nonneg_left (sq_le_sq' (le_max_left _ _) (max_le hz_lt.le (min_le_left _ _))) (by positivity))
theorem pr_hd (hα : 0 < α) (m N c) {x : Space} (a : x 2 ≠ -hz) (b : x 2 ≠ hz) :
    HD unit (fun x => x) (pr m α (sp N c)) x (sB * (1 - 2 * α) * pr (m + 1) α (sp N c) x) (pr m α (sd N c) x) := by
  refine orb_hd hα.le m (h := fun z => bx z * sp N c z) ?_
  --> ⊢ HasDerivAt (fun z => bx z * sp N c z) (bx (x.ofLp 2) * sd N c (x.ofLp 2)) (x.ofLp 2)
  have d : HasDerivAt (sp N c) (sd N c (x 2)) (x 2) := HasDerivAt.fun_sum fun n _ => ((th_deriv n _).sin.const_mul _).congr_deriv (by rw [kz, cs]; /-> n : ℕ;  x✝ : n ∈ range N  ⊢ c n * (Real.cos (↑n * th (x.ofLp 2)) * (↑n * Real.pi / Lz)) = c n * (↑n * Real.pi / Lz) * Real.cos (↑n * th (x.ofLp 2)) -/ ring)
  refine (d.const_mul (bx (x 2))).congr_of_eventuallyEq ?_
  --> ⊢ (fun z => bx z * sp N c z) =ᶠ[nhds (x.ofLp 2)] fun y => bx (x.ofLp 2) * sp N c y
  rcases lt_or_gt_of_ne a with a | a
  --> a : x.ofLp 2 < -hz
  · filter_upwards [eventually_lt_nhds a] with z h; /-> z : ℝ;  h : z < -hz  ⊢ bx z * sp N c z = bx (x.ofLp 2) * sp N c z -/ simp [bx, Iz, a.not_ge, h.not_ge]
  --> a : -hz < x.ofLp 2
  rcases lt_or_gt_of_ne b with b | b
  --> b : x.ofLp 2 < hz
  · filter_upwards [eventually_gt_nhds a, eventually_lt_nhds b] with z h k; /-> z : ℝ;  h : -hz < z;  k : z < hz  ⊢ bx z * sp N c z = bx (x.ofLp 2) * sp N c z -/ simp [bx, Iz, a.le, h.le, b, k]
  --> b : hz < x.ofLp 2
  · filter_upwards [eventually_gt_nhds b] with z h; /-> z : ℝ;  h : hz < z  ⊢ bx z * sp N c z = bx (x.ofLp 2) * sp N c z -/ simp [bx, Iz, b.not_gt, h.not_gt]

theorem diag_sum {u : ℕ → ℝ → ℝ} {w : ℕ → ℝ} (hu : ∀ n, Bd (u n)) (h : ∀ i j, ∫ z, u i z * u j z ∂μz = if i = j then w i else 0) (N M) (c d : ℕ → ℝ) :
    ∫ z, (∑ n ∈ range N, c n * u n z) * (∑ n ∈ range M, d n * u n z) ∂μz = ∑ n ∈ range (min N M), w n * (c n * d n) := by
  rw [integral_sum_mul_sum _ _ _ _ fun i _ j _ => ((hu i).mul (hu j)).int]
  --> ⊢ ∑ i ∈ range N, ∑ j ∈ range M, (c i * ∫ (x : ℝ), u i x * u j x ∂μz) * d j = …
  simp only [h, mul_ite, ite_mul, mul_zero, zero_mul, sum_ite_eq, sum_ite_mem, range_inter_range]; /-> ⊢ ∑ x ∈ range (min N M), c x * w x * d x = ∑ n ∈ range (min N M), w n * (c n * d n) -/ exact sum_congr rfl fun _ _ => by ring
theorem cs_orth (l k : ℕ) : ∫ z, cs l z * cs k z ∂μz = if l = k then 1 / nr l ^ 2 else 0 := by
  have := ez_cs l k; simp only [ez, mul_assoc, integral_const_mul] at this; have := (nr_pos l).ne'; /-> this✝ : nr l * ∫ (a : ℝ), cs l a * cs k a ∂μz = if l = k then (nr k)⁻¹ else 0;  this : nr l ≠ 0 -/ grind
theorem sp_sp (N M c d) : ∫ z, sp N c z * sp M d z ∂μz = ∑ n ∈ range (min N M), (if n = 0 then 0 else Lz / 2) * (c n * d n) :=
  diag_sum sn_bd (fun i j => by rw [sn_orth]; grind) ..
theorem sd_sd (N M c d) : ∫ z, sd N c z * sd M d z ∂μz = ∑ n ∈ range (min N M), 1 / nr n ^ 2 * (c n * kz n * (d n * kz n)) := diag_sum cs_bd cs_orth ..
theorem sp_mom (hf : Bd f) {p : ℕ → ℝ} (h : ∀ k, ∫ z, f z * cs k z ∂μz = p k) (N M c d) :
    ∫ z, sp N c z * (f z * sp M d z) ∂μz = ∑ n ∈ range N, c n * (∑ r ∈ range M, d r * (p (n - r + (r - n)) - p (n + r))) / 2 := by
  have k (i j : ℕ) (z : ℝ) : sn i z * sn j z = (cs (i - j + (j - i)) z - cs (i + j) z) / 2 := by
    rcases le_total i j with h | h <;> simp only [cs, sn, Nat.sub_eq_zero_of_le h, zero_add, add_zero, Nat.cast_sub h, Nat.cast_add, add_mul, sub_mul, Real.cos_add, Real.cos_sub] <;> ring
  simp only [sp, mul_sum _ _ (f _), mul_left_comm (f _)]
  --> ⊢ ∫ (z : ℝ), (∑ n ∈ range N, c n * sn n z) * ∑ x ∈ range M, d x * (f z * sn x z) ∂μz = …
  rw [integral_sum_mul_sum _ _ _ _ fun i _ j _ => ((sn_bd i).mul (hf.mul (sn_bd j))).int]
  --> ⊢ ∑ i ∈ range N, ∑ j ∈ range M, (c i * ∫ (x : ℝ), sn i x * (f x * sn j x) ∂μz) * d j = …
  simp only [mul_left_comm (sn _ _), k, ← mul_div_assoc, mul_sub, integral_div, integral_sub (hf.mul (cs_bd _)).int (hf.mul (cs_bd _)).int, h, mul_sum, sum_div]
  --> ⊢ ∑ x ∈ range N, ∑ x_1 ∈ range M, (c x * p (x - x_1 + (x_1 - x)) - c x * p (x + x_1)) / 2 * d x_1 = ∑ x ∈ range N, ∑ i ∈ range M, (c x * (d i * p (x - i + (i - x))) - c x * (d i * p (x + i))) / 2
  exact sum_congr rfl fun _ _ => sum_congr rfl fun _ _ => by ring
def si (x : ℝ) : ℝ := if x = 0 then 0 else (1 - Real.cos (x * Real.pi)) / (x * Real.pi / Lz)
theorem sn_cs (t k : ℕ) : ∫ z, sn t z * cs k z ∂μz = (si (t + k) + si (t - k)) / 2 := by
  have I (x : ℝ) : Integrable (fun z => Real.sin (x * th z)) μz := Box.integrable (by unfold th; /-> x : ℝ  ⊢ Continuous fun z => Real.sin (x * (Real.pi / Lz * (z - -hz))) -/ fun_prop)
  have e (x : ℝ) : ∫ z, Real.sin (x * th z) ∂μz = si x := by
    unfold si; split_ifs with h
    --> h : x = 0  ⊢ ∫ (z : ℝ), Real.sin (x * th z) ∂μz = 0
    · simp [h]
    --> h : ¬x = 0  ⊢ ∫ (z : ℝ), Real.sin (x * th z) ∂μz = (1 - Real.cos (x * Real.pi)) / (x * Real.pi / Lz)
    have := Lz_pos
    --> this : 0 < Lz
    rw [μz, Iz, Box.integral_Ico hz_lt, intervalIntegral.integral_eq_sub_of_hasDerivAt (f := fun z => -Real.cos (x * th z) / (x * Real.pi / Lz))
      (fun z _ => (((((hasDerivAt_id' z).sub_const _).const_mul (Real.pi / Lz)).const_mul x).cos.fun_neg.div_const _).congr_deriv (by rw [← th]; /-> z : ℝ;  x✝ : z ∈ Set.uIcc (-hz) hz  ⊢ -(-Real.sin (x * th z) * (x * (Real.pi / Lz * 1))) / (x * Real.pi / Lz) = Real.sin (x * th z) -/ field_simp))
      (Continuous.intervalIntegrable (by unfold th; fun_prop) _ _), th, hz_L, div_mul_cancel₀ _ Lz_pos.ne', th]
    --> ⊢ -Real.cos (x * Real.pi) / (x * Real.pi / Lz) - -Real.cos (x * (Real.pi / Lz * (-hz - -hz))) / (x * Real.pi / Lz) = …
    simp only [sub_self, mul_zero, Real.cos_zero]; /-> ⊢ … - -1 / (x * Real.pi / Lz) = … -/ ring
  rw [← e, ← e, ← integral_add (I _) (I _), ← integral_div]; congr 1; ext z
  --> z : ℝ  ⊢ sn t z * cs k z = (Real.sin ((↑t + ↑k) * th z) + Real.sin ((↑t - ↑k) * th z)) / 2
  simp only [sn, cs, add_mul, sub_mul, Real.sin_add, Real.sin_sub]; /-> ⊢ Real.sin (↑t * th z) * Real.cos (↑k * th z) = (Real.sin (↑t * th z) * Real.cos (↑k * th z) + Real.cos (↑t * th z) * Real.sin (↑k * th z) + (Real.sin (↑t * th z) * Real.cos (↑k * th z) - Real.cos (↑t * th z) * Real.sin (↑k * th z))) / 2 -/ ring
theorem sp_cs (t N M) (c d : ℕ → ℝ) : ∫ z, sp N c z * (cs t z * sp M d z) ∂μz = (∑ n ∈ range N, c n * ((if n + t < M then d (n + t) else 0) +
    (if 0 < t ∧ t ≤ n then (if n - t < M then d (n - t) else 0) else 0) - if n ≤ t then (if t - n < M then d (t - n) else 0) else 0)) / nr t ^ 2 / 2 := by
  rw [sp_mom (cs_bd t) (cs_orth t), sum_div, sum_div]; refine sum_congr rfl fun n _ => ?_
  --> n : ℕ;  x✝ : n ∈ range N
  --> ⊢ (c n * ∑ r ∈ range M, d r * ((if t = n - r + (r - n) then 1 / nr t ^ 2 else 0) - if t = n + r then 1 / nr t ^ 2 else 0)) / 2 = … / nr t ^ 2 / 2
  rw [mul_div_assoc (c n) _ (_ ^ 2)]; congr 2
  --> ⊢ … = … / nr t ^ 2
  have k (a) : (if a < M then d a else 0) = ∑ r ∈ range M, if r = a then d r else 0 := by simp
  simp only [k, ite_sum_zero, ← sum_add_distrib, ← sum_sub_distrib, sum_div]
  --> ⊢ … = ∑ i ∈ range M, (((if i = n + t then d i else 0) + if 0 < t ∧ t ≤ n then if i = n - t then d i else 0 else 0) - if n ≤ t then if i = t - n then d i else 0 else 0) / nr t ^ 2
  exact sum_congr rfl fun r _ => by clear k; /-> r : ℕ;  x✝ : r ∈ range M  ⊢ … = (((if r = n + t then d r else 0) + if 0 < t ∧ t ≤ n then if r = n - t then d r else 0 else 0) - if n ≤ t then if r = t - n then d r else 0 else 0) / nr t ^ 2 -/ split_ifs <;> first | omega | ring
theorem sp_cs0 {t N M} (h : N + M ≤ t) (c d : ℕ → ℝ) : ∫ z, sp N c z * (cs t z * sp M d z) ∂μz = 0 := by
  rw [sp_cs, sum_eq_zero fun n hn => by rw [mem_range] at hn; split_ifs <;> first | omega | ring]; /-> ⊢ 0 / nr t ^ 2 / 2 = 0 -/ simp
end Be
end
end

-- Module Rad
def Rad.Facts : Prop :=
  (((0 : ℝ) < (Numerics.«mu0»)) ∧ (((0 : ℝ) < (Numerics.«dlt»)) ∧ (((0 : ℝ) < (Numerics.«eH»)) ∧ (((0 : ℝ) < (Numerics.«eta»)) ∧ (((0 : ℕ) < (Numerics.«rN»)) ∧ (((0 : ℕ) < (Numerics.«rS»)) ∧ (((Numerics.«rG» (0 : ℕ)) = (0 : ℝ)) ∧ (((Numerics.«rG» (Numerics.«rN»)) = (0 : ℝ)) … (the rest restates the numerics in Lean)
section
noncomputable section
namespace Be
open Finset QM Real Numerics
set_option maxHeartbeats 600000

def GN (t : ℝ) : ℝ := ∑ j ∈ range nJ, |nC j| * exp (-|nA j| * t)
theorem GN_nonneg (t) : 0 ≤ GN t := by unfold GN; /-> ⊢ 0 ≤ ∑ j ∈ range nJ, |nC j| * rexp (-|nA j| * t) -/ positivity
theorem exp_anti {a s t : ℝ} (ha : 0 ≤ a) (h : s ≤ t) : exp (-a * t) ≤ exp (-a * s) := exp_le_exp.2 (by nlinarith)
theorem GN_anti : Antitone GN := fun _ _ h => sum_le_sum fun _ _ => mul_le_mul_of_nonneg_left (exp_anti (abs_nonneg _) h) (abs_nonneg _)
theorem minorant_bg {a r : ℝ} {n : ℕ} (c : ℝ) (ha : 0 ≤ a) : Minorant r n (fun x => c * exp (-a * x ^ 2)) (bgF c a n) := by
  unfold bgF; by_cases h : a = 0
  · intro _ _ _ _ _ _ _ _; simp [h, sum_range_succ']
  · simp only [if_neg h]; exact minorant_gaussian c ha
variable (F : Rad.Facts)
include F
theorem radA {r : ℝ} (hr : 0 < r) : 4 * (1 / r - softCoulomb mu0 r) ≤ eH * (1 / r ^ 2) + 4 * GN (r ^ 2) := by
  obtain ⟨⟨-, -, e, -, n, -, g0, g1, -⟩, h, -⟩ := F
  --> e : 0 < eH;  n : 0 < rN;  g0 : rG 0 = 0;  g1 : rG rN = 0
  --> h : ∀ i < rN, 0 ≤ PA (rG i) (rG (i + 1)) 0 + ∑ k ∈ range 8, min 0 (PA (rG i) (rG (i + 1)) (k + 1))
  have := (((minorant_poles (eH / 4) (-1) (.inl (by positivity))).add (minorant_soft 1 mu0)).add
    (.sum (J := nJ) fun j _ => minorant_bg |nC j| (abs_nonneg (nA j)))).le (g := rG) h n g0.ge hr (g0 ▸ hr.le) (.inl g1)
  --> this : 0 ≤ eH / 4 / r ^ 2 + -1 / r + 1 * softCoulomb mu0 r + ∑ j ∈ range nJ, |nC j| * rexp (-|nA j| * r ^ 2)
  unfold GN; /-> ⊢ 4 * (1 / r - softCoulomb mu0 r) ≤ eH * (1 / r ^ 2) + 4 * ∑ j ∈ range nJ, |nC j| * rexp (-|nA j| * r ^ 2) -/ linear_combination 4 * this
theorem radB {r : ℝ} (hr : 0 ≤ r) (h9 : r ≤ 9) : GN (r ^ 2) * r ≤ 1.04 := by
  obtain ⟨⟨-, -, e, -, -, n, g0, -, g1⟩, -, h, -⟩ := F
  --> e : 0 < eH;  n : 0 < rS;  g0 : rG 0 = 0;  g1 : 9 ≤ rG rS
  --> h : ∀ i < rS, 0 ≤ PB (rG i) (rG (i + 1)) 0 + ∑ k ∈ range 8, min 0 (PB (rG i) (rG (i + 1)) (k + 1))
  rcases hr.eq_or_lt with rfl | hr
  --> hr : 0 ≤ 0;  h9 : 0 ≤ 9  ⊢ GN (0 ^ 2) * 0 ≤ 1.04
  · norm_num
  --> hr : 0 < r
  have := ((minorant_poles 0 1.04 (by norm_num)).add
    (.sum (J := nJ) fun j _ => minorant_gaussian (-|nC j|) (abs_nonneg (nA j)))).le (g := rG) h n g0.ge hr (g0 ▸ hr.le) (.inr (h9.trans g1))
  --> this : 0 ≤ 0 / r ^ 2 + 1.04 / r + ∑ j ∈ range nJ, -|nC j| * rexp (-|nA j| * r ^ 2)
  simp only [neg_mul |nC _|, sum_neg_distrib, zero_div] at this
  --> this : 0 ≤ 0 + 1.04 / r + -∑ x ∈ range nJ, |nC x| * rexp (-|nA x| * r ^ 2)
  rw [← le_div_iff₀ hr, GN]; /-> ⊢ ∑ j ∈ range nJ, |nC j| * rexp (-|nA j| * r ^ 2) ≤ 1.04 / r -/ linarith
theorem radS {r : ℝ} (hr : 0 < r) : 1 ≤ (1 / r - softCoulomb mu0 r + dlt) * (∑ l ∈ range sJ, sC l * exp (-|sA l| * r ^ 2) - eta) := by
  obtain ⟨⟨-, -, e, -, n, -, g0, g1, -⟩, -, -, h, k, -⟩ := F
  --> e : 0 < eH;  n : 0 < rN;  g0 : rG 0 = 0;  g1 : rG rN = 0
  --> h : ∀ i < rN, -dlt ≤ PC (rG i) (rG (i + 1)) 0 + ∑ k ∈ range 8, min 0 (PC (rG i) (rG (i + 1)) (k + 1))
  --> k : ∀ i < rN, 1 ≤ PD (rG i) (rG (i + 1)) 0 + ∑ k ∈ range 8, min 0 (PD (rG i) (rG (i + 1)) (k + 1))
  have a := (((minorant_poles 0 1 (by norm_num)).add (minorant_soft (-1) mu0)).add
    (.sum (J := gJ) fun j _ => minorant_gaussian (-|gC j|) (abs_nonneg (gA j)))).le (g := rG) h n g0.ge hr (g0 ▸ hr.le) (.inl g1)
  --> a : -dlt ≤ 0 / r ^ 2 + 1 / r + -1 * softCoulomb mu0 r + ∑ j ∈ range gJ, -|gC j| * rexp (-|gA j| * r ^ 2)
  have b := (Minorant.sum (J := gJ) fun j _ => (Minorant.sum (J := sJ) fun l _ => minorant_bg (|gC j| * sC l) (add_nonneg (abs_nonneg (gA j)) (abs_nonneg (sA l)))).add
    (minorant_gaussian (-eta * |gC j|) (abs_nonneg (gA j)))).le (g := rG) k n g0.ge hr (g0 ▸ hr.le) (.inl g1)
  --> b : 1 ≤ ∑ j ∈ range gJ, (∑ j_1 ∈ range sJ, |gC j| * sC j_1 * rexp (-(|gA j| + |sA j_1|) * r ^ 2) + -eta * |gC j| * rexp (-|gA j| * r ^ 2))
  have c : 1 ≤ (∑ j ∈ range gJ, |gC j| * exp (-|gA j| * r ^ 2)) * (∑ l ∈ range sJ, sC l * exp (-|sA l| * r ^ 2) - eta) := b.trans_eq (by
    --> ⊢ ∑ j ∈ range gJ, (∑ j_1 ∈ range sJ, |gC j| * sC j_1 * rexp (-(|gA j| + |sA j_1|) * r ^ 2) + -eta * |gC j| * rexp (-|gA j| * r ^ 2)) = (∑ j ∈ range gJ, |gC j| * rexp (-|gA j| * r ^ 2)) * …
    rw [sum_mul]; refine sum_congr rfl fun j _ => ?_
    --> j : ℕ;  x✝ : j ∈ range gJ  ⊢ … + … = |gC j| * rexp (-|gA j| * r ^ 2) * …
    rw [mul_sub, mul_sum, sub_eq_add_neg]; congr 1
    --> ⊢ … = ∑ i ∈ range sJ, |gC j| * rexp (-|gA j| * r ^ 2) * (sC i * rexp (-|sA i| * r ^ 2))
    · exact sum_congr rfl fun l _ => by rw [neg_add, add_mul, exp_add]; /-> l : ℕ;  x✝ : l ∈ range sJ  ⊢ |gC j| * sC l * (rexp (-|gA j| * r ^ 2) * rexp (-|sA l| * r ^ 2)) = |gC j| * rexp (-|gA j| * r ^ 2) * (sC l * rexp (-|sA l| * r ^ 2)) -/ ring
    --> ⊢ -eta * |gC j| * rexp (-|gA j| * r ^ 2) = -(|gC j| * rexp (-|gA j| * r ^ 2) * eta)
    · ring)
  simp only [neg_mul |gC _|, sum_neg_distrib, zero_div] at a
  --> a : -dlt ≤ 0 + 1 / r + -1 * softCoulomb mu0 r + -∑ x ∈ range gJ, |gC x| * rexp (-|gA x| * r ^ 2)
  exact c.trans (mul_le_mul_of_nonneg_right (by linarith) (pos_of_mul_pos_right (one_pos.trans_le c) (by positivity)).le)

theorem taper {t : ℝ} (ht : t ∈ Set.Icc 0 π) : 0 ≤ tp nQ tq t * sin t ∧ tp nQ tq t * sin t ≤ 1 ∧ tp nQ tq t * sin t ≤ 9 * sin t := by
  obtain ⟨-, -, -, -, -, n, h, -⟩ := F
  --> n : 0 < nT
  --> h : ∀ i < 2 * nT, 0 ≤ min (qT i) (qT (i + 1)) - qE ∧ max (qT i) (qT (i + 1)) + qE ≤ 9 ∧ max (sin (π * ↑i / ↑(2 * nT))) (sin (π * ↑(i + 1) / ↑(2 * nT))) * (max (qT i) (qT (i + 1)) + qE) ≤ 1
  obtain ⟨i, hi, m⟩ := umesh (show 0 < 2 * nT by omega) ht
  --> i : ℕ;  hi : i < 2 * nT;  m : t ∈ Set.Icc (π * ↑i / ↑(2 * nT)) (π * ↑(i + 1) / ↑(2 * nT))
  obtain ⟨h1, h2, h3⟩ := h i hi
  --> h1 : 0 ≤ min (qT i) (qT (i + 1)) - qE;  h2 : max (qT i) (qT (i + 1)) + qE ≤ 9
  --> h3 : max (sin (π * ↑i / ↑(2 * nT))) (sin (π * ↑(i + 1) / ↑(2 * nT))) * (max (qT i) (qT (i + 1)) + qE) ≤ 1
  have l := tp_lo nQ tq m; have u := tp_hi nQ tq m
  --> l : min (tp nQ tq (π * ↑i / ↑(2 * nT))) (tp nQ tq (π * ↑(i + 1) / ↑(2 * nT))) - c2 nQ tq * (π * ↑(i + 1) / ↑(2 * nT) - π * ↑i / ↑(2 * nT)) ^ 2 / 8 ≤ tp nQ tq t
  --> u : tp nQ tq t ≤ max (tp nQ tq (π * ↑i / ↑(2 * nT))) (tp nQ tq (π * ↑(i + 1) / ↑(2 * nT))) + c2 nQ tq * (π * ↑(i + 1) / ↑(2 * nT) - π * ↑i / ↑(2 * nT)) ^ 2 / 8
  rw [show π * (i + 1 : ℕ) / (2 * nT : ℕ) - π * i / (2 * nT : ℕ) = π / (2 * nT : ℕ) by push_cast; ring] at l u
  --> l : … - c2 nQ tq * (π / ↑(2 * nT)) ^ 2 / 8 ≤ tp nQ tq t
  --> u : tp nQ tq t ≤ … + c2 nQ tq * (π / ↑(2 * nT)) ^ 2 / 8
  have s0 := sin_nonneg_of_mem_Icc ht
  --> s0 : 0 ≤ sin t
  have q0 : 0 ≤ tp nQ tq t := h1.trans l
  have s1 : sin t ≤ max (sin (π * i / (2 * nT : ℕ))) (sin (π * (i + 1 : ℕ) / (2 * nT : ℕ))) := by
    have mo {a b : ℕ} (h : a ≤ b) : π * a / (2 * nT : ℕ) ≤ π * b / (2 * nT : ℕ) := by gcongr
    have e1 : π * nT / (2 * nT : ℕ) = π / 2 := by clear * - n; push_cast; /-> ⊢ π * ↑nT / (2 * ↑nT) = π / 2 -/ field_simp
    have e2 : π * (2 * nT : ℕ) / (2 * nT : ℕ) = π := by clear * - n; field_simp
    rcases lt_or_ge i nT with k | k
    --> k : i < nT
    · exact le_max_of_le_right (sin_le_sin_of_le_of_le_pi_div_two (by linarith [ht.1, pi_pos]) (e1 ▸ mo k) m.2)
    --> k : nT ≤ i
    · refine le_max_of_le_left ?_
      --> ⊢ sin t ≤ sin (π * ↑i / ↑(2 * nT))
      rw [← sin_pi_sub t, ← sin_pi_sub (_ / _)]
      --> ⊢ sin (π - t) ≤ sin (π - π * ↑i / ↑(2 * nT))
      exact sin_le_sin_of_le_of_le_pi_div_two (by linarith [ht.2, pi_pos]) (by linarith [mo k]) (by linarith [m.1])
  exact ⟨mul_nonneg q0 s0, (mul_comm _ _).trans_le ((mul_le_mul s1 u q0 (s0.trans s1)).trans h3), mul_le_mul_of_nonneg_right (u.trans h2) s0⟩

def Sm (m : ℕ) (t : ℝ) : ℝ := ∑ l ∈ range sJ, sM m l * exp (-|sA l| * (LZ / π * t) ^ 2)
omit F in theorem ws_pos (j) : 0 < ws j := lt_max_of_lt_right (by norm_num)
theorem pcheck (hs : ∀ l < sJ, sC l ≤ 0 ∨ sA l = 0) (m : ℕ) {t : ℝ} (ht : t ∈ Set.Icc 0 π) :
    -eP ≤ tp nd (kc m) t ∧ (t * tp nd (kc m) t ≤ 1 ∨ tp nd (kc m) t ≤ eP) ∧ (tp nd (kc m) t - eP + dlt) * Sm m t ≤ 1 := by
  obtain ⟨-, -, -, -, -, -, -, ⟨n, e0, e1⟩, h1, h2, h3, h4, -⟩ := F
  --> n : 0 < pN;  e0 : 0 ≤ eP;  e1 : 4.5 ≤ dlt - 3 * eP;  h1 : ∀ m < m2, pC m * pS m = pN
  --> h2 : ∀ m < m2, ∀ i < pC m, 0 ≤ slackP m (i * pS m) ((i + 1) * pS m)
  --> h3 : ∑ d ∈ range nd, ∑ j ∈ range wJ, |wW j d| * tau m2 j ≤ eP / 2
  --> h4 : (dlt - eP / 2) * ∑ l ∈ range sJ, max (sC l) 0 ≤ 1
  have fin {a A s S : ℝ} (a0 : 0 ≤ a) (h : a ≤ A) (k : s ≤ S) (l : A * S ≤ 1) : a * s ≤ 1 := by
    clear * - a0 h k l; rcases le_total 0 S with p | p <;> nlinarith
  rcases lt_or_ge m m2 with hm | hm
  --> hm : m < m2
  · obtain ⟨i, hi, c⟩ := exists_mesh_cell (x := t) (fun i => pT (i * pS m)) (m := pC m) (Nat.pos_of_mul_pos_right (h1 m hm ▸ n))
      (by simpa [h1 m hm, pT, n.ne'] using ht)
    --> i : ℕ;  hi : i < pC m;  c : t ∈ Set.Icc (pT (i * pS m)) (pT ((i + 1) * pS m))
    have l := tp_lo nd (kc m) c; have u := tp_hi nd (kc m) c
    --> l : min (tp nd (kc m) (pT (i * pS m))) (tp nd (kc m) (pT ((i + 1) * pS m))) - c2 nd (kc m) * (pT ((i + 1) * pS m) - pT (i * pS m)) ^ 2 / 8 ≤ tp nd (kc m) t
    --> u : tp nd (kc m) t ≤ max (tp nd (kc m) (pT (i * pS m))) (tp nd (kc m) (pT ((i + 1) * pS m))) + c2 nd (kc m) * (pT ((i + 1) * pS m) - pT (i * pS m)) ^ 2 / 8
    have := h2 m hm i hi
    --> this : 0 ≤ slackP m (i * pS m) ((i + 1) * pS m)
    simp only [slackP, le_min_iff, sub_nonneg, show ∀ a, ∑ d ∈ range nd, kc m d * cosT a d = tp nd (kc m) (pT a) from fun _ => rfl, show kE m = c2 nd (kc m) from rfl] at this
    obtain ⟨p, q, r⟩ := this
    --> p : 0 ≤ min (tp nd (kc m) (pT (i * pS m))) (tp nd (kc m) (pT ((i + 1) * pS m))) - c2 nd (kc m) * (pT ((i + 1) * pS m) - pT (i * pS m)) ^ 2 / 8 + eP
    --> q : pT ((i + 1) * pS m) * (max (tp nd (kc m) (pT (i * pS m))) (tp nd (kc m) (pT ((i + 1) * pS m))) + c2 nd (kc m) * (pT ((i + 1) * pS m) - pT (i * pS m)) ^ 2 / 8) ≤ 1
    --> r : (max (tp nd (kc m) (pT (i * pS m))) (tp nd (kc m) (pT ((i + 1) * pS m))) + c2 nd (kc m) * (pT ((i + 1) * pS m) - pT (i * pS m)) ^ 2 / 8 - eP + dlt) * ∑ l ∈ range sJ, sM m l * expT ((i + 1) * pS m) l ≤ 1
    refine ⟨by linarith, .inl (fin ht.1 c.2 u q), fin (by linarith) (by linarith) (sum_le_sum fun l hl => ?_) r⟩
    --> l : ℕ;  hl : l ∈ range sJ
    --> ⊢ sM m l * rexp (-|sA l| * (LZ / π * t) ^ 2) ≤ sM m l * expT ((i + 1) * pS m) l
    rcases hs l (mem_range.1 hl) with k | k
    --> k : sC l ≤ 0
    · refine mul_le_mul_of_nonpos_left (exp_anti (abs_nonneg _) ?_) (mul_nonpos_of_nonpos_of_nonneg k (by positivity))
      --> ⊢ (LZ / π * t) ^ 2 ≤ (LZ / π * pT ((i + 1) * pS m)) ^ 2
      rw [mul_pow, mul_pow]; gcongr; /-> ⊢ 0 ≤ t -/ exacts [ht.1, c.2]
    --> k : sA l = 0
    · simp [expT, k]
  --> hm : m2 ≤ m
  · have a := abs_le.1 ((tp_abs nd (kc m) t).trans (le_trans (sum_le_sum fun d _ => (abs_sum_le_sum_abs _ _).trans (sum_le_sum fun j _ => by
      --> d : ℕ;  x✝¹ : d ∈ range nd;  j : ℕ;  x✝ : j ∈ range wJ  ⊢ |wW j d * tau m j| ≤ |wW j d| * tau m2 j
      have := ws_pos j
      --> this : 0 < ws j
      rw [abs_mul, abs_of_nonneg (a := tau m j) (by unfold tau; positivity)]; unfold tau; gcongr; simp [this.le])) h3))
    --> a : -(eP / 2) ≤ tp nd (kc m) t ∧ tp nd (kc m) t ≤ eP / 2
    refine ⟨by linarith, .inr (by linarith), fin (by linarith) (by linarith) (sum_le_sum fun l _ => ?_) h4⟩
    --> l : ℕ;  x✝ : l ∈ range sJ  ⊢ sM m l * rexp (-|sA l| * (LZ / π * t) ^ 2) ≤ max (sC l) 0
    rw [sM, mul_assoc]
    --> ⊢ sC l * (1 / (1 + 2 * (|sA l| / 750)) ^ (m + 1) * rexp (-|sA l| * (LZ / π * t) ^ 2)) ≤ max (sC l) 0
    refine (mul_le_mul_of_nonneg_right (le_max_left _ 0) (by positivity)).trans (mul_le_of_le_one_right (le_max_right _ _) (mul_le_one₀ ?_ (by positivity) ?_))
    --> ⊢ 1 / (1 + 2 * (|sA l| / 750)) ^ (m + 1) ≤ 1
    · exact div_le_one_of_le₀ (one_le_pow₀ (le_add_of_nonneg_right (by positivity))) (by positivity)
    --> ⊢ rexp (-|sA l| * (LZ / π * t) ^ 2) ≤ 1
    · simp; /-> ⊢ 0 ≤ |sA l| * (LZ / π * t) ^ 2 -/ positivity

def XF (d : ℕ) (z : ℝ) : ℝ := tp nQ tq (th z) * (sn 1 z * sn d z)
def WI : Inter := ⟨wJ, nd, ws, wW, XF, dlt - 2 * eP⟩
def sK (l : ℕ) (z : ℝ × ℝ) : ℝ := sC l * exp (-|sA l| * (z.1 - z.2) ^ 2)
omit F in theorem XF_cp (d) : CP (nQ + (1 + d)) (XF d) := (CP.tp _ _).mul (CP.trig _ _).2
omit F in theorem sK_bd (l) : Bd (sK l) := (Bd.const _).mul ⟨by fun_prop, 1, fun z => by simp; /-> ⊢ 0 ≤ |sA l| * (z.1 - z.2) ^ 2 -/ positivity⟩
theorem pair_ok (hs : ∀ l < sJ, sC l ≤ 0 ∨ sA l = 0) (hp : eP ≤ 1) (m : ℕ) (z) (hz : z ∈ Iz ×ˢ Iz) :
    0 ≤ ps (WI.J + 1) WI.a WI.κ m z ∧ ps (WI.J + 1) WI.a WI.κ m z * ps sJ (fun l => |sA l| / 750) sK m z ≤ 1 := by
  have ⟨_, e0, e1⟩ := F.2.2.2.2.2.2.2.1
  --> left✝ : 0 < pN;  e0 : 0 ≤ eP;  e1 : 4.5 ≤ dlt - 3 * eP
  have a := th_mem hz.1; have b := th_mem hz.2
  --> a : th z.1 ∈ Set.Icc 0 π;  b : th z.2 ∈ Set.Icc 0 π
  have E : ps (WI.J + 1) WI.a WI.κ m z = dlt - 2 * eP + (tp nQ tq (th z.1) * sin (th z.1)) * (tp nQ tq (th z.2) * sin (th z.2)) *
      (tp nd (kc m) |th z.1 - th z.2| - tp nd (kc m) (th z.1 + th z.2)) := by
    rw [ps, sum_range_succ', add_comm]; congr 1
    --> ⊢ WI.κ 0 z * (1 / (1 + 2 * WI.a 0) ^ (m + 1)) = dlt - 2 * eP
    · simp [Inter.a, Inter.κ, WI]
    --> ⊢ ∑ k ∈ range WI.J, WI.κ (k + 1) z * (1 / (1 + 2 * WI.a (k + 1)) ^ (m + 1)) = …
    simp only [Inter.a, Inter.κ, WI, sum_mul (range nd)]
    --> ⊢ ∑ k ∈ range wJ, ∑ i ∈ range nd, wW k i / ws k * (XF i z.1 * XF i z.2) * (1 / (1 + 2 * (1 / ws k)) ^ (m + 1)) = …
    rw [sum_comm, tp.eq_1 nd, tp.eq_1 nd, ← sum_sub_distrib, mul_sum]; refine sum_congr rfl fun d _ => ?_
    --> d : ℕ;  x✝ : d ∈ range nd
    --> ⊢ ∑ x ∈ range wJ, wW x d / ws x * (XF d z.1 * XF d z.2) * (1 / (1 + 2 * (1 / ws x)) ^ (m + 1)) = … * (kc m d * cos (↑d * |th z.1 - th z.2|) - kc m d * cos (↑d * (th z.1 + th z.2)))
    rw [← mul_sub, kc, sum_mul, mul_sum]; refine sum_congr rfl fun j _ => ?_
    --> j : ℕ;  x✝ : j ∈ range wJ
    --> ⊢ wW j d / ws j * (XF d z.1 * XF d z.2) * (1 / (1 + 2 * (1 / ws j)) ^ (m + 1)) = … * (wW j d * tau m j * (cos (↑d * |th z.1 - th z.2|) - cos (↑d * (th z.1 + th z.2))))
    rw [show cos (d * |th z.1 - th z.2|) = cos (d * (th z.1 - th z.2)) by rw [← cos_abs (d * (_ - _)), abs_mul, Nat.abs_cast]]
    --> ⊢ … = … * (wW j d * tau m j * (cos (↑d * (th z.1 - th z.2)) - cos (↑d * (th z.1 + th z.2))))
    simp only [XF, sn, tau, mul_sub (d : ℝ), mul_add (d : ℝ), cos_add, cos_sub, Nat.cast_one, one_mul]; /-> ⊢ wW j d / ws j * (tp nQ tq (th z.1) * (sin (th z.1) * sin (↑d * th z.1)) * (tp nQ tq (th z.2) * (sin (th z.2) * sin (↑d * th z.2)))) * … = … * (wW j d * (1 / (1 + 2 * (1 / ws j)) ^ (m + 1) / ws j / 2) * (cos (↑d * th z.1) * cos (↑d * th z.2) + sin (↑d * th z.1) * sin (↑d * th z.2) - (cos (↑d * th z.1) * cos (↑d * th z.2) - sin (↑d * th z.1) * sin (↑d * th z.2)))) -/ ring
  have E2 : ps sJ (fun l => |sA l| / 750) sK m z = Sm m |th z.1 - th z.2| := sum_congr rfl fun l _ => by
    --> l : ℕ;  x✝ : l ∈ range sJ
    --> ⊢ sK l z * (1 / (1 + 2 * (fun l => |sA l| / 750) l) ^ (m + 1)) = sM m l * rexp (-|sA l| * (LZ / π * |th z.1 - th z.2|) ^ 2)
    rw [mul_pow, sq_abs, ← mul_pow, show LZ / π * (th z.1 - th z.2) = z.1 - z.2 by simp only [th, LZ, Lz]; clear * -; field, sK, sM]; /-> ⊢ sC l * rexp (-|sA l| * (z.1 - z.2) ^ 2) * … = sC l * (1 / (1 + 2 * (|sA l| / 750)) ^ (m + 1)) * rexp (-|sA l| * (z.1 - z.2) ^ 2) -/ ring
  obtain ⟨k1, -, k2⟩ := pcheck F hs m (t := |th z.1 - th z.2|) ⟨abs_nonneg _, abs_le.2 ⟨by linarith [a.1, b.2], by linarith [a.2, b.1]⟩⟩
  --> k1 : -eP ≤ tp nd (kc m) |th z.1 - th z.2|
  --> k2 : (tp nd (kc m) |th z.1 - th z.2| - eP + dlt) * Sm m |th z.1 - th z.2| ≤ 1
  obtain ⟨a0, a1, a2⟩ := taper F a
  --> a0 : 0 ≤ tp nQ tq (th z.1) * sin (th z.1);  a1 : tp nQ tq (th z.1) * sin (th z.1) ≤ 1
  --> a2 : tp nQ tq (th z.1) * sin (th z.1) ≤ 9 * sin (th z.1)
  obtain ⟨b0, b1, b2⟩ := taper F b
  --> b0 : 0 ≤ tp nQ tq (th z.2) * sin (th z.2);  b1 : tp nQ tq (th z.2) * sin (th z.2) ≤ 1
  --> b2 : tp nQ tq (th z.2) * sin (th z.2) ≤ 9 * sin (th z.2)
  obtain ⟨t, ht, e, le⟩ : ∃ t ∈ Set.Icc 0 π, tp nd (kc m) (th z.1 + th z.2) = tp nd (kc m) t ∧ sin (th z.1) + sin (th z.2) ≤ t := by
    rcases le_total (th z.1 + th z.2) π with h | h
    --> h : th z.1 + th z.2 ≤ π
    · exact ⟨_, ⟨add_nonneg a.1 b.1, h⟩, rfl, add_le_add (sin_le a.1) (sin_le b.1)⟩
    --> h : π ≤ th z.1 + th z.2
    · refine ⟨2 * π - (th z.1 + th z.2), ⟨by linarith [a.2, b.2], by linarith⟩, by simp only [tp, mul_sub, cos_nat_mul_two_pi_sub], ?_⟩
      --> ⊢ sin (th z.1) + sin (th z.2) ≤ 2 * π - (th z.1 + th z.2)
      have := add_le_add (sin_le (sub_nonneg.2 a.2)) (sin_le (sub_nonneg.2 b.2))
      --> this : sin (π - th z.1) + sin (π - th z.2) ≤ π - th z.1 + (π - th z.2)
      rw [sin_pi_sub, sin_pi_sub] at this; /-> this : sin (th z.1) + sin (th z.2) ≤ π - th z.1 + (π - th z.2) -/ linarith
  obtain ⟨k3, k4, -⟩ := pcheck F hs m ht
  --> k3 : -eP ≤ tp nd (kc m) t;  k4 : t * tp nd (kc m) t ≤ 1 ∨ tp nd (kc m) t ≤ eP
  rw [E, E2, e]
  --> ⊢ 0 ≤ dlt - 2 * eP + tp nQ tq (th z.1) * sin (th z.1) * (tp nQ tq (th z.2) * sin (th z.2)) * (tp nd (kc m) |th z.1 - th z.2| - tp nd (kc m) t) ∧ (dlt - 2 * eP + tp nQ tq (th z.1) * sin (th z.1) * (tp nQ tq (th z.2) * sin (th z.2)) * (tp nd (kc m) |th z.1 - th z.2| - tp nd (kc m) t)) * Sm m |th z.1 - th z.2| ≤ 1
  generalize tp nQ tq (th z.1) * sin (th z.1) = x at *; generalize tp nQ tq (th z.2) * sin (th z.2) = y at *
  --> x : ℝ;  a0 : 0 ≤ x;  a1 : x ≤ 1;  a2 : x ≤ 9 * sin (th z.1);  y : ℝ;  b0 : 0 ≤ y;  b1 : y ≤ 1
  --> b2 : y ≤ 9 * sin (th z.2);  E : ps (WI.J + 1) WI.a WI.κ m z = dlt - 2 * eP + x * y * …
  --> ⊢ 0 ≤ dlt - 2 * eP + x * y * … ∧ (dlt - 2 * eP + x * y * …) * Sm m |th z.1 - th z.2| ≤ 1
  generalize tp nd (kc m) t = q at *; generalize tp nd (kc m) |th z.1 - th z.2| = p at *; generalize Sm m |th z.1 - th z.2| = S at *
  --> q : ℝ;  e : tp nd (kc m) (th z.1 + th z.2) = q;  k3 : -eP ≤ q;  k4 : t * q ≤ 1 ∨ q ≤ eP;  p : ℝ
  --> k1 : -eP ≤ p
  --> E : ps (WI.J + 1) WI.a WI.κ m z = dlt - 2 * eP + x * y * (p - tp nd (kc m) (th z.1 + th z.2));  S : ℝ
  --> E2 : ps sJ (fun l => |sA l| / 750) sK m z = S;  k2 : (p - eP + dlt) * S ≤ 1
  --> ⊢ 0 ≤ dlt - 2 * eP + x * y * (p - q) ∧ (dlt - 2 * eP + x * y * (p - q)) * S ≤ 1
  have c0 := mul_nonneg a0 b0
  --> c0 : 0 ≤ x * y
  have c1 := mul_le_one₀ a1 b0 b1
  --> c1 : x * y ≤ 1
  have c2 : x * y ≤ 4.5 * t := by linarith [mul_le_of_le_one_right a0 b1, mul_le_of_le_one_left b0 a1]
  generalize x * y = c at *
  --> c : ℝ;  E : ps (WI.J + 1) WI.a WI.κ m z = dlt - 2 * eP + c * (p - tp nd (kc m) (th z.1 + th z.2))
  --> c0 : 0 ≤ c;  c1 : c ≤ 1;  c2 : c ≤ 4.5 * t
  --> ⊢ 0 ≤ dlt - 2 * eP + c * (p - q) ∧ (dlt - 2 * eP + c * (p - q)) * S ≤ 1
  clear * - c0 c1 c2 k1 k2 k3 k4 e0 e1 hp
  have c3 : c * q ≤ 4.5 := by rcases le_total 0 q with h | h <;> rcases k4 with k | k <;> nlinarith
  have c4 : 0 ≤ dlt - 2 * eP + c * (p - q) := by nlinarith
  have c5 : dlt - 2 * eP + c * (p - q) ≤ p - eP + dlt := by nlinarith
  refine ⟨c4, ?_⟩
  --> ⊢ (dlt - 2 * eP + c * (p - q)) * S ≤ 1
  rcases le_total 0 S with h | h
  --> h : 0 ≤ S
  · exact (mul_le_mul_of_nonneg_right c5 h).trans k2
  --> h : S ≤ 0
  · exact (mul_nonpos_of_nonneg_of_nonpos c4 h).trans zero_le_one
end Be
end
end

-- Module Frn
def Frn.Facts : Prop :=
  ((((Numerics.«nz») + ((Numerics.«nQ») + (Numerics.«nd»))) ≤ (Numerics.«nb»)) ∧ (((Numerics.«nb») ≤ (Numerics.«ng»)) ∧ ((((2 : ℕ) * ((Numerics.«nQ») + (Numerics.«nd»))) < (Numerics.«ng»)) ∧ (((Numerics.«m0») ≤ (Numerics.«m1»)) ∧ (((0 : ℕ) < (Numerics.«nS»)) ∧ (((0 : ℕ) < … (the rest restates the numerics in Lean)
section
noncomputable section
namespace Be
open Finset QM Real Numerics
set_option maxHeartbeats 600000

def hatF (b : ℕ) (x : ℝ) : ℝ := ∑ i ∈ range nX, (Set.Ico (xD i) (xD (i + 1))).indicator
  (fun x => ((if b = i then 1 else 0) * (xD (i + 1) - x) + (if b = i + 1 then 1 else 0) * (x - xD i)) / (xD (i + 1) - xD i)) x
@[reducible] def WF : Fr := { toInter := WI, na := na, nB := nB, nl := nl, m0 := m0, nz := nz, nb := nb, g := hF 0, f := hF 1, U := fun b a t => uD a t b, θ := thD, rl := fun l => |rlD l|, Vb := vN, σ := sgD, hat := hatF }
theorem WI_nd : WI.nd = nd := rfl
theorem WI_X : WI.X = XF := rfl
theorem XF_deg {d} (h : d < nd) : CP (nQ + nd) (XF d) := (XF_cp d).mono (by omega)
theorem xG_eq (z d) : xG z d = XF d (gz ng z) := by simp only [XF, sn, Nat.cast_one, one_mul]; /-> ⊢ xG z d = tp nQ tq (th (gz ng z)) * (sin (th (gz ng z)) * sin (↑d * th (gz ng z))) -/ rfl
theorem ezG_eq (k z) : ezG k z = ez k (gz ng z) := rfl
theorem abs_sum_le {n : ℕ} {f : ℕ → ℝ} {c : ℝ} (h : ∀ i < n, |f i| ≤ c) : |∑ i ∈ range n, f i| ≤ n * c := …  -- left out, as it's much like another proof
theorem abs_mul_le {a b c d : ℝ} (h : |a| ≤ c) (k : |b| ≤ d) : |a * b| ≤ c * d := norm_mul_le_of_le (a₁ := a) (a₂ := b) h k

variable (F : Frn.Facts)
include F
theorem hat_cases (x : ℝ) : (∃ i < nX, x ∈ Set.Ico (xD i) (xD (i + 1)) ∧ ∀ b, hatF b x =
    ((if b = i then 1 else 0) * (xD (i + 1) - x) + (if b = i + 1 then 1 else 0) * (x - xD i)) / (xD (i + 1) - xD i)) ∨ (0 < x → xD nX ≤ x) ∧ ∀ b, hatF b x = 0 := by
  by_cases h : ∃ i < nX, x ∈ Set.Ico (xD i) (xD (i + 1))
  --> h : ∃ i < nX, x ∈ Set.Ico (xD i) (xD (i + 1))
  · obtain ⟨i, hi, a⟩ := h
    --> i : ℕ;  hi : i < nX;  a : x ∈ Set.Ico (xD i) (xD (i + 1))
    refine .inl ⟨i, hi, a, fun b => ?_⟩
    --> b : ℕ
    --> ⊢ hatF b x = ((if b = i then 1 else 0) * (xD (i + 1) - x) + (if b = i + 1 then 1 else 0) * (x - xD i)) / (xD (i + 1) - xD i)
    rw [hatF, sum_eq_single_of_mem i (mem_range.2 hi), Set.indicator_of_mem a]
    --> ⊢ ∀ b_1 ∈ range nX, b_1 ≠ i → (Set.Ico (xD b_1) (xD (b_1 + 1))).indicator (fun x => ((if b = b_1 then 1 else 0) * (xD (b_1 + 1) - x) + (if b = b_1 + 1 then 1 else 0) * (x - xD b_1)) / (xD (b_1 + 1) - xD b_1)) x = 0
    exact fun j hj e => Set.indicator_of_notMem (fun b => e (cell_unique (fun i h => (F.2.1 i h).le) (mem_range.1 hj) hi b a)) _
  --> h : ¬∃ i < nX, x ∈ Set.Ico (xD i) (xD (i + 1))
  · exact .inr ⟨fun p => not_lt.1 fun q => h (cell_exists (F.1.2.2.2.2.2.2 ▸ p.le) q), fun b => sum_eq_zero fun i hi => Set.indicator_of_notMem (fun k => h ⟨i, mem_range.1 hi, k⟩) _⟩
theorem hat_mem (b x) : 0 ≤ hatF b x ∧ hatF b x ≤ 1 := by
  rcases hat_cases F x with ⟨i, -, ⟨p, q⟩, e⟩ | ⟨-, e⟩ <;> rw [e]
  --> i : ℕ
  --> e : ∀ (b : ℕ), hatF b x = ((if b = i then 1 else 0) * (xD (i + 1) - x) + (if b = i + 1 then 1 else 0) * (x - xD i)) / (xD (i + 1) - xD i)
  --> p : xD i ≤ x;  q : x < xD (i + 1)
  --> ⊢ 0 ≤ ((if b = i then 1 else 0) * (xD (i + 1) - x) + (if b = i + 1 then 1 else 0) * (x - xD i)) / (xD (i + 1) - xD i) ∧ ((if b = i then 1 else 0) * (xD (i + 1) - x) + (if b = i + 1 then 1 else 0) * (x - xD i)) / (xD (i + 1) - xD i) ≤ 1
  · rw [div_le_one (by linarith), le_div_iff₀ (by linarith)]; /-> ⊢ 0 * (xD (i + 1) - xD i) ≤ … + … ∧ … + … ≤ xD (i + 1) - xD i -/ split_ifs <;> constructor <;> linarith
  --> e : ∀ (b : ℕ), hatF b x = 0  ⊢ 0 ≤ 0 ∧ 0 ≤ 1
  · simp

theorem WF_ok : WF.OK := by
  have ⟨⟨z1, z2, z3, z4, z5, z6, z7⟩, inc, h1, h2, h3, h4, h5, h6, _⟩ := F
  --> z1 : nz + (nQ + nd) ≤ nb;  z2 : nb ≤ ng;  z3 : 2 * (nQ + nd) < ng;  z4 : m0 ≤ m1;  z5 : 0 < nS
  --> z6 : 0 < wJ;  z7 : xD 0 = 0;  inc : ∀ i < nX, xD i < xD (i + 1)
  --> h1 : ∀ i < nX, ∀ d < nd, ∀ t < nS, 0 ≤ min (vgap i d (xs i t)) (vgap i d (xs i (t + 1))) - max 0 (∑ j ∈ range wJ, max (wW j d * ws j ^ 2 * rexp (-ws j * xs i t)) (wW j d * ws j ^ 2 * rexp (-ws j * xs i (t + 1)))) * (xs i (t + 1) - xs i t) ^ 2 / 8
  --> h2 : ∀ j < wJ - 1, ws 0 ≤ ws (j + 1)
  --> h3 : ∀ d < nd, 0 ≤ ∑ j ∈ range (wJ - 1), min 0 (wW (j + 1) d * rexp (-(ws (j + 1) - ws 0) * xD nX)) + wW 0 d
  --> h4 : ∀ a < na, 0 ≤ thD a ∧ thD a ≤ 1
  --> h5 : ∀ a < na, thD a = 0 ∨ ∀ k < nz, hD 0 a m0 k = 0 ∧ hD 1 a m0 k = 0
  --> h6 : ∀ b < nB, psd (nd + na) fun i j => (if i = j then if i < nd then vN b i / 2 else 1 / 4 else 0) - ∑ a ∈ range na, uP b i a * uP b j a
  have sm (i x) (c : ℕ → ℝ) : ∑ b ∈ range nB, ((if b = i then 1 else 0) * (xD (i + 1) - x) + (if b = i + 1 then 1 else 0) * (x - xD i)) / (xD (i + 1) - xD i) * c b =
      ((if i < nB then c i else 0) * (xD (i + 1) - x) + (if i + 1 < nB then c (i + 1) else 0) * (x - xD i)) / (xD (i + 1) - xD i) := by
    simp only [div_mul_eq_mul_div, ← sum_div, add_mul, sum_add_distrib, ite_mul, zero_mul, one_mul, sum_ite_eq', mem_range, mul_comm (c _)]
  refine ⟨ws_pos, fun _ => abs_nonneg _, h4, fun b => ⟨by change Measurable (hatF b); unfold hatF; /-> b : ℕ  ⊢ Measurable fun x => ∑ i ∈ range nX, (Set.Ico (xD i) (xD (i + 1))).indicator (fun x => ((if b = i then 1 else 0) * (xD (i + 1) - x) + (if b = i + 1 then 1 else 0) * (x - xD i)) / (xD (i + 1) - xD i)) x -/ exact Finset.measurable_sum _ fun i _ => .indicator (by fun_prop) measurableSet_Ico,
    1, fun x _ => (abs_of_nonneg (hat_mem F b x).1).trans_le (hat_mem F b x).2⟩, fun b x => (hat_mem F b x).1, fun x _ => ?_, fun x hx d hd => ?_, h6,
    fun a m hm => ?_, fun a ha => (h5 a ha).imp id fun h k => ?_, fun a m k hk => ?_, show nz ≤ nb by omega, fun d hd => (XF_deg hd).mono (show _ ≤ nb - nz by omega)⟩
  --> x : ℝ;  x✝ : x > 0  ⊢ ∑ b ∈ range WF.nB, WF.hat b x ≤ 1
  · rcases hat_cases F x with ⟨i, -, ⟨p, q⟩, e⟩ | ⟨-, e⟩ <;> simp only [e]
    --> i : ℕ
    --> e : ∀ (b : ℕ), hatF b x = ((if b = i then 1 else 0) * (xD (i + 1) - x) + (if b = i + 1 then 1 else 0) * (x - xD i)) / (xD (i + 1) - xD i)
    --> p : xD i ≤ x;  q : x < xD (i + 1)
    --> ⊢ ∑ x_1 ∈ range nB, ((if x_1 = i then 1 else 0) * (xD (i + 1) - x) + (if x_1 = i + 1 then 1 else 0) * (x - xD i)) / (xD (i + 1) - xD i) ≤ 1
    · have := sm i x fun _ => 1
      --> this : ∑ b ∈ range nB, ((if b = i then 1 else 0) * (xD (i + 1) - x) + (if b = i + 1 then 1 else 0) * (x - xD i)) / (xD (i + 1) - xD i) * 1 = ((if i < nB then 1 else 0) * (xD (i + 1) - x) + (if i + 1 < nB then 1 else 0) * (x - xD i)) / (xD (i + 1) - xD i)
      simp only [mul_one] at this; rw [this, div_le_one (by linarith)]; /-> this : ∑ x_1 ∈ range nB, ((if x_1 = i then 1 else 0) * (xD (i + 1) - x) + (if x_1 = i + 1 then 1 else 0) * (x - xD i)) / (xD (i + 1) - xD i) = …  ⊢ (if i < nB then 1 else 0) * (xD (i + 1) - x) + (if i + 1 < nB then 1 else 0) * (x - xD i) ≤ xD (i + 1) - xD i -/ split_ifs <;> linarith
    --> e : ∀ (b : ℕ), hatF b x = 0  ⊢ ∑ x ∈ range nB, 0 ≤ 1
    · simp
  --> x : ℝ;  hx : x > 0;  d : ℕ;  hd : d < WF.nd
  --> ⊢ 0 ≤ WF.v d x ∧ ∑ b ∈ range WF.nB, WF.hat b x * WF.Vb b d ≤ WF.v d x
  · rcases hat_cases F x with ⟨i, hi, ⟨p, q⟩, e⟩ | ⟨p, e⟩ <;> simp only [e]
    --> i : ℕ;  hi : i < nX
    --> e : ∀ (b : ℕ), hatF b x = ((if b = i then 1 else 0) * (xD (i + 1) - x) + (if b = i + 1 then 1 else 0) * (x - xD i)) / (xD (i + 1) - xD i)
    --> p : xD i ≤ x;  q : x < xD (i + 1)
    --> ⊢ 0 ≤ WF.v d x ∧ ∑ x_1 ∈ range nB, ((if x_1 = i then 1 else 0) * (xD (i + 1) - x) + (if x_1 = i + 1 then 1 else 0) * (x - xD i)) / (xD (i + 1) - xD i) * vN x_1 d ≤ WF.v d x
    · obtain ⟨t, ht, c⟩ := exists_mesh_cell (x := x) (xs i) z5 (by simp [xs, z5.ne', p, q.le])
      --> t : ℕ;  ht : t < nS;  c : x ∈ Set.Icc (xs i t) (xs i (t + 1))
      have : 0 ≤ vgap i d x := (h1 i hi d hd t ht).trans (min_ends_sub_le (f := vgap i d)
        (f' := fun x => ∑ j ∈ range wJ, wW j d * (exp (-ws j * x) * (-ws j * 1)) - (vN i d * -1 + vN (i + 1) d * 1) / (xD (i + 1) - xD i))
        (f'' := fun x => ∑ j ∈ range wJ, wW j d * (exp (-ws j * x) * (-ws j * 1) * (-ws j * 1))) (fun y hy => ⟨
          (HasDerivAt.fun_sum fun j _ => ((hasDerivAt_id' y).const_mul _).exp.const_mul _).fun_sub
            (((((hasDerivAt_id' y).const_sub _).const_mul _).fun_add (((hasDerivAt_id' y).sub_const _).const_mul _)).div_const _),
          (HasDerivAt.fun_sum fun j _ => (((hasDerivAt_id' y).const_mul _).exp.mul_const _).const_mul _).sub_const _, le_max_of_le_right <| sum_le_sum fun j _ => by
            --> y : ℝ;  hy : y ∈ Set.Icc (xs i t) (xs i (t + 1));  j : ℕ;  x✝ : j ∈ range wJ
            --> ⊢ wW j d * (rexp (-ws j * y) * (-ws j * 1) * (-ws j * 1)) ≤ max (wW j d * ws j ^ 2 * rexp (-ws j * xs i t)) (wW j d * ws j ^ 2 * rexp (-ws j * xs i (t + 1)))
            rw [show wW j d * (exp (-ws j * y) * (-ws j * 1) * (-ws j * 1)) = wW j d * ws j ^ 2 * exp (-ws j * y) by ring]
            --> ⊢ wW j d * ws j ^ 2 * rexp (-ws j * y) ≤ …
            rcases le_total 0 (wW j d * ws j ^ 2) with k | k
            --> k : 0 ≤ wW j d * ws j ^ 2
            · exact le_max_of_le_left (mul_le_mul_of_nonneg_left (exp_anti (ws_pos j).le hy.1) k)
            --> k : wW j d * ws j ^ 2 ≤ 0
            · exact le_max_of_le_right (mul_le_mul_of_nonpos_left (exp_anti (ws_pos j).le hy.2) k)⟩) (le_max_left _ _) c)
      have v0 (b) : 0 ≤ vN b d := by unfold vN; /-> ⊢ 0 ≤ if b < nB then |vD b d| else 0 -/ positivity
      have l0 : 0 ≤ lin i d x := div_nonneg (add_nonneg (mul_nonneg (v0 _) (by linarith)) (mul_nonneg (v0 _) (by linarith))) (by linarith)
      rw [vgap, sub_nonneg] at this
      --> this : lin i d x ≤ ∑ j ∈ range wJ, wW j d * rexp (-ws j * x)
      rw [sm]; simp only [show ∀ b, (if b < nB then vN b d else 0) = vN b d from fun b => by simp +contextual [vN]]
      --> ⊢ 0 ≤ WF.v d x ∧ (vN i d * (xD (i + 1) - x) + vN (i + 1) d * (x - xD i)) / (xD (i + 1) - xD i) ≤ WF.v d x
      exact ⟨l0.trans this, this⟩
    --> p : 0 < x → xD nX ≤ x;  e : ∀ (b : ℕ), hatF b x = 0
    --> ⊢ 0 ≤ WF.v d x ∧ ∑ x ∈ range nB, 0 * vN x d ≤ WF.v d x
    · simp only [zero_mul, sum_const_zero, and_self]
      --> ⊢ 0 ≤ WF.v d x
      change 0 ≤ ∑ j ∈ range wJ, wW j d * exp (-ws j * x)
      rw [← Nat.sub_add_cancel z6, sum_range_succ']
      --> ⊢ 0 ≤ ∑ k ∈ range (wJ - Nat.succ 0), wW (k + 1) d * rexp (-ws (k + 1) * x) + wW 0 d * rexp (-ws 0 * x)
      refine (mul_nonneg (h3 d hd) (exp_pos (-ws 0 * x)).le).trans ?_
      --> ⊢ (∑ j ∈ range (wJ - 1), min 0 (wW (j + 1) d * rexp (-(ws (j + 1) - ws 0) * xD nX)) + wW 0 d) * rexp (-ws 0 * x) ≤ …
      rw [add_mul, sum_mul]; gcongr ∑ j ∈ _, ?_ + _ with j hj
      --> j : ℕ;  hj : j ∈ range (wJ - 1)  ⊢ … * rexp (-ws 0 * x) ≤ wW (j + 1) d * rexp (-ws (j + 1) * x)
      grw [Mesh.min_le _ (exp_pos _).le (exp_anti (sub_nonneg.2 (h2 j (mem_range.1 hj))) (p hx))]
      --> ⊢ wW (j + 1) d * rexp (-(ws (j + 1) - ws 0) * x) * rexp (-ws 0 * x) ≤ wW (j + 1) d * rexp (-ws (j + 1) * x)
      rw [mul_assoc, ← exp_add]; /-> ⊢ wW (j + 1) d * rexp (-(ws (j + 1) - ws 0) * x + -ws 0 * x) ≤ wW (j + 1) d * rexp (-ws (j + 1) * x) -/ exact le_of_eq (by congr 2; /-> ⊢ -(ws (j + 1) - ws 0) * x + -ws 0 * x = -ws (j + 1) * x -/ ring)
  --> a m : ℕ;  hm : m ≥ WF.m0  ⊢ WF.g a m = WF.g a WF.m0 ∧ WF.f a m = WF.f a WF.m0
  · constructor <;> ext <;> simp [hF, show m0 ≤ m from hm]
  --> a : ℕ;  ha : a < WF.na;  h : ∀ k < nz, hD 0 a m0 k = 0 ∧ hD 1 a m0 k = 0;  k : ℕ
  --> ⊢ WF.g a WF.m0 k = 0 ∧ WF.f a WF.m0 k = 0
  · by_cases e : k < nz <;> simp [hF, e, h]
  --> a m k : ℕ;  hk : k ≥ WF.nz  ⊢ WF.g a m k = 0 ∧ WF.f a m k = 0
  · simp [hF, show ¬k < nz from not_lt.2 hk]

theorem hat_mom (c b p : ℕ) : ∫ x in Set.Ioi 0, hatF b x * (x ^ p * exp (-(c + 1 : ℕ) * x)) = hatM c b p := by
  have key (p) : ∃ g : ℝ → ℝ, (∀ i, Gi c i p = g (xD i)) ∧ ∀ x, HasDerivAt g (-(x ^ p * exp (-(c + 1 : ℕ) * x))) x := by
    have D (p x) := (hasDerivAt_pow p x).fun_mul ((hasDerivAt_id' x).const_mul (-(c + 1 : ℕ) : ℝ)).exp
    --> D : ∀ (p : ℕ) (x : ℝ), HasDerivAt (fun i => i ^ p * rexp (-↑(c + 1) * i)) (↑p * x ^ (p - 1) * rexp (-↑(c + 1) * x) + x ^ p * (rexp (-↑(c + 1) * x) * (-↑(c + 1) * 1))) x
    induction p with
    --> ⊢ ∃ g, (∀ (i : ℕ), Gi c i 0 = g (xD i)) ∧ ∀ (x : ℝ), HasDerivAt g (-(x ^ 0 * rexp (-↑(c + 1) * x))) x
    | zero => exact ⟨_, fun i => by rw [Gi, if_pos rfl], fun x => (((D 0 x).add_const 0).div_const (c + 1 : ℕ)).congr_deriv (by push_cast; /-> x : ℝ  ⊢ (0 * x ^ 0 * rexp (-(↑c + 1) * x) + x ^ 0 * (rexp (-(↑c + 1) * x) * (-(↑c + 1) * 1))) / (↑c + 1) = -(x ^ 0 * rexp (-(↑c + 1) * x)) -/ field)⟩
    | succ p ih =>
      --> ih : ∃ g, (∀ (i : ℕ), Gi c i p = g (xD i)) ∧ ∀ (x : ℝ), HasDerivAt g (-(x ^ p * rexp (-↑(c + 1) * x))) x
      --> ⊢ ∃ g, (∀ (i : ℕ), Gi c i (p + 1) = g (xD i)) ∧ ∀ (x : ℝ), HasDerivAt g (-(x ^ (p + 1) * rexp (-↑(c + 1) * x))) x
      obtain ⟨g, e, d⟩ := ih
      --> g : ℝ → ℝ;  e : ∀ (i : ℕ), Gi c i p = g (xD i)
      --> d : ∀ (x : ℝ), HasDerivAt g (-(x ^ p * rexp (-↑(c + 1) * x))) x
      exact ⟨fun x => (x ^ (p + 1) * exp (-(c + 1 : ℕ) * x) + (p + 1 : ℕ) * g x) / (c + 1 : ℕ), fun i => by rw [Gi]; /-> i : ℕ  ⊢ (xD i ^ (p + 1) * rexp (-↑(c + 1) * xD i) + if p + 1 = 0 then 0 else ↑(p + 1) * Gi c i (p + 1 - 1)) / ↑(c + 1) = (fun x => (x ^ (p + 1) * rexp (-↑(c + 1) * x) + ↑(p + 1) * g x) / ↑(c + 1)) (xD i) -/ simp [e],
        fun x => (((D _ x).fun_add ((d x).const_mul _)).div_const _).congr_deriv (by simp; /-> x : ℝ  ⊢ ((↑p + 1) * x ^ p * rexp ((-1 + -↑c) * x) + x ^ (p + 1) * (rexp ((-1 + -↑c) * x) * (-1 + -↑c)) + -((↑p + 1) * (x ^ p * rexp ((-1 + -↑c) * x)))) / (↑c + 1) = -(x ^ (p + 1) * rexp ((-1 + -↑c) * x)) -/ field)⟩
  obtain ⟨g, e, d⟩ := key p
  --> g : ℝ → ℝ;  e : ∀ (i : ℕ), Gi c i p = g (xD i)
  --> d : ∀ (x : ℝ), HasDerivAt g (-(x ^ p * rexp (-↑(c + 1) * x))) x
  obtain ⟨g', e', d'⟩ := key (p + 1)
  --> g' : ℝ → ℝ;  e' : ∀ (i : ℕ), Gi c i (p + 1) = g' (xD i)
  --> d' : ∀ (x : ℝ), HasDerivAt g' (-(x ^ (p + 1) * rexp (-↑(c + 1) * x))) x
  simp only [hatF, sum_mul, ← Set.indicator_mul_left _ _ fun x => x ^ p * exp (-(c + 1 : ℕ) * x)]
  --> ⊢ ∫ (x : ℝ) in Set.Ioi 0, ∑ x_1 ∈ range nX, (Set.Ico (xD x_1) (xD (x_1 + 1))).indicator (fun j => ((if b = x_1 then 1 else 0) * (xD (x_1 + 1) - j) + (if b = x_1 + 1 then 1 else 0) * (j - xD x_1)) / (xD (x_1 + 1) - xD x_1) * (j ^ p * rexp (-↑(c + 1) * j))) x = hatM c b p
  rw [← integral_Ici_eq_integral_Ioi, integral_finsetSum _ fun i _ => ((integrable_indicator_iff measurableSet_Ico).2 (Box.integrable (by fun_prop))).restrict]
  --> ⊢ ∑ i ∈ range nX, ∫ (a : ℝ) in Set.Ici 0, (Set.Ico (xD i) (xD (i + 1))).indicator (fun j => ((if b = i then 1 else 0) * (xD (i + 1) - j) + (if b = i + 1 then 1 else 0) * (j - xD i)) / (xD (i + 1) - xD i) * (j ^ p * rexp (-↑(c + 1) * j))) a = hatM c b p
  refine sum_congr rfl fun i hi => ?_
  --> i : ℕ;  hi : i ∈ range nX
  --> ⊢ … = (((if b = i then xD (i + 1) else 0) - if b = i + 1 then xD i else 0) * (Gi c i p - Gi c (i + 1) p) + ((if b = i + 1 then 1 else 0) - if b = i then 1 else 0) * (Gi c i (p + 1) - Gi c (i + 1) (p + 1))) / (xD (i + 1) - xD i)
  rw [mem_range] at hi
  --> hi : i < nX
  rw [setIntegral_indicator measurableSet_Ico, (Set.inter_eq_right (s := Set.Ici 0) (t := Set.Ico (xD i) (xD (i + 1)))).2 fun x hx => (F.1.2.2.2.2.2.2.ge.trans (mono_of (fun i h => (F.2.1 i h).le) (Nat.zero_le _) hi.le)).trans hx.1,
    Box.integral_Ico (F.2.1 i hi), intervalIntegral.integral_eq_sub_of_hasDerivAt (fun x _ => ((((d x).const_mul (-((if b = i then xD (i + 1) else 0) - if b = i + 1 then xD i else 0))).fun_add
      ((d' x).const_mul (-((if b = i + 1 then 1 else 0) - if b = i then 1 else 0)))).div_const (xD (i + 1) - xD i)).congr_deriv (by split_ifs <;> ring))
      (Continuous.intervalIntegrable (by fun_prop) _ _)]
  simp only [e, e']; ring
theorem aw_eq (m k b) : Aw (hatF b) m k = awT m k b := by
  simp only [Aw, ff, div_pow, mul_pow, sq_sqrt (Nat.cast_nonneg _), ← mul_div_assoc, integral_div, sq (fp _ _ _ _)]
  --> ⊢ (∫ (a : ℝ) in Set.Ioi 0, hatF b a * (fp 1 m k a * fp 1 m k a)) / (↑m.factorial * ↑k.factorial) = awT m k b
  rw [int_fp ((WF_ok F).wt b) one_pos one_pos (add_comm m k), show (1 / 1 + 1 / 1 : ℝ) = (1 + 1 : ℕ) by norm_num]
  --> ⊢ (∑ i ∈ range (k + 1), ∑ j ∈ range (k + 1), cfp 1 m k i * cfp 1 m k j * ∫ (x : ℝ) in Set.Ioi 0, WF.hat b x * (x ^ (m + k - i - j) * rexp (-↑(1 + 1) * x))) / (↑m.factorial * ↑k.factorial) = awT m k b
  simp only [hat_mom F, awT, cfp, cfT, one_pow, div_one]

def FmG (A : Mt) (R : ℕ → ℝ) (m i j : ℕ) : ℝ := ∑ k ∈ range (m0 + 1), (∑ b ∈ range nB, A k b * WF.Zf nz (WF.U b) m k i j + R k * WF.Zr nz m k i j)
theorem fm_eq (m) {i} (hi : i < nb) (j) : FmG (abT m) (arT m) m i j = fmT m i j := by
  have ⟨⟨z1, z2, z3, _⟩, _⟩ := F
  --> z1 : nz + (nQ + nd) ≤ nb;  z2 : nb ≤ ng;  z3 : 2 * (nQ + nd) < ng
  --> right✝¹ : m0 ≤ m1 ∧ 0 < nS ∧ 0 < wJ ∧ xD 0 = 0
  let Rv (e k a) := ∑ t ∈ range (nd + na), (∑ b ∈ range nB, abT m k b * uD a t b) * ∑ l ∈ range nz, WF.A t k m l i * hF e a k l
  have X' (e a) : xiH m e a i = ∑ k ∈ range (m0 + 1), Rv e k a := by
    simp only [Rv, sum_range_add _ nd, sum_add_distrib (s := range (m0 + 1))]
    --> ⊢ xiH m e a i = ∑ x ∈ range (m0 + 1), ∑ x_1 ∈ range nd, (∑ b ∈ range nB, abT m x b * uD a x_1 b) * ∑ l ∈ range nz, WF.A x_1 x m l i * hF e a x l + ∑ x ∈ range (m0 + 1), ∑ x_1 ∈ range na, (∑ b ∈ range nB, abT m x b * uD a (nd + x_1) b) * ∑ l ∈ range nz, WF.A (nd + x_1) x m l i * hF e a x l
    rw [xiH, ite_eq_left_iff.2 fun h => by simp [hT, hF, h]]; congr 1
    --> ⊢ LZ / ↑ng * ∑ z ∈ range ng, ezG i z * xzT m e a z = …
    · have q (k d) (hd : d ∈ range nd) : ∑ l ∈ range nz, WF.A d k m l i * hF e a k l = ∑ z ∈ range ng, LZ / ng * (ezG i z * (xG z d * hG e a z k)) := by
        rw [mem_range] at hd
        --> hd : d < nd
        simp only [Fr.A, WI_nd, WI_X, hd, if_true, mat_symm _ _ i, xG_eq, ← mul_sum]
        --> ⊢ ∑ x ∈ range nz, mat (XF d) i x * hF e a k x = LZ / ↑ng * ∑ i_1 ∈ range ng, ezG i i_1 * (XF d (gz ng i_1) * hG e a i_1 k)
        rw [mat_vec (XF_cp d).bd, ((CP.ez i).mul ((XF_deg hd).mul (CP.fn _ _))).quad (m := ng) (by omega)]; /-> ⊢ Lz / ↑ng * ∑ j ∈ range ng, ez i (gz ng j) * (XF d (gz ng j) * fn nz (hF e a k) (gz ng j)) = … -/ rfl
      simp +contextual only [q]
      --> ⊢ … = ∑ x ∈ range (m0 + 1), ∑ x_1 ∈ range nd, … * ∑ z ∈ range ng, LZ / ↑ng * (ezG i z * (xG z x_1 * hG e a z x))
      simp only [xzT, poT, uG, mul_sum, sum_mul]
      --> ⊢ ∑ x ∈ range ng, ∑ x_1 ∈ range (m0 + 1), ∑ x_2 ∈ range nB, ∑ i_1 ∈ range nd, LZ / ↑ng * (ezG i x * (abT m x_1 x_2 * (uD a i_1 x_2 * xG x i_1) * hG e a x x_1)) = ∑ x ∈ range (m0 + 1), ∑ x_1 ∈ range nd, ∑ x_2 ∈ range ng, ∑ i_1 ∈ range nB, abT m x i_1 * uD a x_1 i_1 * (LZ / ↑ng * (ezG i x_2 * (xG x_2 x_1 * hG e a x_2 x)))
      rw [sum_comm]; refine sum_congr rfl fun k _ => ?_
      --> k : ℕ;  x✝ : k ∈ range (m0 + 1)
      --> ⊢ ∑ x ∈ range ng, ∑ x_1 ∈ range nB, ∑ i_1 ∈ range nd, LZ / ↑ng * (ezG i x * (abT m k x_1 * (uD a i_1 x_1 * xG x i_1) * hG e a x k)) = ∑ x ∈ range nd, ∑ x_1 ∈ range ng, ∑ i_1 ∈ range nB, abT m k i_1 * uD a x i_1 * (LZ / ↑ng * (ezG i x_1 * (xG x_1 x * hG e a x_1 k)))
      rw [sum_rot (range nd)]
      --> ⊢ … = ∑ j ∈ range ng, ∑ k_1 ∈ range nB, ∑ i_1 ∈ range nd, abT m k k_1 * uD a i_1 k_1 * (LZ / ↑ng * (ezG i j * (xG j i_1 * hG e a j k)))
      exact sum_congr rfl fun _ _ => sum_congr rfl fun _ _ => sum_congr rfl fun _ _ => by ring
    --> ⊢ ∑ c ∈ range na, (ccT m e a c 0 * hT m i c 1 + ccT m e a c 1 * hT m i c 0) = …
    · rw [sum_comm]; refine sum_congr rfl fun c _ => ?_
      --> c : ℕ;  x✝ : c ∈ range na
      --> ⊢ ccT m e a c 0 * hT m i c 1 + ccT m e a c 1 * hT m i c 0 = ∑ x ∈ range (m0 + 1), (∑ b ∈ range nB, abT m x b * uD a (nd + c) b) * ∑ l ∈ range nz, WF.A (nd + c) x m l i * hF e a x l
      rw [ccT, ccT, sum_mul, sum_mul, ← sum_add_distrib]; refine sum_congr rfl fun k _ => ?_
      --> k : ℕ;  x✝ : k ∈ range (m0 + 1)
      --> ⊢ ubT m a c k * hH e 0 a c k * hT m i c 1 + ubT m a c k * hH e 1 a c k * hT m i c 0 = (∑ b ∈ range nB, abT m k b * uD a (nd + c) b) * ∑ l ∈ range nz, WF.A (nd + c) k m l i * hF e a k l
      rw [mul_assoc, mul_assoc, ← mul_add, hH, hH, sum_mul, sum_mul, ← sum_add_distrib]
      --> ⊢ ubT m a c k * ∑ x ∈ range nz, (hF 0 c k x * hF e a k x * hT m i c 1 + hF 1 c k x * hF e a k x * hT m i c 0) = …
      refine congrArg _ (sum_congr rfl fun l _ => ?_)
      --> l : ℕ;  x✝ : l ∈ range nz
      --> ⊢ hF 0 c k l * hF e a k l * hT m i c 1 + hF 1 c k l * hF e a k l * hT m i c 0 = WF.A (nd + c) k m l i * hF e a k l
      simp [Fr.A, WI_nd, hT]; /-> ⊢ hF 0 c k l * hF e a k l * hF 1 c m i + hF 1 c k l * hF e a k l * hF 0 c m i = (hF 0 c k l * hF 1 c m i + hF 1 c k l * hF 0 c m i) * hF e a k l -/ ring
  have X (e) (he : e < 2) (a) (ha : a ∈ range na) : xiT m e a i = ∑ k ∈ range (m0 + 1), Rv e k a := by
    obtain ⟨-, -, -, -, -, -, -, -, -, -, -, ⟨n2, q⟩, sh, su, -⟩ := F
    --> n2 : na = nH + nH;  q : ∀ k < nQ, tq k = (-1) ^ k * tq k
    --> sh : ∀ e < 2, ∀ a < nH, ∀ m < m0 + 1, ∀ k < nz, hD e (nH + a) m k = (-1) ^ k * hD e a m k
    --> su : ∀ a < nH, ∀ b < nB, (∀ d < nd, uD (nH + a) d b = (-1) ^ (d + 1) * uD a d b) ∧ ∀ c < nH, uD (nH + a) (nd + (nH + c)) b = uD a (nd + c) b ∧ uD (nH + a) (nd + c) b = uD a (nd + (nH + c)) b
    rw [xiT]; split_ifs with h
    --> h : a < nH  ⊢ xiH m e a i = ∑ k ∈ range (m0 + 1), Rv e k a
    · exact X' e a
    --> h : ¬a < nH  ⊢ (-1) ^ i * xiH m e (a - nH) i = ∑ k ∈ range (m0 + 1), Rv e k a
    obtain ⟨a, rfl⟩ := Nat.exists_eq_add_of_le (not_lt.1 h)
    --> ha : nH + a ∈ range na;  h : ¬nH + a < nH
    --> ⊢ (-1) ^ i * xiH m e (nH + a - nH) i = ∑ k ∈ range (m0 + 1), Rv e k (nH + a)
    replace ha : a < nH := by rw [mem_range] at ha; /-> ha : nH + a < na -/ omega
    rw [Nat.add_sub_cancel_left, X', mul_sum]; refine sum_congr rfl fun k _ => ?_
    --> k : ℕ;  x✝ : k ∈ range (m0 + 1)  ⊢ (-1) ^ i * Rv e k a = Rv e k (nH + a)
    have hs (e) (he : e < 2) {a} (ha : a < nH) (m l) : hF e (nH + a) m l = (-1) ^ l * hF e a m l := by
      unfold hF; split_ifs with h; /-> h : l < nz  ⊢ hD e (nH + a) (min m m0) l = (-1) ^ l * hD e a (min m m0) l -/ exacts [sh e he a ha _ (by omega) l h, (mul_zero _).symm]
    have par (d l) : mat (XF d) l i = (-1) ^ (d + 1) * (-1) ^ l * (-1) ^ i * mat (XF d) l i := by
      have t (z) : th (-z) = π - th z := by simp only [th, hz, Lz]; /-> ⊢ π / 4.375 * (-z - -2.1875) = π - π / 4.375 * (z - -2.1875) -/ ring
      have c (k : ℕ) (x) : cos (k * (π - x)) = (-1) ^ k * cos (k * x) := by rw [mul_sub, cos_nat_mul_pi_sub]
      have p (x) : tp nQ tq (π - x) = tp nQ tq x := sum_congr rfl fun k hk => by rw [c]; /-> x✝ : k✝ ∈ range (m0 + 1);  x : ℝ;  hk : k ∈ range nQ  ⊢ tq k * ((-1) ^ k * cos (↑k * x)) = tq k * cos (↑k * x) -/ linear_combination -cos (k * x) * q k (mem_range.1 hk)
      rw [mat, ← integral_const_mul, μz, Iz, Box.integral_Ico hz_lt, Box.integral_Ico hz_lt]
      --> ⊢ ∫ (x : ℝ) in -hz..hz, ez l x * (XF d x * ez i x) = ∫ (x : ℝ) in -hz..hz, … * (ez l x * (XF d x * ez i x))
      nth_rw 2 [← neg_neg hz]; rw [← intervalIntegral.integral_comp_neg]; congr 1; ext z
      --> z : ℝ
      --> ⊢ ez l (-z) * (XF d (-z) * ez i (-z)) = (-1) ^ (d + 1) * (-1) ^ l * (-1) ^ i * (ez l z * (XF d z * ez i z))
      simp only [ez, cs, XF, sn, t, c, p]; simp only [mul_sub, sin_nat_mul_pi_sub]; /-> ⊢ nr l * ((-1) ^ l * cos (↑l * th z)) * (tp nQ tq (th z) * (-((-1) ^ 1 * sin (↑1 * th z)) * -((-1) ^ d * sin (↑d * th z))) * (nr i * ((-1) ^ i * cos (↑i * th z)))) = … * (nr l * cos (↑l * th z) * (tp nQ tq (th z) * (sin (↑1 * th z) * sin (↑d * th z)) * (nr i * cos (↑i * th z)))) -/ ring
    have sq (l : ℕ) := neg_one_pow_eq_or ℝ l
    --> sq : ∀ (l : ℕ), (-1) ^ l = 1 ∨ (-1) ^ l = -1
    simp only [Rv]; rw [n2, sum_range_add, sum_range_add, sum_range_add, sum_range_add, mul_add, mul_add, add_comm (_ * ∑ x ∈ range nH, _)]
    simp only [mul_sum _ _ ((-1 : ℝ) ^ i)]
    refine congrArg₂ _ (sum_congr rfl fun d hd => ?_) (congrArg₂ _ (sum_congr rfl fun d hd => ?_) (sum_congr rfl fun d hd => ?_)) <;>
      rw [mem_range] at hd <;> rw [sum_mul_sum, sum_mul_sum] <;> simp only [mul_sum] <;> refine sum_congr rfl fun b hb => sum_congr rfl fun l _ => ?_ <;>
      have u := su a ha b (mem_range.1 hb)
    --> d : ℕ;  hd : d < nd;  b : ℕ;  hb : b ∈ range nB;  l : ℕ;  x✝ : l ∈ range nz
    --> u : (∀ d < nd, uD (nH + a) d b = (-1) ^ (d + 1) * uD a d b) ∧ ∀ c < nH, uD (nH + a) (nd + (nH + c)) b = uD a (nd + c) b ∧ uD (nH + a) (nd + c) b = uD a (nd + (nH + c)) b
    --> ⊢ (-1) ^ i * (abT m k b * uD a d b * (WF.A d k m l i * hF e a k l)) = abT m k b * uD (nH + a) d b * (WF.A d k m l i * hF e (nH + a) k l)
    · simp only [u.1 d hd, hs e he ha, Fr.A, WI_nd, WI_X, hd, if_true]
      --> ⊢ (-1) ^ i * (abT m k b * uD a d b * (mat (XF d) l i * hF e a k l)) = abT m k b * ((-1) ^ (d + 1) * uD a d b) * (mat (XF d) l i * ((-1) ^ l * hF e a k l))
      nth_rw 1 [par]; /-> ⊢ (-1) ^ i * (abT m k b * uD a d b * ((-1) ^ (d + 1) * (-1) ^ l * (-1) ^ i * mat (XF d) l i * hF e a k l)) = … -/ rcases sq i with h | h <;> rw [h] <;> ring
    --> d : ℕ;  hd : d < nH;  b : ℕ;  hb : b ∈ range nB;  l : ℕ;  x✝ : l ∈ range nz
    --> u : (∀ d < nd, uD (nH + a) d b = (-1) ^ (d + 1) * uD a d b) ∧ ∀ c < nH, uD (nH + a) (nd + (nH + c)) b = uD a (nd + c) b ∧ uD (nH + a) (nd + c) b = uD a (nd + (nH + c)) b
    --> ⊢ (-1) ^ i * (abT m k b * uD a (nd + (nH + d)) b * (WF.A (nd + (nH + d)) k m l i * hF e a k l)) = abT m k b * uD (nH + a) (nd + d) b * (WF.A (nd + d) k m l i * hF e (nH + a) k l)
    all_goals
      simp only [u.2 d hd, hs e he ha, Fr.A, WI_nd, add_lt_iff_neg_left, not_lt_zero, if_false, Nat.add_sub_cancel_left, hs 0 two_pos hd, hs 1 one_lt_two hd]
      rcases sq i with h | h <;> rcases sq l with k | k <;> rw [h, k] <;> ring
  have Z (k) : ∑ b ∈ range nB, abT m k b * WF.Zf nz (WF.U b) m k i j = ∑ a ∈ range na, (Rv 0 k a * hF 1 a m j - Rv 1 k a * hF 0 a m j) := by
    simp only [Fr.Zf, WI_nd, mul_sum (range na), mul_sum (range (nd + na))]; rw [sum_rot]
    --> ⊢ ∑ j_1 ∈ range na, ∑ k_1 ∈ range (nd + na), ∑ i_1 ∈ range nB, abT m k i_1 * (uD j_1 k_1 i_1 * ∑ k_2 ∈ range nz, WF.A k_1 k m k_2 i * WF.P j_1 k m k_2 j) = …
    refine sum_congr rfl fun a _ => ?_
    --> a : ℕ;  x✝ : a ∈ range na
    --> ⊢ ∑ k_1 ∈ range (nd + na), ∑ i_1 ∈ range nB, abT m k i_1 * (uD a k_1 i_1 * ∑ k_2 ∈ range nz, WF.A k_1 k m k_2 i * WF.P a k m k_2 j) = Rv 0 k a * hF 1 a m j - Rv 1 k a * hF 0 a m j
    simp only [Rv, sum_mul, ← sum_sub_distrib]
    --> ⊢ … = ∑ x ∈ range (nd + na), ∑ x_1 ∈ range nB, ((abT m k x_1 * uD a x x_1 * ∑ l ∈ range nz, WF.A x k m l i * hF 0 a k l) * hF 1 a m j - (abT m k x_1 * uD a x x_1 * ∑ l ∈ range nz, WF.A x k m l i * hF 1 a k l) * hF 0 a m j)
    refine sum_congr rfl fun t _ => sum_congr rfl fun b _ => ?_
    --> t : ℕ;  x✝¹ : t ∈ range (nd + na);  b : ℕ;  x✝ : b ∈ range nB
    --> ⊢ abT m k b * (uD a t b * ∑ k_1 ∈ range nz, WF.A t k m k_1 i * WF.P a k m k_1 j) = (abT m k b * uD a t b * ∑ l ∈ range nz, WF.A t k m l i * hF 0 a k l) * hF 1 a m j - (abT m k b * uD a t b * ∑ l ∈ range nz, WF.A t k m l i * hF 1 a k l) * hF 0 a m j
    simp only [mul_sum, sum_mul, ← sum_sub_distrib]
    --> ⊢ ∑ i_1 ∈ range nz, abT m k b * (uD a t b * (WF.A t k m i_1 i * WF.P a k m i_1 j)) = ∑ x ∈ range nz, (abT m k b * uD a t b * (WF.A t k m x i * hF 0 a k x) * hF 1 a m j - abT m k b * uD a t b * (WF.A t k m x i * hF 1 a k x) * hF 0 a m j)
    exact sum_congr rfl fun l _ => by simp only [Fr.P]; /-> l : ℕ;  x✝ : l ∈ range nz  ⊢ abT m k b * (uD a t b * (WF.A t k m l i * (hF 0 a k l * hF 1 a m j - hF 1 a k l * hF 0 a m j))) = abT m k b * uD a t b * (WF.A t k m l i * hF 0 a k l) * hF 1 a m j - abT m k b * uD a t b * (WF.A t k m l i * hF 1 a k l) * hF 0 a m j -/ ring
  rw [fmT, ite_eq_left_iff.2 fun h => by simp [hT, hF, h], FmG]
  --> ⊢ ∑ k ∈ range (m0 + 1), (∑ b ∈ range nB, abT m k b * WF.Zf nz (WF.U b) m k i j + arT m k * WF.Zr nz m k i j) = ∑ a ∈ range na, (yfT m i a * hT m j a 1 + ygT m i a * hT m j a 0)
  simp only [Z]; clear_value Rv
  --> ⊢ ∑ x ∈ range (m0 + 1), (∑ a ∈ range na, (Rv 0 x a * hF 1 a m j - Rv 1 x a * hF 0 a m j) + arT m x * WF.Zr nz m x i j) = …
  simp only [Fr.Zr, mul_sum (range na), ← sum_add_distrib]; rw [sum_comm]
  --> ⊢ ∑ y ∈ range na, ∑ x ∈ range (m0 + 1), (Rv 0 x y * hF 1 y m j - Rv 1 x y * hF 0 y m j + arT m x * ((thD y - 1) * dot nz (hF 0 y x) (hF 0 y x) * (hF 1 y m i * hF 1 y m j) + thD y * dot nz (hF 1 y x) (hF 1 y x) * (hF 0 y m i * hF 0 y m j) - 2 * thD y * dot nz (hF 1 y x) (hF 0 y x) * (hF 1 y m i * hF 0 y m j))) = …
  refine sum_congr rfl fun a ha => ?_
  --> a : ℕ;  ha : a ∈ range na
  --> ⊢ ∑ x ∈ range (m0 + 1), (Rv 0 x a * hF 1 a m j - Rv 1 x a * hF 0 a m j + arT m x * ((thD a - 1) * dot nz (hF 0 a x) (hF 0 a x) * (hF 1 a m i * hF 1 a m j) + thD a * dot nz (hF 1 a x) (hF 1 a x) * (hF 0 a m i * hF 0 a m j) - 2 * thD a * dot nz (hF 1 a x) (hF 0 a x) * (hF 1 a m i * hF 0 a m j))) = yfT m i a * hT m j a 1 + ygT m i a * hT m j a 0
  simp only [yfT, ygT, X 0 two_pos a ha, X 1 one_lt_two a ha, rsT, mul_sum, ← sum_add_distrib, ← sum_sub_distrib, sum_mul]
  --> ⊢ … = ∑ x ∈ range (m0 + 1), ((Rv 0 x a + (thD a - 1) * hT m i a 1 * (arT m x * hH 0 0 a a x)) * hT m j a 1 + (thD a * hT m i a 0 * (arT m x * hH 1 1 a a x) - 2 * thD a * hT m i a 1 * (arT m x * hH 0 1 a a x) - Rv 1 x a) * hT m j a 0)
  exact sum_congr rfl fun k _ => by simp only [hT, hH, dot]; /-> k : ℕ;  x✝ : k ∈ range (m0 + 1)  ⊢ (long) -/ ring

theorem Fm_eq (m) : WF.Fm m = FmG (fun k b => if k < m0 then awT m k b else hatM 0 b 0 - ∑ l ∈ range m0, awT m l b)
    (fun k => if k < m0 then u2T m k else 1 - ∑ l ∈ range m0, u2T m l) m := by
  have a (b) : ∫ x in Set.Ioi 0, hatF b x * exp (-1 * x) = hatM 0 b 0 := by simpa using hat_mom F 0 b 0
  unfold Fr.Fm FmG
  --> ⊢ (fun i j => ∑ k ∈ range (WF.m0 + 1), (∑ b ∈ range WF.nB, Abar (WF.hat b) WF.m0 m k * WF.Zf WF.nz (WF.U b) m k i j + Abar (fun x => 1) WF.m0 m k * WF.Zr WF.nz m k i j)) = fun i j => ∑ k ∈ range (m0 + 1), (∑ b ∈ range nB, … k b * WF.Zf nz (WF.U b) m k i j + … k * WF.Zr nz m k i j)
  simp only [Abar, aw_eq F, a, Aw_one, uu_sq, one_mul, (HI.exp one_pos).2, div_one, u2T]
theorem Fm_low {m i} (hm : m < m1) (hi : i < nb) (j) : WF.Fm m i j = fmT m i j := by
  rw [← fm_eq F m hi, Fm_eq F]; /-> ⊢ FmG (fun k b => if k < m0 then awT m k b else hatM 0 b 0 - ∑ l ∈ range m0, awT m l b) (fun k => if k < m0 then u2T m k else 1 - ∑ l ∈ range m0, u2T m l) m i j = FmG (abT m) (arT m) m i j -/ congr 1 <;> ext <;> simp only [abT, arT, if_pos hm]
theorem Fm_high {m i} (hm : m1 ≤ m) (hi : i < nb) (j) (hX : ∀ d, ∀ z ∈ Iz, |XF d z| ≤ 1) : |WF.Fm m i j - fmT m1 i j| ≤ tailE := by
  have ⟨⟨_, _, _, z4, _⟩, _, _, _, _, h4, _, _, ⟨b0, b1, b2⟩, h7, h8, _⟩ := F
  --> left✝⁸ : nz + (nQ + nd) ≤ nb;  left✝⁷ : nb ≤ ng;  left✝⁶ : 2 * (nQ + nd) < ng;  z4 : m0 ≤ m1
  --> right✝¹ : 0 < nS ∧ 0 < wJ ∧ xD 0 = 0;  left✝⁵ : ∀ i < nX, xD i < xD (i + 1)
  --> left✝⁴ : ∀ i < nX, ∀ d < nd, ∀ t < nS, 0 ≤ min (vgap i d (xs i t)) (vgap i d (xs i (t + 1))) - max 0 (∑ j ∈ range wJ, max (wW j d * ws j ^ 2 * rexp (-ws j * xs i t)) (wW j d * ws j ^ 2 * rexp (-ws j * xs i (t + 1)))) * (xs i (t + 1) - xs i t) ^ 2 / 8
  --> left✝³ : ∀ j < wJ - 1, ws 0 ≤ ws (j + 1)
  --> left✝² : ∀ d < nd, 0 ≤ ∑ j ∈ range (wJ - 1), min 0 (wW (j + 1) d * rexp (-(ws (j + 1) - ws 0) * xD nX)) + wW 0 d
  --> h4 : ∀ a < na, 0 ≤ thD a ∧ thD a ≤ 1
  --> left✝¹ : ∀ a < na, thD a = 0 ∨ ∀ k < nz, hD 0 a m0 k = 0 ∧ hD 1 a m0 k = 0
  --> left✝ : ∀ b < nB, psd (nd + na) fun i j => (if i = j then if i < nd then vN b i / 2 else 1 / 4 else 0) - ∑ a ∈ range na, uP b i a * uP b j a
  --> b0 : 1 ≤ bD 0;  b1 : 1 ≤ bD 1;  b2 : 0 ≤ bD 2
  --> h7 : ∀ e < 2, ∀ a < na, ∀ m < m0 + 1, ∀ k < nz, |hD e a m k| ≤ bD e
  --> h8 : ∀ a < na, ∀ t < nd + na, ∀ b < nB, |uD a t b| ≤ bD 2
  --> right✝ : (na = nH + nH ∧ ∀ k < nQ, tq k = (-1) ^ k * tq k) ∧ (∀ e < 2, ∀ a < nH, ∀ m < m0 + 1, ∀ k < nz, hD e (nH + a) m k = (-1) ^ k * hD e a m k) ∧ (∀ a < nH, ∀ b < nB, (∀ d < nd, uD (nH + a) d b = (-1) ^ (d + 1) * uD a d b) ∧ ∀ c < nH, uD (nH + a) (nd + (nH + c)) b = uD a (nd + c) b ∧ uD (nH + a) (nd + c) b = uD a (nd + (nH + c)) b) ∧ True
  have ok := WF_ok F
  --> ok : WF.OK
  have hb (e) (he : e < 2) {a} (ha : a < na) (m k) : |hF e a m k| ≤ bD e := by
    unfold hF; split_ifs with h
    --> h : k < nz  ⊢ |hD e a (min m m0) k| ≤ bD e
    · exact h7 e he a ha _ (by omega) k h
    --> h : ¬k < nz  ⊢ |0| ≤ bD e
    · interval_cases e <;> simp <;> linarith
  have G {a} := hb 0 two_pos (a := a); have H {a} := hb 1 one_lt_two (a := a)
  --> G : ∀ {a : ℕ}, a < na → ∀ (m k : ℕ), |hF 0 a m k| ≤ bD 0
  --> H : ∀ {a : ℕ}, a < na → ∀ (m k : ℕ), |hF 1 a m k| ≤ bD 1
  have zf (b) (hb : b < nB) (k) : |WF.Zf nz (WF.U b) m0 k i j| ≤ zetaF := by
    have p {a} (ha : a < na) (m k m' k') := add_le_add (abs_mul_le (G ha m k) (H ha m' k')) (abs_mul_le (H ha m k) (G ha m' k'))
    --> p : ∀ {a : ℕ}, a < na → ∀ (m k m' k' : ℕ), |hF 0 a m k * hF 1 a m' k'| + |hF 1 a m k * hF 0 a m' k'| ≤ bD 0 * bD 1 + bD 1 * bD 0
    refine abs_sum_le fun a ha => abs_sum_le fun t ht => abs_mul_le (h8 a ha t ht b hb) (abs_sum_le fun l _ => abs_mul_le ?_ ?_)
    --> a : ℕ;  ha : a < WF.na;  t : ℕ;  ht : t < WF.nd + WF.na;  l : ℕ;  x✝ : l < nz
    --> ⊢ |WF.A t k m0 l i| ≤ 2 * (bD 0 * bD 1)
    · unfold Fr.A; split_ifs with e
      --> e : t < WF.nd  ⊢ |mat (WF.X t) l i| ≤ 2 * (bD 0 * bD 1)
      · have I (k) := ((ez_bd k).mul (ez_bd k)).int
        --> I : ∀ (k : ℕ), Integrable (fun x => ez k x * ez k x) μz
        refine (norm_integral_le_of_norm_le ((I l).add (I i)) (f := fun z => ez l z * (XF t z * ez i z)) (ae_restrict_of_forall_mem measurableSet_Ico fun z hz => ?_)).trans ?_
        --> z : ℝ;  hz : z ∈ Set.Ico (-Be.hz) Be.hz
        --> ⊢ ‖ez l z * (XF t z * ez i z)‖ ≤ ((fun x => ez l x * ez l x) + fun x => ez i x * ez i x) z
        · grw [norm_eq_abs, abs_mul, abs_mul, hX t z hz]
          --> ⊢ |ez l z| * (1 * |ez i z|) ≤ ((fun x => ez l x * ez l x) + fun x => ez i x * ez i x) z
          simp only [Pi.add_apply]; rw [← abs_mul_abs_self (ez l z), ← abs_mul_abs_self (ez i z)]
          --> ⊢ |ez l z| * (1 * |ez i z|) ≤ |ez l z| * |ez l z| + |ez i z| * |ez i z|
          clear * -; nlinarith [sq_nonneg (|ez l z| - |ez i z|), abs_nonneg (ez l z), abs_nonneg (ez i z)]
        --> ⊢ ∫ (x : ℝ), ((fun x => ez l x * ez l x) + fun x => ez i x * ez i x) x ∂μz ≤ 2 * (bD 0 * bD 1)
        · rw [integral_add' (I l) (I i), ez_orth, ez_orth, if_pos rfl, if_pos rfl]; /-> ⊢ 1 + 1 ≤ 2 * (bD 0 * bD 1) -/ linarith [one_le_mul_of_one_le_of_one_le b0 b1]
      --> e : ¬t < WF.nd
      --> ⊢ |WF.g (t - WF.nd) k l * WF.f (t - WF.nd) m0 i + WF.f (t - WF.nd) k l * WF.g (t - WF.nd) m0 i| ≤ 2 * (bD 0 * bD 1)
      · exact (abs_add_le _ _).trans ((p (show t - nd < na by simp only [WI_nd] at *; omega) ..).trans_eq (by ring))
    --> a : ℕ;  ha : a < WF.na;  t : ℕ;  ht : t < WF.nd + WF.na;  l : ℕ;  x✝ : l < nz
    --> ⊢ |WF.P a k m0 l j| ≤ 2 * (bD 0 * bD 1)
    · exact (abs_sub _ _).trans ((p ha ..).trans_eq (by ring))
  have zr (k) : |WF.Zr nz m0 k i j| ≤ zetaR := by
    refine abs_sum_le fun a ha => ?_
    --> a : ℕ;  ha : a < WF.na
    --> ⊢ |(WF.θ a - 1) * dot nz (WF.g a k) (WF.g a k) * (WF.f a m0 i * WF.f a m0 j) + WF.θ a * dot nz (WF.f a k) (WF.f a k) * (WF.g a m0 i * WF.g a m0 j) - 2 * WF.θ a * dot nz (WF.f a k) (WF.g a k) * (WF.f a m0 i * WF.g a m0 j)| ≤ ↑nz * (2 * (bD 0 * bD 1) * (2 * (bD 0 * bD 1)))
    have t := h4 a ha
    --> t : 0 ≤ thD a ∧ thD a ≤ 1
    refine (abs_sub _ _).trans ((add_le_add ((abs_add_le _ _).trans (add_le_add
      (abs_mul_le (abs_mul_le (abs_of_nonpos (sub_nonpos.2 t.2)).le (abs_sum_le fun _ _ => abs_mul_le (G ha ..) (G ha ..))) (abs_mul_le (H ha ..) (H ha ..)))
      (abs_mul_le (abs_mul_le (abs_of_nonneg t.1).le (abs_sum_le fun _ _ => abs_mul_le (H ha ..) (H ha ..))) (abs_mul_le (G ha ..) (G ha ..)))))
      (abs_mul_le (abs_mul_le (abs_of_nonneg (mul_nonneg zero_le_two t.1)).le (abs_sum_le fun _ _ => abs_mul_le (H ha ..) (G ha ..))) (abs_mul_le (H ha ..) (G ha ..)))).trans (by
        --> ⊢ -(thD a - 1) * (↑nz * (bD 0 * bD 0)) * (bD 1 * bD 1) + thD a * (↑nz * (bD 1 * bD 1)) * (bD 0 * bD 0) + 2 * thD a * (↑nz * (bD 1 * bD 0)) * (bD 1 * bD 0) ≤ …
        have p : 0 ≤ nz * bD 0 ^ 2 * bD 1 ^ 2 := by positivity
        linarith [mul_le_mul_of_nonneg_right t.2 p]))
  have u0 (m l) : 0 ≤ u2T m l := by unfold u2T; /-> ⊢ 0 ≤ ↑(m + l).factorial / 2 ^ (m + l + 1) / (↑m.factorial * ↑l.factorial) -/ positivity
  have um (l) (hl : l ∈ range m0) : u2T m l ≤ u2T m1 l := by
    clear * - hm hl z4 u0
    induction m, hm using Nat.le_induction with
    --> ⊢ u2T m1 l ≤ u2T m1 l
    | base => rfl
    | succ n hn ih =>
      --> n : ℕ;  hn : m1 ≤ n;  ih : u2T n l ≤ u2T m1 l  ⊢ u2T (n + 1) l ≤ u2T m1 l
      refine le_trans ?_ ih
      --> ⊢ u2T (n + 1) l ≤ u2T n l
      rw [show u2T (n + 1) l = (n + l + 1 : ℕ) / (2 * (n + 1) : ℕ) * u2T n l by
        simp only [u2T, add_right_comm n 1 l, Nat.factorial_succ, pow_succ]; push_cast; /-> ⊢ (↑n + ↑l + 1) * ↑(n + l).factorial / (2 ^ (n + l) * 2 * 2) / ((↑n + 1) * ↑n.factorial * ↑l.factorial) = (↑n + ↑l + 1) / (2 * (↑n + 1)) * (↑(n + l).factorial / (2 ^ (n + l) * 2) / (↑n.factorial * ↑l.factorial)) -/ field_simp]
      --> ⊢ ↑(n + l + 1) / ↑(2 * (n + 1)) * u2T n l ≤ u2T n l
      exact mul_le_of_le_one_left (u0 _ _) (div_le_one_of_le₀ (by norm_cast; grind) (by positivity))
  have dv (a : ℕ → ℝ) (T : ℝ) (h : ∀ l, 0 ≤ a l ∧ a l ≤ u2T m l) (k) :
      |(if k < m0 then a k else T - ∑ l ∈ range m0, a l) - if k < m0 then 0 else T| ≤ ∑ l ∈ range m0, u2T m1 l := by
    refine le_trans ?_ (sum_le_sum fun l hl => (h l).2.trans (um l hl))
    --> ⊢ |(if k < m0 then a k else T - ∑ l ∈ range m0, a l) - if k < m0 then 0 else T| ≤ ∑ i ∈ range m0, a i
    split_ifs with e
    --> e : k < m0  ⊢ |a k - 0| ≤ ∑ l ∈ range m0, a l
    · rw [sub_zero, abs_of_nonneg (h k).1]; /-> ⊢ a k ≤ ∑ l ∈ range m0, a l -/ exact single_le_sum (fun l _ => (h l).1) (mem_range.2 e)
    --> e : ¬k < m0  ⊢ |T - ∑ l ∈ range m0, a l - T| ≤ ∑ l ∈ range m0, a l
    · rw [sub_sub_cancel_left, abs_neg, abs_of_nonneg (sum_nonneg fun l _ => (h l).1)]
  rw [← fm_eq F m1 hi, Fm_eq F, FmG, FmG, ← sum_sub_distrib]
  --> ⊢ |∑ x ∈ range (m0 + 1), (∑ b ∈ range nB, (if x < m0 then awT m x b else hatM 0 b 0 - ∑ l ∈ range m0, awT m l b) * WF.Zf nz (WF.U b) m x i j + (if x < m0 then u2T m x else 1 - ∑ l ∈ range m0, u2T m l) * WF.Zr nz m x i j - (∑ b ∈ range nB, abT m1 x b * WF.Zf nz (WF.U b) m1 x i j + arT m1 x * WF.Zr nz m1 x i j))| ≤ tailE
  refine abs_sum_le fun k _ => ?_
  --> k : ℕ;  x✝ : k < m0 + 1
  --> ⊢ |∑ b ∈ range nB, (if k < m0 then awT m k b else …) * WF.Zf nz (WF.U b) m k i j + (if k < m0 then u2T m k else 1 - ∑ l ∈ range m0, u2T m l) * WF.Zr nz m k i j - (∑ b ∈ range nB, abT m1 k b * WF.Zf nz (WF.U b) m1 k i j + arT m1 k * WF.Zr nz m1 k i j)| ≤ (∑ l ∈ range m0, u2T m1 l) * (↑nB * zetaF + zetaR)
  simp only [(ok.tie1 z4 _ _ _).1, (ok.tie1 z4 _ 0 _).2, (ok.tie1 (z4.trans hm) _ _ _).1, (ok.tie1 (z4.trans hm) _ 0 _).2, abT, arT, lt_irrefl, if_false]
  --> ⊢ |∑ x ∈ range nB, (if k < m0 then awT m k x else hatM 0 x 0 - ∑ l ∈ range m0, awT m l x) * WF.Zf nz (fun a t => uD a t x) m0 k i j + … * WF.Zr nz m0 k i j - (∑ x ∈ range nB, (if k < m0 then 0 else hatM 0 x 0) * WF.Zf nz (fun a t => uD a t x) m0 k i j + (if k < m0 then 0 else 1) * WF.Zr nz m0 k i j)| ≤ …
  rw [add_sub_add_comm, ← sum_sub_distrib]; simp only [← sub_mul]
  --> ⊢ |∑ x ∈ range nB, (… - if k < m0 then 0 else hatM 0 x 0) * … + (… - if k < m0 then 0 else 1) * WF.Zr nz m0 k i j| ≤ …
  refine (abs_add_le _ _).trans ((add_le_add (abs_sum_le fun b hb => abs_mul_le (dv (awT m · b) _ (fun l => ?_) k) (zf b hb k))
    (abs_mul_le (dv (u2T m) _ (fun l => ⟨u0 _ _, le_rfl⟩) k) (zr k))).trans_eq (by ring))
  --> b : ℕ;  hb : b < nB;  l : ℕ  ⊢ 0 ≤ awT m l b ∧ awT m l b ≤ u2T m l
  rw [← aw_eq F, u2T, ← uu_sq, ← int_ff2]
  --> ⊢ 0 ≤ Aw (hatF b) m l ∧ Aw (hatF b) m l ≤ ∫ (x : ℝ) in Set.Ioi 0, ff x m l ^ 2
  exact ⟨Aw_nonneg (ok.h0 b) _ _, integral_mono ((ok.wt b).int (ff2_int _ _)) (ff2_int _ _) fun x => mul_le_of_le_one_left (sq_nonneg _) (hat_mem F b x).2⟩
omit F in
theorem frC_eq : WF.const = frC := by simp only [Fr.const, sum_product, uu_sq]; /-> ⊢ ∑ x ∈ range m0, ∑ x_1 ∈ range m0, ↑(x + x_1).factorial / 2 ^ (x + x_1 + 1) / (↑x.factorial * ↑x_1.factorial) * WF.cθ nz x x_1 + ∑ d ∈ range WI.nd, WF.EH d * (1 / 2) = frC -/ rfl
end Be
end
end

-- Module Chn
def Chn.Facts : Prop :=
  (((Numerics.«gF» (0 : ℕ)) = (-Numerics.«hZ»)) ∧ (((Numerics.«gF» ((Numerics.«nK») * (Numerics.«rr»))) = Numerics.«hZ») ∧ (((0.06 : ℝ) ≤ ((1 : ℝ) - ((80 : ℝ) * (Numerics.«eH»)))) ∧ (((0 : ℝ) ≤ (Numerics.«dID»)) ∧ (((0 : ℝ) < (Numerics.«epsF» (0 : ℕ) (Numerics.«nb»))) ∧ (((0 … (the rest restates the numerics in Lean)
section
noncomputable section
namespace Be
open Finset QM Real Numerics
set_option maxHeartbeats 600000

@[reducible] def PP : Pot := ⟨nJ, fun j => |nA j| / 750, fun j => stp (nK * rr) gF (kF j), cstD, 1 - 80 * eH, muD, 39 * dlt, dID, nb⟩
theorem dst_nonneg (a b l) : 0 ≤ dst a b l := le_max_left _ _
theorem dst_mono {a b a' b' : ℝ} (h : a' ≤ a) (k : b ≤ b') (l) : dst a' b' l ≤ dst a b l := by unfold dst; /-> ⊢ max 0 (max (a' - znF l) (znF l - b')) ≤ max 0 (max (a - znF l) (znF l - b)) -/ gcongr
theorem dst_le {a b z : ℝ} (h : z ∈ Set.Ico a b) (l) : dst a b l ≤ |z - zn l| :=
  max_le (abs_nonneg _) (max_le (le_abs.2 (.inl (sub_le_sub_right h.1 _))) (le_abs.2 (.inr (by rw [neg_sub]; /-> ⊢ znF l - b ≤ zn l - z -/ exact sub_le_sub_left h.2.le _))))
theorem kap_nonneg (j a b) : 0 ≤ kap j a b := by unfold kap; /-> ⊢ 0 ≤ ∑ l ∈ range 10, 4 * |nC j| * rexp (-|nA j| * dst a b l ^ 2) -/ positivity
theorem kap_mono {a b a' b' : ℝ} (h : a' ≤ a) (k : b ≤ b') (j) : kap j a b ≤ kap j a' b' :=
  sum_le_sum fun l _ => mul_le_mul_of_nonneg_left (exp_anti (abs_nonneg _) (pow_le_pow_left₀ (dst_nonneg ..) (dst_mono h k l) 2)) (by positivity)
theorem coord_le (x : Space) (l) : |x 2 - zn l| ≤ ‖x - Rn l‖ := abs_le_of_sq_le_sq (by rw [dist_Rn]; exact le_add_of_nonneg_left (by positivity)) (norm_nonneg _)
theorem balls (x : Space) : ∑ l ∈ range 10, bl ‖x - Rn l‖ ≤ bx (x 2) := by
  by_cases h : ∃ l ∈ range 10, ‖x - Rn l‖ < 0.13
  --> h : ∃ l ∈ range 10, ‖x - Rn l‖ < 0.13
  · obtain ⟨l, hl, h⟩ := h
    --> l : ℕ;  hl : l ∈ range 10;  h : ‖x - Rn l‖ < 0.13
    have a := abs_lt.1 ((coord_le x l).trans_lt h)
    --> a : -0.13 < x.ofLp 2 - zn l ∧ x.ofLp 2 - zn l < 0.13
    have l9 : (l : ℝ) ≤ 9 := by norm_cast; /-> ⊢ l ≤ 9 -/ grind
    have l0 : (0 : ℝ) ≤ l := by positivity
    rw [zn] at a
    --> a : -0.13 < x.ofLp 2 - (0.28 * ↑l - 1.26) ∧ x.ofLp 2 - (0.28 * ↑l - 1.26) < 0.13
    rw [sum_eq_single_of_mem l hl, bl, if_pos h, bx, Set.indicator_of_mem (by constructor <;> rw [hz] <;> linarith), Pi.one_apply]
    --> ⊢ ∀ b ∈ range 10, b ≠ l → bl ‖x - Rn b‖ = 0
    refine fun k _ e => if_neg fun h => ?_
    --> k : ℕ;  x✝ : k ∈ range 10;  e : k ≠ l;  h : ‖x - Rn k‖ < 0.13  ⊢ False
    have b := abs_lt.1 ((coord_le x k).trans_lt h)
    --> b : -0.13 < x.ofLp 2 - zn k ∧ x.ofLp 2 - zn k < 0.13
    rw [zn] at b
    --> b : -0.13 < x.ofLp 2 - (0.28 * ↑k - 1.26) ∧ x.ofLp 2 - (0.28 * ↑k - 1.26) < 0.13
    have : (k : ℝ) < l + 1 ∧ (l : ℝ) < k + 1 := by constructor <;> linarith
    norm_cast at this; /-> this : k < l + 1 ∧ l < k + 1 -/ omega
  --> h : ¬∃ l ∈ range 10, ‖x - Rn l‖ < 0.13
  · rw [sum_eq_zero fun l hl => show bl _ = 0 from if_neg fun k => h ⟨l, hl, k⟩]; /-> ⊢ 0 ≤ bx (x.ofLp 2) -/ rcases bx_cases (x 2) with e | e <;> simp [e.2]
theorem tp_mat (p : ℕ → ℝ) : mat (fun z => tp ng p (th z)) = tpl fun k => if k < ng then p k / nrT k ^ 2 else 0 := by
  ext i j; rw [mat_tpl (CP.tp _ _).bd]; congr 1; ext k
  --> i j k : ℕ  ⊢ ∫ (z : ℝ), tp ng p (th z) * cs k z ∂μz = if k < ng then p k / nrT k ^ 2 else 0
  refine (Calculus.integral_sum_mul (u := cs) _ p fun l _ => ((cs_bd l).mul (cs_bd k)).int).trans ?_
  --> ⊢ ∑ i ∈ range ng, p i * ∫ (x : ℝ), cs i x * cs k x ∂μz = if k < ng then p k / nrT k ^ 2 else 0
  have (l : ℕ) : ∫ z, cs l z * cs k z ∂μz = if l = k then (nr k ^ 2)⁻¹ else 0 := by
    have := ez_cs l k; simp only [ez, mul_assoc, integral_const_mul] at this; have := (nr_pos l).ne'; grind
  simp [this]; /-> ⊢ (if k < ng then p k * (nr k ^ 2)⁻¹ else 0) = if k < ng then p k / nrT k ^ 2 else 0 -/ rfl
theorem coef {n f} (h : CP n f) (k : n < ng) (z) : f z = tp ng (fun k => nrT k * (LZ / ng * ∑ j ∈ range ng, ezG k j * f (gz ng j))) (th z) := by
  rw [h.expand k z]; refine sum_congr rfl fun i hi => ?_
  --> i : ℕ;  hi : i ∈ range ng  ⊢ (∫ (z : ℝ), ez i z * f z ∂μz) * ez i z = … i * cos (↑i * th z)
  rw [((CP.ez i).mul h).quad (m := ng) (by grind), ez, ← mul_assoc, mul_comm _ (nr i)]; /-> ⊢ nr i * (Lz / ↑ng * ∑ j ∈ range ng, ez i (gz ng j) * f (gz ng j)) * cs i z = … -/ rfl
theorem tp_sum (n m) (c : ℕ → ℝ) (p : Mt) (t) : ∑ d ∈ range m, c d * tp n (p d) t = tp n (fun k => ∑ d ∈ range m, c d * p d k) t := by
  simp only [tp, mul_sum, sum_mul, mul_assoc]; /-> ⊢ ∑ d ∈ range m, ∑ i ∈ range n, c d * (p d i * cos (↑i * t)) = ∑ x ∈ range n, ∑ x_1 ∈ range m, c x_1 * (p x_1 x * cos (↑x * t)) -/ exact sum_comm
theorem quad_tp (n M p v) : quad M (mat fun z => tp n p (th z)) v = ∑ k ∈ range n, p k * quad M (mat (cs k)) v := by
  simp only [← quad_mul, ← quad_sum]; /-> ⊢ quad M (mat fun z => tp n p (th z)) v = quad M (fun i j => ∑ a ∈ range n, p a * mat (cs a) i j) v -/ exact quad_congr (fun i _ j _ => mat_sum cs_bd p i j) v

variable (F : Chn.Facts)
include F
theorem meshF : Mesh (nK * rr) gF := ⟨F.1.1, F.1.2.1, fun i h => (F.2.1 i h).1⟩
theorem meshC : Mesh nK fun i => gF (i * rr) :=
  ⟨by rw [zero_mul]; exact F.1.1, F.1.2.1, fun _ h => mono_of (meshF F).inc (Nat.mul_le_mul_right _ (Nat.le_succ _)) (Nat.mul_le_mul_right _ h)⟩
theorem cells {z} (h : z ∈ Iz) : ∃ i < nK * rr, ∃ I < nK, z ∈ Set.Ico (gF i) (gF (i + 1)) ∧ gF (I * rr) ≤ gF i ∧ gF (i + 1) ≤ gF ((I + 1) * rr) := by
  obtain ⟨i, hi, c⟩ := (meshF F).cell h
  --> i : ℕ;  hi : i < nK * rr;  c : z ∈ Set.Ico (gF i) (gF (i + 1))
  have r := Nat.pos_of_mul_pos_left (Nat.zero_lt_of_lt hi)
  --> r : 0 < rr
  have l := (Nat.div_lt_iff_lt_mul r).2 hi
  --> l : i / rr < nK
  exact ⟨i, hi, _, l, c, mono_of (meshF F).inc (Nat.div_mul_le_self _ _) hi.le, mono_of (meshF F).inc ((Nat.div_lt_iff_lt_mul r).1 (Nat.lt_succ_self _)) (Nat.mul_le_mul_right _ l)⟩
theorem V_cell {x : Space} {i} (hi : i < nK * rr) (c : x 2 ∈ Set.Ico (gF i) (gF (i + 1))) :
    PP.V (tr x, x 2) = ∑ l ∈ range 10, 4 * GN (‖tr x‖ ^ 2 / 750 + dst (gF i) (gF (i + 1)) l ^ 2) := by
  simp only [Pot.V, (meshF F).eval hi c, kF, kap, GN, mul_sum]; rw [sum_comm]
  --> ⊢ ∑ y ∈ range 10, ∑ x_1 ∈ range nJ, rexp (-(|nA x_1| / 750) * ‖tr x‖ ^ 2) * (4 * |nC x_1| * rexp (-|nA x_1| * dst (gF i) (gF (i + 1)) y ^ 2)) = ∑ l ∈ range 10, ∑ i_1 ∈ range nJ, 4 * (|nC i_1| * rexp (-|nA i_1| * …))
  exact sum_congr rfl fun _ _ => sum_congr rfl fun _ _ => by rw [mul_add, exp_add]; /-> x✝² : x✝³ ∈ range 10;  x✝ : x✝¹ ∈ range nJ  ⊢ rexp (-(|nA x✝¹| / 750) * ‖tr x‖ ^ 2) * (4 * |nC x✝¹| * rexp (-|nA x✝¹| * dst (gF i) (gF (i + 1)) x✝³ ^ 2)) = 4 * (|nC x✝¹| * (rexp (-|nA x✝¹| * (‖tr x‖ ^ 2 / 750)) * rexp (-|nA x✝¹| * dst (gF i) (gF (i + 1)) x✝³ ^ 2))) -/ ring_nf
theorem eps_mono {n k n' k' : ℕ} (h : n ≤ n') (l : k ≤ k') : PP.eps n k ≤ PP.eps n' k' := by
  have := F.1.2.2.1; have := F.1.2.2.2.1; have := Lz_pos
  --> this✝¹ : 6e-2 ≤ 1 - 80 * eH;  this✝ : 0 ≤ dID;  this : 0 < Lz
  simp only [Pot.eps, kz]; gcongr
  --> ⊢ (if n' = 0 then dID else 0) ≤ if n = 0 then dID else 0
  split_ifs <;> first | omega | linarith
theorem PP_ok (R : Rad.Facts) : PP.OK Rn := by
  have ⟨⟨_, _, t0, d0, e1, e2, η0, η1⟩, _, h1, h2, ⟨_, h3⟩, _⟩ := F
  --> left✝³ : gF 0 = -hZ;  left✝² : gF (nK * rr) = hZ;  t0 : 6e-2 ≤ 1 - 80 * eH;  d0 : 0 ≤ dID
  --> e1 : 0 < epsF 0 nb;  e2 : 0 < epsF 1 0;  η0 : 0 ≤ etF;  η1 : etF * gnF 0 ≤ 9e-3
  --> left✝¹ : ∀ i < nK * rr, gF i ≤ gF (i + 1) ∧ gF (i + 1) ≤ gF i + hM
  --> h1 : ∀ i < nK * rr, ∀ l < 10, max (gF (i + 1) - znF l) (znF l - gF i) ≤ 1.02 * dst (gF i) (gF (i + 1)) l + etF
  --> h2 : ∀ i < nK, (∑ l ∈ range 10, if dst (gF (i * rr)) (gF ((i + 1) * rr)) l < 0.13 then 157 else 4 * gnF (dst (gF (i * rr)) (gF ((i + 1) * rr)) l ^ 2)) ≤ cstD
  --> left✝ : ∑ l ∈ range 10, 4 * gnF (max 0 (hZ - |znF l|) ^ 2) ≤ -muD;  h3 : 4 * gnF 81 ≤ 157
  refine ⟨fun j => by positivity, fun j => stp_bd .., t0, d0, mul_nonneg (by norm_num) R.1.2.1.le, fun n k h => ?_, fun x ne hx => ?_, balls⟩
  --> n k : ℕ;  h : ¬(n = 0 ∧ k < PP.nb)  ⊢ 0 < PP.eps n k
  · rcases Nat.eq_zero_or_pos n with e | e
    --> e : n = 0
    · exact e1.trans_le (eps_mono F n.zero_le (by simp only at h; /-> h : ¬(n = 0 ∧ k < nb)  ⊢ nb ≤ k -/ omega))
    --> e : n > 0
    · exact e2.trans_le (eps_mono F e k.zero_le)
  --> x : Space;  ne : ∀ (l : ℕ), x ≠ Rn l;  hx : x.ofLp 2 ∈ Iz
  --> ⊢ PP.V (tr x, x.ofLp 2) ≤ ∑ l ∈ range 10, hyd ‖x - Rn l‖ + PP.cst
  obtain ⟨i, hi, I, hI, c, a, b⟩ := cells F hx
  --> i : ℕ;  hi : i < nK * rr;  I : ℕ;  hI : I < nK;  c : x.ofLp 2 ∈ Set.Ico (gF i) (gF (i + 1))
  --> a : gF (I * rr) ≤ gF i;  b : gF (i + 1) ≤ gF ((I + 1) * rr)
  refine le_trans ?_ (add_le_add le_rfl (h2 I hI))
  --> ⊢ PP.V (tr x, x.ofLp 2) ≤ ∑ l ∈ range 10, hyd ‖x - Rn l‖ + ∑ l ∈ range 10, if dst (gF (I * rr)) (gF ((I + 1) * rr)) l < 0.13 then 157 else 4 * gnF (dst (gF (I * rr)) (gF ((I + 1) * rr)) l ^ 2)
  rw [V_cell F hi c, ← sum_add_distrib]; refine sum_le_sum fun l hl => ?_
  --> l : ℕ;  hl : l ∈ range 10
  --> ⊢ 4 * GN (‖tr x‖ ^ 2 / 750 + dst (gF i) (gF (i + 1)) l ^ 2) ≤ hyd ‖x - Rn l‖ + …
  have m := dst_mono a b l; have d1 := dst_le c l; have d2 := coord_le x l; have d3 := dist_Rn x l
  --> m : dst (gF (I * rr)) (gF ((I + 1) * rr)) l ≤ dst (gF i) (gF (i + 1)) l
  --> d1 : dst (gF i) (gF (i + 1)) l ≤ |x.ofLp 2 - zn l|;  d2 : |x.ofLp 2 - zn l| ≤ ‖x - Rn l‖
  --> d3 : ‖x - Rn l‖ ^ 2 = ‖tr x‖ ^ 2 / 750 + (x.ofLp 2 - zn l) ^ 2
  have d4 : |x 2 - zn l| ≤ _ := le_trans (max_le_max (sub_le_sub_right c.2.le _) (by rw [neg_sub]; exact sub_le_sub_left c.1 _)) (h1 i hi l (mem_range.1 hl))
  --> d4 : |x.ofLp 2 - zn l| ≤ 1.02 * dst (gF i) (gF (i + 1)) l + etF
  have d5 := dst_nonneg (gF (I * rr)) (gF ((I + 1) * rr)) l
  --> d5 : 0 ≤ dst (gF (I * rr)) (gF ((I + 1) * rr)) l
  have z := norm_sub_pos_iff.2 (ne l)
  --> z : 0 < ‖x - Rn l‖
  have p0 : 0 ≤ ‖tr x‖ ^ 2 / 750 := by positivity
  rw [← sq_abs (x 2 - _)] at d3
  --> d3 : ‖x - Rn l‖ ^ 2 = ‖tr x‖ ^ 2 / 750 + |x.ofLp 2 - zn l| ^ 2
  generalize dst (gF i) _ l = d at *; generalize dst (gF (I * rr)) _ l = D at *; generalize |x 2 - zn l| = s at *
  --> d D : ℝ;  d5 : 0 ≤ D;  m : D ≤ d;  s : ℝ;  d2 : s ≤ ‖x - Rn l‖
  --> d3 : ‖x - Rn l‖ ^ 2 = ‖tr x‖ ^ 2 / 750 + s ^ 2;  d1 : d ≤ s;  d4 : s ≤ 1.02 * d + etF
  --> ⊢ 4 * GN (‖tr x‖ ^ 2 / 750 + d ^ 2) ≤ hyd ‖x - Rn l‖ + if D < 0.13 then 157 else 4 * gnF (D ^ 2)
  generalize ‖x - Rn l‖ = r at *; generalize ‖tr x‖ ^ 2 / 750 = p at *
  --> r : ℝ;  z : 0 < r;  d2 : s ≤ r;  p : ℝ;  p0 : 0 ≤ p;  d3 : r ^ 2 = p + s ^ 2
  --> ⊢ 4 * GN (p + d ^ 2) ≤ hyd r + if D < 0.13 then 157 else 4 * gnF (D ^ 2)
  rw [show gnF = GN from rfl]
  --> ⊢ 4 * GN (p + d ^ 2) ≤ hyd r + if D < 0.13 then 157 else 4 * GN (D ^ 2)
  change etF * GN 0 ≤ _ at η1; change 4 * GN 81 ≤ _ at h3
  --> η1 : etF * GN 0 ≤ 9e-3;  h3 : 4 * GN 81 ≤ 157
  clear * - m d1 d2 d3 d4 d5 p0 η0 η1 h3 R z
  split_ifs with e
  --> e : D < 0.13  ⊢ 4 * GN (p + d ^ 2) ≤ hyd r + 157
  · obtain ⟨q, q0, hq⟩ : ∃ q, 0 ≤ q ∧ q ^ 2 = p + d ^ 2 := ⟨_, sqrt_nonneg _, sq_sqrt (by positivity)⟩
    have dq : d ≤ q := le_of_sq_le_sq (by linarith) q0
    have qr : q ≤ r := le_of_sq_le_sq (by nlinarith) (by linarith)
    have rq : r ≤ 1.02 * q + etF := le_of_sq_le_sq (by nlinarith [pow_le_pow_left₀ (by linarith) d4 2, mul_le_mul_of_nonneg_left dq η0]) (by positivity)
    rw [← hq, hyd, bl]
    --> ⊢ 4 * GN (q ^ 2) ≤ ((4.28 * (1 / r) - 157) * if r < 0.13 then 1 else 0) + 157
    rcases le_total q 9 with k | k
    --> k : q ≤ 9
    · have g0 := GN_nonneg (q ^ 2)
      --> g0 : 0 ≤ GN (q ^ 2)
      have : GN (q ^ 2) * r ≤ 1.07 := by linarith [radB R q0 k, mul_le_mul_of_nonneg_left rq g0, mul_le_mul_of_nonneg_left (GN_anti (sq_nonneg q)) η0]
      split_ifs with u
      --> u : r < 0.13  ⊢ 4 * GN (q ^ 2) ≤ (4.28 * (1 / r) - 157) * 1 + 157
      · rw [← le_div_iff₀ z] at this; /-> this : GN (q ^ 2) ≤ 1.07 / r -/ linear_combination 4 * this
      --> u : ¬r < 0.13  ⊢ 4 * GN (q ^ 2) ≤ (4.28 * (1 / r) - 157) * 0 + 157
      · nlinarith
    --> k : 9 ≤ q
    · rw [if_neg (by linarith)]; /-> ⊢ 4 * GN (q ^ 2) ≤ (4.28 * (1 / r) - 157) * 0 + 157 -/ linarith [GN_anti (show 81 ≤ q ^ 2 by nlinarith)]
  --> e : ¬D < 0.13  ⊢ 4 * GN (p + d ^ 2) ≤ hyd r + 4 * GN (D ^ 2)
  · rw [hyd, bl, if_neg (by linarith)]; /-> ⊢ 4 * GN (p + d ^ 2) ≤ (4.28 * (1 / r) - 157) * 0 + 4 * GN (D ^ 2) -/ linarith [GN_anti (show D ^ 2 ≤ p + d ^ 2 by nlinarith)]

theorem nuc_le (R : Rad.Facts) (x : Space) (hx : ∀ l, x ≠ Rn l) : ∑ l ∈ range 10, 4 * (1 / ‖x - Rn l‖ - softCoulomb mu0 ‖x - Rn l‖) ≤
    eH * ∑ l ∈ range 10, 1 / ‖x - Rn l‖ ^ 2 + bx (x 2) * (PP.V (tr x, x 2) + muD) - muD := by
  refine (sum_le_sum fun l _ => radA R (norm_sub_pos_iff.2 (hx l))).trans ?_
  --> ⊢ ∑ i ∈ range 10, (eH * (1 / ‖x - Rn i‖ ^ 2) + 4 * GN (‖x - Rn i‖ ^ 2)) ≤ …
  rw [sum_add_distrib, ← mul_sum, add_sub_assoc, add_le_add_iff_left]
  --> ⊢ ∑ x_1 ∈ range 10, 4 * GN (‖x - Rn x_1‖ ^ 2) ≤ bx (x.ofLp 2) * (PP.V (tr x, x.ofLp 2) + muD) - muD
  rcases bx_cases (x 2) with ⟨h, e⟩ | ⟨h, e⟩ <;> rw [e]
  --> h : x.ofLp 2 ∈ Iz;  e : bx (x.ofLp 2) = 1
  --> ⊢ ∑ x_1 ∈ range 10, 4 * GN (‖x - Rn x_1‖ ^ 2) ≤ 1 * (PP.V (tr x, x.ofLp 2) + muD) - muD
  · obtain ⟨i, hi, c⟩ := (meshF F).cell h
    --> i : ℕ;  hi : i < nK * rr;  c : x.ofLp 2 ∈ Set.Ico (gF i) (gF (i + 1))
    rw [one_mul, add_sub_cancel_right, V_cell F hi c]
    --> ⊢ … ≤ ∑ l ∈ range 10, 4 * GN (‖tr x‖ ^ 2 / 750 + dst (gF i) (gF (i + 1)) l ^ 2)
    refine sum_le_sum fun l _ => mul_le_mul_of_nonneg_left (GN_anti ?_) zero_le_four
    --> l : ℕ;  x✝ : l ∈ range 10  ⊢ ‖tr x‖ ^ 2 / 750 + dst (gF i) (gF (i + 1)) l ^ 2 ≤ ‖x - Rn l‖ ^ 2
    rw [dist_Rn, ← sq_abs (x 2 - _)]; gcongr; /-> ⊢ 0 ≤ dst (gF i) (gF (i + 1)) l -/ exacts [dst_nonneg .., dst_le c l]
  --> h : x.ofLp 2 ∉ Iz;  e : bx (x.ofLp 2) = 0
  --> ⊢ ∑ x_1 ∈ range 10, 4 * GN (‖x - Rn x_1‖ ^ 2) ≤ 0 * (PP.V (tr x, x.ofLp 2) + muD) - muD
  · rw [zero_mul, zero_sub]
    --> ⊢ ∑ x_1 ∈ range 10, 4 * GN (‖x - Rn x_1‖ ^ 2) ≤ -muD
    refine (sum_le_sum fun l _ => mul_le_mul_of_nonneg_left (GN_anti (pow_le_pow_left₀ (le_max_left _ _) (max_le (norm_nonneg _) (le_trans ?_ (coord_le x l))) 2)) zero_le_four).trans F.2.2.2.2.1.1
    --> l : ℕ;  x✝ : l ∈ range 10  ⊢ hZ - |znF l| ≤ |x.ofLp 2 - zn l|
    change hz - |zn l| ≤ _
    --> ⊢ hz - |zn l| ≤ |x.ofLp 2 - zn l|
    have : hz ≤ |x 2| := not_lt.1 fun k => h ⟨(abs_lt.1 k).1.le, (abs_lt.1 k).2⟩
    linarith [abs_sub_abs_le_abs_sub (x 2) (zn l)]

theorem sigma_le (m) (v : ℕ → ℝ) (s T : Finset (ℕ × ℕ)) {w : ℝ} (w0 : 0 ≤ w) (h0 : ∀ n k, 0 ≤ PP.wt n k) (h : ∀ q ∉ T, PP.wt q.1 q.2 ≤ w) :
    ∑ q ∈ s, PP.wt q.1 q.2 * (∑ i ∈ range nb, PP.vv m q.1 q.2 i * v i) ^ 2 ≤
      ∑ q ∈ T, (PP.wt q.1 q.2 - w) * (∑ i ∈ range nb, PP.vv m q.1 q.2 i * v i) ^ 2 + w * ∫ z, stp nK (fun i => gF (i * rr)) (v2C m) z * fn nb v z ^ 2 ∂μz := by
  have B (S : Finset (ℕ × ℕ)) : ∑ q ∈ S, (∑ i ∈ range nb, PP.vv m q.1 q.2 i * v i) ^ 2 ≤ ∫ z, stp nK (fun i => gF (i * rr)) (v2C m) z * fn nb v z ^ 2 ∂μz := by
    refine (sum_le_sum_of_subset_of_nonneg subset_product fun _ _ _ => sq_nonneg _).trans ?_
    --> ⊢ ∑ i ∈ image Prod.fst S ×ˢ image Prod.snd S, (∑ i_1 ∈ range nb, PP.vv m i.1 i.2 i_1 * v i_1) ^ 2 ≤ …
    have b (n) : Bd fun z => ∑ j ∈ range nJ, gam (|nA j| / 750) m n * stp (nK * rr) gF (kF j) z := by fun_prop
    simp only [sum_product, Pot.vv, ← mat_sum fun j => stp_bd _ _ (kF j), mat_vec (b _)]
    --> ⊢ ∑ x ∈ image Prod.fst S, ∑ x_1 ∈ image Prod.snd S, (∫ (z : ℝ), ez x_1 z * ((∑ x_2 ∈ range nJ, gam (|nA x_2| / 750) m x * stp (nK * rr) gF (kF x_2) z) * fn nb v z) ∂μz) ^ 2 ≤ …
    refine (sum_le_sum fun n _ => zbessel ((b n).mul (fn_bd ..)) _).trans ?_
    --> ⊢ ∑ i ∈ image Prod.fst S, ∫ (z : ℝ), ((∑ j ∈ range nJ, gam (|nA j| / 750) m i * stp (nK * rr) gF (kF j) z) * fn nb v z) ^ 2 ∂μz ≤ …
    rw [← integral_finsetSum _ fun n _ => (((b n).mul (fn_bd ..)).pow 2).int]
    --> ⊢ ∫ (a : ℝ), ∑ i ∈ image Prod.fst S, ((∑ j ∈ range nJ, gam (|nA j| / 750) m i * stp (nK * rr) gF (kF j) a) * fn nb v a) ^ 2 ∂μz ≤ …
    refine zmono (by fun_prop) (by fun_prop) fun z hz => ?_
    --> z : ℝ;  hz : z ∈ Iz
    --> ⊢ ∑ i ∈ image Prod.fst S, ((∑ j ∈ range nJ, gam (|nA j| / 750) m i * stp (nK * rr) gF (kF j) z) * fn nb v z) ^ 2 ≤ …
    obtain ⟨i, hi, I, hI, c, a, b⟩ := cells F hz
    --> i : ℕ;  hi : i < nK * rr;  I : ℕ;  hI : I < nK;  c : z ∈ Set.Ico (gF i) (gF (i + 1))
    --> a : gF (I * rr) ≤ gF i;  b : gF (i + 1) ≤ gF ((I + 1) * rr)
    simp only [mul_pow, ← sum_mul, (meshF F).eval hi c, (meshC F).eval hI ⟨a.trans c.1, c.2.trans_le b⟩]
    --> ⊢ (∑ i_1 ∈ image Prod.fst S, (∑ x ∈ range nJ, gam (|nA x| / 750) m i_1 * kF x i) ^ 2) * fn nb v z ^ 2 ≤ v2C m I * fn nb v z ^ 2
    refine mul_le_mul_of_nonneg_right ((sum_le_hasSum _ (fun _ _ => sq_nonneg _) ((hasSum_sum (s := range nJ) fun j _ => (hasSum_sum (s := range nJ) fun l _ =>
      (gam_sum (a := |nA j| / 750) (b := |nA l| / 750) (by positivity) (by positivity) m).mul_right (kF l i)).mul_left (kF j i)).congr_fun fun n => ?_)).trans ?_) (sq_nonneg _)
    --> n : ℕ
    --> ⊢ (∑ x ∈ range nJ, gam (|nA x| / 750) m n * kF x i) ^ 2 = ∑ i_1 ∈ range nJ, kF i_1 i * ∑ i_2 ∈ range nJ, gam (|nA i_1| / 750) m n * gam (|nA i_2| / 750) m n * kF i_2 i
    · rw [sq, sum_mul_sum]; simp only [mul_sum]; /-> ⊢ ∑ i_1 ∈ range nJ, ∑ j ∈ range nJ, gam (|nA i_1| / 750) m n * kF i_1 i * (gam (|nA j| / 750) m n * kF j i) = ∑ x ∈ range nJ, ∑ i_1 ∈ range nJ, kF x i * (gam (|nA x| / 750) m n * gam (|nA i_1| / 750) m n * kF i_1 i) -/ exact sum_congr rfl fun _ _ => sum_congr rfl fun _ _ => by ring
    --> ⊢ ∑ i_1 ∈ range nJ, kF i_1 i * ∑ i_2 ∈ range nJ, 1 / (1 + |nA i_1| / 750 + |nA i_2| / 750) ^ (m + 1) * kF i_2 i ≤ v2C m I
    · exact sum_le_sum fun j _ => mul_le_mul (kap_mono a b j) (sum_le_sum fun l _ => mul_le_mul_of_nonneg_left (kap_mono a b l) (by positivity))
        (sum_nonneg fun l _ => mul_nonneg (by positivity) (kap_nonneg ..)) (kap_nonneg ..)
  grw [← B (s ∪ T), sum_le_sum_of_subset_of_nonneg (subset_union_left (s₂ := T)) fun _ _ _ => mul_nonneg (h0 ..) (sq_nonneg _)]
  --> ⊢ ∑ i ∈ s ∪ T, PP.wt i.1 i.2 * (∑ i_1 ∈ range nb, PP.vv m i.1 i.2 i_1 * v i_1) ^ 2 ≤ … + w * ∑ q ∈ s ∪ T, (∑ i ∈ range nb, PP.vv m q.1 q.2 i * v i) ^ 2
  simp only [← sum_sdiff (subset_union_right (s₁ := s) (s₂ := T)), sub_mul, sum_sub_distrib, mul_add, mul_sum _ _ w]
  --> ⊢ ∑ i ∈ (s ∪ T) \ T, … + ∑ i ∈ T, PP.wt i.1 i.2 * (∑ i_1 ∈ range nb, PP.vv m i.1 i.2 i_1 * v i_1) ^ 2 ≤ ∑ x ∈ T, PP.wt x.1 x.2 * (∑ i ∈ range nb, PP.vv m x.1 x.2 i * v i) ^ 2 - ∑ x ∈ T, w * (∑ i ∈ range nb, PP.vv m x.1 x.2 i * v i) ^ 2 + (∑ x ∈ (s ∪ T) \ T, w * (∑ i ∈ range nb, PP.vv m x.1 x.2 i * v i) ^ 2 + ∑ x ∈ T, w * (∑ i ∈ range nb, PP.vv m x.1 x.2 i * v i) ^ 2)
  linarith [sum_le_sum (s := (s ∪ T) \ T) fun q hq => mul_le_mul_of_nonneg_right (h q (mem_sdiff.1 hq).2) (sq_nonneg (∑ i ∈ range nb, PP.vv m q.1 q.2 i * v i))]

omit F in
theorem hp_tail {m} (h : m2 ≤ m) (k) : |hpT m k| ≤ hpA k := by
  have S {n : ℕ} {f g : ℕ → ℝ} (h : ∀ i, |f i| ≤ g i) : |∑ i ∈ range n, f i| ≤ ∑ i ∈ range n, g i := (abs_sum_le_sum_abs _ _).trans (sum_le_sum fun i _ => h i)
  refine S fun d => abs_mul_le (S fun j => S fun l => abs_mul_le le_rfl ?_) le_rfl
  --> d j l : ℕ  ⊢ |geT m j l| ≤ geT m2 j l
  have := ws_pos j
  --> this : 0 < ws j
  rw [geT, abs_of_nonneg (by positivity)]
  --> ⊢ ((ws j + |rlD l|) / (ws j + |rlD l| + 1)) ^ m / (ws j + |rlD l| + 1) ≤ geT m2 j l
  exact div_le_div_of_nonneg_right (pow_le_pow_of_le_one (by positivity) (div_le_one_of_le₀ (by linarith) (by positivity)) h) (by positivity)

theorem local_le (G : Frn.Facts) (m) {M} (hM : nb ≤ M) (v : ℕ → ℝ) :
    quad nb (tpl (hmF m)) v - quad nb (tpl smF) v - ∑ i ∈ range nb, (penT i - dID) * v i ^ 2 - dID * ∑ i ∈ range M, v i ^ 2 ≤ quad M (WF.Lm M m) v := by
  obtain ⟨-, -, -, -, -, -, ⟨s0, h1⟩, h2, h3, -⟩ := F
  --> s0 : ∀ d < nd, 0 ≤ svT d;  h1 : 2 * ∑ k ∈ range ng, pmx k ≤ dID
  --> h2 : ∀ m < m2, ∀ k < ng, |hpT m k| + |scT k| ≤ pmx k;  h3 : ∀ k < ng, hpA k + |scT k| ≤ pmx k
  have z := G.1.2.2.1
  --> z : 2 * (nQ + nd) < ng
  have pm (k) (hk : k ∈ range ng) : |hpT m k - scT k| ≤ pmx k := (abs_sub _ _).trans (by
    --> k : ℕ;  hk : k ∈ range ng  ⊢ |hpT m k| + |scT k| ≤ pmx k
    rcases lt_or_ge m m2 with e | e
    --> e : m < m2
    exacts [h2 m e k (mem_range.1 hk), (add_le_add (hp_tail e k) le_rfl).trans (h3 k (mem_range.1 hk))])
  have A : ∑ k ∈ range ng, (hpT m k - scT k) * quad M (mat (cs k)) v ≤ quad M (WF.Lm M m) v := by
    unfold Fr.Lm; rw [quad_sum]; simp only [hpT, scT, ← sum_sub_distrib, sum_mul (range nd)]; rw [sum_comm]
    --> ⊢ ∑ y ∈ range nd, ∑ x ∈ range ng, (hmT m y * xcT x y - svT y / 2 * (nrT x * (LZ / ↑ng * ∑ z ∈ range ng, ezG x z * (xG z y * xG z y)))) * quad M (mat (cs x)) v ≤ ∑ x ∈ range WI.nd, quad M (fun i j => WF.hm m x * mat (WI.X x) i j - WF.sv x / 2 * ∑ x_1 ∈ range M, mat (WI.X x) x_1 i * mat (WI.X x) x_1 j) v
    refine sum_le_sum fun d hd => ?_
    --> d : ℕ;  hd : d ∈ range nd
    --> ⊢ ∑ x ∈ range ng, (hmT m d * xcT x d - svT d / 2 * (nrT x * (LZ / ↑ng * ∑ z ∈ range ng, ezG x z * (xG z d * xG z d)))) * quad M (mat (cs x)) v ≤ quad M (fun i j => WF.hm m d * mat (WI.X d) i j - WF.sv d / 2 * ∑ x ∈ range M, mat (WI.X d) x i * mat (WI.X d) x j) v
    have c := XF_deg (mem_range.1 hd)
    --> c : CP (nQ + nd) (XF d)
    have e1 := quad_tp ng M (xcT · d) v
    --> e1 : quad M (mat fun z => tp ng (fun x => xcT x d) (th z)) v = ∑ k ∈ range ng, xcT k d * quad M (mat (cs k)) v
    have e2 := quad_tp ng M (fun k => nrT k * (LZ / ng * ∑ z ∈ range ng, ezG k z * (xG z d * xG z d))) v
    --> e2 : quad M (mat fun z => tp ng (fun k => nrT k * (LZ / ↑ng * ∑ z ∈ range ng, ezG k z * (xG z d * xG z d))) (th z)) v = ∑ k ∈ range ng, nrT k * (LZ / ↑ng * ∑ z ∈ range ng, ezG k z * (xG z d * xG z d)) * quad M (mat (cs k)) v
    rw [quad_sub, quad_mul, quad_mul]; simp only [sub_mul, sum_sub_distrib, mul_assoc (hmT m d), mul_assoc (svT d / 2), ← mul_sum (range ng) _ (hmT m d), ← mul_sum (range ng) _ (svT d / 2)]
    --> ⊢ hmT m d * ∑ i ∈ range ng, xcT i d * quad M (mat (cs i)) v - svT d / 2 * ∑ i ∈ range ng, nrT i * (LZ / ↑ng * ∑ z ∈ range ng, ezG i z * (xG z d * xG z d)) * quad M (mat (cs i)) v ≤ WF.hm m d * quad M (mat (WI.X d)) v - WF.sv d / 2 * quad M (fun i j => …) v
    rw [← e1, ← e2]; simp only [xcT, xG_eq, ← coef c (by omega), ← coef (c.mul c) (by omega)]
    --> ⊢ hmT m d * quad M (mat fun z => XF d z) v - svT d / 2 * quad M (mat fun z => XF d z * XF d z) v ≤ …
    refine sub_le_sub le_rfl (mul_le_mul_of_nonneg_left ?_ (div_nonneg (s0 d (mem_range.1 hd)) zero_le_two))
    --> ⊢ … ≤ quad M (mat fun z => XF d z * XF d z) v
    rw [quad_sum, quad_mat (c.mul c).bd]; simp only [quad_outer, WI_X, mat_vec c.bd, ← sq, ← mul_pow]
    --> ⊢ ∑ a ∈ range M, (∫ (z : ℝ), ez a z * (XF d z * fn M v z) ∂μz) ^ 2 ≤ ∫ (z : ℝ), (XF d z * fn M v z) ^ 2 ∂μz
    exact zbessel (c.bd.mul (fn_bd ..)) _
  have B := (abs_le.1 ((abs_sum_le_sum_abs _ _).trans (sum_le_sum fun k hk => abs_mul_le (pm k hk) (cs_trunc k hM v)))).1
  --> B : -∑ i ∈ range ng, pmx i * ∑ k ∈ range M, (if k < nb then if nb ≤ k + i then 1 else 0 else 2) * v k ^ 2 ≤ ∑ i ∈ range ng, (hpT m i - scT i) * (quad M (mat (cs i)) v - quad nb (mat (cs i)) v)
  have C : ∑ k ∈ range ng, pmx k * ∑ i ∈ range M, (if i < nb then (if nb ≤ i + k then 1 else 0) else 2) * v i ^ 2 ≤
      ∑ i ∈ range nb, (penT i - dID) * v i ^ 2 + dID * ∑ i ∈ range M, v i ^ 2 := by
    simp only [mul_sum, ← sum_cut hM, ← sum_add_distrib, ← mul_assoc]; rw [sum_comm]; refine sum_le_sum fun i _ => ?_
    --> i : ℕ;  x✝ : i ∈ range M
    --> ⊢ ∑ x ∈ range ng, (pmx x * if i < nb then if nb ≤ i + x then 1 else 0 else 2) * v i ^ 2 ≤ (if i < nb then (penT i - dID) * v i ^ 2 else 0) + dID * v i ^ 2
    rw [← sum_mul]; split_ifs
    --> h✝ : i < nb
    --> ⊢ (∑ x ∈ range ng, pmx x * if nb ≤ i + x then 1 else 0) * v i ^ 2 ≤ (penT i - dID) * v i ^ 2 + dID * v i ^ 2
    · simp [penT, sub_mul]
    --> h✝ : ¬i < nb  ⊢ (∑ x ∈ range ng, pmx x * 2) * v i ^ 2 ≤ 0 + dID * v i ^ 2
    · rw [← sum_mul, zero_add]; gcongr; /-> ⊢ (∑ i ∈ range ng, pmx i) * 2 ≤ dID -/ linarith
  rw [show tpl (hmF m) = _ from (tp_mat (hpT m)).symm, show tpl smF = _ from (tp_mat scT).symm, quad_tp, quad_tp, ← sum_sub_distrib]
  --> ⊢ ∑ x ∈ range ng, (hpT m x * quad nb (mat (cs x)) v - scT x * quad nb (mat (cs x)) v) - … - dID * ∑ i ∈ range M, v i ^ 2 ≤ quad M (WF.Lm M m) v
  simp only [← sub_mul]; simp only [mul_sub, sum_sub_distrib] at B; /-> B : … ≤ ∑ x ∈ range ng, (hpT m x - scT x) * quad M (mat (cs x)) v - ∑ x ∈ range ng, (hpT m x - scT x) * quad nb (mat (cs x)) v  ⊢ ∑ x ∈ range ng, (hpT m x - scT x) * quad nb (mat (cs x)) v - … - dID * ∑ i ∈ range M, v i ^ 2 ≤ quad M (WF.Lm M m) v -/ linarith

theorem chan (R : Rad.Facts) (G : Frn.Facts) (M) (hM : nb ≤ M) (m) :
    PP.Chan m M fun i j => (WF.Fm m i j + WF.Lm M m i j) + ∑ l ∈ range nv, nN m l i * nN m l j := fun v s => by
  --> ⊢ ∑ q ∈ s, PP.wt q.1 q.2 * (∑ i ∈ range PP.nb, PP.vv m q.1 q.2 i * v i) ^ 2 ≤ ∑ k ∈ range PP.nb, (PP.t * (kz k ^ 2 / 2) - PP.μ - PP.dI) * v k ^ 2 - quad PP.nb (PP.vv m 0) v + PP.dI * ∑ k ∈ range M, v k ^ 2 + quad M (fun i j => WF.Fm m i j + WF.Lm M m i j + ∑ l ∈ range nv, nN m l i * nN m l j) v
  have ok := PP_ok F R
  --> ok : PP.OK Rn
  have ⟨_, hw, _, _, _, _, _, _, _, t1, t2, ⟨t3, t4, t5, t7⟩, t6, ⟨u1, u2⟩, u3, _⟩ := F
  --> left✝⁷ : gF 0 = -hZ ∧ gF (nK * rr) = hZ ∧ 6e-2 ≤ 1 - 80 * eH ∧ 0 ≤ dID ∧ 0 < epsF 0 nb ∧ 0 < epsF 1 0 ∧ 0 ≤ etF ∧ etF * gnF 0 ≤ 9e-3
  --> hw : ∀ i < nK * rr, gF i ≤ gF (i + 1) ∧ gF (i + 1) ≤ gF i + Numerics.hM
  --> left✝⁶ : ∀ i < nK * rr, ∀ l < 10, max (gF (i + 1) - znF l) (znF l - gF i) ≤ 1.02 * dst (gF i) (gF (i + 1)) l + etF
  --> left✝⁵ : ∀ i < nK, (∑ l ∈ range 10, if dst (gF (i * rr)) (gF ((i + 1) * rr)) l < 0.13 then 157 else 4 * gnF (dst (gF (i * rr)) (gF ((i + 1) * rr)) l ^ 2)) ≤ cstD
  --> left✝⁴ : ∑ l ∈ range 10, 4 * gnF (max 0 (hZ - |znF l|) ^ 2) ≤ -muD ∧ 4 * gnF 81 ≤ 157
  --> left✝³ : (∀ l < sJ, sC l ≤ 0 ∨ sA l = 0) ∧ eP ≤ 1
  --> left✝² : (∀ d < nd, 0 ≤ svT d) ∧ 2 * ∑ k ∈ range ng, pmx k ≤ dID
  --> left✝¹ : ∀ m < m2, ∀ k < ng, |hpT m k| + |scT k| ≤ pmx k;  left✝ : ∀ k < ng, hpA k + |scT k| ≤ pmx k
  --> t1 : ∀ m < m2, ∀ u < nU, m < m1 ∨ ∑ j ∈ range nJ, g0T m j * kU u j ≤ min (huT m u) (huT m (u + 1)) - heT m + ctD
  --> t2 : ∀ u < nU, ∑ j ∈ range nJ, g0T m2 j * kU u j + ∑ k ∈ range ng, hpA k ≤ ctD
  --> t3 : ∀ i < nK, v2C m1 i ≤ vtD;  t4 : 1 / epsF 0 nb ≤ wT m1;  t5 : 1 / epsF 1 0 ≤ wT m1;  t7 : 0 < nU
  --> t6 : psd nb fun i j => baseF m1 i j - if i = j then ctD + wT m1 * vtD + ↑nb * tailE else 0
  --> u1 : nM ≤ m1
  --> u2 : ∀ m < m1, nb ≤ k2 m ∧ 0 < n2 m ∧ 1 / epsF 0 (k2 m) ≤ wT m ∧ 1 / epsF (n2 m) 0 ≤ wT m ∧ ∀ n < n2 m, rwM (rwO m + n) = m ∧ rwN (rwO m + n) = n
  --> u3 : ∀ m < m1, psd nb fun i j => chanF m i j + ∑ l ∈ range nv, nN m l i * nN m l j;  right✝ : True
  have L := local_le F G m hM v
  --> L : quad nb (tpl (hmF m)) v - quad nb (tpl smF) v - ∑ i ∈ range nb, (penT i - dID) * v i ^ 2 - dID * ∑ i ∈ range M, v i ^ 2 ≤ quad M (WF.Lm M m) v
  have w0 (n k) : 0 ≤ PP.wt n k := by unfold Pot.wt; split_ifs with e; /-> e : n = 0 ∧ k < PP.nb  ⊢ 0 ≤ 0 -/ exacts [le_rfl, (one_div_pos.2 (ok.pos n k e)).le]
  have wl {N K : ℕ} {w : ℝ} (a : nb ≤ K) (b : 0 < N) (c : 1 / epsF 0 K ≤ w) (d : 1 / epsF N 0 ≤ w) : 0 ≤ w ∧ ∀ q ∉ range N ×ˢ range K, PP.wt q.1 q.2 ≤ w := by
    have p1 := ok.pos 0 K (by simp [a]); have p2 := ok.pos N 0 (by simp [b.ne'])
    --> p1 : 0 < PP.eps 0 K;  p2 : 0 < PP.eps N 0
    refine ⟨(one_div_pos.2 p1).le.trans c, fun q hq => ?_⟩
    --> q : ℕ × ℕ;  hq : q ∉ range N ×ˢ range K
    simp only [mem_product, mem_range] at hq
    --> hq : ¬(q.1 < N ∧ q.2 < K)
    rw [Pot.wt, if_neg (by simp only; /-> ⊢ ¬(q.1 = 0 ∧ q.2 < nb) -/ omega)]
    --> ⊢ 1 / PP.eps q.1 q.2 ≤ w
    rcases lt_or_ge q.1 N with e | e
    --> e : q.1 < N
    · exact (one_div_le_one_div_of_le p1 (eps_mono F q.1.zero_le (by omega))).trans c
    --> e : N ≤ q.1
    · exact (one_div_le_one_div_of_le p2 (eps_mono F e q.2.zero_le)).trans d
  rw [quad_add, quad_add, show quad M (WF.Fm m) v = quad nb (WF.Fm m) v from Fr.sum_sup2 hM fun i j k => by
      --> i j : ℕ;  k : nb ≤ i ∨ nb ≤ j  ⊢ v i * WF.Fm m i j * v j = 0
      simp only [Fr.Fm, (WF_ok G).Zf_sup _ _ _ k, (WF_ok G).Zr_sup _ _ k]; /-> ⊢ (v i * ∑ x ∈ range (m0 + 1), (∑ x_1 ∈ range nB, Abar (hatF x_1) m0 m x * 0 + Abar (fun x => 1) m0 m x * 0)) * v j = 0 -/ simp,
    show quad M (fun i j => ∑ l ∈ range nv, nN m l i * nN m l j) v = quad nb (fun i j => ∑ l ∈ range nv, nN m l i * nN m l j) v from Fr.sum_sup2 hM fun i j k => by
      --> i j : ℕ;  k : nb ≤ i ∨ nb ≤ j  ⊢ v i * (fun i j => ∑ l ∈ range nv, nN m l i * nN m l j) i j * v j = 0
      rcases k with k | k <;> simp only [nN, not_lt.2 k] <;> simp]
  --> ⊢ … ≤ … + (quad nb (WF.Fm m) v + quad M (WF.Lm M m) v + quad nb (fun i j => ∑ l ∈ range nv, nN m l i * nN m l j) v)
  have base (m) : quad nb (baseF m) v = ∑ k ∈ range nb, ((1 - 80 * eH) * (kz k ^ 2 / 2) - muD - dID) * v k ^ 2 - ∑ i ∈ range nb, (penT i - dID) * v i ^ 2 - quad nb (tpl smF) v + quad nb (fmT m) v := by
    unfold baseF; rw [quad_add, quad_sub, quad_diagonal, ← sum_sub_distrib]
    --> ⊢ ∑ i ∈ range nb, diaF i * v i ^ 2 - quad nb (fun i j => nrT i * nrT j * (smF (i + j) + smF (i - j + (j - i))) / 2) v + quad nb (fmT m) v = ∑ x ∈ range nb, (((1 - 80 * eH) * (kz x ^ 2 / 2) - muD - dID) * v x ^ 2 - (penT x - dID) * v x ^ 2) - quad nb (tpl smF) v + quad nb (fmT m) v
    exact congrArg (· - _ + _) (sum_congr rfl fun i _ => by rw [diaF, show knF i = kz i ^ 2 / 2 from rfl]; /-> i : ℕ;  x✝ : i ∈ range nb  ⊢ ((1 - 80 * eH) * (kz i ^ 2 / 2) - muD - penT i) * v i ^ 2 = ((1 - 80 * eH) * (kz i ^ 2 / 2) - muD - dID) * v i ^ 2 - (penT i - dID) * v i ^ 2 -/ ring)
  dsimp only
  --> ⊢ ∑ q ∈ s, PP.wt q.1 q.2 * (∑ i ∈ range nb, PP.vv m q.1 q.2 i * v i) ^ 2 ≤ ∑ k ∈ range nb, ((1 - 80 * eH) * (kz k ^ 2 / 2) - muD - dID) * v k ^ 2 - quad nb (PP.vv m 0) v + dID * ∑ k ∈ range M, v k ^ 2 + …
  rcases lt_or_ge m m1 with e | e
  --> e : m < m1
  · obtain ⟨a, b, c, d, row⟩ := u2 m e
    --> a : nb ≤ k2 m;  b : 0 < n2 m;  c : 1 / epsF 0 (k2 m) ≤ wT m;  d : 1 / epsF (n2 m) 0 ≤ wT m
    --> row : ∀ n < n2 m, rwM (rwO m + n) = m ∧ rwN (rwO m + n) = n
    have S := sigma_le F m v s _ (wl a b c d).1 w0 (wl a b c d).2
    --> S : ∑ q ∈ s, PP.wt q.1 q.2 * (∑ i ∈ range nb, PP.vv m q.1 q.2 i * v i) ^ 2 ≤ ∑ q ∈ range (n2 m) ×ˢ range (k2 m), (PP.wt q.1 q.2 - wT m) * (∑ i ∈ range nb, PP.vv m q.1 q.2 i * v i) ^ 2 + wT m * ∫ (z : ℝ), stp nK (fun i => gF (i * rr)) (v2C m) z * fn nb v z ^ 2 ∂μz
    have V (n) : PP.vv m n = tpl (vmT m n) := by
      ext i j; simp only [Pot.vv, mat_tpl (stp_bd ..), (meshF F).mom]
      --> i j : ℕ
      --> ⊢ ∑ x ∈ range nJ, gam (|nA x| / 750) m n * tpl (fun k => ∑ i ∈ range (nK * rr), kF x i * (prim k (gF (i + 1)) - prim k (gF i))) i j = tpl (vmT m n) i j
      change ∑ l ∈ range nJ, gamT m n l * tpl (momT · l) i j = _
      --> ⊢ ∑ l ∈ range nJ, gamT m n l * tpl (fun x => momT x l) i j = tpl (vmT m n) i j
      simp only [tpl, vmT, ← sum_add_distrib, mul_sum, sum_div]; /-> ⊢ ∑ l ∈ range nJ, gamT m n l * (nr i * nr j * (momT (i + j) l + momT (i - j + (j - i)) l) / 2) = ∑ i_1 ∈ range nJ, nr i * nr j * (gamT m n i_1 * momT (i + j) i_1 + gamT m n i_1 * momT (i - j + (j - i)) i_1) / 2 -/ exact sum_congr rfl fun _ _ => by ring
    rw [← quad_mat (stp_bd ..), show mat (stp nK (fun i => gF (i * rr)) (v2C m)) = tpl (v2M m) by ext i j; simp only [mat_tpl (stp_bd ..), (meshC F).mom]; rfl] at S
    --> S : … ≤ … + wT m * quad nb (tpl (v2M m)) v
    have Q := quad_nonneg (u3 m e) v
    --> Q : 0 ≤ quad nb (fun i j => chanF m i j + ∑ l ∈ range nv, nN m l i * nN m l j) v
    rw [quad_add, show chanF m = fun i j => baseF m i j + tpl (hmF m) i j - tpl (vmT m 0) i j - wT m * tpl (v2M m) i j - if j < i then 2 * sigF m i j else if j = i then sigF m i j else 0 from rfl,
      quad_sub, quad_sub, quad_sub, quad_add, quad_mul, base, ← V, ← quad_congr fun i hi j _ => Fm_low G e hi j] at Q
    --> Q : 0 ≤ ∑ k ∈ range nb, ((1 - 80 * eH) * (kz k ^ 2 / 2) - muD - dID) * v k ^ 2 - ∑ i ∈ range nb, (penT i - dID) * v i ^ 2 - quad nb (tpl smF) v + quad nb (WF.Fm m) v + quad nb (tpl (hmF m)) v - quad nb (PP.vv m 0) v - wT m * quad nb (tpl (v2M m)) v - quad nb (fun i j => if j < i then 2 * sigF m i j else if j = i then sigF m i j else 0) v + quad nb (fun i j => ∑ l ∈ range nv, nN m l i * nN m l j) v
    have T : quad nb (fun i j => if j < i then 2 * sigF m i j else if j = i then sigF m i j else 0) v =
        ∑ q ∈ range (n2 m) ×ˢ range (k2 m), (PP.wt q.1 q.2 - wT m) * (∑ i ∈ range nb, PP.vv m q.1 q.2 i * v i) ^ 2 := by
      have sg (i j) : ∑ q ∈ range (n2 m) ×ˢ range (k2 m), (PP.wt q.1 q.2 - wT m) * (PP.vv m q.1 q.2 i * PP.vv m q.1 q.2 j) = sigF m i j := by
        simp only [sigF, y3F, y2T, y1T, sum_product, mul_sum, V, tpl]
        refine sum_congr rfl fun n hn => ?_
        --> n : ℕ;  hn : n ∈ range (n2 m)  ⊢ (long)
        simp only [row n (mem_range.1 hn)]
        --> ⊢ ∑ x ∈ range (k2 m), (PP.wt n x - wT m) * (nr x * nr i * (vmT m n (x + i) + vmT m n (x - i + (i - x))) / 2 * (nr x * nr j * (vmT m n (x + j) + vmT m n (x - j + (j - x))) / 2)) = ∑ x ∈ range (k2 m), nrT i * nrT j * (w2T m n x * (vmT m n (x + i) + vmT m n (x - i + (i - x))) * (vmT m n (x + j) + vmT m n (x - j + (j - x))))
        exact sum_congr rfl fun k _ => by rw [show w2T m n k = (PP.wt n k - wT m) * nr k ^ 2 / 4 from rfl, show nrT = nr from rfl]; /-> k : ℕ;  x✝ : k ∈ range (k2 m)  ⊢ (PP.wt n k - wT m) * (nr k * nr i * (vmT m n (k + i) + vmT m n (k - i + (i - k))) / 2 * (nr k * nr j * (vmT m n (k + j) + vmT m n (k - j + (j - k))) / 2)) = nr i * nr j * ((PP.wt n k - wT m) * nr k ^ 2 / 4 * (vmT m n (k + i) + vmT m n (k - i + (i - k))) * (vmT m n (k + j) + vmT m n (k - j + (j - k)))) -/ ring
      have sy (i j) : sigF m j i = sigF m i j := by simp only [← sg, mul_comm (PP.vv m _ _ j)]
      simp only [sq, ← quad_outer, ← quad_mul, ← quad_sum, sg]
      --> ⊢ … = quad nb (fun i j => sigF m i j) v
      refine mul_left_cancel₀ two_ne_zero ?_
      --> ⊢ 2 * … = 2 * quad nb (fun i j => sigF m i j) v
      rw [two_mul, ← quad_mul]; nth_rw 1 [← quad_transpose]; rw [← quad_add]
      --> ⊢ quad nb (fun i j => (if i < j then 2 * sigF m j i else if i = j then sigF m j i else 0) + …) v = quad nb (fun i j => 2 * sigF m i j) v
      exact quad_congr (fun i _ j _ => by rw [sy i j]; clear * -; split_ifs <;> first | omega | ring) v
    linarith
  --> e : m1 ≤ m
  · obtain ⟨p, q⟩ := wl le_rfl one_pos t4 t5
    --> p : 0 ≤ wT m1;  q : ∀ q ∉ range 1 ×ˢ range nb, PP.wt q.1 q.2 ≤ wT m1
    have S := sigma_le F m v s ∅ p w0 fun r _ => by
      --> r : ℕ × ℕ;  x✝ : r ∉ ∅  ⊢ PP.wt r.1 r.2 ≤ wT m1
      by_cases h : r ∈ range 1 ×ˢ range nb
      --> h : r ∈ range 1 ×ˢ range nb
      exacts [(if_pos (by simpa only [mem_product, mem_range, Nat.lt_one_iff] using h)).trans_le p, q r h]
    --> S : ∑ q ∈ s, PP.wt q.1 q.2 * (∑ i ∈ range nb, PP.vv m q.1 q.2 i * v i) ^ 2 ≤ ∑ q ∈ ∅, (PP.wt q.1 q.2 - wT m1) * (∑ i ∈ range nb, PP.vv m q.1 q.2 i * v i) ^ 2 + wT m1 * ∫ (z : ℝ), stp nK (fun i => gF (i * rr)) (v2C m) z * fn nb v z ^ 2 ∂μz
    rw [sum_empty] at S
    --> S : ∑ q ∈ s, PP.wt q.1 q.2 * (∑ i ∈ range nb, PP.vv m q.1 q.2 i * v i) ^ 2 ≤ 0 + wT m1 * ∫ (z : ℝ), stp nK (fun i => gF (i * rr)) (v2C m) z * fn nb v z ^ 2 ∂μz
    have S2 := zmono (f := fun z => stp nK (fun i => gF (i * rr)) (v2C m) z * fn nb v z ^ 2) (g := fun z => vtD * fn nb v z ^ 2) (by fun_prop) (by fun_prop) fun z hz => by
      --> z : ℝ;  hz : z ∈ Iz  ⊢ stp nK (fun i => gF (i * rr)) (v2C m) z * fn nb v z ^ 2 ≤ vtD * fn nb v z ^ 2
      obtain ⟨i, hi, c⟩ := (meshC F).cell hz
      --> i : ℕ;  hi : i < nK;  c : z ∈ Set.Ico (gF (i * rr)) (gF ((i + 1) * rr))
      rw [(meshC F).eval hi c]
      --> ⊢ v2C m i * fn nb v z ^ 2 ≤ vtD * fn nb v z ^ 2
      refine mul_le_mul_of_nonneg_right (le_trans (sum_le_sum fun j _ => mul_le_mul_of_nonneg_left (sum_le_sum fun l _ => mul_le_mul_of_nonneg_right ?_ (kap_nonneg ..)) (kap_nonneg ..)) (t3 i hi)) (sq_nonneg _)
      --> j : ℕ;  x✝¹ : j ∈ range nJ;  l : ℕ;  x✝ : l ∈ range nJ  ⊢ g2T m j l ≤ g2T m1 j l
      unfold g2T; gcongr; /-> ⊢ 1 ≤ 1 + |nA j| / 750 + |nA l| / 750 -/ linarith [abs_nonneg (nA j), abs_nonneg (nA l)]
    --> S2 : ∫ (z : ℝ), stp nK (fun i => gF (i * rr)) (v2C m) z * fn nb v z ^ 2 ∂μz ≤ ∫ (z : ℝ), vtD * fn nb v z ^ 2 ∂μz
    have b : Bd fun z => ∑ j ∈ range nJ, g0T m j * stp (nK * rr) gF (kF j) z := by fun_prop
    have S3 := zmono (b.mul ((fn_bd nb v).pow 2)) (((CP.tp ng (hpT m)).bd.mul ((fn_bd nb v).pow 2)).add ((Bd.const ctD).mul ((fn_bd nb v).pow 2))) fun z hz => by
      --> z : ℝ;  hz : z ∈ Iz
      --> ⊢ (∑ j ∈ range nJ, g0T m j * stp (nK * rr) gF (kF j) z) * fn nb v z ^ 2 ≤ tp ng (hpT m) (th z) * fn nb v z ^ 2 + ctD * fn nb v z ^ 2
      obtain ⟨i, hi, c⟩ := (meshF F).cell hz
      --> i : ℕ;  hi : i < nK * rr;  c : z ∈ Set.Ico (gF i) (gF (i + 1))
      obtain ⟨u, hu, d⟩ := umesh (n := nU) t7 (th_mem hz)
      --> u : ℕ;  hu : u < nU;  d : th z ∈ Set.Icc (π * ↑u / ↑nU) (π * ↑(u + 1) / ↑nU)
      rw [← add_mul]; refine mul_le_mul_of_nonneg_right ?_ (sq_nonneg _)
      --> ⊢ ∑ j ∈ range nJ, g0T m j * stp (nK * rr) gF (kF j) z ≤ tp ng (hpT m) (th z) + ctD
      have l0 : 0 ≤ LZ / π := by unfold LZ; /-> ⊢ 0 ≤ 4.375 / π -/ positivity
      have ze : LZ / π * th z = z + hZ := by simp only [th, LZ, Lz, hZ, Be.hz]; clear * -; /-> ⊢ 4.375 / π * (π / 4.375 * (z - -2.1875)) = z + 2.1875 -/ field
      have g0 (m j) : 0 ≤ g0T m j := by unfold g0T; /-> ⊢ 0 ≤ 1 / (1 + |nA j| / 750) ^ (m + 1) -/ positivity
      have K (j) : stp (nK * rr) gF (kF j) z ≤ kU u j := ((meshF F).eval hi c _).trans_le (kap_mono
        (by linarith [mul_le_mul_of_nonneg_left d.1 l0, c.2, (hw i hi).2]) (by linarith [mul_le_mul_of_nonneg_left d.2 l0, c.1, (hw i hi).2]) j)
      rcases lt_or_ge m m2 with h | h
      --> h : m < m2
      · have lo := tp_lo ng (hpT m) d
        --> lo : min (tp ng (hpT m) (π * ↑u / ↑nU)) (tp ng (hpT m) (π * ↑(u + 1) / ↑nU)) - c2 ng (hpT m) * (π * ↑(u + 1) / ↑nU - π * ↑u / ↑nU) ^ 2 / 8 ≤ tp ng (hpT m) (th z)
        rw [show π * (u + 1 : ℕ) / nU - π * u / nU = π / nU by push_cast; ring] at lo
        --> lo : … - c2 ng (hpT m) * (π / ↑nU) ^ 2 / 8 ≤ tp ng (hpT m) (th z)
        exact (sum_le_sum fun j _ => mul_le_mul_of_nonneg_left (K j) (g0 m j)).trans (((t1 m h u hu).resolve_left (not_lt.2 e)).trans (add_le_add lo le_rfl))
      --> h : m2 ≤ m
      · linarith [t2 u hu, (abs_le.1 ((tp_abs ng (hpT m) (th z)).trans (sum_le_sum fun k _ => hp_tail h k))).1,
          sum_le_sum (s := range nJ) fun j _ => (mul_le_mul_of_nonneg_left (K j) (g0 m j)).trans (mul_le_mul_of_nonneg_right
            (show g0T m j ≤ g0T m2 j by unfold g0T; gcongr; linarith [abs_nonneg (nA j)]) (show 0 ≤ kU u j from kap_nonneg ..))]
    --> S3 : ∫ (z : ℝ), (∑ j ∈ range nJ, g0T m j * stp (nK * rr) gF (kF j) z) * fn nb v z ^ 2 ∂μz ≤ ∫ (z : ℝ), tp ng (hpT m) (th z) * fn nb v z ^ 2 + ctD * fn nb v z ^ 2 ∂μz
    rw [integral_add ((CP.tp ..).bd.mul ((fn_bd nb v).pow 2)).int (Bd.int (by fun_prop)), ← quad_mat b, ← quad_mat (CP.tp ..).bd, integral_const_mul, fn_sq,
      show mat (fun z => tp ng (hpT m) (th z)) = tpl (hmF m) from tp_mat _,
      quad_congr (B := PP.vv m 0) fun i _ j _ => by rw [mat_sum fun j => stp_bd ..]; simp only [Pot.vv, gam_zero, g0T]] at S3
    --> S3 : quad nb (PP.vv m 0) v ≤ quad nb (tpl (hmF m)) v + ctD * ∑ k ∈ range nb, v k ^ 2
    rw [integral_const_mul, fn_sq] at S2
    --> S2 : ∫ (z : ℝ), stp nK (fun i => gF (i * rr)) (v2C m) z * fn nb v z ^ 2 ∂μz ≤ vtD * ∑ k ∈ range nb, v k ^ 2
    have Q := quad_nonneg t6 v
    --> Q : 0 ≤ quad nb (fun i j => baseF m1 i j - if i = j then ctD + wT m1 * vtD + ↑nb * tailE else 0) v
    rw [quad_sub, quad_diagonal, ← mul_sum, base] at Q
    --> Q : 0 ≤ ∑ k ∈ range nb, ((1 - 80 * eH) * (kz k ^ 2 / 2) - muD - dID) * v k ^ 2 - ∑ i ∈ range nb, (penT i - dID) * v i ^ 2 - quad nb (tpl smF) v + quad nb (fmT m1) v - (ctD + wT m1 * vtD + ↑nb * tailE) * ∑ i ∈ range nb, v i ^ 2
    have H {i} (hi : i < nb) (j) := Fm_high G e hi j fun d z hz => by
      --> i : ℕ;  hi : i < nb;  j d : ℕ;  z : ℝ;  hz : z ∈ Iz  ⊢ |XF d z| ≤ 1
      obtain ⟨a, b, -⟩ := taper R (th_mem hz)
      --> a : 0 ≤ tp nQ tq (th z) * sin (th z);  b : tp nQ tq (th z) * sin (th z) ≤ 1
      simpa [XF, sn, mul_assoc] using abs_mul_le ((abs_of_nonneg a).trans_le b) (abs_sin_le_one (d * th z))
    --> H : ∀ {i : ℕ}, i < nb → ∀ (j : ℕ), |WF.Fm m i j - fmT m1 i j| ≤ tailE
    have E := (abs_le.1 ((abs_quad_le (n := nb) (A := fun i j => WF.Fm m i j - fmT m1 i j) v).trans (sum_le_sum fun i hi => mul_le_mul_of_nonneg_right
      (le_of_abs_le (abs_sum_le (c := tailE) fun j hj => by rw [abs_of_nonneg (by positivity)]; linarith [H (mem_range.1 hi) j, H hj i])) (sq_nonneg _)))).1
    --> E : -∑ i ∈ range nb, ↑nb * tailE * v i ^ 2 ≤ quad nb (fun i j => WF.Fm m i j - fmT m1 i j) v
    rw [← mul_sum, quad_sub] at E
    --> E : -(↑nb * tailE * ∑ i ∈ range nb, v i ^ 2) ≤ quad nb (WF.Fm m) v - quad nb (fmT m1) v
    have Z := quad_nonneg (psd_gram nb (range nv) fun i l => nN m l i) v
    --> Z : 0 ≤ quad nb (fun i j => ∑ a ∈ range nv, nN m a i * nN m a j) v
    linarith [mul_le_mul_of_nonneg_left S2 p]
end Be
end
end

-- Module Up
def Up.Facts : Prop :=
  (((Numerics.«nO») = (40 : ℕ)) ∧ (((0 : ℝ) < (Numerics.«eU»)) ∧ (((0 : ℕ) < (Numerics.«eN»)) ∧ ((((2 : ℕ) * (Numerics.«nZ»)) ≤ (Numerics.«eD»)) ∧ ((Numerics.«nY») ≤ (Numerics.«eD»)))))) ∧
  (∀ «i» : ℕ, «i» < (Numerics.«rN») → ((-(Numerics.«eK»)) ≤ ((Numerics.«PE» … (the rest restates the numerics in Lean)
section
noncomputable section
namespace Be
open Finset QM ComplexConjugate Numerics
set_option maxHeartbeats 600000

theorem al_pos (m l) : 0 < al m l := lt_max_of_lt_right (by norm_num)
theorem ea_pos (j) : 0 < ea j := lt_max_of_lt_right (by norm_num)
def zf (p l : ℕ) : ℝ → ℝ := sp (od p) (cU p l)
def oF (p : ℕ) (x : Space) : ℂ := ∑ l ∈ range (ol p), 1 * pr (om p) (al (om p) l) (zf p l) x
def oD (p : ℕ) (x : Space) : ℂ := ∑ l ∈ range (ol p), sB * (1 - 2 * al (om p) l) * pr (om p + 1) (al (om p) l) (zf p l) x
def oZ (p : ℕ) (x : Space) : ℂ := ∑ l ∈ range (ol p), 1 * pr (om p) (al (om p) l) (sd (od p) (cU p l)) x
theorem prT' (m p l) : FS.Tame (pr m (al (om p) l) (zf p l)) := pr_tame (al_pos ..) _ (sp_bd ..)
theorem prZ (p l) : MemLp (pr (om p) (al (om p) l) (sd (od p) (cU p l))) 2 := (pr_tame (al_pos ..) _ (sd_bd ..)).mem
theorem oD_ip (p q) : ∫ y, conj (oD p y) * oD q y = h1F p q := by
  unfold oD; rw [ip_two (fun l => (prT' _ p l).mem) (fun l => (prT' _ q l).mem), h1F]
  simp only [pr_ov (al_pos ..) (al_pos ..), zf, sp_sp, add_left_inj]; split_ifs with e
  --> e : om p = om q  ⊢ (long)
  · simp only [Complex.ofReal_sum]; refine sum_congr rfl fun l _ => sum_congr rfl fun k _ => ?_
    --> l : ℕ;  x✝¹ : l ∈ range (ol p);  k : ℕ;  x✝ : k ∈ range (ol q)
    --> ⊢ (starRingEnd ℂ) (↑sB * (1 - 2 * ↑(al (om p) l))) * (↑sB * (1 - 2 * ↑(al (om q) k))) * ↑(tm (om p + 1) (al (om p) l + al (om q) k) * ∑ n ∈ range (min (od p) (od q)), (if n = 0 then 0 else Lz / 2) * (cU p l n * cU q k n)) = ↑(750 * (1 - 2 * al (om p) l) * (1 - 2 * al (om p) k) * tmF (om p + 1) (al (om p) l + al (om p) k) * ∑ n ∈ range (min (od p) (od q)), (if n = 0 then 0 else LZ / 2) * (cU p l n * cU q k n))
    rw [← e, ← sB_sq, show tmF = tm from rfl, show LZ = Lz from rfl]
    --> ⊢ … * (↑sB * (1 - 2 * ↑(al (om p) k))) * ↑(tm (om p + 1) (al (om p) l + al (om p) k) * …) = ↑(sB ^ 2 * (1 - 2 * al (om p) l) * (1 - 2 * al (om p) k) * tm (om p + 1) (al (om p) l + al (om p) k) * ∑ n ∈ range (min (od p) (od q)), (if n = 0 then 0 else Lz / 2) * (cU p l n * cU q k n))
    simp only [map_mul, map_sub, map_one, map_ofNat, Complex.conj_ofReal]; push_cast; /-> ⊢ ↑sB * (1 - 2 * ↑(al (om p) l)) * (↑sB * (1 - 2 * ↑(al (om p) k))) * (↑(tm (om p + 1) (al (om p) l + al (om p) k)) * ∑ x ∈ range (min (od p) (od q)), ↑(if x = 0 then 0 else Lz / 2) * (↑(cU p l x) * ↑(cU q k x))) = ↑sB ^ 2 * (1 - 2 * ↑(al (om p) l)) * (1 - 2 * ↑(al (om p) k)) * ↑(tm (om p + 1) (al (om p) l + al (om p) k)) * ∑ x ∈ range (min (od p) (od q)), ↑(if x = 0 then 0 else Lz / 2) * (↑(cU p l x) * ↑(cU q k x)) -/ ring
  --> e : ¬om p = om q
  --> ⊢ ∑ x ∈ range (ol p), ∑ x_1 ∈ range (ol q), (starRingEnd ℂ) (↑sB * (1 - 2 * ↑(al (om p) x))) * (↑sB * (1 - 2 * ↑(al (om q) x_1))) * ↑0 = ↑0
  · simp
theorem oZ_ip (p q) : ∫ y, conj (oZ p y) * oZ q y = h2F p q := by
  unfold oZ; rw [ip_two (prZ p) (prZ q), h2F]
  simp only [pr_ov (al_pos ..) (al_pos ..), sd_sd, map_one, one_mul, ← Complex.ofReal_sum]; split_ifs with e
  --> e : om p = om q
  --> ⊢ ↑(∑ x ∈ range (ol p), ∑ x_1 ∈ range (ol q), tm (om p) (al (om p) x + al (om q) x_1) * ∑ n ∈ range (min (od p) (od q)), 1 / nr n ^ 2 * (cU p x n * kz n * (cU q x_1 n * kz n))) = ↑(∑ l ∈ range (ol p), ∑ k ∈ range (ol q), tmF (om p) (al (om p) l + al (om p) k) * ∑ n ∈ range (min (od p) (od q)), 1 / nrT n ^ 2 * (cU p l n * (↑n * Real.pi / LZ) * (cU q k n * (↑n * Real.pi / LZ))))
  · rw [← e]; /-> ⊢ ↑(∑ x ∈ range (ol p), ∑ x_1 ∈ range (ol q), tm (om p) (al (om p) x + al (om p) x_1) * …) = … -/ rfl
  --> e : ¬om p = om q  ⊢ ↑(∑ x ∈ range (ol p), ∑ x ∈ range (ol q), 0) = ↑0
  · simp
def vU (x : Space) : ℝ := ∑ j ∈ range fJ, Real.exp (-(|fA j| / 750) * ‖tr x‖ ^ 2) * stp (nK * rr) gF (kL j) (x 2)
theorem vU_eq (x) : (vU x : ℂ) = ∑ j ∈ range fJ, 1 * tn (G (|fA j| / 750)) (stp (nK * rr) gF (kL j)) (tr x, x 2) := by
  simp only [vU, tn, G_eq, one_mul, Complex.ofReal_sum, Complex.ofReal_mul]
theorem vU_b (j) : Bd fun x : Space => tn (G (|fA j| / 750)) (stp (nK * rr) gF (kL j)) (tr x, x 2) :=
  (tn_bd ⟨(G_cont _).measurable, 1, G_le (by positivity)⟩ (stp_bd ..)).comp co_mp.1
theorem Bd.real {X} [MeasurableSpace X] {f : X → ℝ} (h : Bd fun x => (f x : ℂ)) : Bd f := ⟨Complex.measurable_re.comp h.1, by simpa using h.2⟩
theorem oV_ip (F : Chn.Facts) (p q) : ∫ y, conj (oF p y) * (vU y * oF q y) = h3F p q := by
  simp only [oF, vU_eq]; rw [ip_three (fun l => (prT' _ p l).mem) (fun l => (prT' _ q l).mem) vU_b, h3F]
  simp only [pr_one (al_pos ..) (al_pos ..) (div_nonneg (abs_nonneg _) (by norm_num : (0 : ℝ) ≤ 750)), zf, sp_mom (stp_bd ..) ((meshF F).mom _), one_mul, ← Complex.ofReal_sum]
  split_ifs with e; swap
  --> e : ¬om p = om q  ⊢ ↑(∑ x ∈ range (ol p), ∑ x ∈ range (ol q), ∑ x ∈ range fJ, 0) = ↑0
  · simp
  --> e : om p = om q  ⊢ (long)
  rw [← e]; refine congrArg _ (sum_congr rfl fun l _ => sum_congr rfl fun k _ => ?_)
  --> l : ℕ;  x✝¹ : l ∈ range (ol p);  k : ℕ;  x✝ : k ∈ range (ol q)  ⊢ (long)
  simp only [show ∀ j d, ∑ i ∈ range (nK * rr), kL j i * (prim d (gF (i + 1)) - prim d (gF i)) = momU d j from fun _ _ => rfl]
  --> ⊢ ∑ x ∈ range fJ, tm (om p) (al (om p) l + al (om p) k + |fA x| / 750) * ∑ x_1 ∈ range (od p), (cU p l x_1 * ∑ x_2 ∈ range (od q), cU q k x_2 * (momU (x_1 - x_2 + (x_2 - x_1)) x - momU (x_1 + x_2) x)) / 2 = ∑ n ∈ range (od p), (cU p l n * ∑ r ∈ range (od q), cU q k r * (vmU (om p) l k (n - r + (r - n)) - vmU (om p) l k (n + r))) / 2
  simp only [vmU, tmU, show tmF = tm from rfl, ← sum_sub_distrib, mul_sum, sum_div]; rw [sum_rot]
  exact sum_congr rfl fun _ _ => sum_congr rfl fun _ _ => sum_congr rfl fun _ _ => by ring

def YY (t : ℕ) : ℝ → ℝ := if t < nY then sn t else cs (t - nY)
theorem YY_bd (t) : Bd (YY t) := by unfold YY; split_ifs; /-> h✝ : t < nY  ⊢ Bd (sn t) -/ exacts [sn_bd _, cs_bd _]
theorem ro_eq (p l q k t) : ∫ z, zf p l z * (YY t z * zf q k z) ∂μz = roF p l q k t := by
  unfold YY roF zf
  --> ⊢ ∫ (z : ℝ), sp (od p) (cU p l) z * ((if t < nY then sn t else cs (t - nY)) z * sp (od q) (cU q k) z) ∂μz = if t < nY then (∑ n ∈ range (od p), cU p l n * ysT q k t n) / 2 else if t < nY + (od p + od q) then (∑ n ∈ range (od p), cU p l n * ((cX q k (n + (t - nY)) + if 0 < t - nY ∧ t - nY ≤ n then cX q k (n - (t - nY)) else 0) - if n ≤ t - nY then cX q k (t - nY - n) else 0)) / nrT (t - nY) ^ 2 / 2 else 0
  by_cases a : t < nY
  --> a : t < nY
  · rw [if_pos a, if_pos a, sp_mom (sn_bd t) (sn_cs t), sum_div]; /-> ⊢ ∑ n ∈ range (od p), (cU p l n * ∑ r ∈ range (od q), cU q k r * ((si (↑t + ↑(n - r + (r - n))) + si (↑t - ↑(n - r + (r - n)))) / 2 - (si (↑t + ↑(n + r)) + si (↑t - ↑(n + r))) / 2)) / 2 = ∑ i ∈ range (od p), cU p l i * ysT q k t i / 2 -/ rfl
  --> a : ¬t < nY
  rw [if_neg a, if_neg a]
  --> ⊢ ∫ (z : ℝ), sp (od p) (cU p l) z * (cs (t - nY) z * sp (od q) (cU q k) z) ∂μz = …
  by_cases b : t < nY + (od p + od q)
  --> b : t < nY + (od p + od q)
  · rw [if_pos b, sp_cs]; /-> ⊢ (∑ n ∈ range (od p), cU p l n * (((if n + (t - nY) < od q then cU q k (n + (t - nY)) else 0) + if 0 < t - nY ∧ t - nY ≤ n then if n - (t - nY) < od q then cU q k (n - (t - nY)) else 0 else 0) - if n ≤ t - nY then if t - nY - n < od q then cU q k (t - nY - n) else 0 else 0)) / nr (t - nY) ^ 2 / 2 = … -/ rfl
  --> b : ¬t < nY + (od p + od q)
  · rw [if_neg b, sp_cs0 (by omega)]
def wUp (y : Space × Space) : ℝ := ∑ i ∈ range (nY + eD) ×ˢ range eJ, wU i.1 i.2 * (YY i.1 (y.1 2) * YY i.1 (y.2 2) * Real.exp (-(1 / (750 / ea i.2)) * ‖tr y.1 - tr y.2‖ ^ 2))
theorem wUp_eq (y) : (wUp y : ℂ) = ∑ i ∈ range (nY + eD) ×ˢ range eJ, wU i.1 i.2 * k2F (750 / ea i.2) (YY i.1) y := by
  simp only [wUp, k2F, zz, G_eq, Complex.ofReal_sum, Complex.ofReal_mul]
theorem ea_s (j) : 0 < 750 / ea j := div_pos (by norm_num) (ea_pos j)
theorem wUp_b (i : ℕ × ℕ) : Bd (k2F (750 / ea i.2) (YY i.1)) :=
  ((zz_bd (YY_bd _) (YY_bd _)).comp (e := fun y : Space × Space => (y.1 2, y.2 2)) (by fun_prop)).mul
    ((Gd_bd (one_div_pos.2 (ea_s _)).le).comp (e := fun y : Space × Space => (tr y.1, tr y.2)) (by fun_prop))
def VV (p q r s : ℕ) : ℝ := if om p + om q = om r + om s then eri p q r s else 0

variable (F : Up.Facts)
include F
theorem oW_ip {p q r s} (hp : p < nP) (hq : q < nP) (hr : r < nP) (hs : s < nP) :
    ∫ y : Space × Space, conj (oF p y.1 * oF q y.2) * (wUp y * (oF r y.1 * oF s y.2)) = VV p q r s := by
  obtain ⟨⟨-, -, -, z, -⟩, -, -, -, -, h1, h2, -⟩ := F
  --> z : 2 * nZ ≤ eD
  --> h1 : ∀ i < nP, 0 < gW i i ∧ ol i ≤ nL ∧ od i ≤ nZ ∧ (∀ p < nP, om p = om i ∨ gU i p = 0) ∧ ∀ l < nL, ∀ n < nZ, l < ol i ∧ n < od i ∨ cU i l n = 0
  --> h2 : ∀ p < nP, ∀ l < ol p, cop (cof p + l) = p ∧ col (cof p + l) = l ∧ tam (taf (om p) + l) = om p ∧ tal (taf (om p) + l) = l ∧ l < tac (om p)
  have e (p q) (y : Space × Space) : oF p y.1 * oF q y.2 = ∑ i ∈ range (ol p) ×ˢ range (ol q), 1 * (pr (om p) (al (om p) i.1) (zf p i.1) y.1 * pr (om q) (al (om q) i.2) (zf q i.2) y.2) := by
    simp only [oF, one_mul, sum_product, sum_mul_sum]
  have m (p q) (i : ℕ × ℕ) := ((prT' (om p) p i.1).prod (prT' (om q) q i.2)).mem
  --> m : ∀ (p q : ℕ) (i : ℕ × ℕ), MemLp (fun p_1 => pr (om p) (al (om p) i.1) (zf p i.1) p_1.1 * pr (om q) (al (om q) i.2) (zf q i.2) p_1.2) 2 volume
  simp only [e, wUp_eq]; rw [ip_three (m p q) (m r s) wUp_b, VV]
  simp only [pr_two (al_pos ..) (al_pos ..) (al_pos ..) (al_pos ..) (ea_s _), ro_eq, ← Complex.ofReal_mul, ← Complex.ofReal_sum]
  --> ⊢ ↑(∑ i ∈ range (ol p) ×ˢ range (ol q), ∑ i_1 ∈ range (ol r) ×ˢ range (ol s), ∑ i_2 ∈ range (nY + eD) ×ˢ range eJ, wU i_2.1 i_2.2 * if om p + om q = om r + om s then roF p i.1 r i_1.1 i_2.1 * roF q i.2 s i_1.2 i_2.1 * pg (750 / ea i_2.2) (al (om p) i.1 + al (om r) i_1.1) (al (om q) i.2 + al (om s) i_1.2) (om p) (om q) (om r) (om s) else 0) = ↑(if om p + om q = om r + om s then eri p q r s else 0)
  split_ifs with c; swap
  --> c : ¬om p + om q = om r + om s
  --> ⊢ ↑(∑ x ∈ range (ol p) ×ˢ range (ol q), ∑ x ∈ range (ol r) ×ˢ range (ol s), ∑ x ∈ range (nY + eD) ×ˢ range eJ, wU x.1 x.2 * 0) = ↑0
  · simp
  --> c : om p + om q = om r + om s
  --> ⊢ ↑(∑ x ∈ range (ol p) ×ˢ range (ol q), ∑ x_1 ∈ range (ol r) ×ˢ range (ol s), ∑ x_2 ∈ range (nY + eD) ×ˢ range eJ, wU x_2.1 x_2.2 * (roF p x.1 r x_1.1 x_2.1 * roF q x.2 s x_1.2 x_2.1 * pg (750 / ea x_2.2) (al (om p) x.1 + al (om r) x_1.1) (al (om q) x.2 + al (om s) x_1.2) (om p) (om q) (om r) (om s))) = ↑(eri p q r s)
  simp only [sum_product]
  --> ⊢ ↑(∑ x ∈ range (ol p), ∑ x_1 ∈ range (ol q), ∑ x_2 ∈ range (ol r), ∑ x_3 ∈ range (ol s), ∑ x_4 ∈ range (nY + eD), ∑ x_5 ∈ range eJ, wU x_4 x_5 * (roF p x r x_2 x_4 * roF q x_1 s x_3 x_4 * pg (750 / ea x_5) (al (om p) x + al (om r) x_2) (al (om q) x_1 + al (om s) x_3) (om p) (om q) (om r) (om s))) = ↑(eri p q r s)
  refine congrArg _ (sum_congr rfl fun a ha => sum_congr rfl fun b hb => sum_congr rfl fun c hc => sum_congr rfl fun d hd => ?_)
  --> a : ℕ;  ha : a ∈ range (ol p);  b : ℕ;  hb : b ∈ range (ol q);  c : ℕ;  hc : c ∈ range (ol r);  d : ℕ
  --> hd : d ∈ range (ol s)
  --> ⊢ ∑ x ∈ range (nY + eD), ∑ x_1 ∈ range eJ, wU x x_1 * (roF p a r c x * roF q b s d x * pg (750 / ea x_1) (al (om p) a + al (om r) c) (al (om q) b + al (om s) d) (om p) (om q) (om r) (om s)) = erC (nY + min (od p + od r) (od q + od s)) (cof p + a) (cof q + b) (cof r + c) (cof s + d) (taf (om p) + a) (taf (om q) + b) (taf (om r) + c) d
  rw [mem_range] at ha hb hc hd
  --> ha : a < ol p;  hb : b < ol q;  hc : c < ol r;  hd : d < ol s
  have d1 := (h1 p hp).2.2.1; have d2 := (h1 r hr).2.2.1
  --> d1 : od p ≤ nZ;  d2 : od r ≤ nZ
  rw [erC, Fr.sum_sup (n := nY + min (od p + od r) (od q + od s)) (by omega) fun t ht => sum_eq_zero fun j _ => ?_]
  --> ⊢ ∑ k ∈ range …, ∑ x ∈ range eJ, wU k x * (roF p a r c k * roF q b s d k * pg (750 / ea x) (al (om p) a + al (om r) c) (al (om q) b + al (om s) d) (om p) (om q) (om r) (om s)) = ∑ t ∈ range (nY + min (od p + od r) (od q + od s)), roT (cof p + a) (cof r + c) t * roT (cof q + b) (cof s + d) t * krT (taf (om p) + a) (taf (om q) + b) (taf (om r) + c) d t
  · refine sum_congr rfl fun t _ => ?_
    --> t : ℕ;  x✝ : t ∈ range (nY + min (od p + od r) (od q + od s))
    --> ⊢ ∑ x ∈ range eJ, wU t x * (roF p a r c t * roF q b s d t * …) = …
    simp only [roT, krT, pgT, pgF, cpT, cqT, h2 p hp a ha, h2 q hq b hb, h2 r hr c hc, h2 s hs d hd, show om p + om q - om r = om s by omega,
      show om r ≤ om p + om q by omega, and_self, if_true, mul_sum (range eJ)]
    exact sum_congr rfl fun j _ => mul_left_comm ..
  --> t : ℕ;  ht : t ≥ nY + min (od p + od r) (od q + od s);  j : ℕ;  x✝ : j ∈ range eJ
  --> ⊢ wU t j * (roF p a r c t * roF q b s d t * pg (750 / ea j) (al (om p) a + al (om r) c) (al (om q) b + al (om s) d) (om p) (om q) (om r) (om s)) = 0
  · rcases le_total (od p + od r) (od q + od s) with k | k
    --> k : od p + od r ≤ od q + od s
    · rw [show roF p a r c t = 0 by rw [roF, if_neg (by omega), if_neg (by omega)]]; /-> ⊢ wU t j * (0 * roF q b s d t * …) = 0 -/ ring
    --> k : od q + od s ≤ od p + od r
    · rw [show roF q b s d t = 0 by rw [roF, if_neg (by omega), if_neg (by omega)]]; /-> ⊢ wU t j * (roF p a r c t * 0 * …) = 0 -/ ring

theorem oF_orth {i j} (hi : i < nP) (hj : j < nP) : ∫ y, conj (oF i y) * oF j y = if i = j then 1 else 0 := by
  obtain ⟨-, -, -, -, -, h1, -⟩ := F
  --> h1 : ∀ i < nP, 0 < gW i i ∧ ol i ≤ nL ∧ od i ≤ nZ ∧ (∀ p < nP, om p = om i ∨ gU i p = 0) ∧ ∀ l < nL, ∀ n < nZ, l < ol i ∧ n < od i ∨ cU i l n = 0
  unfold oF; rw [ip_two (fun l => (prT' _ i l).mem) (fun l => (prT' _ j l).mem)]
  --> ⊢ ∑ i_1 ∈ range (ol i), ∑ j_1 ∈ range (ol j), (starRingEnd ℂ) 1 * 1 * ∫ (x : Space), (starRingEnd ℂ) (pr (om i) (al (om i) i_1) (zf i i_1) x) * pr (om j) (al (om j) j_1) (zf j j_1) x = if i = j then 1 else 0
  simp only [pr_ov (al_pos ..) (al_pos ..), zf, sp_sp, map_one, one_mul, ← Complex.ofReal_sum]
  --> ⊢ ↑(∑ i_1 ∈ range (ol i), ∑ i_2 ∈ range (ol j), if om i = om j then tm (om i) (al (om i) i_1 + al (om j) i_2) * ∑ n ∈ range (min (od i) (od j)), (if n = 0 then 0 else Lz / 2) * (cU i i_1 n * cU j i_2 n) else 0) = if i = j then 1 else 0
  by_cases e : om i = om j; swap
  --> e : ¬om i = om j
  · simp [e, show i ≠ j from fun h => e (h ▸ rfl)]
  --> e : om i = om j
  have G := Slater.gramSchmidt (n := nP) (M := nP) (S := sR) (C := fun i p => if i = p then 1 else 0) (W := fun i j => gW j i) (U := gU)
    (fun p _ q _ => by
      --> p : ℕ;  x✝¹ : p < nP;  q : ℕ;  x✝ : q < nP  ⊢ sR p q = sR q p
      unfold sR; by_cases e : om p = om q
      --> e : om p = om q
      --> ⊢ (if om p = om q then ∑ l ∈ range nL, ∑ k ∈ range nL, tmF (om p) (al (om p) l + al (om p) k) * ∑ n ∈ range nZ, (if n = 0 then 0 else LZ / 2) * (oc p l n * oc q k n) else 0) = if om q = om p then ∑ l ∈ range nL, ∑ k ∈ range nL, tmF (om q) (al (om q) l + al (om q) k) * ∑ n ∈ range nZ, (if n = 0 then 0 else LZ / 2) * (oc q l n * oc p k n) else 0
      · simp only [e, if_true]; rw [sum_comm]; /-> ⊢ ∑ y ∈ range nL, ∑ x ∈ range nL, tmF (om q) (al (om q) x + al (om q) y) * ∑ n ∈ range nZ, (if n = 0 then 0 else LZ / 2) * (oc p x n * oc q y n) = … -/ exact sum_congr rfl fun _ _ => sum_congr rfl fun _ _ => by rw [add_comm]; /-> x✝² : x✝³ ∈ range nL;  x✝ : x✝¹ ∈ range nL  ⊢ tmF (om q) (al (om q) x✝³ + al (om q) x✝¹) * ∑ n ∈ range nZ, (if n = 0 then 0 else LZ / 2) * (oc p x✝¹ n * oc q x✝³ n) = tmF (om q) (al (om q) x✝³ + al (om q) x✝¹) * ∑ n ∈ range nZ, (if n = 0 then 0 else LZ / 2) * (oc q x✝³ n * oc p x✝¹ n) -/ simp only [mul_comm (oc p _ _)]
      --> e : ¬om p = om q
      --> ⊢ (if om p = om q then ∑ l ∈ range nL, ∑ k ∈ range nL, tmF (om p) (al (om p) l + al (om p) k) * ∑ n ∈ range nZ, (if n = 0 then 0 else LZ / 2) * (oc p l n * oc q k n) else 0) = if om q = om p then ∑ l ∈ range nL, ∑ k ∈ range nL, tmF (om q) (al (om q) l + al (om q) k) * ∑ n ∈ range nZ, (if n = 0 then 0 else LZ / 2) * (oc q l n * oc p k n) else 0
      · rw [if_neg e, if_neg (Ne.symm e)])
    (fun i hi j hj => by rw [gW]; simp [hi, hj.trans_lt hi]) (fun i p => by rw [gU]) (fun i hi => (h1 i hi).1) ⟨i, hi⟩ ⟨j, hj⟩
  --> G : ∑ p ∈ range nP, gU (↑⟨i, hi⟩) p * ∑ q ∈ range nP, sR p q * gU (↑⟨j, hj⟩) q = if ⟨i, hi⟩ = ⟨j, hj⟩ then 1 else 0
  simp only [Fin.mk.injEq] at G
  --> G : ∑ x ∈ range nP, gU i x * ∑ x_1 ∈ range nP, sR x x_1 * gU j x_1 = if i = j then 1 else 0
  refine (congrArg _ (Eq.trans ?_ G)).trans (by split_ifs <;> simp); clear G
  --> ⊢ … = ∑ x ∈ range nP, gU i x * ∑ x_1 ∈ range nP, sR x x_1 * gU j x_1
  obtain ⟨-, a1, a2, a3, a4⟩ := h1 i hi
  --> a1 : ol i ≤ nL;  a2 : od i ≤ nZ;  a3 : ∀ p < nP, om p = om i ∨ gU i p = 0
  --> a4 : ∀ l < nL, ∀ n < nZ, l < ol i ∧ n < od i ∨ cU i l n = 0
  obtain ⟨-, b1, b2, b3, b4⟩ := h1 j hj
  --> b1 : ol j ≤ nL;  b2 : od j ≤ nZ;  b3 : ∀ p < nP, om p = om j ∨ gU j p = 0
  --> b4 : ∀ l < nL, ∀ n < nZ, l < ol j ∧ n < od j ∨ cU j l n = 0
  trans ∑ x ∈ range nL ×ˢ range nL ×ˢ range nZ, tmF (om i) (al (om i) x.1 + al (om i) x.2.1) * ((if x.2.2 = 0 then 0 else LZ / 2) * (cU i x.1 x.2.2 * cU j x.2.1 x.2.2))
  --> ⊢ … = ∑ x ∈ range nL ×ˢ range nL ×ˢ range nZ, tmF (om i) (al (om i) x.1 + al (om i) x.2.1) * ((if x.2.2 = 0 then 0 else LZ / 2) * (cU i x.1 x.2.2 * cU j x.2.1 x.2.2))
  · refine Eq.trans ?_ (sum_subset (s₁ := range (ol i) ×ˢ range (ol j) ×ˢ range (min (od i) (od j))) (fun x => by simp; omega) fun x hx k => ?_)
    --> ⊢ … = ∑ x ∈ range (ol i) ×ˢ range (ol j) ×ˢ range (min (od i) (od j)), …
    · simp only [e, if_true, sum_product, mul_sum]; /-> ⊢ ∑ x ∈ range (ol i), ∑ x_1 ∈ range (ol j), ∑ i_1 ∈ range (min (od i) (od j)), tm (om j) (al (om j) x + al (om j) x_1) * ((if i_1 = 0 then 0 else Lz / 2) * (cU i x i_1 * cU j x_1 i_1)) = ∑ x ∈ range (ol i), ∑ x_1 ∈ range (ol j), ∑ x_2 ∈ range (min (od i) (od j)), tmF (om j) (al (om j) x + al (om j) x_1) * ((if x_2 = 0 then 0 else LZ / 2) * (cU i x x_2 * cU j x_1 x_2)) -/ rfl
    --> x : ℕ × ℕ × ℕ;  hx : x ∈ range nL ×ˢ range nL ×ˢ range nZ
    --> k : x ∉ range (ol i) ×ˢ range (ol j) ×ˢ range (min (od i) (od j))
    --> ⊢ tmF (om i) (al (om i) x.1 + al (om i) x.2.1) * ((if x.2.2 = 0 then 0 else LZ / 2) * (cU i x.1 x.2.2 * cU j x.2.1 x.2.2)) = 0
    simp only [mem_product, mem_range] at hx k
    --> hx : x.1 < nL ∧ x.2.1 < nL ∧ x.2.2 < nZ;  k : ¬(x.1 < ol i ∧ x.2.1 < ol j ∧ x.2.2 < min (od i) (od j))
    rcases a4 _ hx.1 _ hx.2.2 with p | p <;> rcases b4 _ hx.2.1 _ hx.2.2 with q | q <;> first | omega | simp [p, q]
  --> ⊢ ∑ x ∈ range nL ×ˢ range nL ×ˢ range nZ, tmF (om i) (al (om i) x.1 + al (om i) x.2.1) * ((if x.2.2 = 0 then 0 else LZ / 2) * (cU i x.1 x.2.2 * cU j x.2.1 x.2.2)) = …
  simp only [cU, sum_mul_sum]; simp only [mul_sum]; rw [sum_rot]
  --> ⊢ ∑ j_1 ∈ range nP, ∑ k ∈ range nP, ∑ i_1 ∈ range nL ×ˢ range nL ×ˢ range nZ, tmF (om i) (al (om i) i_1.1 + al (om i) i_1.2.1) * ((if i_1.2.2 = 0 then 0 else LZ / 2) * (gU i j_1 * oc j_1 i_1.1 i_1.2.2 * (gU j k * oc k i_1.2.1 i_1.2.2))) = ∑ x ∈ range nP, ∑ i_1 ∈ range nP, gU i x * (sR x i_1 * gU j i_1)
  refine sum_congr rfl fun p hp => sum_congr rfl fun q hq => ?_
  --> p : ℕ;  hp : p ∈ range nP;  q : ℕ;  hq : q ∈ range nP
  --> ⊢ ∑ i_1 ∈ range nL ×ˢ range nL ×ˢ range nZ, … * ((if i_1.2.2 = 0 then 0 else LZ / 2) * (gU i p * oc p i_1.1 i_1.2.2 * (gU j q * oc q i_1.2.1 i_1.2.2))) = gU i p * (sR p q * gU j q)
  rcases a3 p (mem_range.1 hp) with x | x; swap
  --> x : gU i p = 0
  · simp only [x, zero_mul, mul_zero, sum_const_zero]
  --> x : om p = om i
  rcases b3 q (mem_range.1 hq) with y | y; swap
  --> y : gU j q = 0
  · simp only [y, zero_mul, mul_zero, sum_const_zero]
  --> y : om q = om j
  simp only [sR, x, y, e, if_true, sum_product, mul_sum, sum_mul]
  --> ⊢ ∑ x ∈ range nL, ∑ x_1 ∈ range nL, ∑ x_2 ∈ range nZ, tmF (om j) (al (om j) x + al (om j) x_1) * ((if x_2 = 0 then 0 else LZ / 2) * (gU i p * oc p x x_2 * (gU j q * oc q x_1 x_2))) = ∑ x ∈ range nL, ∑ x_1 ∈ range nL, ∑ i_1 ∈ range nZ, gU i p * (tmF (om j) (al (om j) x + al (om j) x_1) * ((if i_1 = 0 then 0 else LZ / 2) * (oc p x i_1 * oc q x_1 i_1)) * gU j q)
  exact sum_congr rfl fun _ _ => sum_congr rfl fun _ _ => sum_congr rfl fun _ _ => by ring

open Real in
theorem vU_le (R : Rad.Facts) (C : Chn.Facts) (y : Space) (hy : ∀ l, y ≠ Rn l) (hz : y 2 ∈ Iz) : vU y ≤ ∑ l ∈ range 10, 4 * (1 / ‖y - Rn l‖) + 40 * fK := by
  obtain ⟨⟨-, -, -, -, n, -, g0, g1, -⟩, -⟩ := R
  --> n : 0 < rN;  g0 : rG 0 = 0;  g1 : rG rN = 0
  obtain ⟨i, hi, c⟩ := (meshF C).cell hz
  --> i : ℕ;  hi : i < nK * rr;  c : y.ofLp 2 ∈ Set.Ico (gF i) (gF (i + 1))
  rw [show 40 * fK = ∑ l ∈ range 10, 4 * fK by simp; ring, ← sum_add_distrib]
  --> ⊢ vU y ≤ ∑ x ∈ range 10, (4 * (1 / ‖y - Rn x‖) + 4 * fK)
  simp only [vU, (meshF C).eval hi c, kL, mul_sum]; rw [sum_comm]; refine sum_le_sum fun l _ => ?_
  --> l : ℕ;  x✝ : l ∈ range 10
  --> ⊢ ∑ x ∈ range fJ, rexp (-(|fA x| / 750) * ‖tr y‖ ^ 2) * (4 * |fC x| * rexp (-|fA x| * max (gF (i + 1) - znF l) (znF l - gF i) ^ 2)) ≤ 4 * (1 / ‖y - Rn l‖) + 4 * fK
  have hr := norm_sub_pos_iff.2 (hy l)
  --> hr : 0 < ‖y - Rn l‖
  have := ((minorant_poles 0 1 (by norm_num)).add (.sum (J := fJ) fun j _ => minorant_gaussian (-|fC j|) (abs_nonneg (fA j)))).le (g := rG) F.2.2.1 n g0.ge hr (g0 ▸ hr.le) (.inl g1)
  --> this : -fK ≤ 0 / ‖y - Rn l‖ ^ 2 + 1 / ‖y - Rn l‖ + ∑ j ∈ range fJ, -|fC j| * rexp (-|fA j| * ‖y - Rn l‖ ^ 2)
  simp only [neg_mul |fC _|, sum_neg_distrib, zero_div] at this
  --> this : -fK ≤ 0 + 1 / ‖y - Rn l‖ + -∑ x ∈ range fJ, |fC x| * rexp (-|fA x| * ‖y - Rn l‖ ^ 2)
  refine le_trans ?_ (show 4 * ∑ j ∈ range fJ, |fC j| * exp (-|fA j| * ‖y - Rn l‖ ^ 2) ≤ _ by linarith)
  --> ⊢ … ≤ 4 * ∑ j ∈ range fJ, |fC j| * rexp (-|fA j| * ‖y - Rn l‖ ^ 2)
  rw [mul_sum]; refine sum_le_sum fun j _ => ?_
  --> j : ℕ;  x✝ : j ∈ range fJ
  --> ⊢ rexp (-(|fA j| / 750) * ‖tr y‖ ^ 2) * (4 * |fC j| * rexp (-|fA j| * …)) ≤ 4 * (|fC j| * rexp (-|fA j| * ‖y - Rn l‖ ^ 2))
  have d : |y 2 - zn l| ≤ max (gF (i + 1) - znF l) (znF l - gF i) := max_le_max (sub_le_sub_right c.2.le _) (by rw [neg_sub]; /-> ⊢ zn l - y.ofLp 2 ≤ znF l - gF i -/ exact sub_le_sub_left c.1 _)
  grw [exp_anti (abs_nonneg (fA j)) (pow_le_pow_left₀ (abs_nonneg _) d 2)]
  --> ⊢ rexp (-(|fA j| / 750) * ‖tr y‖ ^ 2) * (4 * |fC j| * rexp (-|fA j| * |y.ofLp 2 - zn l| ^ 2)) ≤ …
  rw [sq_abs, dist_Rn, mul_add, exp_add]; /-> ⊢ rexp (-(|fA j| / 750) * ‖tr y‖ ^ 2) * (4 * |fC j| * rexp (-|fA j| * (y.ofLp 2 - zn l) ^ 2)) ≤ 4 * (|fC j| * (rexp (-|fA j| * (‖tr y‖ ^ 2 / 750)) * rexp (-|fA j| * (y.ofLp 2 - zn l) ^ 2))) -/ exact le_of_eq (by ring_nf)

open Real in
theorem tau_ok {j} (hj : j < eJ) {t : ℝ} (ht : t ∈ Set.Icc 0 π) : 0 ≤ tp eD (wn j) t ∧ exp (-eB j * t ^ 2) ≤ tp eD (wn j) t + tp nY (ww j) t := by
  obtain ⟨⟨-, -, n, -⟩, -, -, h1, h2, -⟩ := F
  --> n : 0 < eN;  h1 : ∀ j < eJ, 0 ≤ eB j ∧ eB j * (π / LZ) ^ 2 ≤ ea j
  --> h2 : ∀ i < eN, ∀ j < eJ, 0 ≤ min (tnT i j) (tnT (i + 1) j) - c2n j * (π / ↑eN) ^ 2 / 8 ∧ 0 ≤ min (tgT i j) (tgT (i + 1) j) - (c2n j + c2w j + 2 * eB j) * (π / ↑eN) ^ 2 / 8
  obtain ⟨i, hi, c⟩ := umesh n ht
  --> i : ℕ;  hi : i < eN;  c : t ∈ Set.Icc (π * ↑i / ↑eN) (π * ↑(i + 1) / ↑eN)
  have e : π * (i + 1 : ℕ) / eN - π * i / eN = π / eN := by push_cast; /-> ⊢ π * (↑i + 1) / ↑eN - π * ↑i / ↑eN = π / ↑eN -/ ring
  refine ⟨(h2 i hi j hj).1.trans (e ▸ tp_lo eD (wn j) c), sub_nonneg.1 ((h2 i hi j hj).2.trans ?_)⟩
  --> ⊢ min (tgT i j) (tgT (i + 1) j) - (c2n j + c2w j + 2 * eB j) * (π / ↑eN) ^ 2 / 8 ≤ tp eD (wn j) t + tp nY (ww j) t - rexp (-eB j * t ^ 2)
  have D (n p) : ∃ f' f'' : ℝ → ℝ, ∀ x, HasDerivAt (tp n p) (f' x) x ∧ HasDerivAt f' (f'' x) x ∧ f'' x ≤ c2 n p := by
    refine ⟨fun t => ∑ k ∈ range n, p k * (-sin (k * t) * (k * 1)), fun t => ∑ k ∈ range n, p k * (-(cos (k * t) * (k * 1)) * (k * 1)), fun x => ⟨?_, ?_, ?_⟩⟩
    --> x : ℝ  ⊢ HasDerivAt (tp n p) ((fun t => ∑ k ∈ range n, p k * (-sin (↑k * t) * (↑k * 1))) x) x
    · exact HasDerivAt.fun_sum fun k _ => ((hasDerivAt_id' x).const_mul (k : ℝ)).cos.const_mul _
    --> x : ℝ
    --> ⊢ HasDerivAt (fun t => ∑ k ∈ range n, p k * (-sin (↑k * t) * (↑k * 1))) ((fun t => ∑ k ∈ range n, p k * (-(cos (↑k * t) * (↑k * 1)) * (↑k * 1))) x) x
    · exact HasDerivAt.fun_sum fun k _ => (((hasDerivAt_id' x).const_mul (k : ℝ)).sin.fun_neg.mul_const _).const_mul _
    --> x : ℝ  ⊢ (fun t => ∑ k ∈ range n, p k * (-(cos (↑k * t) * (↑k * 1)) * (↑k * 1))) x ≤ c2 n p
    · refine sum_le_sum fun k _ => (le_abs_self _).trans ?_
      --> k : ℕ;  x✝ : k ∈ range n  ⊢ |p k * (-(cos (↑k * x) * (↑k * 1)) * (↑k * 1))| ≤ |p k| * ↑k ^ 2
      simp only [abs_mul, abs_neg, mul_one, Nat.abs_cast]
      --> ⊢ |p k| * (|cos (↑k * x)| * ↑k * ↑k) ≤ |p k| * ↑k ^ 2
      grw [abs_cos_le_one]; simp [sq]
  obtain ⟨a', a'', a⟩ := D eD (wn j)
  --> a' a'' : ℝ → ℝ
  --> a : ∀ (x : ℝ), HasDerivAt (tp eD (wn j)) (a' x) x ∧ HasDerivAt a' (a'' x) x ∧ a'' x ≤ c2 eD (wn j)
  obtain ⟨b', b'', b⟩ := D nY (ww j)
  --> b' b'' : ℝ → ℝ
  --> b : ∀ (x : ℝ), HasDerivAt (tp nY (ww j)) (b' x) x ∧ HasDerivAt b' (b'' x) x ∧ b'' x ≤ c2 nY (ww j)
  have g (x : ℝ) : HasDerivAt (fun t => exp (-eB j * t ^ 2)) (-2 * eB j * x * exp (-eB j * x ^ 2)) x := ((hasDerivAt_pow 2 x).const_mul _).exp.congr_deriv (by push_cast; /-> x : ℝ  ⊢ rexp (-eB j * x ^ 2) * (-eB j * (2 * x ^ 1)) = -2 * eB j * x * rexp (-eB j * x ^ 2) -/ ring)
  rw [← e]
  --> ⊢ min (tgT i j) (tgT (i + 1) j) - (c2n j + c2w j + 2 * eB j) * (π * ↑(i + 1) / ↑eN - π * ↑i / ↑eN) ^ 2 / 8 ≤ …
  refine min_ends_sub_le (f := fun t => tp eD (wn j) t + tp nY (ww j) t - exp (-eB j * t ^ 2)) (M := c2 eD (wn j) + c2 nY (ww j) + 2 * eB j)
    (f' := fun x => a' x + b' x - -2 * eB j * x * exp (-eB j * x ^ 2))
    (f'' := fun x => a'' x + b'' x - (-2 * eB j * 1 * exp (-eB j * x ^ 2) + -2 * eB j * x * (-2 * eB j * x * exp (-eB j * x ^ 2))))
    (fun x _ => ⟨((a x).1.fun_add (b x).1).fun_sub (g x), ((a x).2.1.fun_add (b x).2.1).fun_sub (((hasDerivAt_id' x).const_mul _).fun_mul (g x)), ?_⟩) (by have := (h1 j hj).1; unfold c2; positivity) c
  --> x : ℝ;  x✝ : x ∈ Set.Icc (π * ↑i / ↑eN) (π * ↑(i + 1) / ↑eN)
  --> ⊢ a'' x + b'' x - (-2 * eB j * 1 * rexp (-eB j * x ^ 2) + -2 * eB j * x * (-2 * eB j * x * rexp (-eB j * x ^ 2))) ≤ c2 eD (wn j) + c2 nY (ww j) + 2 * eB j
  have b0 := (h1 j hj).1
  --> b0 : 0 ≤ eB j
  linarith only [(a x).2.2, (b x).2.2, mul_le_of_le_one_right b0 (show exp (-eB j * x ^ 2) ≤ 1 by simp; positivity), mul_nonneg (sq_nonneg (eB j * x)) (exp_pos (-eB j * x ^ 2)).le]

open Real in
theorem wUp_ge (R : Rad.Facts) (y y' : Space) (hy : y ≠ y') (h : y 2 ∈ Iz) (h' : y' 2 ∈ Iz) : 1 / ‖y - y'‖ - eU * (1 / ‖y - y'‖ ^ 2) ≤ wUp (y, y') + eK := by
  obtain ⟨⟨-, -, -, -, n, -, g0, g1, -⟩, -⟩ := R
  --> n : 0 < rN;  g0 : rG 0 = 0;  g1 : rG rN = 0
  have hr := norm_sub_pos_iff.2 hy
  --> hr : 0 < ‖y - y'‖
  have := ((minorant_poles eU (-1) (.inl F.1.2.1)).add (.sum (J := eJ) fun j _ => minorant_gaussian |eC j| (ea_pos j).le)).le (g := rG) F.2.1 n g0.ge hr (g0 ▸ hr.le) (.inl g1)
  --> this : -eK ≤ eU / ‖y - y'‖ ^ 2 + -1 / ‖y - y'‖ + ∑ j ∈ range eJ, |eC j| * rexp (-ea j * ‖y - y'‖ ^ 2)
  suffices k : ∑ j ∈ range eJ, |eC j| * exp (-ea j * ‖y - y'‖ ^ 2) ≤ wUp (y, y') by linear_combination k + this
  rw [wUp, sum_product_right]; refine sum_le_sum fun j hj => ?_
  --> j : ℕ;  hj : j ∈ range eJ
  --> ⊢ … ≤ ∑ x ∈ range (nY + eD), wU (x, j).1 (x, j).2 * (YY (x, j).1 ((y, y').1.ofLp 2) * YY (x, j).1 ((y, y').2.ofLp 2) * rexp (-(1 / (750 / ea (x, j).2)) * ‖tr (y, y').1 - tr (y, y').2‖ ^ 2))
  rw [mem_range] at hj
  --> hj : j < eJ
  have a := th_mem h; have b := th_mem h'
  --> a : th (y.ofLp 2) ∈ Set.Icc 0 π;  b : th (y'.ofLp 2) ∈ Set.Icc 0 π
  have k1 := (tau_ok F hj (t := |th (y 2) - th (y' 2)|) ⟨abs_nonneg _, abs_le.2 ⟨by linarith [a.1, b.2], by linarith [a.2, b.1]⟩⟩).2
  --> k1 : rexp (-eB j * |th (y.ofLp 2) - th (y'.ofLp 2)| ^ 2) ≤ tp eD (wn j) |th (y.ofLp 2) - th (y'.ofLp 2)| + tp nY (ww j) |th (y.ofLp 2) - th (y'.ofLp 2)|
  have k2 : 0 ≤ tp eD (wn j) (th (y 2) + th (y' 2)) := by
    rcases le_total (th (y 2) + th (y' 2)) π with h | h
    --> h : th (y.ofLp 2) + th (y'.ofLp 2) ≤ π
    · exact (tau_ok F hj ⟨add_nonneg a.1 b.1, h⟩).1
    --> h : π ≤ th (y.ofLp 2) + th (y'.ofLp 2)
    · simpa only [tp, mul_sub, cos_nat_mul_two_pi_sub] using (tau_ok F hj (t := 2 * π - (th (y 2) + th (y' 2))) ⟨by linarith [a.2, b.2], by linarith⟩).1
  have k3 : exp (-ea j * (y 2 - y' 2) ^ 2) ≤ exp (-eB j * |th (y 2) - th (y' 2)| ^ 2) := exp_le_exp.2 (by
    --> ⊢ -ea j * (y.ofLp 2 - y'.ofLp 2) ^ 2 ≤ -eB j * |th (y.ofLp 2) - th (y'.ofLp 2)| ^ 2
    rw [sq_abs, th, th, show Lz = LZ from rfl]; /-> ⊢ -ea j * (y.ofLp 2 - y'.ofLp 2) ^ 2 ≤ -eB j * (π / LZ * (y.ofLp 2 - -hz) - π / LZ * (y'.ofLp 2 - -hz)) ^ 2 -/ linarith only [mul_le_mul_of_nonneg_right (F.2.2.2.1 j hj).2 (sq_nonneg (y 2 - y' 2))])
  rw [dist_tr, mul_add, exp_add, mul_comm (exp _), show -ea j * (‖tr y - tr y'‖ ^ 2 / 750) = -(1 / (750 / ea j)) * ‖tr y - tr y'‖ ^ 2 by rw [one_div_div]; /-> ⊢ -ea j * (‖tr y - tr y'‖ ^ 2 / 750) = -(ea j / 750) * ‖tr y - tr y'‖ ^ 2 -/ ring]
  --> ⊢ |eC j| * (rexp (-ea j * (y.ofLp 2 - y'.ofLp 2) ^ 2) * rexp (-(1 / (750 / ea j)) * ‖tr y - tr y'‖ ^ 2)) ≤ …
  simp only [← mul_assoc, ← sum_mul]
  --> ⊢ |eC j| * … * … ≤ (∑ i ∈ range (nY + eD), wU i j * YY i (y.ofLp 2) * YY i (y'.ofLp 2)) * rexp (-(1 / (750 / ea j)) * ‖tr y - tr y'‖ ^ 2)
  refine mul_le_mul_of_nonneg_right ((mul_le_mul_of_nonneg_left (k3.trans (k1.trans (le_add_of_nonneg_right k2))) (abs_nonneg _)).trans_eq ?_) (exp_pos _).le
  --> ⊢ |eC j| * (tp eD (wn j) |th (y.ofLp 2) - th (y'.ofLp 2)| + tp nY (ww j) |th (y.ofLp 2) - th (y'.ofLp 2)| + tp eD (wn j) (th (y.ofLp 2) + th (y'.ofLp 2))) = ∑ i ∈ range (nY + eD), …
  have ca (d : ℕ) (x : ℝ) : cos (d * |x|) = cos (d * x) := by rw [← cos_abs (d * x), abs_mul, Nat.abs_cast]
  rw [sum_range_add]; simp only [tp, ← sum_cut F.1.2.2.2.2, ← sum_add_distrib, mul_sum]
  --> ⊢ ∑ i ∈ range eD, |eC j| * ((wn j i * cos (↑i * |th (y.ofLp 2) - th (y'.ofLp 2)|) + if i < nY then ww j i * cos (↑i * |th (y.ofLp 2) - th (y'.ofLp 2)|) else 0) + wn j i * cos (↑i * (th (y.ofLp 2) + th (y'.ofLp 2)))) = ∑ x ∈ range eD, ((if x < nY then wU x j * YY x (y.ofLp 2) * YY x (y'.ofLp 2) else 0) + wU (nY + x) j * YY (nY + x) (y.ofLp 2) * YY (nY + x) (y'.ofLp 2))
  refine sum_congr rfl fun d _ => ?_
  --> d : ℕ;  x✝ : d ∈ range eD
  --> ⊢ |eC j| * ((wn j d * cos (↑d * |th (y.ofLp 2) - th (y'.ofLp 2)|) + if d < nY then ww j d * cos (↑d * |th (y.ofLp 2) - th (y'.ofLp 2)|) else 0) + wn j d * cos (↑d * (th (y.ofLp 2) + th (y'.ofLp 2)))) = (if d < nY then wU d j * YY d (y.ofLp 2) * YY d (y'.ofLp 2) else 0) + wU (nY + d) j * YY (nY + d) (y.ofLp 2) * YY (nY + d) (y'.ofLp 2)
  simp only [wU, YY, show ¬nY + d < nY by omega, if_false, Nat.add_sub_cancel_left, ca]
  clear * -; split_ifs <;> simp only [sn, cs, mul_add (d : ℝ), mul_sub (d : ℝ), cos_add, cos_sub] <;> ring

omit F in
theorem sum_win {n lo c : ℕ} {f : ℕ → ℝ} (h : ∀ k < n, f k ≠ 0 → lo ≤ k ∧ k < lo + c) : ∑ k ∈ range n, f k = ∑ k ∈ range (min c (n - lo)), f (lo + k) := by
  rw [show min c (n - lo) = lo + min c (n - lo) - lo by omega, ← sum_Ico_eq_sum_range]
  --> ⊢ ∑ k ∈ range n, f k = ∑ k ∈ Ico lo (lo + min c (n - lo)), f k
  refine (sum_subset (fun k => by simp; omega) fun k hk e => ?_).symm
  --> k : ℕ;  hk : k ∈ range n;  e : k ∉ Ico lo (lo + min c (n - lo))  ⊢ f k = 0
  by_contra z; have := h k (mem_range.1 hk) z; simp at hk e; /-> z : ¬f k = 0;  this : lo ≤ k ∧ k < lo + c;  hk : k < n;  e : lo ≤ k → lo + min c (n - lo) ≤ k  ⊢ False -/ omega
omit F in
theorem sum_half {n : ℕ} {f : ℕ → ℕ → ℝ} (h : ∀ i < n, ∀ j < n, f i j = f j i) (z : ∀ i, f i i = 0) : ∑ i ∈ range n, ∑ j ∈ range n, f i j = 2 * ∑ i ∈ range n, ∑ j ∈ range i, f i j := by
  induction n with
  --> h : ∀ i < 0, ∀ j < 0, f i j = f j i
  --> ⊢ ∑ i ∈ range 0, ∑ j ∈ range 0, f i j = 2 * ∑ i ∈ range 0, ∑ j ∈ range i, f i j
  | zero => simp
  | succ n ih =>
    --> ih : (∀ i < n, ∀ j < n, f i j = f j i) → ∑ i ∈ range n, ∑ j ∈ range n, f i j = 2 * ∑ i ∈ range n, ∑ j ∈ range i, f i j
    --> h : ∀ i < n + 1, ∀ j < n + 1, f i j = f j i
    --> ⊢ ∑ i ∈ range (n + 1), ∑ j ∈ range (n + 1), f i j = 2 * ∑ i ∈ range (n + 1), ∑ j ∈ range i, f i j
    simp only [sum_range_succ, sum_add_distrib, z, ih fun i hi j hj => h i (by omega) j (by omega)]
    --> ⊢ 2 * ∑ i ∈ range n, ∑ j ∈ range i, f i j + ∑ j ∈ range n, f n j + (∑ x ∈ range n, f x n + 0) = 2 * (∑ i ∈ range n, ∑ j ∈ range i, f i j + ∑ j ∈ range n, f n j)
    rw [sum_congr rfl fun i (hi : i ∈ range n) => h i (by grind) n (by omega)]; /-> ⊢ … + ((range n).sum (f n) + 0) = … -/ ring

theorem upper_bound (R : Rad.Facts) (C : Chn.Facts) {hi : ℝ} (lt : upE < hi) :
    ∃ ψ, CT ψ ∧ FS.Anti ψ ∧ 0 < ∫ x, ‖ψ x‖ ^ 2 ∧ E1 ψ < hi * ∫ x, ‖ψ x‖ ^ 2 := by
  obtain ⟨ix, x1, x2⟩ : ∃ ix : Fin nO ⊕ Fin nV → ℕ, (∀ i, ix (.inl i) = nV + i) ∧ ∀ a, ix (.inr a) = a := ⟨Sum.elim (nV + ·) (·), fun _ => rfl, fun _ => rfl⟩
  have l (p) : ix p < nP := by rcases p with p | p <;> simp only [x1, x2, nP] <;> omega
  have fam : Fam fun p => oF (ix p) := ⟨fun p => .sum _ _ fun _ => pr_ctr (al_pos ..) .., fun p q => (oF_orth F (l p) (l q)).trans (if_congr (by
    --> p q : Fin nO ⊕ Fin nV  ⊢ ix p = ix q ↔ p = q
    rcases p with p | p <;> rcases q with q | q <;> simp [x1, x2, Fin.ext_iff] <;> omega) rfl rfl)⟩
  obtain ⟨Ω, g, one, hO, hV⟩ := fam.slater (univ.map .inl)
  --> Ω : FS.Vec Space;  g : Ω ∈ Good (fun p => oF (ix p)) #(map Function.Embedding.inl univ)
  --> one : inner ℝ Ω Ω = 1;  hO : ∀ p ∈ map Function.Embedding.inl univ, (fam.C.c p) Ω = 0
  --> hV : ∀ p ∉ map Function.Embedding.inl univ, (fam.C.a p) Ω = 0
  rw [card_map, card_univ, Fintype.card_fin, congrArg (Good _) F.1.1] at g
  --> g : Ω ∈ Good (fun p => oF (ix p)) 40
  have s1 (i j a b) : tT a b i j = -tT a b j i := by simp only [tT, raw, add_comm (om (nV + j))]; /-> ⊢ (if om (nV + i) + om (nV + j) = om a + om b then amp i j a (b - loV (om b)) - amp j i a (b - loV (om b)) - (amp i j b (a - loV (om a)) - amp j i b (a - loV (om a))) else 0) = -if om (nV + i) + om (nV + j) = om a + om b then amp j i a (b - loV (om b)) - amp i j a (b - loV (om b)) - (amp j i b (a - loV (om a)) - amp i j b (a - loV (om a))) else 0 -/ split_ifs <;> ring
  have s2 (i j a b) : tT a b i j = -tT b a i j := by simp only [tT, add_comm (om b)]; /-> ⊢ (if om (nV + i) + om (nV + j) = om a + om b then raw i j a b - raw i j b a else 0) = -if om (nV + i) + om (nV + j) = om a + om b then raw i j b a - raw i j a b else 0 -/ split_ifs <;> ring
  have v1 {p q r s} (a : p < nP) (b : q < nP) (c : r < nP) (d : s < nP) : VV p q r s = VV q p s r := by
    apply Complex.ofReal_injective; rw [← oW_ip F a b c d, ← oW_ip F b a d c, Measure.volume_eq_prod, ← integral_prod_swap]; congr 1; ext y
    --> y : Space × Space
    --> ⊢ (starRingEnd ℂ) (oF p y.swap.1 * oF q y.swap.2) * (↑(wUp y.swap) * (oF r y.swap.1 * oF s y.swap.2)) = (starRingEnd ℂ) (oF q y.1 * oF p y.2) * (↑(wUp y) * (oF s y.1 * oF r y.2))
    rw [show wUp y.swap = wUp y from sum_congr rfl fun _ _ => by rw [norm_sub_rev, mul_comm (YY _ _)]; rfl, mul_comm (oF p _), mul_comm (oF r _)]; /-> ⊢ (starRingEnd ℂ) (oF q y.swap.2 * oF p y.swap.1) * (↑(wUp y) * (oF s y.swap.2 * oF r y.swap.1)) = … -/ rfl
  obtain ⟨e1, e2⟩ := fam.C.cid (fun _ _ _ => FS.add_add ..) one (fun i => hO _ (by simp)) (fun a => hV _ (by simp)) (t := fun i j a b => tT a b i j)
    (fun _ _ _ _ => s1 ..) (fun _ _ _ _ => s2 ..) rfl (fun p q => hU (ix p) (ix q)) (fun p q r s => VV (ix p) (ix q) (ix r) (ix s)) (fun p q r s => v1 (l p) (l q) (l r) (l s)) fun p q r s => by
      --> p q r s : Fin nO ⊕ Fin nV  ⊢ VV (ix p) (ix q) (ix r) (ix s) = VV (ix r) (ix s) (ix p) (ix q)
      apply Complex.ofReal_injective; rw [← Complex.conj_ofReal, ← oW_ip F (l _) (l _) (l _) (l _), ← oW_ip F (l _) (l _) (l _) (l _), ← integral_conj]
      --> ⊢ ∫ (x : Space × Space), (starRingEnd ℂ) ((starRingEnd ℂ) (oF (ix p) x.1 * oF (ix q) x.2) * (↑(wUp x) * (oF (ix r) x.1 * oF (ix s) x.2))) = ∫ (y : Space × Space), (starRingEnd ℂ) (oF (ix r) y.1 * oF (ix s) y.2) * (↑(wUp y) * (oF (ix p) y.1 * oF (ix q) y.2))
      congr 1; ext y; simp only [map_mul, Complex.conj_conj, Complex.conj_ofReal]; /-> y : Space × Space  ⊢ oF (ix p) y.1 * oF (ix q) y.2 * (↑(wUp y) * ((starRingEnd ℂ) (oF (ix r) y.1) * (starRingEnd ℂ) (oF (ix s) y.2))) = (starRingEnd ℂ) (oF (ix r) y.1) * (starRingEnd ℂ) (oF (ix s) y.2) * … -/ ring
  --> e1 : inner ℝ (Ω + ∑ a, (fam.C.c (Sum.inr a)) (∑ b, (fam.C.c (Sum.inr b)) (∑ i, (fam.C.a (Sum.inl i)) (∑ j, (fam.C.a (Sum.inl j)) (tT ↑a ↑b ↑i ↑j • Ω))))) (Ω + ∑ a, (fam.C.c (Sum.inr a)) (∑ b, (fam.C.c (Sum.inr b)) (∑ i, (fam.C.a (Sum.inl i)) (∑ j, (fam.C.a (Sum.inl j)) (tT ↑a ↑b ↑i ↑j • Ω))))) = CAR.cidN fun i j a b => tT ↑a ↑b ↑i ↑j
  have N : CAR.cidN (fun (i j : Fin nO) (a b : Fin nV) => tT a b i j) = nrm := by simp only [nrm, sum_range, CAR.cidN]
  have pos : 0 < nrm := by simp only [nrm, ← sq]; /-> ⊢ 0 < 1 + 4 * ∑ x ∈ range nO, ∑ x_1 ∈ range nO, ∑ x_2 ∈ range nV, ∑ x_3 ∈ range nV, tT x_2 x_3 x x_1 ^ 2 -/ positivity
  refine fam.upper (D := fun p => oD (ix p)) (Z := fun p => oZ (ix p)) (fun p => memLp_comb (fun l => (prT' ..).mem) ..) (fun p => memLp_comb (prZ _) ..) ?_
    (fun y h p => by simp [oF, pr, bx, h]) (.real (by simp only [vU_eq]; /-> ⊢ Bd fun x => ∑ x_1 ∈ range fJ, 1 * tn (G (|fA x_1| / 750)) (stp (nK * rr) gF (kL x_1)) (tr x, x.ofLp 2) -/ exact .sum fun j => (Bd.const _).mul (vU_b j)))
    (.real (by simp only [wUp_eq]; exact .sum fun j => (Bd.const _).mul (wUp_b j))) F.1.2.1.le (vU_le F R C) (wUp_ge F R) (v := vU) (w := wUp)
    (fun _ _ => oD_ip ..) (fun _ _ => oZ_ip ..) (fun _ _ => oV_ip C ..) (fun p q r s => oW_ip F (l p) (l q) (l r) (l s)) ?_ ((e1.trans N).symm ▸ pos) (e2.trans_lt ?_)
  --> ⊢ ∀ᵐ (y : Space), ∀ (p : Fin nO ⊕ Fin nV), HD unit (fun x => x) (oF (ix p)) y (oD (ix p) y) (oZ (ix p) y)
  · filter_upwards [(Measure.quasiMeasurePreserving_snd.comp co_mp.quasiMeasurePreserving).ae ((volume.ae_ne (-hz)).and (volume.ae_ne hz))] with y hy p
    --> y : Space
    --> hy : (Prod.snd ∘ fun x => (tr x, x.ofLp 2)) y ≠ -hz ∧ (Prod.snd ∘ fun x => (tr x, x.ofLp 2)) y ≠ hz
    --> p : Fin nO ⊕ Fin nV
    have := HD.sum (range (ol (ix p))) (fun _ => 1) fun l => pr_hd (al_pos (om (ix p)) l) (om (ix p)) (od (ix p)) (cU (ix p) l) hy.1 hy.2
    --> this : HD unit (fun x => x) (fun x => ∑ i ∈ range (ol (ix p)), 1 * pr (om (ix p)) (al (om (ix p)) i) (sp (od (ix p)) (cU (ix p) i)) x) y (∑ i ∈ range (ol (ix p)), 1 * (↑sB * (1 - 2 * ↑(al (om (ix p)) i)) * pr (om (ix p) + 1) (al (om (ix p)) i) (sp (od (ix p)) (cU (ix p) i)) y)) (∑ i ∈ range (ol (ix p)), 1 * pr (om (ix p)) (al (om (ix p)) i) (sd (od (ix p)) (cU (ix p) i)) y)
    simp only [one_mul (_ * _)] at this; /-> this : HD unit (fun x => x) … y (∑ x ∈ range (ol (ix p)), ↑sB * (1 - 2 * ↑(al (om (ix p)) x)) * pr (om (ix p) + 1) (al (om (ix p)) x) (sp (od (ix p)) (cU (ix p) x)) y) … -/ exact this
  --> ⊢ Ω + ∑ a, (fam.C.c (Sum.inr a)) (∑ b, (fam.C.c (Sum.inr b)) (∑ i, (fam.C.a (Sum.inl i)) (∑ j, (fam.C.a (Sum.inl j)) (tT ↑a ↑b ↑i ↑j • Ω)))) ∈ Good (fun p => oF (ix p)) 40
  · exact add_mem g (sum_mem fun a _ => fam.up (n := 39) (sum_mem fun b _ => fam.up (n := 38) (sum_mem fun i _ => (fam.down (n := 38) (sum_mem fun j _ =>
      (fam.down (n := 39) (Submodule.smul_mem _ _ g)).1 _)).1 _) _) _)
  rw [e1, N, ← div_lt_iff₀ pos, lt_sub_iff_add_lt]
  --> ⊢ (CAR.cidE (fun i j a b => tT ↑a ↑b ↑i ↑j) (fun p q => hU (ix p) (ix q)) fun p q r s => VV (ix p) (ix q) (ix r) (ix s)) / nrm + (rep + 40 * (40 * fK) + 780 * (eK + 6000 * eU)) < hi
  refine lt_of_eq_of_lt (congrArg (· / nrm + _) ?_) lt
  --> ⊢ … = e1U + 2 * e2U / 2 + 4 * (2 * e3U) - 4 * (2 * e4U) + e5U
  obtain ⟨-, -, -, -, -, -, -, ⟨wO, wV⟩, -⟩ := F
  --> wO : ∀ i < nO, loO (om (nV + i)) ≤ i ∧ i < loO (om (nV + i)) + cnO (om (nV + i))
  --> wV : ∀ a < nV, loV (om a) ≤ a ∧ a < loV (om a) + cnV (om a)
  clear * - x1 x2 s1 s2 v1 N wO wV
  have tz {a b i j} (h : tT a b i j ≠ 0) : om (nV + i) + om (nV + j) = om a + om b := by_contra fun e => h (if_neg e)
  have sV (k j a i l c) : ∑ b ∈ range nV, tT a b k j * tT c b i l = sumV (om (nV + k) + om (nV + j) - om a) k j a i l c :=
    sum_win fun b hb h => by rw [tz (left_ne_zero_of_mul h), Nat.add_sub_cancel_left]; /-> k j a i l c b : ℕ;  hb : b < nV;  h : tT a b k j * tT c b i l ≠ 0  ⊢ loV (om b) ≤ b ∧ b < loV (om b) + cnV (om b) -/ exact wV b hb
  have sO (i a b c d) : ∑ j ∈ range nO, tT a b i j * tT c d i j = sumO (om a + om b - om (nV + i)) i a b c d :=
    sum_win fun j hj h => by rw [← tz (left_ne_zero_of_mul h), Nat.add_sub_cancel_left]; /-> i a b c d j : ℕ;  hj : j < nO;  h : tT a b i j * tT c d i j ≠ 0  ⊢ loO (om (nV + j)) ≤ j ∧ j < loO (om (nV + j)) + cnO (om (nV + j)) -/ exact wO j hj
  have tt {a b i j c d k l} (h : om (nV + i) + om (nV + j) = om a + om b → om (nV + k) + om (nV + l) = om c + om d → False) : tT a b i j * tT c d k l = 0 :=
    by_contra fun e => h (tz (left_ne_zero_of_mul e)) (tz (right_ne_zero_of_mul e))
  have DV (a b : Fin nV) : CAR.cidV (fun (i j : Fin nO) (a b : Fin nV) => tT a b i j) a b = dV a b := by
    simp only [dV, sum_range, CAR.cidV]
    --> ⊢ 8 * ∑ x, ∑ x_1, ∑ x_2, tT ↑a ↑x ↑x_1 ↑x_2 * tT ↑b ↑x ↑x_1 ↑x_2 = if om ↑a = om ↑b then 8 * ∑ x, ∑ x_1, ∑ x_2, tT ↑a ↑x ↑x_1 ↑x_2 * tT ↑b ↑x ↑x_1 ↑x_2 else 0
    exact (ite_eq_left_iff.2 fun e => (mul_eq_zero_of_right _ (sum_eq_zero fun _ _ => sum_eq_zero fun _ _ => sum_eq_zero fun _ _ => tt (by omega))).symm).symm
  have DO (i j : Fin nO) : CAR.cidO (fun (i j : Fin nO) (a b : Fin nV) => tT a b i j) i j = dO i j := by
    simp only [dO, sum_range, CAR.cidO]; rw [sum_rot]
    --> ⊢ 8 * ∑ j_1, ∑ k, ∑ i_1, tT ↑j_1 ↑k ↑i ↑i_1 * tT ↑j_1 ↑k ↑j ↑i_1 = if om (nV + ↑i) = om (nV + ↑j) then 8 * ∑ i_1, ∑ i_2, ∑ i_3, tT ↑i_1 ↑i_2 ↑i ↑i_3 * tT ↑i_1 ↑i_2 ↑j ↑i_3 else 0
    exact (ite_eq_left_iff.2 fun e => (mul_eq_zero_of_right _ (sum_eq_zero fun _ _ => sum_eq_zero fun _ _ => sum_eq_zero fun _ _ => tt (by omega))).symm).symm
  have X (p q r s x) : erX p q r s x = eri p q r s * x := ite_eq_right_iff.2 fun h => by rw [h.2, mul_zero]
  have Y (p q r s) (x : ℝ) : (if om p + om q = om r + om s then eri p q r s * x else 0) = VV p q r s * x := by rw [VV, ite_mul, zero_mul]
  have E3 : 2 * e3U = ∑ a ∈ range nV, ∑ b ∈ range nV, ∑ c ∈ range nV, ∑ d ∈ range nV, VV a b c d * ∑ i ∈ range nO, ∑ j ∈ range nO, tT a b i j * tT c d i j := by
    simp only [e3U, X, Y, ← sO]
    --> ⊢ 2 * ∑ x ∈ range nV, ∑ x_1 ∈ range x, ∑ x_2 ∈ range nV, ∑ x_3 ∈ range nV, VV x x_1 x_2 x_3 * ∑ x_4 ∈ range nO, ∑ j ∈ range nO, tT x x_1 x_4 j * tT x_2 x_3 x_4 j = …
    refine (sum_half (fun a ha b hb => sum_comm.trans (sum_congr rfl fun c hc => sum_congr rfl fun d hd => ?_)) fun a => ?_).symm
    --> a : ℕ;  ha : a < nV;  b : ℕ;  hb : b < nV;  c : ℕ;  hc : c ∈ range nV;  d : ℕ;  hd : d ∈ range nV
    --> ⊢ VV a b d c * ∑ x ∈ range nO, ∑ j ∈ range nO, tT a b x j * tT d c x j = VV b a c d * ∑ x ∈ range nO, ∑ j ∈ range nO, tT b a x j * tT c d x j
    · rw [mem_range] at hc hd
      --> hc : c < nV;  hd : d < nV
      rw [v1 (Nat.lt_add_right _ ha) (Nat.lt_add_right _ hb) (Nat.lt_add_right _ hd) (Nat.lt_add_right _ hc)]
      --> ⊢ VV b a c d * … = …
      exact congrArg _ (sum_congr rfl fun i _ => sum_congr rfl fun j _ => by rw [s2 i j a, s2 i j d, neg_mul_neg])
    --> a : ℕ
    --> ⊢ ∑ x ∈ range nV, ∑ y ∈ range nV, VV a a x y * ∑ x_1 ∈ range nO, ∑ j ∈ range nO, tT a a x_1 j * tT x y x_1 j = 0
    · simp only [fun i j => CharZero.eq_neg_self_iff.1 (s2 i j a a), zero_mul, sum_const_zero, mul_zero]
  have E4 : 2 * e4U = ∑ i ∈ range nO, ∑ j ∈ range nO, ∑ a ∈ range nV, ∑ b ∈ range nV, VV (nV + i) (nV + j) a b * tT a b i j := by
    simp only [e4U, X, Y]
    --> ⊢ 2 * ∑ x ∈ range nO, ∑ x_1 ∈ range x, ∑ x_2 ∈ range nV, ∑ x_3 ∈ range nV, VV (nV + x) (nV + x_1) x_2 x_3 * tT x_2 x_3 x x_1 = …
    refine (sum_half (fun a ha b hb => sum_comm.trans (sum_congr rfl fun c hc => sum_congr rfl fun d hd => ?_)) fun a => ?_).symm
    --> a : ℕ;  ha : a < nO;  b : ℕ;  hb : b < nO;  c : ℕ;  hc : c ∈ range nV;  d : ℕ;  hd : d ∈ range nV
    --> ⊢ VV (nV + a) (nV + b) d c * tT d c a b = VV (nV + b) (nV + a) c d * tT c d b a
    · rw [mem_range] at hc hd
      --> hc : c < nV;  hd : d < nV
      rw [v1 (Nat.add_lt_add_left ha _) (Nat.add_lt_add_left hb _) (Nat.lt_add_right _ hd) (Nat.lt_add_right _ hc), s1, s2, neg_neg]
    --> a : ℕ  ⊢ ∑ x ∈ range nV, ∑ y ∈ range nV, VV (nV + a) (nV + a) x y * tT x y a a = 0
    · simp only [fun i j => CharZero.eq_neg_self_iff.1 (s1 a a i j), sum_const_zero, mul_zero]
  have E2 : 2 * e2U = ∑ i ∈ range nO, ∑ j ∈ range nO, ∑ k ∈ range nO, ∑ l ∈ range nO, VV (nV + i) (nV + j) (nV + k) (nV + l) * dQ i j k l := by
    have q1 (i j k l) : dQ i j k l = -dQ j i k l := by
      simp only [dQ, ← sV, fun a b => s1 i j a b, mul_neg, sum_neg_distrib]; clear * -; split_ifs <;> ring
    have q2 (i j k l) : dQ i j k l = -dQ i j l k := by
      simp only [dQ, ← sV, fun a b => s1 k l a b, neg_mul, sum_neg_distrib]; clear * -; split_ifs <;> ring
    simp only [e2U, X, Y]
    --> ⊢ 2 * ∑ x ∈ range nO, ∑ x_1 ∈ range x, ∑ x_2 ∈ range nO, ∑ x_3 ∈ range nO, VV (nV + x) (nV + x_1) (nV + x_2) (nV + x_3) * dQ x x_1 x_2 x_3 = …
    refine (sum_half (fun a ha b hb => sum_comm.trans (sum_congr rfl fun c hc => sum_congr rfl fun d hd => ?_)) fun a => ?_).symm
    --> a : ℕ;  ha : a < nO;  b : ℕ;  hb : b < nO;  c : ℕ;  hc : c ∈ range nO;  d : ℕ;  hd : d ∈ range nO
    --> ⊢ VV (nV + a) (nV + b) (nV + d) (nV + c) * dQ a b d c = VV (nV + b) (nV + a) (nV + c) (nV + d) * dQ b a c d
    · rw [mem_range] at hc hd
      --> hc : c < nO;  hd : d < nO
      rw [v1 (Nat.add_lt_add_left ha _) (Nat.add_lt_add_left hb _) (Nat.add_lt_add_left hd _) (Nat.add_lt_add_left hc _), q1, q2, neg_neg]
    --> a : ℕ  ⊢ ∑ x ∈ range nO, ∑ y ∈ range nO, VV (nV + a) (nV + a) (nV + x) (nV + y) * dQ a a x y = 0
    · simp only [fun i j => CharZero.eq_neg_self_iff.1 (q1 a a i j), sum_const_zero, mul_zero]
  have E5 (a i c k) : (if om a + om (nV + i) = om c + om (nV + k) then eG a i c k else 0) =
      VV a (nV + i) c (nV + k) * ((if k = i then dV a c else 0) - 16 * ∑ j ∈ range nO, ∑ b ∈ range nV, tT a b k j * tT c b i j) -
      VV a (nV + i) (nV + k) c * ((if k = i then dV a c else 0) - 16 * ∑ j ∈ range nO, ∑ b ∈ range nV, tT a b k j * tT c b i j) := by
    simp only [eG, X, ← sV, VV, add_comm (om (nV + k)) (om c)]
    by_cases h : om a + om (nV + i) = om c + om (nV + k) <;> simp only [h, if_true, if_false, zero_mul, sub_zero]
  rw [E2, E3, E4, CAR.cidE, add_sub_assoc _ (∑ a, _)]
  simp only [e1U, e5U, E5, X, Y, dQ, ← sV, sum_sub_distrib, CAR.cidQ, CAR.cidG, N, DV, DO, x1, x2, sum_range, Fin.val_inj]
  congr 2; /-> ⊢ ∑ x, ∑ x_1, ∑ x_2, ∑ x_3, VV (↑x) (nV + ↑x_1) (nV + ↑x_2) ↑x_3 * ((if x_2 = x_1 then dV ↑x ↑x_3 else 0) - 16 * ∑ x_4, ∑ x_5, tT ↑x ↑x_5 ↑x_2 ↑x_4 * tT ↑x_3 ↑x_5 ↑x_1 ↑x_4) = ∑ i, ∑ x, ∑ x_1, ∑ x_2, VV (↑i) (nV + ↑x) (nV + ↑x_2) ↑x_1 * ((if x_2 = x then dV ↑i ↑x_1 else 0) - 16 * ∑ i_1, ∑ i_2, tT ↑i ↑i_2 ↑x_2 ↑i_1 * tT ↑x_1 ↑i_2 ↑x ↑i_1) -/ exact sum_congr rfl fun _ _ => sum_congr rfl fun _ _ => sum_comm
end Be
end
end

-- Module Main
def Main.Facts : Prop :=
  ((-(1240.5303 : ℝ)) ≤ (Numerics.«lowE»)) ∧
  ((Numerics.«upE») < (-(1178.7076 : ℝ))) ∧
  True
theorem Facts.Rad (h : _root_.Facts) : Rad.Facts := …  -- left out, as it's much like another proof
theorem Facts.Frn (h : _root_.Facts) : Frn.Facts :=
  ⟨h.2.2.2.2.2.2.2.2.2.2.2.2.1, h.2.2.2.2.2.2.2.2.2.2.2.2.2.1, h.2.2.2.2.2.2.2.2.2.2.2.2.2.2.1, h.2.2.2.2.2.2.2.2.2.2.2.2.2.2.2.1, h.2.2.2.2.2.2.2.2.2.2.2.2.2.2.2.2.1, h.2.2.2.2.2.2.2.2.2.2.2.2.2.2.2.2.2.1, h.2.2.2.2.2.2.2.2.2.2.2.2.2.2.2.2.2.2.1, h.2.2.2.2.2.2.2.2.2.2.2.2.2.2.2.2.2.2.2.1, h.2.2.2.2.2.2.2.2.2.2.2.2.2.2.2.2.2.2.2.2.1, h.2.2.2.2.2.2.2.2.2.2.2.2.2.2.2.2.2.2.2.2.2.1, h.2.2.2.2.2.2.2.2.2.2.2.2.2.2.2.2.2.2.2.2.2.2.1, h.2.2.2.2.2.2.2.2.2.2.2.2.2.2.2.2.2.2.2.2.2.2.2.1, h.2.2.2.2.2.2.2.2.2.2.2.2.2.2.2.2.2.2.2.2.2.2.2.2.1, h.2.2.2.2.2.2.2.2.2.2.2.2.2.2.2.2.2.2.2.2.2.2.2.2.2.1, trivial⟩
theorem Facts.Chn (h : _root_.Facts) : Chn.Facts :=
  ⟨h.2.2.2.2.2.2.2.2.2.2.2.2.2.2.2.2.2.2.2.2.2.2.2.2.2.2.1, h.2.2.2.2.2.2.2.2.2.2.2.2.2.2.2.2.2.2.2.2.2.2.2.2.2.2.2.1, h.2.2.2.2.2.2.2.2.2.2.2.2.2.2.2.2.2.2.2.2.2.2.2.2.2.2.2.2.1, h.2.2.2.2.2.2.2.2.2.2.2.2.2.2.2.2.2.2.2.2.2.2.2.2.2.2.2.2.2.1, h.2.2.2.2.2.2.2.2.2.2.2.2.2.2.2.2.2.2.2.2.2.2.2.2.2.2.2.2.2.2.1, h.2.2.2.2.2.2.2.2.2.2.2.2.2.2.2.2.2.2.2.2.2.2.2.2.2.2.2.2.2.2.2.1, h.2.2.2.2.2.2.2.2.2.2.2.2.2.2.2.2.2.2.2.2.2.2.2.2.2.2.2.2.2.2.2.2.1, h.2.2.2.2.2.2.2.2.2.2.2.2.2.2.2.2.2.2.2.2.2.2.2.2.2.2.2.2.2.2.2.2.2.1, h.2.2.2.2.2.2.2.2.2.2.2.2.2.2.2.2.2.2.2.2.2.2.2.2.2.2.2.2.2.2.2.2.2.2.1, h.2.2.2.2.2.2.2.2.2.2.2.2.2.2.2.2.2.2.2.2.2.2.2.2.2.2.2.2.2.2.2.2.2.2.2.1, h.2.2.2.2.2.2.2.2.2.2.2.2.2.2.2.2.2.2.2.2.2.2.2.2.2.2.2.2.2.2.2.2.2.2.2.2.1, h.2.2.2.2.2.2.2.2.2.2.2.2.2.2.2.2.2.2.2.2.2.2.2.2.2.2.2.2.2.2.2.2.2.2.2.2.2.1, h.2.2.2.2.2.2.2.2.2.2.2.2.2.2.2.2.2.2.2.2.2.2.2.2.2.2.2.2.2.2.2.2.2.2.2.2.2.2.1, h.2.2.2.2.2.2.2.2.2.2.2.2.2.2.2.2.2.2.2.2.2.2.2.2.2.2.2.2.2.2.2.2.2.2.2.2.2.2.2.1, h.2.2.2.2.2.2.2.2.2.2.2.2.2.2.2.2.2.2.2.2.2.2.2.2.2.2.2.2.2.2.2.2.2.2.2.2.2.2.2.2.1, trivial⟩
theorem Facts.Up (h : _root_.Facts) : Up.Facts := …  -- left out, as it's much like another proof
theorem Facts.Main (h : _root_.Facts) : Main.Facts :=
  ⟨h.2.2.2.2.2.2.2.2.2.2.2.2.2.2.2.2.2.2.2.2.2.2.2.2.2.2.2.2.2.2.2.2.2.2.2.2.2.2.2.2.2.2.2.2.2.2.2.2.2.1, h.2.2.2.2.2.2.2.2.2.2.2.2.2.2.2.2.2.2.2.2.2.2.2.2.2.2.2.2.2.2.2.2.2.2.2.2.2.2.2.2.2.2.2.2.2.2.2.2.2.2.1, trivial⟩
section
open Be Finset Numerics in
theorem Be.low_final (R : Rad.Facts) (G : Frn.Facts) (C : Chn.Facts) (ψ : QM.Config 40 → ℂ) (h : CT ψ) (a : FS.Anti ψ) (one : ∫ x, ‖ψ x‖ ^ 2 = 1) : lowE ≤ E1 ψ := by
  have ⟨hs, hp⟩ := C.2.2.2.2.2.1
  --> hs : ∀ l < sJ, sC l ≤ 0 ∨ sA l = 0;  hp : eP ≤ 1
  refine le_of_eq_of_le ?_ (lower_bound (PP_ok C R) (WF_ok G) (ε := eH) (μ0 := mu0) (η := eta) (δ := dlt) R.1.2.2.1.le R.1.1.le rfl rfl
    (sub_le_self _ (mul_nonneg zero_le_two R.2.2.2.2.2.2.2.1.2.1)) (nuc_le C R) (L := sJ) (b := fun l => |sA l| / 750) (σ := sK) (fun d => (XF_cp d).bd)
    (fun _ => by positivity) sK_bd R.1.2.2.2.1 R.1.2.1 (fun y y' e => (radS R (norm_sub_pos_iff.2 e)).trans_eq ?_) (pair_ok R hs hp) (nv := nv) (N := nN)
    (tN := ∑ m ∈ range nM, ∑ l ∈ range nv, ∑ i ∈ range nb, nN m l i * nN m l i) ?_ (chan C R G) ψ h a one)
  --> ⊢ lowE = 40 * (PP.μ - 60000 * eH) - 780 * (dlt - WF.c0) - WF.const - ∑ m ∈ range nM, ∑ l ∈ range nv, ∑ i ∈ range nb, nN m l i * nN m l i + C0 mu0
  · rw [frC_eq, C0]; simp only [QM.softCoulomb_eq_boys]; /-> ⊢ lowE = 40 * (muD - 60000 * eH) - 780 * (dlt - WI.c0) - frC - … + (rep - 20 * (2 * mu0 / √Real.pi * boys 0 (mu0 ^ 2 * 0 ^ 2)) - (∑ x ∈ range 10, ∑ x_1 ∈ range 10, 4 * (2 * mu0 / √Real.pi * boys 0 (mu0 ^ 2 * |zn x - zn x_1| ^ 2)) * 4) / 2) -/ rfl
  --> y y' : Space;  e : y ≠ y'
  --> ⊢ (1 / ‖y - y'‖ - QM.softCoulomb mu0 ‖y - y'‖ + dlt) * (∑ l ∈ range sJ, sC l * Real.exp (-|sA l| * ‖y - y'‖ ^ 2) - eta) = (vs mu0 ‖y - y'‖ + dlt) * (Kn sJ (fun l => |sA l| / 750) sK ((y.ofLp 2, y'.ofLp 2), tr y, tr y') - eta)
  · refine congrArg (_ * ·) (congrArg (· - _) (sum_congr rfl fun l _ => ?_))
    --> l : ℕ;  x✝ : l ∈ range sJ
    --> ⊢ … = sK l ….1 * Real.exp (-(fun l => |sA l| / 750) l * ‖((y.ofLp 2, y'.ofLp 2), tr y, tr y').2.1 - ((y.ofLp 2, y'.ofLp 2), tr y, tr y').2.2‖ ^ 2)
    rw [dist_tr, sK, mul_assoc, ← Real.exp_add]; congr 2; /-> ⊢ -|sA l| * (‖tr y - tr y'‖ ^ 2 / 750 + (y.ofLp 2 - y'.ofLp 2) ^ 2) = -|sA l| * (….1 - ….1.2) ^ 2 + -(fun l => |sA l| / 750) l * ‖….1 - ((y.ofLp 2, y'.ofLp 2), tr y, tr y').2.2‖ ^ 2 -/ ring
  --> ⊢ ∀ᶠ (M : ℕ) in Filter.atTop, ∑ m ∈ range M, ∑ l ∈ range nv, dot M (nN m l) (nN m l) ≤ ∑ m ∈ range nM, ∑ l ∈ range nv, ∑ i ∈ range nb, nN m l i * nN m l i
  · filter_upwards [Filter.eventually_ge_atTop nM, Filter.eventually_ge_atTop nb] with M a b
    --> M : ℕ;  a : nM ≤ M;  b : nb ≤ M
    refine ((Fr.sum_sup a fun m k => ?_).trans (sum_congr rfl fun m _ => sum_congr rfl fun l _ => Fr.sum_sup b fun i k => ?_)).le <;>
      simp only [dot, nN, not_lt.2 k] <;> simp

theorem main : Facts → Claim (-1240.5303) ∧ ¬Claim (-1178.7076) := fun h =>
  Be.finish (fun ψ c a o => h.Main.1.trans (Be.low_final h.Rad h.Frn h.Chn ψ c a o)) (Be.upper_bound h.Up h.Rad h.Chn h.Main.2.1)
end
```
